# Free energy of a membrane between two hard walls: bounds proved in Lean

## Problem

Each site of an L by L torus carries a real height φ between −1 and 1. The curvature Δφ(x) is the sum of the heights of the four neighbours of x, minus 4φ(x). Let Z(L) be the integral of exp(−(1/2) Σ (Δφ(x))²) over all the heights, with Lebesgue measure. The number is the limit of log Z(L) / L².

## Result

The exact value is between -0.319375416714124256891926419594166162949860191 and -0.319375416714124256869455469605582518445191844. The bounds differ by 7.0e-20 of the size of the lower one. This result is probabilistic: some of the numerical facts use random numbers, and the proof shows that the chance of a false bound passing is at most 10⁻⁹.

## The claim in Lean 4

```lean
import Mathlib

namespace Problem

noncomputable section

abbrev Site (L : ℕ) := ZMod L × ZMod L

def curvature {L : ℕ} (φ : Site L → ℝ) (x : Site L) : ℝ :=
  φ (x + (1, 0)) + φ (x - (1, 0)) + φ (x + (0, 1)) + φ (x - (0, 1)) - 4 * φ x

def betweenWalls (L : ℕ) : Set (Site L → ℝ) := Set.univ.pi fun _ => Set.Icc (-1) 1

def partition (L : ℕ) [NeZero L] : ℝ :=
  ∫ φ in betweenWalls L, Real.exp (-∑ x : Site L, curvature φ x ^ 2 / 2)

end

end Problem

noncomputable def value : ℝ :=
  Filter.limsup (fun L : ℕ => Real.log (Problem.partition (L + 1)) / ((L : ℝ) + 1) ^ 2) Filter.atTop

def Lower (b : ℝ) : Prop := b ≤ value

def Upper (b : ℝ) : Prop := value ≤ b
```

## Numerical facts for the lower bound

The proof assumes some finite numerical facts, as the proposition `Facts`, with their definitions in the namespace `Numerics`. They were checked in ball arithmetic by a generated program, which isn't shown.

Some assertions are random. `Passes d` says that those hold for a draw `d` of independent uniform numbers, whose law is `Chance.law`. Of them, `Facts` says only that they hold with probability above 10⁻⁹.

## Proof for the lower bound

Comments that start with `-->` or `/->` are Lean's own output: what is new in the first goal and its hypotheses before the next tactic, apart from very long entries. In them, … is a subterm that hasn't changed since that goal or hypothesis was last shown.

```lean
-- Left out here: 30 repetitive declarations (quad0, quad1, wall, …, last).
theorem Facts.chance (h : Facts) : (1 : ℝ) / 10 ^ 9 < Chance.law.real {d | Passes d} := h.2.2.2.2.2.2.2.2.2.2.2.2.2.2.2.2.2.2.2.2.2.2.2.2.2.2.2.2.1
set_option allowUnsafeReducibility true in
attribute [irreducible] Facts Passes Numerics.«fraw» Numerics.«zeta» Numerics.«gei» Numerics.«md» Numerics.«plen» Numerics.«pat» Numerics.«pcol» Numerics.«pval» Numerics.«seek» Numerics.«cw» Numerics.«dw» Numerics.«Fw» Numerics.«off1» Numerics.«own1» Numerics.«off2» Numerics.«own2» Numerics.«mw» Numerics.«xWw» Numerics.«adv»
section -- M.Dy


/-! Real vectors with dyadic coordinates, and their images modulo every prime. -/
noncomputable section
namespace Mem
open Finset (range mem_range)

structure Env where
  (p io xp xm yy : ℕ)
  prime : p.Prime
  size : 420000000 < p ∧ p < 2 ^ 31
  hio : (io : ZMod p) ^ 2 = -1
  hx : (xp : ZMod p) * xm = 1

instance Env.fact (ω : Env) : Fact ω.p.Prime := ⟨ω.prime⟩

@[simp, push_cast] lemma Env.cast_pred (ω : Env) : ((ω.p - 1 : ℕ) : ZMod ω.p) = -1 := by simp [ω.prime.one_le]
attribute [push_cast] ZMod.natCast_mod

lemma Env.half (ω : Env) : ((ω.p / 2 + 1 : ℕ) : ZMod ω.p) * 2 = 1 := by
  have := ω.size; have := ω.prime.eq_two_or_odd
  --> this✝ : 420000000 < ω.p ∧ ω.p < 2 ^ 31;  this : ω.p = 2 ∨ ω.p % 2 = 1
  norm_cast; /-> ⊢ ↑((ω.p / 2 + 1) * 2) = 1 -/ simp [show (ω.p / 2 + 1) * 2 = ω.p + 1 by omega]
@[simp] lemma Env.two_ne (ω : Env) : (2 : ZMod ω.p) ≠ 0 := right_ne_zero_of_mul_eq_one ω.half

@[simp, push_cast] lemma pwm_eq (p x k) : (Numerics.pwm p x k : ZMod p) = x ^ k := by
  fun_induction Numerics.pwm with
  --> ⊢ ↑1 = ↑x✝ ^ 0
  | case1 => simp
  | case2 x k _ ih =>
    --> h✝ : ¬k = 0;  ih : ↑(Numerics.pwm p (x * x % p) (k / 2)) = ↑(x * x % p) ^ (k / 2)
    --> ⊢ ↑((Numerics.pwm p (x * x % p) (k / 2) * if k % 2 = 0 then 1 else x) % p) = ↑x ^ k
    conv_rhs => rw [← k.div_add_mod 2]
    --> ⊢ ↑((Numerics.pwm p (x * x % p) (k / 2) * if k % 2 = 0 then 1 else x) % p) = ↑x ^ (2 * (k / 2) + k % 2)
    rcases k.mod_two_eq_zero_or_one with e | e <;> simp [e, ih, pow_succ, pow_mul]

structure Gen (X : Type) where
  n : ℕ
  r : ℕ → X
  z : ℕ → Env → ℕ

variable {X Y : Type} [AddCommGroup X] [Module ℝ X] [AddCommGroup Y] [Module ℝ Y] {P : Gen X} {Q : Gen Y} {h k : ℕ × ℕ} {r s : X} {z w : Env → ℕ} {c d : ℝ}

/-- The same combination of the generators, with coefficients of `h.1` fractional and `h.2` integral bits. -/
@[mk_iff] inductive Sp (P : Gen X) (h : ℕ × ℕ) (r : X) (z : Env → ℕ) : Prop | mk (m : ℕ → ℤ) (e : (∀ t, |m t| ≤ 2 ^ (h.1 + h.2)) ∧
  r = ∑ t ∈ range P.n, (m t * 2⁻¹ ^ h.1 : ℝ) • P.r t ∧ ∀ ω, (z ω : ZMod ω.p) = ∑ t ∈ range P.n, (m t * 2⁻¹ ^ h.1 : ZMod ω.p) * P.z t ω)

abbrev Dy := Sp ⟨1, fun _ => (1 : ℝ), fun _ _ => 1⟩

namespace Sp

lemma congr (H : Sp P h r z) (e : s = r) (f : ∀ ω, (w ω : ZMod ω.p) = z ω) : Sp P h s w := by obtain ⟨m, H⟩ := H; /-> m : ℕ → ℤ;  H : (∀ (t : ℕ), |m t| ≤ 2 ^ (h.1 + h.2)) ∧ r = ∑ t ∈ range P.n, (↑(m t) * 2⁻¹ ^ h.1) • P.r t ∧ ∀ (ω : Env), ↑(z ω) = ∑ t ∈ range P.n, ↑(m t) * 2⁻¹ ^ h.1 * ↑(P.z t ω) -/ exact ⟨m, by simpa only [e, f]⟩

lemma mono (H : Sp P h r z) (e : h ≤ k := by decide +kernel) : Sp P k r z := by
  obtain ⟨m, h1, h2, h3⟩ := H
  --> m : ℕ → ℤ;  h1 : ∀ (t : ℕ), |m t| ≤ 2 ^ (h.1 + h.2)
  --> h2 : r = ∑ t ∈ range P.n, (↑(m t) * 2⁻¹ ^ h.1) • P.r t
  --> h3 : ∀ (ω : Env), ↑(z ω) = ∑ t ∈ range P.n, ↑(m t) * 2⁻¹ ^ h.1 * ↑(P.z t ω)
  obtain ⟨d, hd⟩ := Nat.exists_eq_add_of_le' e.1
  --> d : ℕ;  hd : k.1 = d + h.1
  refine ⟨fun t => m t * 2 ^ d, fun t => ?_, ?_⟩
  --> t : ℕ  ⊢ |m t * 2 ^ d| ≤ 2 ^ (k.1 + k.2)
  · grw [abs_mul, h1, e.2, hd] <;> simp; ring_nf; /-> ⊢ 2 ^ h.1 * 2 ^ k.2 * 2 ^ d ≤ 2 ^ h.1 * 2 ^ k.2 * 2 ^ d -/ rfl
  --> ⊢ r = ∑ t ∈ range P.n, (↑(m t * 2 ^ d) * 2⁻¹ ^ k.1) • P.r t ∧ ∀ (ω : Env), ↑(z ω) = ∑ t ∈ range P.n, ↑(m t * 2 ^ d) * 2⁻¹ ^ k.1 * ↑(P.z t ω)
  · simp [h2, h3, hd, pow_add, mul_assoc, -mul_inv_rev, mul_inv]

lemma zero : Sp P h 0 fun _ => 0 := ⟨0, by simp⟩
lemma gen {t} (e : t < P.n) : Sp P h (P.r t) (P.z t) :=
  mono (h := 0) ⟨Pi.single t 1, by simp [Pi.single_apply, apply_ite abs, ite_le_one, e]⟩ zero_le
lemma one : Dy h 1 fun _ => 1 := gen (P := ⟨1, _, _⟩) one_pos
lemma neg_one : Dy h (-1) fun ω => ω.p - 1 := mono (h := 0) ⟨-1, by simp⟩ zero_le
lemma mod (H : Sp P h r z) : Sp P h r fun ω => z ω % ω.p := H.congr rfl (by simp)

lemma dite {p} [Decidable p] (H : p → Sp P h r z) (K : ¬p → Sp P k s w) : Sp P (h ⊔ k) (if p then r else s) fun ω => if p then z ω else w ω := by
  split_ifs with e; /-> e : p  ⊢ Sp P (h ⊔ k) r fun ω => z ω -/ exacts [(H e).mono le_sup_left, (K e).mono le_sup_right]
protected lemma ite {p} [Decidable p] (H : Sp P h r z) (K : Sp P k s w) : Sp P (h ⊔ k) (if p then r else s) fun ω => if p then z ω else w ω :=
  dite (fun _ => H) fun _ => K

lemma sum {n} (b) (e : n ≤ 2 ^ b) {r : ℕ → X} {z : Env → ℕ → ℕ} (H : ∀ i < n, Sp P h (r i) (z · i)) :
    Sp P (h + (0, b)) (∑ i ∈ range n, r i) fun ω => ∑ i ∈ range n, z ω i := by
  choose! m h1 h2 h3 using fun i hi => (sp_iff ..).1 (H i hi)
  --> m : ℕ → ℕ → ℤ;  h1 : ∀ i < n, ∀ (t : ℕ), |m i t| ≤ 2 ^ (h.1 + h.2)
  --> h2 : ∀ i < n, r i = ∑ t ∈ range P.n, (↑(m i t) * 2⁻¹ ^ h.1) • P.r t
  --> h3 : ∀ i < n, ∀ (ω : Env), ↑(z ω i) = ∑ t ∈ range P.n, ↑(m i t) * 2⁻¹ ^ h.1 * ↑(P.z t ω)
  refine ⟨fun t => ∑ i ∈ range n, m i t, fun t => ?_, ?_, fun ω => ?_⟩
  --> t : ℕ  ⊢ |∑ i ∈ range n, m i t| ≤ 2 ^ ((h + (0, b)).1 + (h + (0, b)).2)
  · grw [Finset.abs_sum_le_sum_abs, Finset.sum_le_sum fun i hi => h1 i (mem_range.1 hi) t]
    --> ⊢ ∑ i ∈ range n, 2 ^ (h.1 + h.2) ≤ 2 ^ ((h + (0, b)).1 + (h + (0, b)).2)
    simp [pow_add, ← mul_assoc, mul_comm (n : ℤ)]; grw [e]; push_cast; /-> ⊢ 2 ^ h.1 * 2 ^ h.2 * 2 ^ b ≤ 2 ^ h.1 * 2 ^ h.2 * 2 ^ b -/ linarith
  --> ⊢ ∑ i ∈ range n, r i = ∑ t ∈ range P.n, (↑(∑ i ∈ range n, m i t) * 2⁻¹ ^ (h + (0, b)).1) • P.r t
  all_goals push_cast [Finset.sum_mul, Finset.sum_smul]; rw [Finset.sum_comm]; exact Finset.sum_congr rfl (by simp_all)

lemma add (H : Sp P h r z) (K : Sp P k s w) : Sp P (h ⊔ k + (0, 1)) (r + s) fun ω => z ω + w ω :=
  (sum (n := 2) 1 le_rfl fun i _ => H.ite (p := i = 0) K).congr (by simp [Finset.sum_range_succ]) (by simp [Finset.sum_range_succ])

lemma smul (H : Dy h c z) (K : Sp P k r w) : Sp P (h + k) (c • r) fun ω => z ω * w ω := by
  obtain ⟨m, h1, h2, h3⟩ := H
  --> m : ℕ → ℤ;  h1 : ∀ (t : ℕ), |m t| ≤ 2 ^ (h.1 + h.2)
  --> h2 : c = ∑ t ∈ range { n := 1, r := fun x => 1, z := fun x x_1 => 1 }.n, (↑(m t) * 2⁻¹ ^ h.1) • { n := 1, r := fun x => 1, z := fun x x_1 => 1 }.r t
  --> h3 : ∀ (ω : Env), ↑(z ω) = ∑ t ∈ range { n := 1, r := fun x => 1, z := fun x x_1 => 1 }.n, ↑(m t) * 2⁻¹ ^ h.1 * ↑({ n := 1, r := fun x => 1, z := fun x x_1 => 1 }.z t ω)
  obtain ⟨n, k1, k2, k3⟩ := K
  --> n : ℕ → ℤ;  k1 : ∀ (t : ℕ), |n t| ≤ 2 ^ (k.1 + k.2)
  --> k2 : r = ∑ t ∈ range P.n, (↑(n t) * 2⁻¹ ^ k.1) • P.r t
  --> k3 : ∀ (ω : Env), ↑(w ω) = ∑ t ∈ range P.n, ↑(n t) * 2⁻¹ ^ k.1 * ↑(P.z t ω)
  refine ⟨fun t => m 0 * n t, fun t => ?_, ?_, fun ω => ?_⟩
  --> t : ℕ  ⊢ |m 0 * n t| ≤ 2 ^ ((h + k).1 + (h + k).2)
  · grw [abs_mul, h1, k1, ← pow_add, add_add_add_comm]; /-> ⊢ 2 ^ (h.1 + k.1 + (h.2 + k.2)) ≤ 2 ^ ((h + k).1 + (h + k).2) -/ rfl
  --> ⊢ c • r = ∑ t ∈ range P.n, (↑(m 0 * n t) * 2⁻¹ ^ (h + k).1) • P.r t
  all_goals simp [h2, h3, k2, k3, Finset.smul_sum, Finset.mul_sum, smul_smul]; refine Finset.sum_congr rfl fun _ _ => ?_; ring_nf

lemma mul (H : Dy h c z) (K : Dy k d w) : Dy (h + k) (c * d) fun ω => z ω * w ω := H.smul K
lemma sub (H : Sp P h r z) (K : Sp P k s w) : Sp P (h ⊔ k + (0, 1)) (r - s) fun ω => z ω + (ω.p - 1) * w ω := by
  simpa [sub_eq_add_neg] using H.add ((neg_one (h := 0)).smul K)

lemma bind (H : Sp P h r z) (b) (e : P.n ≤ 2 ^ b) (L : X →ₗ[ℝ] Y) (K : ∀ t < P.n, Sp Q k (L (P.r t)) fun ω => w ω * P.z t ω) :
    Sp Q (h + k + (0, b)) (L r) fun ω => w ω * z ω := by
  obtain ⟨m, h1, h2, h3⟩ := H
  --> m : ℕ → ℤ;  h1 : ∀ (t : ℕ), |m t| ≤ 2 ^ (h.1 + h.2)
  --> h2 : r = ∑ t ∈ range P.n, (↑(m t) * 2⁻¹ ^ h.1) • P.r t
  --> h3 : ∀ (ω : Env), ↑(z ω) = ∑ t ∈ range P.n, ↑(m t) * 2⁻¹ ^ h.1 * ↑(P.z t ω)
  refine (sum b e fun t ht => smul (c := m t * 2⁻¹ ^ h.1) (z := fun ω => (m t * 2⁻¹ ^ h.1 : ZMod ω.p).val) ⟨fun _ => m t, by simp [h1]⟩ (K t ht)).congr
    (by simp [h2]) fun ω => ?_
  --> ω : Env  ⊢ ↑(w ω * z ω) = ↑(∑ i ∈ range P.n, (↑(m i) * 2⁻¹ ^ h.1).val * (w ω * P.z i ω))
  simp [h3, Finset.mul_sum, mul_left_comm (w ω : ZMod ω.p)]

lemma fx (w m k b) (e : m ≤ 2 ^ (k + b) ∧ m ≤ 2 ^ 61 := by decide +kernel) :
    Dy (k, b) (Numerics.fx w m k) fun ω => Numerics.fp ω.p w m (Numerics.pwm ω.p (ω.p / 2 + 1) k) := by
  refine ⟨fun _ => (min w (2 * m) : ℕ) - m, fun _ => ?_, by simp [Numerics.fx, Numerics.ip2], fun ω => ?_⟩
  --> ⊢ |↑(min w (2 * m)) - ↑m| ≤ 2 ^ ((k, b).1 + (k, b).2)
  · zify at e; dsimp only; grw [← e.1, abs_le]; /-> e : ↑m ≤ 2 ^ (k + b) ∧ ↑m ≤ 2 ^ 61  ⊢ -↑m ≤ ↑(min w (2 * m)) - ↑m ∧ ↑(min w (2 * m)) - ↑m ≤ ↑m -/ omega
  --> ω : Env
  --> ⊢ ↑(Numerics.fp ω.p w m (Numerics.pwm ω.p (ω.p / 2 + 1) k)) = ∑ t ∈ range { n := 1, r := fun x => 1, z := fun x x_1 => 1 }.n, ↑(↑(min w (2 * m)) - ↑m) * 2⁻¹ ^ (k, b).1 * ↑({ n := 1, r := fun x => 1, z := fun x x_1 => 1 }.z t ω)
  simp [Numerics.fp, sub_eq_add_neg, show m ≤ ω.p * 8589934592 by have := ω.size; omega, -Nat.cast_min, ↓eq_inv_of_mul_eq_one_left ω.half]

-- Left out here: 11 repetitive declarations (ipT, cutp, pack, …, sgS_p).
end Sp
end Mem
namespace Mem
theorem Dy.sgS (a : ℕ) : Dy (0, 0) (Numerics.sgS a) fun ω => Mac.sgS_p ω a := by
  unfold Numerics.sgS Mac.sgS_p; /-> ⊢ Dy (0, 0) (if Numerics.lj a ≤ Numerics.ll a then 1 else -1) fun ω => if Numerics.lj a ≤ Numerics.ll a then 1 else ω.p - 1 -/ exact Sp.mono (Sp.ite (Sp.one (h := 0)) (Sp.neg_one (h := 0)))
def Mac.sgJ_p (ω : Env) : ℕ → ℕ :=
  fun («i» : ℕ) => ((if ((«i» = (0 : ℕ)) ∨ ((Numerics.«jw» «i») = (0 : ℕ))) then (1 : ℕ) else (ω.p - (1 : ℕ))))
theorem Dy.sgJ (i : ℕ) : Dy (0, 0) (Numerics.sgJ i) fun ω => Mac.sgJ_p ω i := by
  unfold Numerics.sgJ Mac.sgJ_p; /-> ⊢ Dy (0, 0) (if i = 0 ∨ Numerics.jw i = 0 then 1 else -1) fun ω => if i = 0 ∨ Numerics.jw i = 0 then 1 else ω.p - 1 -/ exact Sp.mono (Sp.ite (Sp.one (h := 0)) (Sp.neg_one (h := 0)))
def Mac.sgG_p (ω : Env) : ℕ → ℕ → ℕ :=
  let «sgS_p» : ℕ → ℕ := Mac.sgS_p ω
  let «sgJ_p» : ℕ → ℕ := Mac.sgJ_p ω
  fun («a» : ℕ) («i» : ℕ) => ((((«sgS_p» «a») * («sgJ_p» «i»)) % ω.p))
theorem Dy.sgG (a i : ℕ) : Dy (0, 0) (Numerics.sgG a i) fun ω => Mac.sgG_p ω a i := by
  unfold Numerics.sgG Mac.sgG_p; /-> ⊢ Dy (0, 0) (Numerics.sgS a * Numerics.sgJ i) fun ω => Mac.sgS_p ω a * Mac.sgJ_p ω i % ω.p -/ exact Sp.mono (Sp.mod (Sp.mul (Dy.sgS _) (Dy.sgJ _)))
def Mac.vH_p (ω : Env) : ℕ → ℕ → ℕ :=
  let «ipT» : ℕ → ℕ := Mac.ipT ω
  fun («r» : ℕ) («a» : ℕ) => ((if («a» < ((2 : ℕ) * Numerics.«nD1»)) then (((((Numerics.«fp» ω.p (Numerics.«vw0» «r» «a») (2305843009213693952 : ℕ) («ipT» (60 : ℕ))) + (Numerics.«fp» ω.p (Numerics.«vw1» «r» «a») (2305843009213693952 : ℕ) («ipT» (122 : ℕ)))) % ω.p) + (Numerics.«fp» ω.p (Numerics.«vw2» «r» «a») (8589934592 : ℕ) («ipT» (156 : ℕ)))) % ω.p) else (0 : ℕ)))
theorem Dy.vH (r a : ℕ) : Dy (156, 3) (Numerics.vH r a) fun ω => Mac.vH_p ω r a := by
  unfold Numerics.vH Mac.vH_p; exact Sp.mono (Sp.ite (Sp.mod (Sp.add (Sp.mod (Sp.add (Sp.fx _ 2305843009213693952 60 1) (Sp.fx _ 2305843009213693952 122 0))) (Sp.fx _ 8589934592 156 0))) (Sp.zero (h := 0)))
def Mac.vT_p (ω : Env) : ℕ → ℕ → ℕ :=
  let «ipT» : ℕ → ℕ := Mac.ipT ω
  fun («r» : ℕ) («a» : ℕ) => ((if («a» < ((2 : ℕ) * Numerics.«nV»)) then (Numerics.«fp» ω.p (Numerics.«vw0» (((2 : ℕ) * Numerics.«nN0») + «r») «a») (2305843009213693952 : ℕ) («ipT» (60 : ℕ))) else (0 : ℕ)))
theorem Dy.vT (r a : ℕ) : Dy (60, 1) (Numerics.vT r a) fun ω => Mac.vT_p ω r a := by
  unfold Numerics.vT Mac.vT_p; /-> ⊢ Dy (60, 1) (if a < 2 * Numerics.nV then Numerics.fx (Numerics.vw0 (2 * Numerics.nN0 + r) a) 2305843009213693952 60 else 0) fun ω => if a < 2 * Numerics.nV then Numerics.fp ω.p (Numerics.vw0 (2 * Numerics.nN0 + r) a) 2305843009213693952 (Mac.ipT ω 60) else 0 -/ exact Sp.mono (Sp.ite (Sp.fx _ 2305843009213693952 60 1) (Sp.zero (h := 0)))
def Mac.tF_p (ω : Env) : ℕ → ℕ → ℕ → ℕ :=
  let «ipT» : ℕ → ℕ := Mac.ipT ω
  fun («a» : ℕ) («i» : ℕ) («j» : ℕ) => ((if (((((«a» + «i») + «j») % (2 : ℕ)) = (0 : ℕ)) ∧ ((«a» < Numerics.«nF») ∧ (((max «i» «j») < Numerics.«nB») ∧ («a» < (Numerics.«flen» (max «i» «j») (min «i» «j»)))))) then (((Numerics.«fp» ω.p (Numerics.«Fw» (0 : ℕ) «a» (max «i» «j») (min «i» «j»)) (2305843009213693952 : ℕ) («ipT» (60 : ℕ))) + (Numerics.«fp» ω.p (Numerics.«Fw» (1 : ℕ) «a» (max «i» «j») (min «i» «j»)) (34359738368 : ℕ) («ipT» (96 : ℕ)))) % ω.p) else (0 : ℕ)))
theorem Dy.tF (a i j : ℕ) : Dy (96, 2) (Numerics.tF a i j) fun ω => Mac.tF_p ω a i j := by
  unfold Numerics.tF Mac.tF_p; exact Sp.mono (Sp.ite (Sp.mod (Sp.add (Sp.fx _ 2305843009213693952 60 1) (Sp.fx _ 34359738368 96 0))) (Sp.zero (h := 0)))
def Mac.tC_p (ω : Env) : ℕ → ℕ → ℕ :=
  let «ipT» : ℕ → ℕ := Mac.ipT ω
  fun («i» : ℕ) («j» : ℕ) => ((if ((Numerics.«inB» «i» «j») = (1 : ℕ)) then (((Numerics.«fp» ω.p (Numerics.«mw» (0 : ℕ) (max «i» «j») (min «i» «j»)) (2305843009213693952 : ℕ) («ipT» (60 : ℕ))) + (Numerics.«fp» ω.p (Numerics.«mw» (1 : ℕ) (max «i» «j») (min «i» «j»)) (34359738368 : ℕ) («ipT» (96 : ℕ)))) % ω.p) else (0 : ℕ)))
theorem Dy.tC (i j : ℕ) : Dy (96, 2) (Numerics.tC i j) fun ω => Mac.tC_p ω i j := by
  unfold Numerics.tC Mac.tC_p; /-> ⊢ Dy (96, 2) (if Numerics.inB i j = 1 then Numerics.fx (Numerics.mw 0 (max i j) (min i j)) 2305843009213693952 60 + Numerics.fx (Numerics.mw 1 (max i j) (min i j)) 34359738368 96 else 0) fun ω => if Numerics.inB i j = 1 then (Numerics.fp ω.p (Numerics.mw 0 (max i j) (min i j)) 2305843009213693952 (Mac.ipT ω 60) + Numerics.fp ω.p (Numerics.mw 1 (max i j) (min i j)) 34359738368 (Mac.ipT ω 96)) % ω.p else 0 -/ exact Sp.mono (Sp.ite (Sp.mod (Sp.add (Sp.fx _ 2305843009213693952 60 1) (Sp.fx _ 34359738368 96 0))) (Sp.zero (h := 0)))
def Mac.tA_p (ω : Env) : ℕ → ℕ → ℕ :=
  let «ipT» : ℕ → ℕ := Mac.ipT ω
  fun («i» : ℕ) («j» : ℕ) => ((if ((Numerics.«inB» «i» «j») = (1 : ℕ)) then (Numerics.«fp» ω.p (Numerics.«mw» (2 : ℕ) «i» «j») (4194304 : ℕ) («ipT» (14 : ℕ))) else (0 : ℕ)))
theorem Dy.tA (i j : ℕ) : Dy (14, 8) (Numerics.tA i j) fun ω => Mac.tA_p ω i j := by
  unfold Numerics.tA Mac.tA_p; /-> ⊢ Dy (14, 8) (if Numerics.inB i j = 1 then Numerics.fx (Numerics.mw 2 i j) 4194304 14 else 0) fun ω => if Numerics.inB i j = 1 then Numerics.fp ω.p (Numerics.mw 2 i j) 4194304 (Mac.ipT ω 14) else 0 -/ exact Sp.mono (Sp.ite (Sp.fx _ 4194304 14 8) (Sp.zero (h := 0)))
def Mac.tN_p (ω : Env) : ℕ → ℕ → ℕ :=
  let «ipT» : ℕ → ℕ := Mac.ipT ω
  fun («i» : ℕ) («j» : ℕ) => ((if ((Numerics.«inB» «i» «j») = (1 : ℕ)) then (Numerics.«fp» ω.p (Numerics.«mw» (3 : ℕ) «i» «j») (144115188075855872 : ℕ) («ipT» (20 : ℕ))) else (0 : ℕ)))
theorem Dy.tN (i j : ℕ) : Dy (20, 37) (Numerics.tN i j) fun ω => Mac.tN_p ω i j := by
  unfold Numerics.tN Mac.tN_p; /-> ⊢ Dy (20, 37) (if Numerics.inB i j = 1 then Numerics.fx (Numerics.mw 3 i j) 144115188075855872 20 else 0) fun ω => if Numerics.inB i j = 1 then Numerics.fp ω.p (Numerics.mw 3 i j) 144115188075855872 (Mac.ipT ω 20) else 0 -/ exact Sp.mono (Sp.ite (Sp.fx _ 144115188075855872 20 37) (Sp.zero (h := 0)))
def Mac.tU_p (ω : Env) : ℕ → ℕ → ℕ :=
  let «ipT» : ℕ → ℕ := Mac.ipT ω
  fun («i» : ℕ) («j» : ℕ) => ((if ((Numerics.«inB» «i» «j») = (1 : ℕ)) then (Numerics.«fp» ω.p (Numerics.«mw» (4 : ℕ) «i» «j») (4503599627370496 : ℕ) («ipT» (50 : ℕ))) else (0 : ℕ)))
theorem Dy.tU (i j : ℕ) : Dy (50, 2) (Numerics.tU i j) fun ω => Mac.tU_p ω i j := by
  unfold Numerics.tU Mac.tU_p; /-> ⊢ Dy (50, 2) (if Numerics.inB i j = 1 then Numerics.fx (Numerics.mw 4 i j) 4503599627370496 50 else 0) fun ω => if Numerics.inB i j = 1 then Numerics.fp ω.p (Numerics.mw 4 i j) 4503599627370496 (Mac.ipT ω 50) else 0 -/ exact Sp.mono (Sp.ite (Sp.fx _ 4503599627370496 50 2) (Sp.zero (h := 0)))
def Mac.tS_p (ω : Env) : ℕ → ℕ → ℕ :=
  let «ipT» : ℕ → ℕ := Mac.ipT ω
  fun («i» : ℕ) («j» : ℕ) => ((if ((Numerics.«inB» «i» «j») = (1 : ℕ)) then (Numerics.«fp» ω.p (Numerics.«mw» (5 : ℕ) «i» «j») (4294967296 : ℕ) («ipT» (32 : ℕ))) else (0 : ℕ)))
theorem Dy.tS (i j : ℕ) : Dy (32, 0) (Numerics.tS i j) fun ω => Mac.tS_p ω i j := by
  unfold Numerics.tS Mac.tS_p; /-> ⊢ Dy (32, 0) (if Numerics.inB i j = 1 then Numerics.fx (Numerics.mw 5 i j) 4294967296 32 else 0) fun ω => if Numerics.inB i j = 1 then Numerics.fp ω.p (Numerics.mw 5 i j) 4294967296 (Mac.ipT ω 32) else 0 -/ exact Sp.mono (Sp.ite (Sp.fx _ 4294967296 32 0) (Sp.zero (h := 0)))
def Mac.tCJ_p (ω : Env) : ℕ → ℕ → ℕ :=
  let «tC_p» : ℕ → ℕ → ℕ := Mac.tC_p ω
  let «sgJ_p» : ℕ → ℕ := Mac.sgJ_p ω
  fun («i» : ℕ) («j» : ℕ) => ((((«tC_p» «i» «j») * («sgJ_p» «j»)) % ω.p))
theorem Dy.tCJ (i j : ℕ) : Dy (96, 2) (Numerics.tCJ i j) fun ω => Mac.tCJ_p ω i j := by
  unfold Numerics.tCJ Mac.tCJ_p; /-> ⊢ Dy (96, 2) (Numerics.tC i j * Numerics.sgJ j) fun ω => Mac.tC_p ω i j * Mac.sgJ_p ω j % ω.p -/ exact Sp.mono (Sp.mod (Sp.mul (Dy.tC _ _) (Dy.sgJ _)))
def Mac.tJCJ_p (ω : Env) : ℕ → ℕ → ℕ :=
  let «sgJ_p» : ℕ → ℕ := Mac.sgJ_p ω
  let «tC_p» : ℕ → ℕ → ℕ := Mac.tC_p ω
  fun («i» : ℕ) («j» : ℕ) => ((((((«sgJ_p» «i») * («tC_p» «i» «j»)) % ω.p) * («sgJ_p» «j»)) % ω.p))
theorem Dy.tJCJ (i j : ℕ) : Dy (96, 2) (Numerics.tJCJ i j) fun ω => Mac.tJCJ_p ω i j := by
  unfold Numerics.tJCJ Mac.tJCJ_p; /-> ⊢ Dy (96, 2) (Numerics.sgJ i * Numerics.tC i j * Numerics.sgJ j) fun ω => Mac.sgJ_p ω i * Mac.tC_p ω i j % ω.p * Mac.sgJ_p ω j % ω.p -/ exact Sp.mono (Sp.mod (Sp.mul (Sp.mod (Sp.mul (Dy.sgJ _) (Dy.tC _ _))) (Dy.sgJ _)))
def Mac.wL_p (ω : Env) : ℕ → ℕ → ℕ :=
  let «ipT» : ℕ → ℕ := Mac.ipT ω
  fun («n» : ℕ) («a» : ℕ) => ((Numerics.«fp» ω.p (Numerics.«lw» «n» (min «a» ((2 : ℕ) * Numerics.«nV»))) (17592186044416 : ℕ) («ipT» (20 : ℕ))))
theorem Dy.wL (n a : ℕ) : Dy (20, 24) (Numerics.wL n a) fun ω => Mac.wL_p ω n a := by
  unfold Numerics.wL Mac.wL_p; /-> ⊢ Dy (20, 24) (Numerics.fx (Numerics.lw n (min a (2 * Numerics.nV))) 17592186044416 20) fun ω => Numerics.fp ω.p (Numerics.lw n (min a (2 * Numerics.nV))) 17592186044416 (Mac.ipT ω 20) -/ exact Sp.mono (Sp.fx _ 17592186044416 20 24)
def Mac.wZ_p (ω : Env) : ℕ → ℕ → ℕ :=
  let «ipT» : ℕ → ℕ := Mac.ipT ω
  fun («a» : ℕ) («t» : ℕ) => ((Numerics.«fp» ω.p (Numerics.«ww» (min «a» ((2 : ℕ) * Numerics.«nV»)) «t») (33554432 : ℕ) («ipT» (20 : ℕ))))
theorem Dy.wZ (a t : ℕ) : Dy (20, 5) (Numerics.wZ a t) fun ω => Mac.wZ_p ω a t := by
  unfold Numerics.wZ Mac.wZ_p; /-> ⊢ Dy (20, 5) (Numerics.fx (Numerics.ww (min a (2 * Numerics.nV)) t) 33554432 20) fun ω => Numerics.fp ω.p (Numerics.ww (min a (2 * Numerics.nV)) t) 33554432 (Mac.ipT ω 20) -/ exact Sp.mono (Sp.fx _ 33554432 20 5)
def Mac.wS_p (ω : Env) : ℕ → ℕ → ℕ → ℕ → ℕ :=
  let «wZ_p» : ℕ → ℕ → ℕ := Mac.wZ_p ω
  let «wL_p» : ℕ → ℕ → ℕ := Mac.wL_p ω
  fun («d» : ℕ) («t» : ℕ) («a» : ℕ) («i» : ℕ) => ((if («t» ≤ «d») then (1 : ℕ) else (if («d» = (0 : ℕ)) then («wZ_p» «a» «i») else («wL_p» (1 : ℕ) «a»))))
theorem Dy.wS (d t a i : ℕ) : Dy (20, 24) (Numerics.wS d t a i) fun ω => Mac.wS_p ω d t a i := by
  unfold Numerics.wS Mac.wS_p; /-> ⊢ Dy (20, 24) (if t ≤ d then 1 else if d = 0 then Numerics.wZ a i else Numerics.wL 1 a) fun ω => if t ≤ d then 1 else if d = 0 then Mac.wZ_p ω a i else Mac.wL_p ω 1 a -/ exact Sp.mono (Sp.ite (Sp.one (h := 0)) (Sp.ite (Dy.wZ _ _) (Dy.wL _ _)))
def Mac.mask_p (ω : Env) : ℕ → ℕ → ℕ → ℕ :=
  fun («t» : ℕ) («a» : ℕ) («i» : ℕ) => ((if ((«a» < ((2 : ℕ) * Numerics.«nV»)) ∧ ((«i» < Numerics.«nB») ∧ (((Numerics.«kind» «t» «a» «i») < Numerics.«nP») ∧ ((Numerics.«typ» (Numerics.«kind» «t» «a» «i»)) = «t»)))) then (1 : ℕ) else (0 : ℕ)))
theorem Dy.mask (t a i : ℕ) : Dy (0, 0) (Numerics.mask t a i) fun ω => Mac.mask_p ω t a i := by
  unfold Numerics.mask Mac.mask_p; /-> ⊢ Dy (0, 0) (if a < 2 * Numerics.nV ∧ i < Numerics.nB ∧ Numerics.kind t a i < Numerics.nP ∧ Numerics.typ (Numerics.kind t a i) = t then 1 else 0) fun ω => if a < 2 * Numerics.nV ∧ i < Numerics.nB ∧ Numerics.kind t a i < Numerics.nP ∧ Numerics.typ (Numerics.kind t a i) = t then 1 else 0 -/ exact Sp.mono (Sp.ite (Sp.one (h := 0)) (Sp.zero (h := 0)))
def Mac.sgT_p (ω : Env) : ℕ → ℕ → ℕ → ℕ :=
  let «sgG_p» : ℕ → ℕ → ℕ := Mac.sgG_p ω
  fun («t» : ℕ) («a» : ℕ) («i» : ℕ) => ((if («t» = (0 : ℕ)) then («sgG_p» «a» «i») else (1 : ℕ)))
theorem Dy.sgT (t a i : ℕ) : Dy (0, 0) (Numerics.sgT t a i) fun ω => Mac.sgT_p ω t a i := by
  unfold Numerics.sgT Mac.sgT_p; /-> ⊢ Dy (0, 0) (if t = 0 then Numerics.sgG a i else 1) fun ω => if t = 0 then Mac.sgG_p ω a i else 1 -/ exact Sp.mono (Sp.ite (Dy.sgG _ _) (Sp.one (h := 0)))
def Mac.sgK_p (ω : Env) : ℕ → ℕ :=
  fun («k» : ℕ) => ((if ((Numerics.«sgw» «k») = (0 : ℕ)) then (1 : ℕ) else (ω.p - (1 : ℕ))))
theorem Dy.sgK (k : ℕ) : Dy (0, 0) (Numerics.sgK k) fun ω => Mac.sgK_p ω k := by
  unfold Numerics.sgK Mac.sgK_p; /-> ⊢ Dy (0, 0) (if Numerics.sgw k = 0 then 1 else -1) fun ω => if Numerics.sgw k = 0 then 1 else ω.p - 1 -/ exact Sp.mono (Sp.ite (Sp.one (h := 0)) (Sp.neg_one (h := 0)))
def Mac.wP_p (ω : Env) : ℕ → ℕ → ℕ → ℕ :=
  let «sgK_p» : ℕ → ℕ := Mac.sgK_p ω
  let «sgT_p» : ℕ → ℕ → ℕ → ℕ := Mac.sgT_p ω
  let «mask_p» : ℕ → ℕ → ℕ → ℕ := Mac.mask_p ω
  fun («k» : ℕ) («a» : ℕ) («i» : ℕ) => ((((«sgK_p» «k») * (((((((1 : ℕ) + (1 : ℕ)) % ω.p) + (((ω.p - (1 : ℕ)) * («mask_p» (Numerics.«typ» «k») «a» «i»)) % ω.p)) % ω.p) * («sgT_p» (Numerics.«typ» «k») «a» «i»)) % ω.p)) % ω.p))
theorem Dy.wP (k a i : ℕ) : Dy (0, 2) (Numerics.wP k a i) fun ω => Mac.wP_p ω k a i := by
  unfold Numerics.wP Mac.wP_p; /-> ⊢ Dy (0, 2) (Numerics.sgK k * ((1 + 1 + -1 * Numerics.mask (Numerics.typ k) a i) * Numerics.sgT (Numerics.typ k) a i)) fun ω => Mac.sgK_p ω k * (((1 + 1) % ω.p + (ω.p - 1) * Mac.mask_p ω (Numerics.typ k) a i % ω.p) % ω.p * Mac.sgT_p ω (Numerics.typ k) a i % ω.p) % ω.p -/ exact Sp.mono (Sp.mod (Sp.mul (Dy.sgK _) (Sp.mod (Sp.mul (Sp.mod (Sp.add (Sp.mod (Sp.add (Sp.one (h := 0)) (Sp.one (h := 0)))) (Sp.mod (Sp.mul (Sp.neg_one (h := 0)) (Dy.mask _ _ _))))) (Dy.sgT _ _ _)))))
def Mac.wO_p (ω : Env) : ℕ → ℕ → ℕ → ℕ :=
  let «ipT» : ℕ → ℕ := Mac.ipT ω
  fun («t» : ℕ) («a» : ℕ) («i» : ℕ) => ((Numerics.«fp» ω.p (Numerics.«wow» «t» (Numerics.«cls» ((2 : ℕ) * Numerics.«nV») «a») (Numerics.«cls» Numerics.«nB» «i»)) (268435456 : ℕ) («ipT» (20 : ℕ))))
theorem Dy.wO (t a i : ℕ) : Dy (20, 8) (Numerics.wO t a i) fun ω => Mac.wO_p ω t a i := by
  unfold Numerics.wO Mac.wO_p; /-> ⊢ Dy (20, 8) (Numerics.fx (Numerics.wow t (Numerics.cls (2 * Numerics.nV) a) (Numerics.cls Numerics.nB i)) 268435456 20) fun ω => Numerics.fp ω.p (Numerics.wow t (Numerics.cls (2 * Numerics.nV) a) (Numerics.cls Numerics.nB i)) 268435456 (Mac.ipT ω 20) -/ exact Sp.mono (Sp.fx _ 268435456 20 8)
def Mac.wI_p (ω : Env) : ℕ → ℕ → ℕ :=
  let «ipT» : ℕ → ℕ := Mac.ipT ω
  fun («t» : ℕ) («i» : ℕ) => ((Numerics.«fp» ω.p (Numerics.«wiw» «t» (Numerics.«cls» Numerics.«nB» «i»)) (65536 : ℕ) («ipT» (10 : ℕ))))
theorem Dy.wI (t i : ℕ) : Dy (10, 6) (Numerics.wI t i) fun ω => Mac.wI_p ω t i := by
  unfold Numerics.wI Mac.wI_p; /-> ⊢ Dy (10, 6) (Numerics.fx (Numerics.wiw t (Numerics.cls Numerics.nB i)) 65536 10) fun ω => Numerics.fp ω.p (Numerics.wiw t (Numerics.cls Numerics.nB i)) 65536 (Mac.ipT ω 10) -/ exact Sp.mono (Sp.fx _ 65536 10 6)
def Mac.wA_p (ω : Env) : ℕ → ℕ → ℕ :=
  let «ipT» : ℕ → ℕ := Mac.ipT ω
  fun («t» : ℕ) («j» : ℕ) => ((Numerics.«fp» ω.p (Numerics.«alw» «t» «j») (1048576 : ℕ) («ipT» (8 : ℕ))))
theorem Dy.wA (t j : ℕ) : Dy (8, 12) (Numerics.wA t j) fun ω => Mac.wA_p ω t j := by
  unfold Numerics.wA Mac.wA_p; /-> ⊢ Dy (8, 12) (Numerics.fx (Numerics.alw t j) 1048576 8) fun ω => Numerics.fp ω.p (Numerics.alw t j) 1048576 (Mac.ipT ω 8) -/ exact Sp.mono (Sp.fx _ 1048576 8 12)
def Mac.xF_p (ω : Env) : ℕ → ℕ → ℕ → ℕ → ℕ :=
  let «ipT» : ℕ → ℕ := Mac.ipT ω
  fun («t» : ℕ) («a» : ℕ) («i» : ℕ) («j» : ℕ) => ((if ((«t» < (4 : ℕ)) ∧ (((((«a» + «i») + «j») % (2 : ℕ)) = (0 : ℕ)) ∧ ((«a» < Numerics.«cV») ∧ ((«i» < Numerics.«cH») ∧ («j» < Numerics.«cH»))))) then (Numerics.«fp» ω.p (Numerics.«xFw» «t» «a» «i» «j») (4194304 : ℕ) («ipT» (20 : ℕ))) else (0 : ℕ)))
theorem Dy.xF (t a i j : ℕ) : Dy (20, 2) (Numerics.xF t a i j) fun ω => Mac.xF_p ω t a i j := by
  unfold Numerics.xF Mac.xF_p; /-> ⊢ Dy (20, 2) (if t < 4 ∧ (a + i + j) % 2 = 0 ∧ a < Numerics.cV ∧ i < Numerics.cH ∧ j < Numerics.cH then Numerics.fx (Numerics.xFw t a i j) 4194304 20 else 0) fun ω => if t < 4 ∧ (a + i + j) % 2 = 0 ∧ a < Numerics.cV ∧ i < Numerics.cH ∧ j < Numerics.cH then Numerics.fp ω.p (Numerics.xFw t a i j) 4194304 (Mac.ipT ω 20) else 0 -/ exact Sp.mono (Sp.ite (Sp.fx _ 4194304 20 2) (Sp.zero (h := 0)))
def Mac.xW_p (ω : Env) : ℕ → ℕ → ℕ → ℕ → ℕ → ℕ :=
  let «ipT» : ℕ → ℕ := Mac.ipT ω
  fun («w» : ℕ) («a» : ℕ) («b» : ℕ) («c» : ℕ) («d» : ℕ) => ((if ((«w» < (3 : ℕ)) ∧ ((((((«a» + «b») + «c») + «d») % (2 : ℕ)) = (0 : ℕ)) ∧ ((«a» < Numerics.«cV») ∧ ((«b» < Numerics.«cV») ∧ ((«c» < Numerics.«cV») ∧ («d» < Numerics.«cV»)))))) then (Numerics.«fp» ω.p (Numerics.«xWw» «w» «a» «b» «c» «d») (16777216 : ℕ) («ipT» (20 : ℕ))) else (0 : ℕ)))
theorem Dy.xW (w a b c d : ℕ) : Dy (20, 4) (Numerics.xW w a b c d) fun ω => Mac.xW_p ω w a b c d := by
  unfold Numerics.xW Mac.xW_p; /-> ⊢ Dy (20, 4) (if w < 3 ∧ (a + b + c + d) % 2 = 0 ∧ a < Numerics.cV ∧ b < Numerics.cV ∧ c < Numerics.cV ∧ d < Numerics.cV then Numerics.fx (Numerics.xWw w a b c d) 16777216 20 else 0) fun ω => if w < 3 ∧ (a + b + c + d) % 2 = 0 ∧ a < Numerics.cV ∧ b < Numerics.cV ∧ c < Numerics.cV ∧ d < Numerics.cV then Numerics.fp ω.p (Numerics.xWw w a b c d) 16777216 (Mac.ipT ω 20) else 0 -/ exact Sp.mono (Sp.ite (Sp.fx _ 16777216 20 4) (Sp.zero (h := 0)))
def Mac.eW_p (ω : Env) : ℕ → ℕ → ℕ → ℕ → ℕ :=
  let «ipT» : ℕ → ℕ := Mac.ipT ω
  fun («w» : ℕ) («d» : ℕ) («a» : ℕ) («b» : ℕ) => ((if («w» < (3 : ℕ)) then (Numerics.«fp» ω.p (Numerics.«eWw» «w» «d» «a» «b») (16777216 : ℕ) («ipT» (10 : ℕ))) else (1 : ℕ)))
theorem Dy.eW (w d a b : ℕ) : Dy (10, 14) (Numerics.eW w d a b) fun ω => Mac.eW_p ω w d a b := by
  unfold Numerics.eW Mac.eW_p; /-> ⊢ Dy (10, 14) (if w < 3 then Numerics.fx (Numerics.eWw w d a b) 16777216 10 else 1) fun ω => if w < 3 then Numerics.fp ω.p (Numerics.eWw w d a b) 16777216 (Mac.ipT ω 10) else 1 -/ exact Sp.mono (Sp.ite (Sp.fx _ 16777216 10 14) (Sp.one (h := 0)))
def Mac.fW_p (ω : Env) : ℕ → ℕ → ℕ → ℕ → ℕ :=
  let «wL_p» : ℕ → ℕ → ℕ := Mac.wL_p ω
  fun («w» : ℕ) («d» : ℕ) («l» : ℕ) («a» : ℕ) => ((if («w» < (3 : ℕ)) then (if ((«l» = (0 : ℕ)) ∧ («d» < «w»)) then («wL_p» (0 : ℕ) «a») else (1 : ℕ)) else (if («l» ≠ (0 : ℕ)) then («wL_p» (2 : ℕ) «a») else (if ((«w» ≠ (3 : ℕ)) ∨ («a» < ((2 : ℕ) * Numerics.«nV»))) then (1 : ℕ) else (0 : ℕ)))))
theorem Dy.fW (w d l a : ℕ) : Dy (20, 24) (Numerics.fW w d l a) fun ω => Mac.fW_p ω w d l a := by
  unfold Numerics.fW Mac.fW_p; /-> ⊢ Dy (20, 24) (if w < 3 then if l = 0 ∧ d < w then Numerics.wL 0 a else 1 else if l ≠ 0 then Numerics.wL 2 a else if w ≠ 3 ∨ a < 2 * Numerics.nV then 1 else 0) fun ω => if w < 3 then if l = 0 ∧ d < w then Mac.wL_p ω 0 a else 1 else if l ≠ 0 then Mac.wL_p ω 2 a else if w ≠ 3 ∨ a < 2 * Numerics.nV then 1 else 0 -/ exact Sp.mono (Sp.ite (Sp.ite (Dy.wL _ _) (Sp.one (h := 0))) (Sp.ite (Dy.wL _ _) (Sp.ite (Sp.one (h := 0)) (Sp.zero (h := 0)))))
def Mac.wQ_p (ω : Env) : ℕ → ℕ :=
  let «ipT» : ℕ → ℕ := Mac.ipT ω
  fun («i» : ℕ) => ((((Numerics.«fp» ω.p (Numerics.«gwt» «i» (0 : ℕ)) (2305843009213693952 : ℕ) («ipT» (0 : ℕ))) * (((Numerics.«fp» ω.p (Numerics.«gwt» «i» (1 : ℕ)) (2305843009213693952 : ℕ) («ipT» (60 : ℕ))) + (Numerics.«fp» ω.p (Numerics.«gwt» «i» (2 : ℕ)) (2305843009213693952 : ℕ) («ipT» (122 : ℕ)))) % ω.p)) % ω.p))
theorem Dy.wQ (i : ℕ) : Dy (122, 63) (Numerics.wQ i) fun ω => Mac.wQ_p ω i := by
  unfold Numerics.wQ Mac.wQ_p; exact Sp.mono (Sp.mod (Sp.mul (Sp.fx _ 2305843009213693952 0 61) (Sp.mod (Sp.add (Sp.fx _ 2305843009213693952 60 1) (Sp.fx _ 2305843009213693952 122 0)))))

-- Left out here: 29 repetitive declarations (mmul, mats, matr, …, cor).
end Mem
end
namespace Mem
open MeasureTheory Set Real

noncomputable def prim (f : ℝ → ℝ) (a s : ℝ) : ℝ := ∫ t in a..s, f t

lemma prim_deriv {f : ℝ → ℝ} (hf : Continuous f) (a s : ℝ) : HasDerivAt (prim f a) (f s) s :=
  (hf.integral_hasStrictDerivAt a s).hasDerivAt

lemma cont_of_deriv {f f' : ℝ → ℝ} (h : ∀ s, HasDerivAt f (f' s) s) : Continuous f :=
  continuous_iff_continuousAt.2 fun s => (h s).continuousAt

lemma prim_neg {f : ℝ → ℝ} (c : ℝ) (h : ∀ t, f (-t) = c * f t) (s : ℝ) :
    prim f 0 (-s) = -c * prim f 0 s := by
  have := intervalIntegral.integral_comp_neg (a := 0) (b := s) f
  --> this : ∫ (x : ℝ) in 0..s, f (-x) = ∫ (x : ℝ) in -s..-0, f x
  simp only [h, intervalIntegral.integral_const_mul, neg_zero] at this
  --> this : c * ∫ (x : ℝ) in 0..s, f x = ∫ (x : ℝ) in -s..0, f x
  rw [prim, intervalIntegral.integral_symm, ← this, prim]; /-> ⊢ -(c * ∫ (x : ℝ) in 0..s, f x) = -c * ∫ (t : ℝ) in 0..s, f t -/ ring

lemma int_le_of_deriv {f g g' : ℝ → ℝ} {a b : ℝ} (hab : a ≤ b) (hf : Continuous f)
    (hg : ∀ s ∈ Icc a b, HasDerivAt g (g' s) s) (h : ∀ s ∈ Icc a b, f s ≤ g' s) :
    ∫ s in a..b, f s ≤ g b - g a :=
  intervalIntegral.integral_le_sub_of_hasDeriv_right_of_le hab
    (fun s hs => (hg s hs).continuousAt.continuousWithinAt)
    (fun s hs => (hg s (Ioo_subset_Icc_self hs)).hasDerivWithinAt) hf.integrableOn_Icc
    fun s hs => h s (Ioo_subset_Icc_self hs)

lemma gauss_prim_le : prim (fun t => exp (-10 * t ^ 2)) 0 1 ≤ 0.281 := by
  rw [prim, intervalIntegral.integral_of_le zero_le_one]
  --> ⊢ ∫ (x : ℝ) in Ioc 0 1, rexp (-10 * x ^ 2) ∂volume ≤ 0.281
  refine (setIntegral_mono_set (t := Ioi 0) (integrable_exp_neg_mul_sq (by norm_num)).integrableOn
    (.of_forall fun _ => (exp_pos _).le) (.of_forall Ioc_subset_Ioi_self)).trans ?_
  --> ⊢ ∫ (x : ℝ) in Ioi 0, rexp (-10 * x ^ 2) ≤ 0.281
  rw [integral_gaussian_Ioi]
  --> ⊢ √(π / 10) / 2 ≤ 0.281
  have : √(π / 10) ≤ 0.562 := sqrt_le_iff.2 ⟨by norm_num, by linarith [pi_lt_d2]⟩
  linarith

lemma anti_prim_le : prim (fun t => exp (10 * t ^ 2)) 0 1 ≤ 1305 := by
  have hc : Continuous fun t => exp (10 * t ^ 2) := by fun_prop
  have key (a b : ℝ) (h0 : 0 < a + b) (hab : a ≤ b) : ∫ t in a..b, exp (10 * t ^ 2) ≤
      (exp (10 * b ^ 2) - exp (10 * a ^ 2)) / (10 * (a + b)) := by
    refine (int_le_of_deriv hab hc (fun s _ => ((((hasDerivAt_id' s).const_mul (10 * (a + b))).sub_const
      (10 * a * b)).exp.div_const (10 * (a + b)))) fun s hs => ?_).trans_eq ?_
    --> s : ℝ;  hs : s ∈ Icc a b
    --> ⊢ rexp (10 * s ^ 2) ≤ rexp (10 * (a + b) * s - 10 * a * b) * (10 * (a + b) * 1) / (10 * (a + b))
    · rw [mul_one, mul_div_cancel_right₀ _ (by positivity), exp_le_exp]
      --> ⊢ 10 * s ^ 2 ≤ 10 * (a + b) * s - 10 * a * b
      nlinarith [hs.1, hs.2]
    --> ⊢ rexp (10 * (a + b) * b - 10 * a * b) / (10 * (a + b)) - rexp (10 * (a + b) * a - 10 * a * b) / (10 * (a + b)) = …
    · rw [← sub_div]; /-> ⊢ (… - …) / (10 * (a + b)) = … -/ congr 3 <;> ring
  have h1 := key 0 0.8 (by norm_num) (by norm_num)
  --> h1 : ∫ (t : ℝ) in 0..0.8, rexp (10 * t ^ 2) ≤ (rexp (10 * 0.8 ^ 2) - rexp (10 * 0 ^ 2)) / (10 * (0 + 0.8))
  have h2 := key 0.8 1 (by norm_num) (by norm_num)
  --> h2 : ∫ (t : ℝ) in 0.8..1, rexp (10 * t ^ 2) ≤ (rexp (10 * 1 ^ 2) - rexp (10 * 0.8 ^ 2)) / (10 * (0.8 + 1))
  have he (x : ℝ) (n : ℕ) (h : x ≤ n) : exp x ≤ 2.719 ^ n := by
    refine (exp_le_exp.2 h).trans ?_
    --> ⊢ rexp ↑n ≤ 2.719 ^ n
    rw [← exp_one_pow]; gcongr; /-> ⊢ rexp 1 ≤ 2.719 -/ linarith [exp_one_lt_d9]
  have h3 := he (10 * 0.8 ^ 2) 7 (by norm_num)
  --> h3 : rexp (10 * 0.8 ^ 2) ≤ 2.719 ^ 7
  have h4 := he (10 * 1 ^ 2) 10 (by norm_num)
  --> h4 : rexp (10 * 1 ^ 2) ≤ 2.719 ^ 10
  rw [prim, ← intervalIntegral.integral_add_adjacent_intervals (b := 0.8) (hc.intervalIntegrable _ _)
    (hc.intervalIntegrable _ _)]
  --> ⊢ (∫ (x : ℝ) in 0..0.8, rexp (10 * x ^ 2)) + ∫ (x : ℝ) in 0.8..1, rexp (10 * x ^ 2) ≤ 1305
  norm_num at h1 h2 h3 h4 ⊢
  --> h1 : ∫ (t : ℝ) in 0..4 / 5, rexp (10 * t ^ 2) ≤ (rexp (32 / 5) - 1) / 8
  --> h2 : ∫ (t : ℝ) in 4 / 5..1, rexp (10 * t ^ 2) ≤ (rexp 10 - rexp (32 / 5)) / 18
  --> h3 : rexp (32 / 5) ≤ 1098662884173781061932639 / 1000000000000000000000
  --> h4 : rexp 10 ≤ 22084729073321598987852503946340801 / 1000000000000000000000000000000
  --> ⊢ (∫ (x : ℝ) in 0..4 / 5, rexp (10 * x ^ 2)) + ∫ (x : ℝ) in 4 / 5..1, rexp (10 * x ^ 2) ≤ 1305
  linarith

noncomputable def mass : ℝ := 0.00136

lemma riccati0 {a : ℝ} (ha : a ∈ Icc (-1) 1) : ∃ r r' : ℝ → ℝ, ∀ s ∈ Icc (-1) 1, HasDerivAt r (r' s) s ∧
    mass + r s ^ 2 + 20 * s * r s ≤ r' s ∧ (a ≤ s → 0 ≤ r s) ∧ (s ≤ a → r s ≤ 0) := by
  have hg := prim_deriv (f := fun t => exp (-10 * t ^ 2)) (by fun_prop) 0
  --> hg : ∀ (s : ℝ), HasDerivAt (prim (fun t => rexp (-10 * t ^ 2)) 0) (rexp (-10 * s ^ 2)) s
  have hE := prim_deriv (f := fun t => exp (10 * t ^ 2)) (by fun_prop) 0
  --> hE : ∀ (s : ℝ), HasDerivAt (prim (fun t => rexp (10 * t ^ 2)) 0) (rexp (10 * s ^ 2)) s
  have go := prim_neg (f := fun t => exp (-10 * t ^ 2)) 1 (by simp)
  --> go : ∀ (s : ℝ), prim (fun t => rexp (-10 * t ^ 2)) 0 (-s) = -1 * prim (fun t => rexp (-10 * t ^ 2)) 0 s
  have Eo := prim_neg (f := fun t => exp (10 * t ^ 2)) 1 (by simp) 1
  --> Eo : prim (fun t => rexp (10 * t ^ 2)) 0 (-1) = -1 * prim (fun t => rexp (10 * t ^ 2)) 0 1
  have g1 := gauss_prim_le
  --> g1 : prim (fun t => rexp (-10 * t ^ 2)) 0 1 ≤ 0.281
  have E1 := anti_prim_le
  --> E1 : prim (fun t => rexp (10 * t ^ 2)) 0 1 ≤ 1305
  generalize prim (fun t => exp (-10 * t ^ 2)) 0 = g at *
  --> g : ℝ → ℝ;  hg : ∀ (s : ℝ), HasDerivAt g (rexp (-10 * s ^ 2)) s;  go : ∀ (s : ℝ), g (-s) = -1 * g s
  --> g1 : g 1 ≤ 0.281
  generalize prim (fun t => exp (10 * t ^ 2)) 0 = E at *
  --> E : ℝ → ℝ;  hE : ∀ (s : ℝ), HasDerivAt E (rexp (10 * s ^ 2)) s;  Eo : E (-1) = -1 * E 1
  --> E1 : E 1 ≤ 1305
  have gc := cont_of_deriv hg
  --> gc : Continuous g
  have hH := prim_deriv (f := fun t => exp (10 * t ^ 2) * g t) (by fun_prop) 0
  --> hH : ∀ (s : ℝ), HasDerivAt (prim (fun t => rexp (10 * t ^ 2) * g t) 0) (rexp (10 * s ^ 2) * g s) s
  have Ho := prim_neg (f := fun t => exp (10 * t ^ 2) * g t) (-1) (by simp [go]) 1
  --> Ho : prim (fun t => rexp (10 * t ^ 2) * g t) 0 (-1) = - -1 * prim (fun t => rexp (10 * t ^ 2) * g t) 0 1
  generalize prim (fun t => exp (10 * t ^ 2) * g t) 0 = H at *
  --> H : ℝ → ℝ;  hH : ∀ (s : ℝ), HasDerivAt H (rexp (10 * s ^ 2) * g s) s;  Ho : H (-1) = - -1 * H 1
  have gm : Monotone g := monotone_of_hasDerivAt_nonneg hg fun _ => (exp_pos _).le
  have Em : Monotone E := monotone_of_hasDerivAt_nonneg hE fun _ => (exp_pos _).le
  have gb (s : ℝ) (hs : s ∈ Icc (-1) 1) : |g s| ≤ 0.281 :=
    abs_le.2 ⟨by linarith [gm hs.1, go 1], by linarith [gm hs.2]⟩
  have inc (c d : ℝ) {x y : ℝ} (hxy : x ≤ y) (h : ∀ t ∈ Icc x y, 0 ≤ c * g t + d) :
      c * H x + d * E x ≤ c * H y + d * E y := by
    have := int_le_of_deriv (f := fun _ => 0) hxy continuous_const
      (fun s _ => ((hH s).const_mul c).fun_add ((hE s).const_mul d))
      fun s hs => by linarith [mul_nonneg (exp_pos (10 * s ^ 2)).le (h s hs)]
    --> this : ∫ (s : ℝ) in x..y, 0 ≤ c * H y + d * E y - (c * H x + d * E x)
    simpa using this
  have inc' (c : ℝ) (hc : |c| = 1) {x y : ℝ} (hx : -1 ≤ x) (hxy : x ≤ y) (hy : y ≤ 1) :=
    inc c 0.281 hxy fun t ht => by
      --> c : ℝ;  hc : |c| = 1;  x y : ℝ;  hx : -1 ≤ x;  hxy : x ≤ y;  hy : y ≤ 1;  t : ℝ;  ht : t ∈ Icc x y
      --> ⊢ 0 ≤ c * g t + 0.281
      have := neg_abs_le (c * g t)
      --> this : -|c * g t| ≤ c * g t
      rw [abs_mul, hc] at this
      --> this : -(1 * |g t|) ≤ c * g t
      linarith [gb t ⟨hx.trans ht.1, ht.2.trans hy⟩]
  --> inc' : ∀ (c : ℝ), |c| = 1 → ∀ {x y : ℝ}, -1 ≤ x → x ≤ y → y ≤ 1 → c * H x + 0.281 * E x ≤ c * H y + 0.281 * E y
  set u := fun s => 735 - (H s - H a - g a * (E s - E a)) with hu
  have ub (s : ℝ) (hs : s ∈ Icc (-1) 1) : 0 < u s ∧ u s ≤ 735 := by
    obtain ⟨g1, g2⟩ := abs_le.1 (gb a ha)
    --> g1 : -0.281 ≤ g a;  g2 : g a ≤ 0.281
    simp only [hu]
    --> ⊢ 0 < 735 - (H s - H a - g a * (E s - E a)) ∧ 735 - (H s - H a - g a * (E s - E a)) ≤ 735
    rcases le_total a s with h | h
    --> h : a ≤ s
    · have := inc 1 (-g a) h fun t ht => by linarith [gm ht.1]
      --> this : 1 * H a + -g a * E a ≤ 1 * H s + -g a * E s
      have := inc' 1 (by simp) le_rfl ha.1 ha.2
      --> this : 1 * H (-1) + 0.281 * E (-1) ≤ 1 * H a + 0.281 * E a
      have := inc' 1 (by simp) hs.1 hs.2 le_rfl
      --> this : 1 * H s + 0.281 * E s ≤ 1 * H 1 + 0.281 * E 1
      have := mul_le_mul_of_nonneg_right g1 (sub_nonneg.2 (Em h))
      --> this : -0.281 * (E s - E a) ≤ g a * (E s - E a)
      constructor <;> linarith
    --> h : s ≤ a
    · have := inc (-1) (g a) h fun t ht => by linarith [gm ht.2]
      --> this : -1 * H s + g a * E s ≤ -1 * H a + g a * E a
      have := inc' (-1) (by simp) le_rfl hs.1 hs.2
      --> this : -1 * H (-1) + 0.281 * E (-1) ≤ -1 * H s + 0.281 * E s
      have := inc' (-1) (by simp) ha.1 ha.2 le_rfl
      --> this : -1 * H a + 0.281 * E a ≤ -1 * H 1 + 0.281 * E 1
      have := mul_le_mul_of_nonneg_right g2 (sub_nonneg.2 (Em h))
      --> this : g a * (E a - E s) ≤ 0.281 * (E a - E s)
      constructor <;> linarith
  set p := fun s => exp (10 * s ^ 2) * (g s - g a) with hp
  have du (s) : HasDerivAt u (-p s) s :=
    ((((hH s).sub_const _).fun_sub (((hE s).sub_const _).const_mul _)).const_sub _).congr_deriv (by
      --> s : ℝ  ⊢ -(rexp (10 * s ^ 2) * g s - g a * rexp (10 * s ^ 2)) = -p s
      simp only [hp]; /-> ⊢ -(rexp (10 * s ^ 2) * g s - g a * rexp (10 * s ^ 2)) = -(rexp (10 * s ^ 2) * (g s - g a)) -/ ring)
  have dp (s) : HasDerivAt p (20 * s * p s + 1) s :=
    ((((hasDerivAt_pow 2 s).const_mul 10).exp).fun_mul ((hg s).sub_const _)).congr_deriv (by
      --> s : ℝ
      --> ⊢ rexp (10 * s ^ 2) * (10 * (↑2 * s ^ (2 - 1))) * (g s - g a) + rexp (10 * s ^ 2) * rexp (-10 * s ^ 2) = 20 * s * p s + 1
      simp [hp, ← exp_add]; /-> ⊢ rexp (10 * s ^ 2) * (10 * (2 * s)) * (g s - g a) = 20 * s * (rexp (10 * s ^ 2) * (g s - g a)) -/ ring)
  refine ⟨fun s => p s / u s, fun s => 1 / u s + (p s / u s) ^ 2 + 20 * s * (p s / u s), fun s hs => ?_⟩
  --> s : ℝ;  hs : s ∈ Icc (-1) 1
  --> ⊢ HasDerivAt (fun s => p s / u s) ((fun s => 1 / u s + (p s / u s) ^ 2 + 20 * s * (p s / u s)) s) s ∧ mass + (fun s => p s / u s) s ^ 2 + 20 * s * (fun s => p s / u s) s ≤ (fun s => 1 / u s + (p s / u s) ^ 2 + 20 * s * (p s / u s)) s ∧ (a ≤ s → 0 ≤ (fun s => p s / u s) s) ∧ (s ≤ a → (fun s => p s / u s) s ≤ 0)
  obtain ⟨u0, u1⟩ := ub s hs
  --> u0 : 0 < u s;  u1 : u s ≤ 735
  refine ⟨((dp s).fun_div (du s) u0.ne').congr_deriv (by field_simp; ring), ?_, fun h => ?_, fun h => ?_⟩
  --> ⊢ mass + (fun s => p s / u s) s ^ 2 + 20 * s * (fun s => p s / u s) s ≤ (fun s => 1 / u s + (p s / u s) ^ 2 + 20 * s * (p s / u s)) s
  · have := one_div_le_one_div_of_le u0 u1
    --> this : 1 / 735 ≤ 1 / u s
    simp only [mass]; /-> ⊢ 136e-5 + (p s / u s) ^ 2 + 20 * s * (p s / u s) ≤ 1 / u s + (p s / u s) ^ 2 + 20 * s * (p s / u s) -/ linarith
  --> h : a ≤ s  ⊢ 0 ≤ (fun s => p s / u s) s
  · exact div_nonneg (mul_nonneg (exp_pos _).le (sub_nonneg.2 (gm h))) u0.le
  --> h : s ≤ a  ⊢ (fun s => p s / u s) s ≤ 0
  · exact div_nonpos_of_nonpos_of_nonneg (mul_nonpos_of_nonneg_of_nonpos (exp_pos _).le (sub_nonpos.2 (gm h))) u0.le

/-- Here `v` is the derivative of the log density. -/
lemma riccati {v v' : ℝ → ℝ} (hv : ∀ s, HasDerivAt v (v' s) s) (h : ∀ s, -20 ≤ v' s) :
    ∃ r r' : ℝ → ℝ, ∀ s ∈ Icc (-1) 1, HasDerivAt r (r' s) s ∧ mass + r s ^ 2 - v s * r s ≤ r' s := by
  have hd (s) := (hv s).fun_add ((hasDerivAt_id' s).const_mul 20)
  --> hd : ∀ (s : ℝ), HasDerivAt (fun i => v i + 20 * i) (v' s + 20 * 1) s
  have hm := monotone_of_hasDerivAt_nonneg hd fun s => by simp; /-> s : ℝ  ⊢ 0 ≤ v' s + 20 -/ linarith [h s]
  --> hm : Monotone fun i => v i + 20 * i
  obtain ⟨a, ha, h1, h2⟩ : ∃ a ∈ Icc (-1 : ℝ) 1, (a < 1 → 0 ≤ v a + 20 * a) ∧ (-1 < a → v a + 20 * a ≤ 0) := by
    rcases le_total 0 (v (-1) + 20 * -1) with h1 | h1
    --> h1 : 0 ≤ v (-1) + 20 * -1
    · exact ⟨-1, by simp, fun _ => h1, by simp⟩
    --> h1 : v (-1) + 20 * -1 ≤ 0
    rcases le_total (v 1 + 20 * 1) 0 with h2 | h2
    --> h2 : v 1 + 20 * 1 ≤ 0
    · exact ⟨1, by simp, by simp, fun _ => h2⟩
    --> h2 : 0 ≤ v 1 + 20 * 1
    obtain ⟨a, ha, e⟩ := intermediate_value_Icc (by norm_num) (cont_of_deriv hd).continuousOn ⟨h1, h2⟩
    --> a : ℝ;  ha : a ∈ Icc (-1) 1;  e : (fun i => v i + 20 * i) a = 0
    exact ⟨a, ha, fun _ => e.ge, fun _ => e.le⟩
  obtain ⟨r, r', H⟩ := riccati0 ha
  --> r r' : ℝ → ℝ
  --> H : ∀ s ∈ Icc (-1) 1, HasDerivAt r (r' s) s ∧ mass + r s ^ 2 + 20 * s * r s ≤ r' s ∧ (a ≤ s → 0 ≤ r s) ∧ (s ≤ a → r s ≤ 0)
  refine ⟨r, r', fun s hs => ?_⟩
  --> s : ℝ;  hs : s ∈ Icc (-1) 1
  obtain ⟨d, i, p, n⟩ := H s hs
  --> d : HasDerivAt r (r' s) s;  i : mass + r s ^ 2 + 20 * s * r s ≤ r' s;  p : a ≤ s → 0 ≤ r s
  --> n : s ≤ a → r s ≤ 0
  suffices 0 ≤ r s * (v s + 20 * s) from ⟨d, by linarith⟩
  rcases lt_trichotomy a s with h | h | h
  --> h : a < s
  · exact mul_nonneg (p h.le) ((h1 (h.trans_le hs.2)).trans (hm h.le))
  --> h : a = s
  · simp [le_antisymm (n h.ge) (p h.le)]
  --> h : s < a
  · exact mul_nonneg_of_nonpos_of_nonpos (n h.le) ((hm h.le).trans (h2 (hs.1.trans_lt h)))

/-- The Stein kernel `u` of a centred function `f`. -/
lemma stein {ρ v v' f : ℝ → ℝ} (h0 : ∀ s, 0 < ρ s) (hρ : ∀ s, HasDerivAt ρ (ρ s * v s) s)
    (hv : ∀ s, HasDerivAt v (v' s) s) (hv' : Continuous v') (h : ∀ s, -20 ≤ v' s) (hf : Continuous f)
    (hf0 : ∫ s in (-1)..1, ρ s * f s = 0) : ∃ u : ℝ → ℝ, Continuous u ∧
    (∀ g g' : ℝ → ℝ, (∀ s, HasDerivAt g (g' s) s) → Continuous g' →
      ∫ s in (-1)..1, ρ s * (f s * g s + u s * g' s) = 0) ∧
    ∫ s in (-1)..1, ρ s * (u s ^ 2 * (mass - v' s) - f s ^ 2) ≤ 0 := by
  have cρ := cont_of_deriv hρ
  --> cρ : Continuous ρ
  have n0 (s) := (h0 s).ne'
  --> n0 : ∀ (s : ℝ), ρ s ≠ 0
  have hF := prim_deriv (f := fun s => ρ s * f s) (by fun_prop) (-1)
  --> hF : ∀ (s : ℝ), HasDerivAt (prim (fun s => ρ s * f s) (-1)) (ρ s * f s) s
  obtain ⟨u, du, u0, u1⟩ : ∃ u : ℝ → ℝ, (∀ s, HasDerivAt u (f s - u s * v s) s) ∧ u (-1) = 0 ∧ u 1 = 0 :=
    ⟨_, fun s => ((hF s).fun_div (hρ s) (n0 s)).congr_deriv (by have := n0 s; /-> s : ℝ;  this : ρ s ≠ 0  ⊢ (ρ s * f s * ρ s - prim (fun s => ρ s * f s) (-1) s * (ρ s * v s)) / ρ s ^ 2 = f s - prim (fun s => ρ s * f s) (-1) s / ρ s * v s -/ field_simp),
      by simp [prim], by simp [prim, hf0]⟩
  have cu := cont_of_deriv du
  --> cu : Continuous u
  refine ⟨u, cu, fun g g' hg cg' => ?_, ?_⟩
  --> g g' : ℝ → ℝ;  hg : ∀ (s : ℝ), HasDerivAt g (g' s) s;  cg' : Continuous g'
  --> ⊢ ∫ (s : ℝ) in -1..1, ρ s * (f s * g s + u s * g' s) = 0
  · have cg := cont_of_deriv hg
    --> cg : Continuous g
    rw [intervalIntegral.integral_eq_sub_of_hasDerivAt (f := fun s => ρ s * u s * g s)
      (fun s _ => (((hρ s).fun_mul (du s)).fun_mul (hg s)).congr_deriv (by ring))
      (Continuous.intervalIntegrable (by fun_prop) _ _)]
    --> ⊢ ρ 1 * u 1 * g 1 - ρ (-1) * u (-1) * g (-1) = 0
    simp [u0, u1]
  --> ⊢ ∫ (s : ℝ) in -1..1, ρ s * (u s ^ 2 * (mass - v' s) - f s ^ 2) ≤ 0
  obtain ⟨r, r', H⟩ := riccati hv h
  --> r r' : ℝ → ℝ;  H : ∀ s ∈ Icc (-1) 1, HasDerivAt r (r' s) s ∧ mass + r s ^ 2 - v s * r s ≤ r' s
  refine (int_le_of_deriv (by norm_num) (by fun_prop) (fun s hs =>
    (((hρ s).fun_mul (du s)).fun_mul (du s)).fun_mul ((H s hs).1.fun_sub (hv s))) fun s hs => ?_).trans
    (by simp [u0, u1])
  --> s : ℝ;  hs : s ∈ Icc (-1) 1
  --> ⊢ … ≤ ((ρ s * v s * u s + ρ s * (f s - u s * v s)) * u s + ρ s * u s * (f s - u s * v s)) * (r s - v s) + ρ s * u s * u s * (r' s - v' s)
  have := mul_nonneg (h0 s).le (add_nonneg (sq_nonneg (f s + u s * (r s - v s)))
    (mul_nonneg (sq_nonneg (u s)) (sub_nonneg.2 (H s hs).2)))
  --> this : 0 ≤ ρ s * ((f s + u s * (r s - v s)) ^ 2 + u s ^ 2 * (r' s - (mass + r s ^ 2 - v s * r s)))
  linarith

end Mem

end

section -- A.Near


/-! Equality up to a factor `exp (± ε)`. -/
namespace Mem
open Real

structure Near (ε x y : ℝ) : Prop where
  nn : 0 ≤ x
  le : x ≤ exp ε * y
  ge : y ≤ exp ε * x

namespace Near
variable {ε δ x y z x' y' : ℝ}

lemma symm (h : Near ε x y) : Near ε y x :=
  ⟨nonneg_of_mul_nonneg_right (h.nn.trans h.le) (exp_pos _), h.ge, h.le⟩

lemma refl (h : 0 ≤ x) : Near 0 x x := ⟨h, by simp, by simp⟩

lemma mono (h : Near ε x y) (e : ε ≤ δ) : Near δ x y := by
  have := h.nn; have := h.symm.nn
  --> this✝ : 0 ≤ x;  this : 0 ≤ y
  exact ⟨h.nn, h.le.trans (by gcongr), h.ge.trans (by gcongr)⟩

lemma congr (h : Near ε x y) (e : ε ≤ δ) (hx : x' = x) (hy : y' = y) : Near δ x' y' := hx ▸ hy ▸ h.mono e

lemma trans (h : Near ε x y) (k : Near δ y z) : Near (ε + δ) x z :=
  ⟨h.nn, by rw [exp_add, mul_assoc]; grw [← k.le, ← h.le], by
    --> ⊢ z ≤ rexp (ε + δ) * x
    rw [add_comm, exp_add, mul_assoc]; /-> ⊢ z ≤ rexp δ * (rexp ε * x) -/ grw [← h.ge, ← k.ge]⟩

lemma mul (h : Near ε x y) (k : Near δ x' y') : Near (ε + δ) (x * x') (y * y') :=
  ⟨mul_nonneg h.nn k.nn, (mul_le_mul h.le k.le k.nn (h.nn.trans h.le)).trans_eq (by rw [exp_add]; /-> ⊢ rexp ε * y * (rexp δ * y') = rexp ε * rexp δ * (y * y') -/ ring),
    (mul_le_mul h.ge k.ge k.symm.nn (h.symm.nn.trans h.ge)).trans_eq (by rw [exp_add]; /-> ⊢ rexp ε * x * (rexp δ * x') = rexp ε * rexp δ * (x * x') -/ ring)⟩

lemma mul_left (h : Near ε x y) (hz : 0 ≤ z) : Near ε (z * x) (z * y) := by simpa using (refl hz).mul h

lemma mul_right (h : Near ε x y) (hz : 0 ≤ z) : Near ε (x * z) (y * z) := by simpa using h.mul (refl hz)

lemma pos (h : Near ε x y) (hy : 0 < y) : 0 < x := pos_of_mul_pos_right (hy.trans_le h.ge) (exp_pos _).le

lemma sum {ι} {s : Finset ι} {f g : ι → ℝ} (h : ∀ i, Near ε (f i) (g i)) :
    Near ε (∑ i ∈ s, f i) (∑ i ∈ s, g i) :=
  ⟨Finset.sum_nonneg fun i _ => (h i).nn, by rw [Finset.mul_sum]; /-> ⊢ ∑ i ∈ s, f i ≤ ∑ i ∈ s, rexp ε * g i -/ exact Finset.sum_le_sum fun i _ => (h i).le,
    by rw [Finset.mul_sum]; /-> ⊢ ∑ i ∈ s, g i ≤ ∑ i ∈ s, rexp ε * f i -/ exact Finset.sum_le_sum fun i _ => (h i).ge⟩

lemma prod {ι} (s : Finset ι) {f g : ι → ℝ} (h : ∀ i, Near ε (f i) (g i)) :
    Near (s.card * ε) (∏ i ∈ s, f i) (∏ i ∈ s, g i) := by
  induction s using Finset.cons_induction with
  --> ⊢ Near (↑∅.card * ε) (∏ i ∈ ∅, f i) (∏ i ∈ ∅, g i)
  | empty => simpa using refl zero_le_one
  --> a : ι;  ha : a ∉ s;  ih : Near (↑s.card * ε) (∏ i ∈ s, f i) (∏ i ∈ s, g i)
  --> ⊢ Near (↑(Finset.cons a s ha).card * ε) (∏ i ∈ Finset.cons a s ha, f i) (∏ i ∈ Finset.cons a s ha, g i)
  | cons a s ha ih => exact ((h a).mul ih).congr (by simp; linarith) (by simp) (by simp)

lemma integral {f g : ℝ → ℝ} (hf : Continuous f) (hg : Continuous g) (h : ∀ s, |s| ≤ 1 → Near ε (f s) (g s)) :
    Near ε (∫ s in (-1)..1, f s) (∫ s in (-1)..1, g s) := by
  have key {f g : ℝ → ℝ} (hf : Continuous f) (hg : Continuous g) (h : ∀ s, |s| ≤ 1 → Near ε (f s) (g s)) :
      ∫ s in (-1)..1, f s ≤ exp ε * ∫ s in (-1)..1, g s := by
    rw [← intervalIntegral.integral_const_mul]
    --> ⊢ ∫ (s : ℝ) in -1..1, f s ≤ ∫ (x : ℝ) in -1..1, rexp ε * g x
    exact intervalIntegral.integral_mono_on (by norm_num) (hf.intervalIntegrable _ _)
      ((hg.intervalIntegrable _ _).const_mul _) fun s hs => (h s (abs_le.2 hs)).le
  exact ⟨intervalIntegral.integral_nonneg (by norm_num) fun s hs => (h s (abs_le.2 hs)).nn,
    key hf hg h, key hg hf fun s hs => (h s hs).symm⟩

lemma of_exp (h : |x - y| ≤ ε) : Near ε (exp x) (exp y) := by
  rw [abs_le] at h
  --> h : -ε ≤ x - y ∧ x - y ≤ ε
  refine ⟨(exp_pos _).le, ?_, ?_⟩ <;> rw [← exp_add, exp_le_exp] <;> linarith

lemma log (h : Near ε x y) (hy : 0 < y) : |log x - log y| ≤ ε := by
  have h1 := log_le_log (h.pos hy) h.le
  --> h1 : Real.log x ≤ Real.log (rexp ε * y)
  have h2 := log_le_log hy h.ge
  --> h2 : Real.log y ≤ Real.log (rexp ε * x)
  rw [log_mul (exp_pos _).ne' hy.ne', log_exp] at h1
  --> h1 : Real.log x ≤ ε + Real.log y
  rw [log_mul (exp_pos _).ne' (h.pos hy).ne', log_exp] at h2
  --> h2 : Real.log y ≤ ε + Real.log x
  rw [abs_le]; /-> ⊢ -ε ≤ Real.log x - Real.log y ∧ Real.log x - Real.log y ≤ ε -/ constructor <;> linarith

lemma of_abs (hy : 0 ≤ y) (h0 : 0 ≤ ε) (h1 : ε ≤ 1) (h : |x - y| ≤ ε / 2 * y) : Near ε x y := by
  rw [abs_le] at h
  --> h : -(ε / 2 * y) ≤ x - y ∧ x - y ≤ ε / 2 * y
  have hx : y / 2 ≤ x := by nlinarith
  have : 0 ≤ x := by linarith
  refine ⟨this, ?_, ?_⟩ <;> grw [← add_one_le_exp] <;> nlinarith

end Near
end Mem

end

section -- A.Conv



/-! Integrating a Gaussian along segments, one at a time, and the Hessian of the logarithm. -/
noncomputable section
namespace Mem
open MeasureTheory Set Real
open scoped ContDiff

section
variable {H : Type} [NormedAddCommGroup H] [NormedSpace ℝ H] {Z : H → ℝ}

def conv (d : H) (Z : H → ℝ) (c : H) : ℝ := ∫ s in (-1)..1, Z (c + s • d)
def dir (a : H) (Z : H → ℝ) (c : H) : ℝ := fderiv ℝ Z c a
def hess (Z : H → ℝ) (c a b : H) : ℝ := (dir b (dir a Z) c * Z c - dir a Z c * dir b Z c) / Z c ^ 2

lemma dir_smooth (h : ContDiff ℝ ∞ Z) (a : H) : ContDiff ℝ ∞ (dir a Z) :=
  (h.fderiv_right (by simp)).clm_apply contDiff_const

lemma line_deriv (h : ContDiff ℝ ∞ Z) (c a : H) (s : ℝ) :
    HasDerivAt (fun s : ℝ => Z (c + s • a)) (dir a Z (c + s • a)) s := by
  have := (h.differentiable (by simp) _).hasFDerivAt.comp_hasDerivAt s
    (((hasDerivAt_id' s).smul_const a).const_add c)
  rwa [one_smul] at this

lemma line_deriv2 (h : ContDiff ℝ ∞ Z) (h0 : ∀ c, 0 < Z c) (c a b : H) (s : ℝ) :
    HasDerivAt (fun s : ℝ => dir a Z (c + s • b) / Z (c + s • b)) (hess Z (c + s • b) a b) s :=
  (line_deriv (dir_smooth h a) c b s).fun_div (line_deriv h c b s) (h0 _).ne'

lemma dir_dir (h : ContDiff ℝ ∞ Z) (c a b : H) : dir b (dir a Z) c = fderiv ℝ (fderiv ℝ Z) c b a := by
  unfold dir
  --> ⊢ (fderiv ℝ (fun c => (fderiv ℝ Z c) a) c) b = ((fderiv ℝ (fderiv ℝ Z) c) b) a
  rw [fderiv_clm_apply ((h.fderiv_right (m := ∞) (by simp)).differentiable (by simp) _) (by fun_prop)]
  --> ⊢ (fderiv ℝ Z c ∘SL fderiv ℝ (fun c => a) c + (fderiv ℝ (fderiv ℝ Z) c).flip a) b = ((fderiv ℝ (fderiv ℝ Z) c) b) a
  simp

lemma hess_symm (h : ContDiff ℝ ∞ Z) (c a b : H) : hess Z c a b = hess Z c b a := by
  simp only [hess, dir_dir h]
  --> ⊢ (((fderiv ℝ (fderiv ℝ Z) c) b) a * Z c - dir a Z c * dir b Z c) / Z c ^ 2 = (((fderiv ℝ (fderiv ℝ Z) c) a) b * Z c - dir b Z c * dir a Z c) / Z c ^ 2
  rw [(contDiff_infty.1 h 2).contDiffAt.isSymmSndFDerivAt (by simp) a b]; /-> ⊢ … = (((fderiv ℝ (fderiv ℝ Z) c) b) a * Z c - dir b Z c * dir a Z c) / Z c ^ 2 -/ ring

lemma hess_add (h : ContDiff ℝ ∞ Z) (c a b d : H) (u v : ℝ) : hess Z c (a + u • d) (b + v • d) =
    hess Z c a b + u * hess Z c d b + v * hess Z c a d + u * v * hess Z c d d := by
  simp only [hess, dir_dir h]
  simp [dir]; ring

lemma hess_cont (h : ContDiff ℝ ∞ Z) (h0 : ∀ c, 0 < Z c) (a b : H) : Continuous fun c => hess Z c a b := by
  have := h.continuous
  --> this : Continuous Z
  have := fun a => (dir_smooth h a).continuous
  --> this : ∀ (a : H), Continuous (dir a Z)
  have := (dir_smooth (dir_smooth h a) b).continuous
  --> this : Continuous (dir b (dir a Z))
  exact Continuous.div (by fun_prop) (by fun_prop) fun c => (pow_pos (h0 c) 2).ne'

lemma cross_of_hess (h : ContDiff ℝ ∞ Z) (h0 : ∀ c, 0 < Z c) {a b : H} {B : ℝ} (hB : ∀ c, hess Z c a b ≤ B)
    (c : H) : Z (c + b + a) * Z c ≤ exp B * (Z (c + a) * Z (c + b)) := by
  have key {f f' : ℝ → ℝ} (hf : ∀ s, HasDerivAt f (f' s) s) (h : ∀ s, f' s ≤ B) : f 1 - f 0 ≤ B := by
    simpa using image_sub_le_mul_sub_of_deriv_le (fun s => (hf s).differentiableAt)
      (fun s => (hf s).deriv.trans_le (h s)) zero_le_one
  have := key (fun s => ((line_deriv h (c + b) a s).log (h0 _).ne').fun_sub ((line_deriv h c a s).log (h0 _).ne'))
    fun s => by simpa [add_right_comm c b] using key (line_deriv2 h h0 (c + s • a) a b) fun _ => hB _
  --> this : log (Z (c + b + 1 • a)) - log (Z (c + 1 • a)) - (log (Z (c + b + 0 • a)) - log (Z (c + 0 • a))) ≤ B
  simp only [one_smul, zero_smul, add_zero] at this
  --> this : log (Z (c + b + a)) - log (Z (c + a)) - (log (Z (c + b)) - log (Z c)) ≤ B
  rw [← exp_log (h0 c), ← exp_log (h0 (c + a)), ← exp_log (h0 (c + b)), ← exp_log (h0 (c + b + a))]
  --> ⊢ rexp (log (Z (c + b + a))) * rexp (log (Z c)) ≤ rexp B * (rexp (log (Z (c + a))) * rexp (log (Z (c + b))))
  simp only [← exp_add, exp_le_exp]
  --> ⊢ log (Z (c + b + a)) + log (Z c) ≤ B + (log (Z (c + a)) + log (Z (c + b)))
  linarith

lemma conv_pos (h : Continuous Z) (h0 : ∀ c, 0 < Z c) (d c : H) : 0 < conv d Z c :=
  intervalIntegral.intervalIntegral_pos_of_pos (Continuous.intervalIntegrable (by fun_prop) _ _)
    (fun _ => h0 _) (by norm_num)

variable [FiniteDimensional ℝ H]

lemma conv_fderiv (h : ContDiff ℝ ∞ Z) (d c : H) :
    HasFDerivAt (conv d Z) (∫ s in (-1)..1, fderiv ℝ Z (c + s • d)) c := by
  have := h.continuous
  --> this : Continuous Z
  have := h.continuous_fderiv (by simp)
  --> this : Continuous (fderiv ℝ Z)
  obtain ⟨C, hC⟩ := ((isCompact_closedBall c 1).prod (isCompact_uIcc (a := (-1 : ℝ)) (b := 1))).exists_bound_of_continuousOn
    (f := fun p => fderiv ℝ Z (p.1 + p.2 • d)) (this.comp (by fun_prop)).continuousOn
  --> C : ℝ;  hC : ∀ x ∈ Metric.closedBall c 1 ×ˢ uIcc (-1) 1, ‖fderiv ℝ Z (x.1 + x.2 • d)‖ ≤ C
  exact intervalIntegral.hasFDerivAt_integral_of_dominated_of_fderiv_le (bound := fun _ => C)
    (F' := fun c s => fderiv ℝ Z (c + s • d))
    (Metric.closedBall_mem_nhds c one_pos) (.of_forall fun _ => by fun_prop)
    (Continuous.intervalIntegrable (by fun_prop) _ _) (this.comp (by fun_prop)).aestronglyMeasurable
    (.of_forall fun t ht x hx => hC (x, t) ⟨hx, uIoc_subset_uIcc ht⟩) (by simp)
    (.of_forall fun t _ x _ => (hasFDerivAt_comp_add_right _).2 (h.differentiable (by simp) _).hasFDerivAt)

lemma dir_conv (h : ContDiff ℝ ∞ Z) (d a : H) : dir a (conv d Z) = conv d (dir a Z) := by
  ext c
  --> c : H  ⊢ dir a (conv d Z) c = conv d (dir a Z) c
  rw [dir, (conv_fderiv h d c).fderiv]
  --> ⊢ (∫ (s : ℝ) in -1..1, fderiv ℝ Z (c + s • d)) a = conv d (dir a Z) c
  exact ContinuousLinearMap.intervalIntegral_apply
    (((h.continuous_fderiv (by simp)).comp (by fun_prop)).intervalIntegrable _ _) _

lemma conv_smooth (h : ContDiff ℝ ∞ Z) (d : H) : ContDiff ℝ ∞ (conv d Z) := by
  refine contDiff_infty.2 fun n => ?_
  --> n : ℕ  ⊢ ContDiff ℝ (↑n) (conv d Z)
  induction n generalizing Z with
  --> ⊢ ContDiff ℝ (↑0) (conv d Z)
  | zero => exact contDiff_zero.2 (continuous_iff_continuousAt.2 fun c => (conv_fderiv h d c).continuousAt)
  | succ n ih =>
    --> ih : ∀ {Z : H → ℝ}, ContDiff ℝ ∞ Z → ContDiff ℝ (↑n) (conv d Z)  ⊢ ContDiff ℝ (↑(n + 1)) (conv d Z)
    exact (contDiff_succ_iff_fderiv_apply (n := n)).2 ⟨fun c => (conv_fderiv h d c).differentiableAt, by simp,
      fun a => (dir_conv h d a ▸ ih (dir_smooth h a) : ContDiff ℝ n (dir a (conv d Z)))⟩

lemma hess_conv (h : ContDiff ℝ ∞ Z) (h0 : ∀ c, 0 < Z c) (d c b : H) : ∃ μ : ℝ,
    ∫ s in (-1)..1, Z (c + s • d) * (dir b Z (c + s • d) / Z (c + s • d) - μ) = 0 ∧ ∀ a B,
    (hess (conv d Z) c a b - B) * conv d Z c = ∫ s in (-1)..1, Z (c + s • d) * (hess Z (c + s • d) a b - B +
      dir a Z (c + s • d) / Z (c + s • d) * (dir b Z (c + s • d) / Z (c + s • d) - μ)) := by
  have i {Z : H → ℝ} (h : ContDiff ℝ ∞ Z) : IntervalIntegrable (fun s : ℝ => Z (c + s • d)) volume (-1) 1 :=
    (h.continuous.comp (by fun_prop)).intervalIntegrable _ _
  have p := conv_pos h.continuous h0 d c
  --> p : 0 < conv d Z c
  obtain ⟨μ, hμ⟩ : ∃ μ, conv d (dir b Z) c = μ * conv d Z c := ⟨_, (div_mul_cancel₀ _ p.ne').symm⟩
  refine ⟨μ, ?_, fun a B => ?_⟩
  --> ⊢ ∫ (s : ℝ) in -1..1, Z (c + s • d) * (dir b Z (c + s • d) / Z (c + s • d) - μ) = 0
  · rw [← sub_eq_zero.2 hμ, conv, conv, ← intervalIntegral.integral_const_mul,
      ← intervalIntegral.integral_sub (i (dir_smooth h b)) ((i h).const_mul _)]
    --> ⊢ … = ∫ (x : ℝ) in -1..1, dir b Z (c + x • d) - μ * Z (c + x • d)
    congr 1; ext s; have := h0 (c + s • d); /-> s : ℝ;  this : 0 < Z (c + s • d)  ⊢ Z (c + s • d) * (dir b Z (c + s • d) / Z (c + s • d) - μ) = dir b Z (c + s • d) - μ * Z (c + s • d) -/ field_simp
  --> a : H;  B : ℝ
  have ha := dir_smooth h a
  --> ha : ContDiff ℝ ∞ (dir a Z)
  trans conv d (dir b (dir a Z)) c - (μ * conv d (dir a Z) c + B * conv d Z c)
  --> ⊢ … = conv d (dir b (dir a Z)) c - (μ * conv d (dir a Z) c + B * conv d Z c)
  · simp only [hess, dir_conv h, dir_conv ha, hμ]; field_simp; /-> ⊢ conv d (dir b (dir a Z)) c - conv d (dir a Z) c * μ - conv d Z c * B = conv d (dir b (dir a Z)) c - (conv d (dir a Z) c * μ + conv d Z c * B) -/ ring
  --> ⊢ conv d (dir b (dir a Z)) c - (μ * conv d (dir a Z) c + B * conv d Z c) = …
  simp only [conv, ← intervalIntegral.integral_const_mul]
  --> ⊢ (∫ (s : ℝ) in -1..1, dir b (dir a Z) (c + s • d)) - ((∫ (x : ℝ) in -1..1, μ * dir a Z (c + x • d)) + ∫ (x : ℝ) in -1..1, B * Z (c + x • d)) = …
  rw [← intervalIntegral.integral_add ((i ha).const_mul _) ((i h).const_mul _),
    ← intervalIntegral.integral_sub (i (dir_smooth ha b)) (((i ha).const_mul _).add ((i h).const_mul _))]
  --> ⊢ ∫ (x : ℝ) in -1..1, dir b (dir a Z) (c + x • d) - (μ * dir a Z (c + x • d) + B * Z (c + x • d)) = …
  congr 1; ext s; have := h0 (c + s • d); unfold hess; field_simp; /-> s : ℝ;  this : 0 < Z (c + s • d)  ⊢ Z (c + s • d) * (dir b (dir a Z) (c + s • d) - (μ * dir a Z (c + s • d) + B * Z (c + s • d))) = dir b (dir a Z) (c + s • d) * Z (c + s • d) - dir a Z (c + s • d) * dir b Z (c + s • d) - B * Z (c + s • d) ^ 2 + dir a Z (c + s • d) * (dir b Z (c + s • d) - μ * Z (c + s • d)) -/ ring

lemma le_hess_conv (h : ContDiff ℝ ∞ Z) (h0 : ∀ c, 0 < Z c) {a : H} {B : ℝ} (hB : ∀ c, B ≤ hess Z c a a)
    (d c : H) : B ≤ hess (conv d Z) c a a := by
  obtain ⟨μ, h1, h2⟩ := hess_conv h h0 d c a
  --> μ : ℝ;  h1 : ∫ (s : ℝ) in -1..1, Z (c + s • d) * (dir a Z (c + s • d) / Z (c + s • d) - μ) = 0
  --> h2 : ∀ (a_1 : H) (B : ℝ), (hess (conv d Z) c a_1 a - B) * conv d Z c = ∫ (s : ℝ) in -1..1, Z (c + s • d) * (hess Z (c + s • d) a_1 a - B + dir a_1 Z (c + s • d) / Z (c + s • d) * (dir a Z (c + s • d) / Z (c + s • d) - μ))
  refine sub_nonneg.1 (nonneg_of_mul_nonneg_left ?_ (conv_pos h.continuous h0 d c))
  --> ⊢ 0 ≤ (hess (conv d Z) c a a - B) * conv d Z c
  rw [h2, ← mul_zero μ, ← h1, ← intervalIntegral.integral_const_mul]
  --> ⊢ ∫ (x : ℝ) in -1..1, μ * (Z (c + x • d) * (dir a Z (c + x • d) / Z (c + x • d) - μ)) ≤ ∫ (s : ℝ) in -1..1, Z (c + s • d) * (hess Z (c + s • d) a a - B + dir a Z (c + s • d) / Z (c + s • d) * (dir a Z (c + s • d) / Z (c + s • d) - μ))
  have := h.continuous
  --> this : Continuous Z
  have := (dir_smooth h a).continuous
  --> this : Continuous (dir a Z)
  have := hess_cont h h0
  --> this : ∀ (a b : H), Continuous fun c => hess Z c a b
  refine intervalIntegral.integral_mono (by norm_num) (Continuous.intervalIntegrable ?_ _ _)
    (Continuous.intervalIntegrable ?_ _ _) fun s => ?_
  --> ⊢ Continuous fun x => μ * (Z (c + x • d) * (dir a Z (c + x • d) / Z (c + x • d) - μ))
  iterate 2 fun_prop (disch := exact fun _ => (h0 _).ne')
  --> s : ℝ
  --> ⊢ μ * (Z (c + s • d) * …) ≤ Z (c + s • d) * (hess Z (c + s • d) a a - B + dir a Z (c + s • d) / Z (c + s • d) * (dir a Z (c + s • d) / Z (c + s • d) - μ))
  have := mul_nonneg (h0 (c + s • d)).le (add_nonneg (sub_nonneg.2 (hB (c + s • d)))
    (sq_nonneg (dir a Z (c + s • d) / Z (c + s • d) - μ)))
  --> this : 0 ≤ Z (c + s • d) * (hess Z (c + s • d) a a - B + (dir a Z (c + s • d) / Z (c + s • d) - μ) ^ 2)
  linarith

lemma hess_conv_le (h : ContDiff ℝ ∞ Z) (h0 : ∀ c, 0 < Z c) {a b d : H} {B w : ℝ} (hw : 0 ≤ w)
    (hd : ∀ c, -20 ≤ hess Z c d d) (hB : ∀ c u, hess Z c (a + (w * u) • d) (b + u • d) ≤ B + mass * w * u ^ 2)
    (c : H) : hess (conv d Z) c a b ≤ B := by
  obtain ⟨μ, h1, h2⟩ := hess_conv h h0 d c b
  --> μ : ℝ;  h1 : ∫ (s : ℝ) in -1..1, Z (c + s • d) * (dir b Z (c + s • d) / Z (c + s • d) - μ) = 0
  --> h2 : ∀ (a : H) (B : ℝ), (hess (conv d Z) c a b - B) * conv d Z c = ∫ (s : ℝ) in -1..1, Z (c + s • d) * (hess Z (c + s • d) a b - B + dir a Z (c + s • d) / Z (c + s • d) * (dir b Z (c + s • d) / Z (c + s • d) - μ))
  refine sub_nonpos.1 (nonpos_of_mul_nonpos_left ?_ (conv_pos h.continuous h0 d c))
  --> ⊢ (hess (conv d Z) c a b - B) * conv d Z c ≤ 0
  have := h.continuous
  --> this : Continuous Z
  have := fun a => (dir_smooth h a).continuous
  --> this : ∀ (a : H), Continuous (dir a Z)
  have := hess_cont h h0
  --> this : ∀ (a b : H), Continuous fun c => hess Z c a b
  have df (s) := (line_deriv2 h h0 c b d s).sub_const μ
  --> df : ∀ (s : ℝ), HasDerivAt (fun x => dir b Z (c + x • d) / Z (c + x • d) - μ) (hess Z (c + s • d) b d) s
  obtain ⟨u, cu, h3, h4⟩ := stein (fun s => h0 (c + s • d))
    (fun s => (line_deriv h c d s).congr_deriv (mul_div_cancel₀ _ (h0 _).ne').symm)
    (line_deriv2 h h0 c d d) (by fun_prop) (fun _ => hd _) (cont_of_deriv df) h1
  --> u : ℝ → ℝ;  cu : Continuous u
  --> h3 : ∀ (g g' : ℝ → ℝ), (∀ (s : ℝ), HasDerivAt g (g' s) s) → Continuous g' → ∫ (s : ℝ) in -1..1, Z (c + s • d) * ((dir b Z (c + s • d) / Z (c + s • d) - μ) * g s + u s * g' s) = 0
  --> h4 : ∫ (s : ℝ) in -1..1, Z (c + s • d) * (u s ^ 2 * (mass - hess Z (c + s • d) d d) - (dir b Z (c + s • d) / Z (c + s • d) - μ) ^ 2) ≤ 0
  refine le_trans ?_ (add_nonpos (h3 _ _ (line_deriv2 h h0 c a d) (by fun_prop)).le
    (mul_nonpos_of_nonneg_of_nonpos hw (add_nonpos (h3 _ _ df (by fun_prop)).le h4)))
  rw [h2, ← intervalIntegral.integral_add, ← intervalIntegral.integral_const_mul, ← intervalIntegral.integral_add]
  refine intervalIntegral.integral_mono (by norm_num) ?_ ?_ fun s => by
    --> s : ℝ  ⊢ (long)
    have := mul_le_mul_of_nonneg_left (hB (c + s • d) (-u s)) (h0 (c + s • d)).le
    --> this : Z (c + s • d) * hess Z (c + s • d) (a + (w * -u s) • d) (b + -u s • d) ≤ Z (c + s • d) * (B + mass * w * (-u s) ^ 2)
    --> ⊢ (long)
    rw [hess_add h, hess_symm h _ d b] at this
    --> this : Z (c + s • d) * (hess Z (c + s • d) a b + w * -u s * hess Z (c + s • d) b d + -u s * hess Z (c + s • d) a d + w * -u s * -u s * hess Z (c + s • d) d d) ≤ …
    --> ⊢ (long)
    linarith
  --> ⊢ IntervalIntegrable (fun s => Z (c + s • d) * (hess Z (c + s • d) a b - B + dir a Z (c + s • d) / Z (c + s • d) * (dir b Z (c + s • d) / Z (c + s • d) - μ))) volume (-1) 1
  all_goals exact Continuous.intervalIntegrable (by fun_prop (disch := exact fun _ => (h0 _).ne')) _ _
end

variable {J ι κ : Type} [Fintype J] [Fintype ι] [Fintype κ]

def gauss (c : J → ℝ) : ℝ := exp (-(c ⬝ᵥ c) / 2)

lemma gauss_smooth : ContDiff ℝ ∞ (gauss (J := J)) := by unfold gauss dotProduct; /-> ⊢ ContDiff ℝ ∞ fun c => rexp ((-∑ i, c i * c i) / 2) -/ fun_prop

@[fun_prop] lemma gauss_cont : Continuous (gauss (J := J)) := gauss_smooth.continuous

lemma gauss_line (c a : J → ℝ) (s : ℝ) :
    gauss (c + s • a) = gauss c * exp (-(a ⬝ᵥ a) / 2 * s ^ 2 + -(a ⬝ᵥ c) * s) := by
  simp [gauss, ← exp_add, dotProduct_comm c a]; /-> ⊢ (-(s * (a ⬝ᵥ c + s * a ⬝ᵥ a)) + (-(s * a ⬝ᵥ c) + -(c ⬝ᵥ c))) / 2 = -(c ⬝ᵥ c) / 2 + (-(a ⬝ᵥ a) / 2 * s ^ 2 + -(a ⬝ᵥ c * s)) -/ ring

lemma hess_gauss (c a b : J → ℝ) : hess gauss c a b = -(a ⬝ᵥ b) := by
  have h (c) : dir a gauss c / gauss c = -(a ⬝ᵥ c) := by
    have := line_deriv gauss_smooth c a 0
    --> this : HasDerivAt (fun s => gauss (c + s • a)) (dir a gauss (c + 0 • a)) 0
    simp only [gauss_line, zero_smul, add_zero] at this
    --> this : HasDerivAt (fun s => gauss c * rexp (-(a ⬝ᵥ a) / 2 * s ^ 2 + -(a ⬝ᵥ c) * s)) (dir a gauss c) 0
    rw [this.unique ((((hasDerivAt_pow 2 0).const_mul _).fun_add ((hasDerivAt_id' 0).const_mul _)).exp.const_mul _)]
    --> ⊢ gauss c * (rexp (-(a ⬝ᵥ a) / 2 * 0 ^ 2 + -(a ⬝ᵥ c) * 0) * (-(a ⬝ᵥ a) / 2 * (↑2 * 0 ^ (2 - 1)) + -(a ⬝ᵥ c) * 1)) / gauss c = -(a ⬝ᵥ c)
    simp [gauss, neg_div]
  have := line_deriv2 gauss_smooth (fun _ => exp_pos _) c a b 0
  --> this : HasDerivAt (fun s => dir a gauss (c + s • b) / gauss (c + s • b)) (hess gauss (c + 0 • b) a b) 0
  simp only [h, dotProduct_add, dotProduct_smul, smul_eq_mul] at this
  --> this : HasDerivAt (fun s => -(a ⬝ᵥ c + s * a ⬝ᵥ b)) (hess gauss (c + 0 • b) a b) 0
  simpa using this.unique (((hasDerivAt_id' 0).mul_const _).const_add _).fun_neg

abbrev cube (ι : Type) [Fintype ι] : Measure (ι → ℝ) := Measure.pi fun _ => volume.restrict (Icc (-1) 1)

lemma cube_eq : cube ι = volume.restrict (univ.pi fun _ => Icc (-1) 1) := by
  rw [volume_pi, Measure.restrict_pi_pi]

lemma cube_int {f : (ι → ℝ) → ℝ} (h : Continuous f) : Integrable f (cube ι) := by
  rw [cube_eq]; /-> ⊢ Integrable f (volume.restrict (univ.pi fun x => Icc (-1) 1)) -/ exact h.continuousOn.integrableOn_compact (isCompact_univ_pi fun _ => isCompact_Icc)

def Zc (d : ι → J → ℝ) (c : J → ℝ) : ℝ := ∫ φ, gauss (c + ∑ x, φ x • d x) ∂cube ι

lemma Zc_equiv (e : κ ≃ ι) (d : ι → J → ℝ) : Zc (fun x => d (e x)) = Zc d := by
  ext c
  --> c : J → ℝ  ⊢ Zc (fun x => d (e x)) c = Zc d c
  rw [Zc, Zc, ← (measurePreserving_piCongrLeft (fun _ => volume.restrict (Icc (-1 : ℝ) 1)) e).integral_comp']
  --> ⊢ ∫ (φ : κ → ℝ), gauss (c + ∑ x, φ x • d (e x)) ∂cube κ = ∫ (x : κ → ℝ), gauss (c + ∑ x_1, (MeasurableEquiv.piCongrLeft (fun x => ℝ) e) x x_1 • d x_1) ∂Measure.pi fun i' => volume.restrict (Icc (-1) 1)
  simp [← e.sum_comp, MeasurableEquiv.piCongrLeft]

lemma Zc_zero (d : Fin 0 → J → ℝ) : Zc d = gauss := by
  ext c; /-> c : J → ℝ  ⊢ Zc d c = gauss c -/ simp [Zc, Measure.real]

lemma Zc_succ {n} (d : Fin (n + 1) → J → ℝ) : Zc d = conv (d 0) (Zc fun i : Fin n => d i.succ) := by
  ext c
  --> c : J → ℝ  ⊢ Zc d c = conv (d 0) (Zc fun i => d i.succ) c
  have h := (measurePreserving_piFinSuccAbove (fun _ : Fin (n + 1) => volume.restrict (Icc (-1 : ℝ) 1)) 0).symm
  --> h : MeasurePreserving (⇑(MeasurableEquiv.piFinSuccAbove (fun x => ℝ) 0).symm) ((volume.restrict (Icc (-1) 1)).prod (Measure.pi fun j => volume.restrict (Icc (-1) 1))) (Measure.pi fun x => volume.restrict (Icc (-1) 1))
  rw [Zc, ← h.integral_comp', integral_prod, conv, intervalIntegral.integral_of_le (by norm_num),
    integral_Icc_eq_integral_Ioc]
  --> ⊢ (∫ (t : ℝ) in Ioc (-1) 1, ∫ (y : Fin n → ℝ), gauss (c + ∑ x, (MeasurableEquiv.piFinSuccAbove (fun x => ℝ) 0).symm (t, y) x • d x) ∂Measure.pi fun j => volume.restrict (Icc (-1) 1)) = ∫ (x : ℝ) in Ioc (-1) 1, Zc (fun i => d i.succ) (c + x • d 0) ∂volume
  · simp [Zc, Fin.sum_univ_succ, add_assoc]
  --> ⊢ Integrable (fun x => gauss (c + ∑ x_1, (MeasurableEquiv.piFinSuccAbove (fun x => ℝ) 0).symm x x_1 • d x_1)) ((volume.restrict (Icc (-1) 1)).prod (Measure.pi fun j => volume.restrict (Icc (-1) 1)))
  · exact h.integrable_comp_of_integrable (cube_int (f := fun φ => gauss (c + ∑ x, φ x • d x)) (by fun_prop))

lemma Zc_fin {n} (d : Fin n → J → ℝ) :
    ContDiff ℝ ∞ (Zc d) ∧ (∀ c, 0 < Zc d c) ∧ ∀ a c, -(a ⬝ᵥ a) ≤ hess (Zc d) c a a := by
  induction n with
  --> d : Fin 0 → J → ℝ
  | zero => rw [Zc_zero]; /-> ⊢ ContDiff ℝ ∞ gauss ∧ (∀ (c : J → ℝ), 0 < gauss c) ∧ ∀ (a c : J → ℝ), -(a ⬝ᵥ a) ≤ hess gauss c a a -/ exact ⟨gauss_smooth, fun _ => exp_pos _, by simp [hess_gauss]⟩
  | succ n ih =>
    --> ih : ∀ (d : Fin n → J → ℝ), ContDiff ℝ ∞ (Zc d) ∧ (∀ (c : J → ℝ), 0 < Zc d c) ∧ ∀ (a c : J → ℝ), -(a ⬝ᵥ a) ≤ hess (Zc d) c a a
    --> d : Fin (n + 1) → J → ℝ
    obtain ⟨h1, h2, h3⟩ := ih fun i => d i.succ
    --> h1 : ContDiff ℝ ∞ (Zc fun i => d i.succ);  h2 : ∀ (c : J → ℝ), 0 < Zc (fun i => d i.succ) c
    --> h3 : ∀ (a c : J → ℝ), -(a ⬝ᵥ a) ≤ hess (Zc fun i => d i.succ) c a a
    rw [Zc_succ]; /-> ⊢ ContDiff ℝ ∞ (conv (d 0) (Zc fun i => d i.succ)) ∧ (∀ (c : J → ℝ), 0 < conv (d 0) (Zc fun i => d i.succ) c) ∧ ∀ (a c : J → ℝ), -(a ⬝ᵥ a) ≤ hess (conv (d 0) (Zc fun i => d i.succ)) c a a -/ exact ⟨conv_smooth h1 _, conv_pos h1.continuous h2 _, fun a => le_hess_conv h1 h2 (h3 a) _⟩

lemma Zc_pos (d : ι → J → ℝ) (c) : 0 < Zc d c := by
  rw [← Zc_equiv (Fintype.equivFin ι).symm]; /-> ⊢ 0 < Zc (fun x => d ((Fintype.equivFin ι).symm x)) c -/ exact (Zc_fin _).2.1 c

lemma Zc_hess {n} (d : Fin n → J → ℝ) (w : Fin n → ℝ) (hw : ∀ x, 0 ≤ w x) (hd : ∀ x, d x ⬝ᵥ d x = 20) (a b B)
    (h : ∀ u : Fin n → ℝ, 0 ≤ (a + ∑ x, (w x * u x) • d x) ⬝ᵥ (b + ∑ x, u x • d x) + B + ∑ x, mass * w x * u x ^ 2)
    (c) : hess (Zc d) c a b ≤ B := by
  induction n generalizing a b B c with
  --> d : Fin 0 → J → ℝ;  w : Fin 0 → ℝ;  hw : ∀ (x : Fin 0), 0 ≤ w x;  hd : ∀ (x : Fin 0), d x ⬝ᵥ d x = 20
  --> h : ∀ (u : Fin 0 → ℝ), 0 ≤ (a + ∑ x, (w x * u x) • d x) ⬝ᵥ (b + ∑ x, u x • d x) + B + ∑ x, mass * w x * u x ^ 2
  | zero => rw [Zc_zero, hess_gauss]; have := h 0; simp at this; /-> this : 0 ≤ a ⬝ᵥ b + B  ⊢ -(a ⬝ᵥ b) ≤ B -/ linarith
  | succ n ih =>
    --> ih : ∀ (d : Fin n → J → ℝ) (w : Fin n → ℝ), (∀ (x : Fin n), 0 ≤ w x) → (∀ (x : Fin n), d x ⬝ᵥ d x = 20) → ∀ (a b : J → ℝ) (B : ℝ), (∀ (u : Fin n → ℝ), 0 ≤ (a + ∑ x, (w x * u x) • d x) ⬝ᵥ (b + ∑ x, u x • d x) + B + ∑ x, mass * w x * u x ^ 2) → ∀ (c : J → ℝ), hess (Zc d) c a b ≤ B
    --> d : Fin (n + 1) → J → ℝ;  w : Fin (n + 1) → ℝ;  hw : ∀ (x : Fin (n + 1)), 0 ≤ w x
    --> hd : ∀ (x : Fin (n + 1)), d x ⬝ᵥ d x = 20;  h : ∀ (u : Fin (n + 1) → ℝ), …
    obtain ⟨h1, h2, h3⟩ := Zc_fin fun i : Fin n => d i.succ
    --> h1 : ContDiff ℝ ∞ (Zc fun i => d i.succ);  h2 : ∀ (c : J → ℝ), 0 < Zc (fun i => d i.succ) c
    --> h3 : ∀ (a c : J → ℝ), -(a ⬝ᵥ a) ≤ hess (Zc fun i => d i.succ) c a a
    rw [Zc_succ]
    --> ⊢ hess (conv (d 0) (Zc fun i => d i.succ)) c a b ≤ B
    refine hess_conv_le h1 h2 (hw 0) (hd 0 ▸ h3 _) (fun c t =>
      ih _ (fun i => w i.succ) (fun _ => hw _) (fun _ => hd _) _ _ _ (fun u => ?_) c) c
    --> t : ℝ;  u : Fin n → ℝ
    --> ⊢ 0 ≤ (a + (w 0 * t) • d 0 + ∑ x, (w x.succ * u x) • d x.succ) ⬝ᵥ (b + t • d 0 + ∑ x, u x • d x.succ) + (B + mass * w 0 * t ^ 2) + ∑ x, mass * w x.succ * u x ^ 2
    simpa only [Fin.sum_univ_succ, Fin.cons_zero, Fin.cons_succ, add_assoc] using h (Fin.cons t u)

theorem Zc_cross (d : ι → J → ℝ) (w : ι → ℝ) (hw : ∀ x, 0 ≤ w x) (hd : ∀ x, d x ⬝ᵥ d x = 20) (a b B)
    (h : ∀ u : ι → ℝ, 0 ≤ (a + ∑ x, (w x * u x) • d x) ⬝ᵥ (b + ∑ x, u x • d x) + B + ∑ x, mass * w x * u x ^ 2)
    (c) : Zc d (c + b + a) * Zc d c ≤ exp B * (Zc d (c + a) * Zc d (c + b)) := by
  have e := (Fintype.equivFin ι).symm
  --> e : Fin (Fintype.card ι) ≃ ι
  rw [← Zc_equiv e]
  --> ⊢ Zc (fun x => d (e x)) (c + b + a) * Zc (fun x => d (e x)) c ≤ rexp B * (Zc (fun x => d (e x)) (c + a) * Zc (fun x => d (e x)) (c + b))
  refine cross_of_hess (Zc_fin _).1 (Zc_fin _).2.1
    (Zc_hess _ (fun x => w (e x)) (fun _ => hw _) (fun _ => hd _) a b B fun u => ?_) c
  --> u : Fin (Fintype.card ι) → ℝ
  --> ⊢ 0 ≤ (a + ∑ x, (w (e x) * u x) • d (e x)) ⬝ᵥ (b + ∑ x, u x • d (e x)) + B + ∑ x, mass * w (e x) * u x ^ 2
  simpa only [← e.sum_comp, e.symm_apply_apply] using h fun x => u (e.symm x)

/-- A quadrature rule with relative error `δ` for every conditional density of the membrane. -/
structure Quad (Q : Type) [Fintype Q] (δ : ℝ) where
  s : Q → ℝ
  w : Q → ℝ
  hs : ∀ q, |s q| ≤ 1
  hw : ∀ q, 0 < w q
  near : ∀ h : ℝ, |h| ≤ 44 →
    Near δ (∫ t in (-1)..1, exp (-10 * t ^ 2 + h * t)) (∑ q, w q * exp (-10 * s q ^ 2 + h * s q))

variable {Q : Type} [Fintype Q] {δ : ℝ} (R : Quad Q δ) [DecidableEq ι]

def Zd (d : ι → J → ℝ) (c : J → ℝ) : ℝ := ∑ φ : ι → Q, (∏ x, R.w (φ x)) * gauss (c + ∑ x, R.s (φ x) • d x)

lemma sum_cons {α M : Type*} [Fintype α] [AddCommMonoid M] {n} (f : (Fin (n + 1) → α) → M) :
    ∑ φ, f φ = ∑ a, ∑ φ, f (Fin.cons a φ) := by
  rw [← (Fin.consEquiv fun _ => α).sum_comp, Fintype.sum_prod_type]; rfl

lemma Zc_near_fin {n} (d : Fin n → J → ℝ) (hd : ∀ x, d x ⬝ᵥ d x = 20) (c)
    (h : ∀ φ : Fin n → ℝ, (∀ x, |φ x| ≤ 1) → ∀ y, |d y ⬝ᵥ (c + ∑ x, φ x • d x) - 20 * φ y| ≤ 44) :
    Near (n * δ) (Zc d c) (Zd R d c) := by
  induction n generalizing c with
  --> d : Fin 0 → J → ℝ;  hd : ∀ (x : Fin 0), d x ⬝ᵥ d x = 20
  --> h : ∀ (φ : Fin 0 → ℝ), (∀ (x : Fin 0), |φ x| ≤ 1) → ∀ (y : Fin 0), |d y ⬝ᵥ (c + ∑ x, φ x • d x) - 20 * φ y| ≤ 44
  --> ⊢ Near (↑0 * δ) (Zc d c) (Zd R d c)
  | zero => simpa [Zc_zero, Zd] using Near.refl (Zc_pos d c).le
  | succ n ih =>
    --> ih : ∀ (d : Fin n → J → ℝ), (∀ (x : Fin n), d x ⬝ᵥ d x = 20) → ∀ (c : J → ℝ), (∀ (φ : Fin n → ℝ), (∀ (x : Fin n), |φ x| ≤ 1) → ∀ (y : Fin n), |d y ⬝ᵥ (c + ∑ x, φ x • d x) - 20 * φ y| ≤ 44) → Near (↑n * δ) (Zc d c) (Zd R d c)
    --> d : Fin (n + 1) → J → ℝ;  hd : ∀ (x : Fin (n + 1)), d x ⬝ᵥ d x = 20
    --> h : ∀ (φ : Fin (n + 1) → ℝ), (∀ (x : Fin (n + 1)), |φ x| ≤ 1) → ∀ (y : Fin (n + 1)), …
    --> ⊢ Near (↑(n + 1) * δ) (Zc d c) (Zd R d c)
    have h' (t : ℝ) (ht : |t| ≤ 1) (φ : Fin n → ℝ) (hφ : ∀ x, |φ x| ≤ 1) := h (Fin.cons t φ) (Fin.cases ht hφ)
    --> h' : ∀ (t : ℝ), |t| ≤ 1 → ∀ (φ : Fin n → ℝ), (∀ (x : Fin n), |φ x| ≤ 1) → ∀ (y : Fin (n + 1)), |d y ⬝ᵥ (c + ∑ x, Fin.cons t φ x • d x) - 20 * Fin.cons t φ y| ≤ 44
    simp only [Fin.sum_univ_succ, Fin.forall_fin_succ, Fin.cons_zero, Fin.cons_succ, ← add_assoc] at h'
    --> h' : ∀ (t : ℝ), |t| ≤ 1 → ∀ (φ : Fin n → ℝ), (∀ (x : Fin n), |φ x| ≤ 1) → |d 0 ⬝ᵥ (c + t • d 0 + ∑ x, φ x • d x.succ) - 20 * t| ≤ 44 ∧ ∀ (i : Fin n), |d i.succ ⬝ᵥ (c + t • d 0 + ∑ x, φ x • d x.succ) - 20 * φ i| ≤ 44
    rw [Zc_succ, Nat.cast_succ, add_one_mul]
    --> ⊢ Near (↑n * δ + δ) (conv (d 0) (Zc fun i => d i.succ) c) (Zd R d c)
    refine (Near.integral ((Zc_fin _).1.continuous.comp (by fun_prop)) (by unfold Zd; fun_prop) fun t ht =>
      ih (fun i => d i.succ) (fun _ => hd _) (c + t • d 0) fun φ hφ => (h' t ht φ hφ).2).trans ?_
    --> ⊢ Near δ (∫ (s : ℝ) in -1..1, Zd R (fun i => d i.succ) (c + s • d 0)) (Zd R d c)
    unfold Zd
    --> ⊢ Near δ (∫ (s : ℝ) in -1..1, ∑ φ, (∏ x, R.w (φ x)) * gauss (c + s • d 0 + ∑ x, R.s (φ x) • (fun i => d i.succ) x)) (∑ φ, (∏ x, R.w (φ x)) * gauss (c + ∑ x, R.s (φ x) • d x))
    rw [sum_cons, Finset.sum_comm, intervalIntegral.integral_finsetSum
      fun _ _ => Continuous.intervalIntegrable (by fun_prop) _ _]
    --> ⊢ Near δ (∑ i, ∫ (x : ℝ) in -1..1, (∏ x, R.w (i x)) * gauss (c + x • d 0 + ∑ x, R.s (i x) • (fun i => d i.succ) x)) (∑ y, ∑ x, (∏ x_1, R.w (Fin.cons x y x_1)) * gauss (c + ∑ x_1, R.s (Fin.cons x y x_1) • d x_1))
    refine Near.sum fun φ => ?_
    --> φ : Fin n → Q
    --> ⊢ Near δ (∫ (x : ℝ) in -1..1, (∏ x, R.w (φ x)) * gauss (c + x • d 0 + ∑ x, R.s (φ x) • (fun i => d i.succ) x)) (∑ x, (∏ x_1, R.w (Fin.cons x φ x_1)) * gauss (c + ∑ x_1, R.s (Fin.cons x φ x_1) • d x_1))
    have := (h' 0 (by simp) (fun x => R.s (φ x)) fun _ => R.hs _).1
    --> this : |d 0 ⬝ᵥ (c + 0 • d 0 + ∑ x, R.s (φ x) • d x.succ) - 20 * 0| ≤ 44
    simp only [Fin.sum_univ_succ, Fin.prod_univ_succ, Fin.cons_zero, Fin.cons_succ, add_comm (_ • d 0),
      ← add_assoc, add_right_comm c (_ • d 0), zero_smul, add_zero, mul_zero, sub_zero] at this ⊢
    --> this : |d 0 ⬝ᵥ (c + ∑ x, R.s (φ x) • d x.succ)| ≤ 44
    --> ⊢ Near δ (∫ (x : ℝ) in -1..1, (∏ x, R.w (φ x)) * gauss (c + ∑ x, R.s (φ x) • d x.succ + x • d 0)) (∑ x, (R.w x * ∏ x, R.w (φ x)) * gauss (c + ∑ x, R.s (φ x) • d x.succ + R.s x • d 0))
    generalize c + ∑ x, R.s (φ x) • d x.succ = c' at *
    --> c' : J → ℝ;  this : |d 0 ⬝ᵥ c'| ≤ 44
    --> ⊢ Near δ (∫ (x : ℝ) in -1..1, (∏ x, R.w (φ x)) * gauss (c' + x • d 0)) (∑ x, (R.w x * ∏ x, R.w (φ x)) * gauss (c' + R.s x • d 0))
    simp only [gauss_line, hd, intervalIntegral.integral_const_mul, show (-20 / 2 : ℝ) = -10 by norm_num]
    --> ⊢ Near δ ((∏ x, R.w (φ x)) * (gauss c' * ∫ (x : ℝ) in -1..1, rexp (-10 * x ^ 2 + -(d 0 ⬝ᵥ c') * x))) (∑ x, (R.w x * ∏ x, R.w (φ x)) * (gauss c' * rexp (-10 * R.s x ^ 2 + -(d 0 ⬝ᵥ c') * R.s x)))
    refine (((R.near _ ((abs_neg _).trans_le this)).mul_left (z := gauss c') (exp_pos _).le).mul_left
      (Finset.prod_nonneg fun x _ => (R.hw (φ x)).le)).congr le_rfl rfl ?_
    --> ⊢ ∑ x, … = (∏ i, R.w (φ i)) * (gauss c' * ∑ q, R.w q * rexp (-10 * R.s q ^ 2 + -(d 0 ⬝ᵥ c') * R.s q))
    simp only [Finset.mul_sum]; congr 1; ext q; /-> q : Q  ⊢ (R.w q * ∏ x, R.w (φ x)) * (gauss c' * …) = (∏ x, R.w (φ x)) * (gauss c' * (R.w q * rexp (-10 * R.s q ^ 2 + -(d 0 ⬝ᵥ c') * R.s q))) -/ ring

theorem Zc_near (d : ι → J → ℝ) (hd : ∀ x, d x ⬝ᵥ d x = 20) (c)
    (h : ∀ φ : ι → ℝ, (∀ x, |φ x| ≤ 1) → ∀ y, |d y ⬝ᵥ (c + ∑ x, φ x • d x) - 20 * φ y| ≤ 44) :
    Near (Fintype.card ι * δ) (Zc d c) (Zd R d c) := by
  have e := (Fintype.equivFin ι).symm
  --> e : Fin (Fintype.card ι) ≃ ι
  refine (Zc_near_fin R (fun x => d (e x)) (fun _ => hd _) c fun φ hφ y => ?_).congr le_rfl (by rw [Zc_equiv]) ?_
  --> φ : Fin (Fintype.card ι) → ℝ;  hφ : ∀ (x : Fin (Fintype.card ι)), |φ x| ≤ 1;  y : Fin (Fintype.card ι)
  --> ⊢ |d (e y) ⬝ᵥ (c + ∑ x, φ x • d (e x)) - 20 * φ y| ≤ 44
  · simpa only [← e.sum_comp, e.symm_apply_apply] using h (fun x => φ (e.symm x)) (fun _ => hφ _) (e y)
  --> ⊢ Zd R d c = Zd R (fun x => d (e x)) c
  · exact Fintype.sum_equiv (e.symm.arrowCongr (.refl Q)) _ _ fun φ => by simp [← e.sum_comp, ← e.prod_comp]

end Mem

end
end

section -- B.Tac


/-! `tn` proves that two nested finite sums agree up to the order of summation. -/
namespace Mem.Tn
open Lean Meta Elab Tactic

partial def tele {α} (e : Expr) (xs : Array Expr) (k : Array Expr → Expr → MetaM α) : MetaM α := do
  let e := e.consumeMData.headBeta
  if e.isAppOfArity ``Finset.sum 5 then
    withLocalDeclD `i (e.getArg! 0) fun x => tele (e.appArg!.beta #[x]) (xs.push x) k
  else k xs e

partial def atoms (e : Expr) : List Expr :=
  if e.isAppOfArity ``HMul.hMul 6 || e.isAppOfArity ``HAdd.hAdd 6 || e.isAppOfArity ``HSub.hSub 6 then
    atoms e.appFn!.appArg! ++ atoms e.appArg! else [e]

partial def search (xs ms : Array Expr) (l r : List Expr) (skip : Nat) : MetaM (Option (List Nat)) := do
  match r with
  | [] =>
    let p ← ms.toList.mapM fun m => do return xs.toList.idxOf (← instantiateMVars m)
    return if p.eraseDups.length == p.length && p.all (· < xs.size) then some p else none
  | b :: r =>
    for a in l do
      let res ← withoutModifyingMCtx do
        if ← withReducible (isDefEq a b) then search xs ms (l.erase a) r skip else return none
      if res.isSome then return res
    if skip == 0 then return none else search xs ms l r (skip - 1)

def pull (e : Expr) : Nat → MetaM (Expr × Expr)
  | 0 => return (e, ← mkEqRefl e)
  | k + 1 => withLocalDeclD `i (e.getArg! 0) fun x => do
    let (e', p) ← pull (e.appArg!.beta #[x]).consumeMData k
    let p ← mkCongrArg e.appFn! (← mkFunExt (← mkLambdaFVars #[x] p))
    let q ← mkAppOptM ``Finset.sum_comm
      #[none, e.getArg! 1, none, e.getArg! 2, e.getArg! 3, e'.getArg! 3, ← mkLambdaFVars #[x] e'.appArg!]
    return (← Core.betaReduce (← inferType q).appArg!, ← mkEqTrans p q)

partial def perm : List Nat → TacticM Unit
  | [] => return
  | k :: p => do
    liftMetaTactic fun g => do
      let some (_, l, r) := (← instantiateMVars (← g.getType)).consumeMData.eq? | throwError "not an equation"
      let (l', q) ← pull l.consumeMData k
      let m ← mkFreshExprSyntheticOpaqueMVar (← mkEq l' r)
      g.assign (← mkEqTrans q m)
      return [m.mvarId!]
    evalTactic (← `(tactic| refine Finset.sum_congr rfl fun _ _ => ?_))
    perm (p.map fun j => if k < j then j - 1 else j)

elab "sperm" ks:num* : tactic => perm (ks.toList.map (·.getNat))

elab "sauto" : tactic => withMainContext do
  let some (_, l, r) := (← getMainTarget).consumeMData.eq? | throwError "not an equation"
  perm <| ← tele l #[] fun xs a => tele r #[] fun ys b => do
    let ms ← ys.foldlM (fun ms y => do return ms.push (← mkFreshExprMVar ((← inferType y).replaceFVars (ys.take ms.size) ms))) #[]
    let bs := (atoms (b.replaceFVars ys ms)).filter (·.hasExprMVar)
    for s in [0:4] do
      if let some p ← search xs ms (atoms a) bs s then return p
    throwError "no match\n {l}\n {r}"

syntax "tn" (" [" Parser.Tactic.simpLemma,* "]")? : tactic
macro_rules
  | `(tactic| tn) => `(tactic| tn [])
  | `(tactic| tn [$ls,*]) => `(tactic| focus
    (try simp only [Finset.mul_sum, Finset.sum_mul, Fintype.sum_prod_type, Finset.sum_product, Matrix.mul_apply,
      Matrix.mulVec, Matrix.vecMul, dotProduct, Matrix.of_apply, Matrix.transpose_apply, Matrix.sum_apply,
      Finset.sum_apply, Matrix.smul_apply, Pi.smul_apply, smul_eq_mul, Matrix.kroneckerMap_apply, Matrix.trace,
      Matrix.diag_apply, $ls,*]) <;> sauto <;> try ring1)

end Mem.Tn

end

section -- B.Norm


/-! Euclidean, Frobenius and operator norms. -/
noncomputable section
namespace Mem
open Matrix
open scoped Matrix.Norms.L2Operator Kronecker

variable {α β γ δ : Type} [Fintype α] [Fintype β] [Fintype γ] [Fintype δ] {c : ℝ}

abbrev nv (x : α → ℝ) : ℝ := √(∑ i, x i ^ 2)
abbrev fr (A : Matrix α β ℝ) : ℝ := √(∑ i, ∑ j, A i j ^ 2)

lemma nv_sq (x : α → ℝ) : nv x ^ 2 = ∑ i, x i ^ 2 := Real.sq_sqrt (by positivity)
lemma nv_dot (x : α → ℝ) : nv x ^ 2 = x ⬝ᵥ x := by rw [nv_sq]; simp only [sq, dotProduct]
lemma nv_nonneg (x : α → ℝ) : 0 ≤ nv x := by positivity
lemma nv_eq (x : α → ℝ) : nv x = ‖WithLp.toLp 2 x‖ := by simp [EuclideanSpace.norm_eq]
lemma nv_add (x y : α → ℝ) : nv (x + y) ≤ nv x + nv y := by simp [nv_eq, norm_add_le]
lemma nv_sub (x y : α → ℝ) : nv (x - y) ≤ nv x + nv y := by simp [nv_eq, norm_sub_le]
lemma nv_smul (x : α → ℝ) : nv (c • x) = |c| * nv x := by simp [nv_eq, norm_smul]
lemma nv_eq_zero {x : α → ℝ} : nv x = 0 ↔ x = 0 := by simp [nv_eq]
lemma abs_dot_le (x y : α → ℝ) : |x ⬝ᵥ y| ≤ nv x * nv y :=
  abs_le_of_sq_le_sq (by rw [mul_pow, nv_sq, nv_sq]; apply Finset.sum_mul_sq_le_sq_mul_sq) (by positivity)
lemma abs_le_nv (x : α → ℝ) (i) : |x i| ≤ nv x :=
  Real.abs_le_sqrt (Finset.single_le_sum (fun i _ => sq_nonneg (x i)) (Finset.mem_univ i))
lemma nv_le_iff {x : α → ℝ} {y : β → ℝ} (h : 0 ≤ c) : nv x ≤ c * nv y ↔ ∑ i, x i ^ 2 ≤ c ^ 2 * ∑ i, y i ^ 2 := by
  rw [← sq_le_sq₀ (by positivity) (by positivity), mul_pow, nv_sq, nv_sq]
lemma nv_mono {x y : α → ℝ} (h : 0 ≤ c) (k : ∀ i, |x i| ≤ c * |y i|) : nv x ≤ c * nv y := by
  rw [nv_le_iff h, Finset.mul_sum]
  --> ⊢ ∑ i, x i ^ 2 ≤ ∑ i, c ^ 2 * y i ^ 2
  exact Finset.sum_le_sum fun i _ => by grw [← sq_abs, k, mul_pow, sq_abs]

lemma fr_sq (A : Matrix α β ℝ) : fr A ^ 2 = ∑ i, ∑ j, A i j ^ 2 := Real.sq_sqrt (by positivity)
lemma fr_nonneg (A : Matrix α β ℝ) : 0 ≤ fr A := by positivity
lemma fr_eq (A : Matrix α β ℝ) : fr A = nv fun i : α × β => A i.1 i.2 := by rw [nv, Fintype.sum_prod_type]
lemma fr_add (A B : Matrix α β ℝ) : fr (A + B) ≤ fr A + fr B := by simp only [fr_eq]; /-> ⊢ (nv fun i => (A + B) i.1 i.2) ≤ (nv fun i => A i.1 i.2) + nv fun i => B i.1 i.2 -/ apply nv_add
lemma fr_sub (A B : Matrix α β ℝ) : fr (A - B) ≤ fr A + fr B := by simp only [fr_eq]; /-> ⊢ (nv fun i => (A - B) i.1 i.2) ≤ (nv fun i => A i.1 i.2) + nv fun i => B i.1 i.2 -/ apply nv_sub
lemma fr_le_add (A B : Matrix α β ℝ) : fr A ≤ fr B + fr (A - B) := by simpa only [add_sub_cancel] using fr_add B (A - B)
lemma fr_smul (A : Matrix α β ℝ) : fr (c • A) = |c| * fr A := by simp only [fr_eq]; /-> ⊢ (nv fun i => (c • A) i.1 i.2) = |c| * nv fun i => A i.1 i.2 -/ apply nv_smul
lemma fr_tr (A : Matrix α β ℝ) : fr Aᵀ = fr A := congrArg _ Finset.sum_comm
lemma fr_trace (A : Matrix α β ℝ) : fr A ^ 2 = (Aᵀ * A).trace := by rw [fr_sq]; /-> ⊢ ∑ i, ∑ j, A i j ^ 2 = (Aᵀ * A).trace -/ tn [sq]
lemma abs_trace_le (A : Matrix α β ℝ) (B : Matrix β α ℝ) : |(A * B).trace| ≤ fr A * fr B := by
  rw [← fr_tr B, fr_eq, fr_eq]
  --> ⊢ |(A * B).trace| ≤ (nv fun i => A i.1 i.2) * nv fun i => Bᵀ i.1 i.2
  exact le_of_eq_of_le (congrArg _ (by tn)) (abs_dot_le ..)

variable [DecidableEq β]

lemma nv_mulVec (A : Matrix α β ℝ) (x) : nv (A *ᵥ x) ≤ ‖A‖ * nv x := by
  rw [nv_eq, nv_eq]; /-> ⊢ ‖WithLp.toLp 2 (A *ᵥ x)‖ ≤ ‖A‖ * ‖WithLp.toLp 2 x‖ -/ exact l2_opNorm_mulVec A (.toLp 2 x)
lemma op_le {A : Matrix α β ℝ} (h : 0 ≤ c) (k : ∀ x, nv (A *ᵥ x) ≤ c * nv x) : ‖A‖ ≤ c := by
  simp only [nv_eq] at k
  --> k : ∀ (x : β → ℝ), ‖WithLp.toLp 2 (A *ᵥ x)‖ ≤ c * ‖WithLp.toLp 2 x‖
  rw [l2_opNorm_def]; /-> ⊢ ‖(toEuclideanLin ≪≫ₗ LinearMap.toContinuousLinearMap) A‖ ≤ c -/ exact ContinuousLinearMap.opNorm_le_bound _ h fun x => k x
lemma op_le_iff {A : Matrix α β ℝ} (h : 0 ≤ c) : ‖A‖ ≤ c ↔ ∀ x, ∑ i, (A *ᵥ x) i ^ 2 ≤ c ^ 2 * ∑ i, x i ^ 2 := by
  simp only [← nv_le_iff h]
  --> ⊢ ‖A‖ ≤ c ↔ ∀ (x : β → ℝ), nv (A *ᵥ x) ≤ c * nv x
  exact ⟨fun k x => by grw [nv_mulVec, k], op_le h⟩
lemma op_sq (A : Matrix α β ℝ) (x) : ∑ i, (A *ᵥ x) i ^ 2 ≤ ‖A‖ ^ 2 * ∑ i, x i ^ 2 :=
  (op_le_iff (norm_nonneg _)).1 le_rfl x
lemma op_le_fr (A : Matrix α β ℝ) : ‖A‖ ≤ fr A := (op_le_iff (fr_nonneg _)).2 fun x => by
  --> ⊢ ∑ i, (A *ᵥ x) i ^ 2 ≤ fr A ^ 2 * ∑ i, x i ^ 2
  rw [fr_sq, Finset.sum_mul]; /-> ⊢ ∑ i, (A *ᵥ x) i ^ 2 ≤ ∑ i, (∑ j, A i j ^ 2) * ∑ i, x i ^ 2 -/ exact Finset.sum_le_sum fun i _ => Finset.sum_mul_sq_le_sq_mul_sq ..
lemma op_tr [DecidableEq α] (A : Matrix α β ℝ) : ‖Aᵀ‖ = ‖A‖ := l2_opNorm_conjTranspose A
lemma op_diag {s : β → ℝ} (h : 0 ≤ c) (k : ∀ i, |s i| ≤ c) : ‖diagonal s‖ ≤ c := by
  rwa [l2_opNorm_diagonal, pi_norm_le_iff_of_nonneg h]
lemma fr_mul_left (A : Matrix α β ℝ) (B : Matrix β γ ℝ) : fr (A * B) ≤ ‖A‖ * fr B := by
  rw [← sq_le_sq₀ (by positivity) (by positivity), mul_pow, ← fr_tr, ← fr_tr B, fr_sq, fr_sq, Finset.mul_sum]
  --> ⊢ ∑ i, ∑ j, (A * B)ᵀ i j ^ 2 ≤ ∑ i, ‖A‖ ^ 2 * ∑ j, Bᵀ i j ^ 2
  exact Finset.sum_le_sum fun j _ => op_sq A _
lemma fr_mul_right [DecidableEq γ] (A : Matrix α β ℝ) (B : Matrix β γ ℝ) : fr (A * B) ≤ fr A * ‖B‖ := by
  grw [← fr_tr, transpose_mul, fr_mul_left, op_tr, fr_tr, mul_comm]
lemma fr_mul (A : Matrix α β ℝ) (B : Matrix β γ ℝ) : fr (A * B) ≤ fr A * fr B := by grw [fr_mul_left, op_le_fr]
lemma op_sub [DecidableEq δ] (A : Matrix α β ℝ) (e : γ ≃ α) (f : δ ≃ β) : ‖A.submatrix e f‖ ≤ ‖A‖ :=
  (op_le_iff (norm_nonneg _)).2 fun x => by
    --> ⊢ ∑ i, (A.submatrix ⇑e ⇑f *ᵥ x) i ^ 2 ≤ ‖A‖ ^ 2 * ∑ i, x i ^ 2
    rw [submatrix_mulVec_equiv, ← f.symm.sum_comp]
    --> ⊢ ∑ i, ((A *ᵥ x ∘ ⇑f.symm) ∘ ⇑e) i ^ 2 ≤ ‖A‖ ^ 2 * ∑ i, x (f.symm i) ^ 2
    exact (e.sum_comp _).trans_le (op_sq A (x ∘ f.symm))
lemma op_one_kron [DecidableEq γ] (A : Matrix α β ℝ) : ‖(1 : Matrix γ γ ℝ) ⊗ₖ A‖ ≤ ‖A‖ :=
  (op_le_iff (norm_nonneg _)).2 fun x => by
    --> ⊢ ∑ i, (kroneckerMap (fun x1 x2 => x1 * x2) 1 A *ᵥ x) i ^ 2 ≤ ‖A‖ ^ 2 * ∑ i, x i ^ 2
    rw [Fintype.sum_prod_type, Fintype.sum_prod_type, Finset.mul_sum]
    --> ⊢ ∑ x_1, ∑ y, (kroneckerMap (fun x1 x2 => x1 * x2) 1 A *ᵥ x) (x_1, y) ^ 2 ≤ ∑ i, ‖A‖ ^ 2 * ∑ y, x (i, y) ^ 2
    exact Finset.sum_le_sum fun j _ => le_of_eq_of_le
      (by simp [mulVec, dotProduct, Fintype.sum_prod_type, one_apply]) (op_sq A _)

lemma op_kron [DecidableEq α] [DecidableEq γ] [Nonempty γ] {p : γ → ℝ} {A : Matrix α β ℝ} (h : ∀ a, |p a| ≤ c) : ‖diagonal p ⊗ₖ A‖ ≤ c * ‖A‖ := by
  have := (abs_nonneg _).trans (h Classical.ofNonempty)
  --> this : 0 ≤ c
  grw [← mul_one (diagonal p), ← Matrix.one_mul A, mul_kronecker_mul, l2_opNorm_mul, op_one_kron, Matrix.one_mul, ← diagonal_one,
    diagonal_kronecker_diagonal, op_diag this (by simp [h])]

/-- A diagonal of signs. -/
def Sgn {α : Type} (s : α → ℝ) : Prop := ∀ i, s i * s i = 1

namespace Sgn
variable {α : Type} {s t : α → ℝ}
lemma abs (h : Sgn s) (i) : |s i| = 1 := by rcases mul_self_eq_one_iff.1 (h i) with e | e <;> simp [e]
lemma sq (h : Sgn s) (i) : s i ^ 2 = 1 := (pow_two _).trans (h i)
lemma mul (h : Sgn s) (k : Sgn t) : Sgn fun i => s i * t i := fun i => by rw [mul_mul_mul_comm, h, k, one_mul]
lemma one : Sgn fun _ : α => 1 := fun _ => one_mul _
lemma prod {β : Type} {t : β → ℝ} (h : Sgn s) (k : Sgn t) : Sgn fun i : α × β => s i.1 * t i.2 :=
  mul (fun _ => h _) fun _ => k _
variable [Fintype α] [DecidableEq α]
lemma op (h : Sgn s) : ‖diagonal s‖ ≤ 1 := op_diag zero_le_one fun i => (h.abs i).le
lemma diag (h : Sgn s) : diagonal s * diagonal s = 1 := by simp [h _]
lemma cancel {β : Type} (h : Sgn s) (A : Matrix α β ℝ) : diagonal s * (diagonal s * A) = A := by
  rw [← Matrix.mul_assoc, h.diag, Matrix.one_mul]
end Sgn

end Mem

end
end

section -- B.Chain



/-! Ordered products and matrix product operators. -/
noncomputable section
namespace Mem
open Matrix
open scoped Kronecker

section
variable {R : Type} [Ring R] {n : ℕ}

def pr (f : Fin n → R) : R := (List.ofFn f).prod

@[simp] lemma pr_zero (f : Fin 0 → R) : pr f = 1 := rfl
lemma pr_succ (f : Fin (n + 1) → R) : pr f = f 0 * pr fun i : Fin n => f i.succ := by simp [pr]
lemma pr_last (f : Fin (n + 1) → R) : pr f = (pr fun i : Fin n => f i.castSucc) * f (.last n) := by
  rw [pr, List.ofFn_succ', List.prod_concat, pr]
lemma pr_const (a : R) : (pr fun _ : Fin n => a) = a ^ n := by simp [pr]
lemma pr_eq_zero {f : Fin n → R} (i) (h : f i = 0) : pr f = 0 := List.prod_eq_zero (List.mem_ofFn.2 ⟨i, h⟩)
lemma pr_sum {α} [Fintype α] (f : Fin n → α → R) : (pr fun i => ∑ a, f i a) = ∑ w : Fin n → α, pr fun i => f i (w i) := by
  induction n with
  --> f : Fin 0 → α → R
  | zero => simp
  --> ih : ∀ (f : Fin n → α → R), (pr fun i => ∑ a, f i a) = ∑ w, pr fun i => f i (w i)
  --> f : Fin (n + 1) → α → R
  | succ n ih => simp [pr_succ, sum_cons, ih, Finset.sum_mul_sum]
lemma pr_smul {K} [CommRing K] [Algebra K R] (c : Fin n → K) (f : Fin n → R) :
    (pr fun i => c i • f i) = (∏ i, c i) • pr f := by
  induction n with
  --> c : Fin 0 → K;  f : Fin 0 → R
  | zero => simp
  --> ih : ∀ (c : Fin n → K) (f : Fin n → R), (pr fun i => c i • f i) = (∏ i, c i) • pr f
  --> c : Fin (n + 1) → K;  f : Fin (n + 1) → R
  | succ n ih => rw [pr_succ, pr_succ, ih, Fin.prod_univ_succ, smul_mul_smul]
lemma pr_conj {g : R} (h : g * g = 1) (f : Fin n → R) : (pr fun i => g * f i * g) = g * pr f * g := by
  induction n with
  --> f : Fin 0 → R
  | zero => simp [h]
  --> ih : ∀ (f : Fin n → R), (pr fun i => g * f i * g) = g * pr f * g;  f : Fin (n + 1) → R
  | succ n ih => rw [pr_succ, pr_succ, ih]; simp only [mul_assoc]; /-> ⊢ g * (f 0 * (g * (g * ((pr fun i => f i.succ) * g)))) = g * (f 0 * ((pr fun i => f i.succ) * g)) -/ rw [← mul_assoc g g, h, one_mul]

lemma sum_snoc {α M : Type*} [Fintype α] [AddCommMonoid M] (f : (Fin (n + 1) → α) → M) :
    ∑ w, f w = ∑ a, ∑ w, f (Fin.snoc w a) := by
  rw [← (Fin.snocEquiv fun _ => α).sum_comp, Fintype.sum_prod_type]; /-> ⊢ ∑ x, ∑ y, f ((Fin.snocEquiv fun x => α) (x, y)) = ∑ a, ∑ w, f (Fin.snoc w a) -/ rfl

def mir {α : Type} (w : Fin n → α) (i : Fin n) : α := w i.rev
@[simp] lemma mir_mir {α : Type} (w : Fin n → α) : mir (mir w) = w := by ext; /-> x✝ : Fin n  ⊢ mir (mir w) x✝ = w x✝ -/ simp [mir]
lemma sum_mir {α M : Type} [Fintype α] [AddCommMonoid M] (f : (Fin n → α) → M) : ∑ w, f w = ∑ w, f (mir w) :=
  ((Function.Involutive.bijective mir_mir).sum_comp f).symm
end

variable {K α β U V W : Type} [CommRing K] [Fintype α] [DecidableEq α] [Fintype β] [DecidableEq β] {n k : ℕ}

lemma pr_kron (f : Fin n → Matrix α α K) (g : Fin n → Matrix β β K) : (pr fun i => f i ⊗ₖ g i) = pr f ⊗ₖ pr g := by
  induction n with
  --> f : Fin 0 → Matrix α α K;  g : Fin 0 → Matrix β β K
  | zero => simp
  --> ih : ∀ (f : Fin n → Matrix α α K) (g : Fin n → Matrix β β K), (pr fun i => kroneckerMap (fun x1 x2 => x1 * x2) (f i) (g i)) = kroneckerMap (fun x1 x2 => x1 * x2) (pr f) (pr g)
  --> f : Fin (n + 1) → Matrix α α K;  g : Fin (n + 1) → Matrix β β K
  | succ n ih => simp only [pr_succ, ih, mul_kronecker_mul]

lemma pr_tr (f : Fin n → Matrix α α K) : (pr f)ᵀ = pr fun i => (f i.rev)ᵀ := by
  induction n with
  --> f : Fin 0 → Matrix α α K
  | zero => simp
  --> ih : ∀ (f : Fin n → Matrix α α K), (pr f)ᵀ = pr fun i => (f i.rev)ᵀ;  f : Fin (n + 1) → Matrix α α K
  | succ n ih => rw [pr_last, pr_succ, transpose_mul, ih]; /-> ⊢ ((f (Fin.last n))ᵀ * pr fun i => (f i.rev.castSucc)ᵀ) = (f (Fin.rev 0))ᵀ * pr fun i => (f i.succ.rev)ᵀ -/ simp [Fin.rev_succ]

/-- Tensors have the legs up, down, left, right. -/
def mp (X : Fin n → U → V → Matrix α α K) (l r : α) : Matrix (Fin n → U) (Fin n → V) K :=
  of fun u d => pr (fun i => X i (u i) (d i)) l r

def flp (X : V → V → Matrix α α K) (l r : α) : Matrix V V K := of fun u d => X u d l r

def vc [Fintype V] (X : U → V → Matrix α α K) (Y : V → W → Matrix β β K) (u d) := ∑ v, X u v ⊗ₖ Y v d

lemma mp_mul [Fintype V] (X : Fin n → U → V → Matrix α α K) (Y : Fin n → V → W → Matrix β β K) (l r l' r') :
    mp X l r * mp Y l' r' = mp (fun i => vc (X i) (Y i)) (l, l') (r, r') := by
  ext u d; /-> u : Fin n → U;  d : Fin n → W  ⊢ (mp X l r * mp Y l' r') u d = mp (fun i => vc (X i) (Y i)) (l, l') (r, r') u d -/ simp [mp, vc, pr_sum, pr_kron, mul_apply, Matrix.sum_apply]

lemma prod_one_apply (u d : Fin n → β) : ∏ i, (1 : Matrix β β K) (u i) (d i) = (1 : Matrix _ _ K) u d := by
  simp [one_apply, Finset.prod_boole, funext_iff]

lemma fubini (X : Fin k → Fin n → β → β → Matrix α α K) (u d) (l r : Fin k → α) :
    pr (fun j => mp (X j) (l j) (r j)) u d = pr (fun i => mp (fun j => flp (X j i)) (u i) (d i)) l r := by
  induction k generalizing u with
  | zero =>
    --> X : Fin 0 → Fin n → β → β → Matrix α α K;  l r : Fin 0 → α
    have h (i) : mp (fun j => flp (X j i)) (u i) (d i) = (1 : Matrix β β K) (u i) (d i) • 1 := by
      ext a b; /-> a b : Fin 0 → α  ⊢ mp (fun j => flp (X j i)) (u i) (d i) a b = (1 (u i) (d i) • 1) a b -/ simp [mp, Subsingleton.elim a b]
    simp [h, pr_smul, pr_const, prod_one_apply, Subsingleton.elim l r]
  | succ k ih =>
    --> ih : ∀ (X : Fin k → Fin n → β → β → Matrix α α K) (u : Fin n → β) (l r : Fin k → α), pr (fun j => mp (X j) (l j) (r j)) u d = pr (fun i => mp (fun j => flp (X j i)) (u i) (d i)) l r
    --> X : Fin (k + 1) → Fin n → β → β → Matrix α α K;  l r : Fin (k + 1) → α
    let e := reindexAlgEquiv K K (Fin.consEquiv fun _ : Fin (k + 1) => α)
    have h (i) : mp (fun j => flp (X j i)) (u i) (d i) =
        e (vc (X 0 i) (mp fun j : Fin k => flp (X j.succ i)) (u i) (d i)) := by
      ext a b; /-> a b : Fin (k + 1) → α  ⊢ mp (fun j => flp (X j i)) (u i) (d i) a b = e (vc (X 0 i) (mp fun j => flp (X j.succ i)) (u i) (d i)) a b -/ simp [e, mp, vc, pr_succ, mul_apply, Matrix.sum_apply, flp, Fin.tail]
    have h2 (f : Fin n → _) : (pr fun i => e (f i)) = e (pr f) := by rw [pr, pr, map_list_prod, List.map_ofFn]; /-> ⊢ (List.ofFn fun i => e (f i)).prod = (List.ofFn (⇑e ∘ f)).prod -/ rfl
    simp only [h, h2, pr_succ, mul_apply, ih]
    --> ⊢ (∑ x, mp (X 0) (l 0) (r 0) u x * pr (fun i => mp (fun j => flp (X j.succ i)) (x i) (d i)) (fun j => l j.succ) fun j => r j.succ) = e (pr fun i => vc (X 0 i) (mp fun j => flp (X j.succ i)) (u i) (d i)) l r
    exact congrFun₂ (mp_mul (X 0) (fun i => mp fun j : Fin k => flp (X j.succ i)) _ _ _ _) u d

lemma fubini_ring (X : Fin k → β → β → Matrix α α K) (a b) :
    pr (fun j => of fun u d : Fin n → β => (pr fun i => X j (u i) (d i)).trace) (fun _ => a) (fun _ => b) =
      (mp (fun j => flp (X j)) a b ^ n).trace := by
  have h (j) : (of fun u d : Fin n → β => (pr fun i => X j (u i) (d i)).trace) = ∑ l, mp (fun _ => X j) l l := by
    ext; /-> i✝ j✝ : Fin n → β  ⊢ of (fun u d => (pr fun i => X j (u i) (d i)).trace) i✝ j✝ = (∑ l, mp (fun x => X j) l l) i✝ j✝ -/ simp [mp, trace, Matrix.sum_apply]
  --> h : ∀ (j : Fin k), (of fun u d => (pr fun i => X j (u i) (d i)).trace) = ∑ l, mp (fun x => X j) l l
  simp only [h, pr_sum, Matrix.sum_apply]
  --> ⊢ (∑ c, pr (fun i => mp (fun x => X i) (c i) (c i)) (fun x => a) fun x => b) = …
  exact Finset.sum_congr rfl fun l _ => by rw [fubini, pr_const]; /-> l : Fin k → α;  x✝ : l ∈ Finset.univ  ⊢ (mp (fun j => flp (X j)) a b ^ n) l l = (mp (fun j => flp (X j)) a b ^ n).diag l -/ rfl

lemma mp_mir {X : Fin n → U → V → Matrix α α ℝ} {s : α → ℝ} (hs : Sgn s)
    (h : ∀ i u d l r, X i.rev u d r l = s l * X i u d l r * s r) (l u d) :
    mp X l l (mir u) (mir d) = mp X l l u d := by
  have e (i u d) : (X i.rev u d)ᵀ = diagonal s * X i u d * diagonal s := by ext; /-> ⊢ (X i.rev u d)ᵀ i✝ j✝ = (diagonal s * X i u d * diagonal s) i✝ j✝ -/ simp [h]
  rw [mp, of_apply, ← transpose_apply (pr _), pr_tr]
  --> ⊢ pr (fun i => (X i.rev (mir u i.rev) (mir d i.rev))ᵀ) l l = of (fun u d => pr (fun i => X i (u i) (d i)) l l) u d
  simp [e, pr_conj hs.diag, mir, mul_right_comm (s l), hs l]

variable [Fintype U] [Fintype V] [Fintype W]

def Step (P : U → V → Matrix α α ℝ) (R : W → V → Matrix β β ℝ) (q q' : Matrix α β ℝ → ℝ) (c : ℝ) : Prop :=
  ∀ y : V → Matrix α β ℝ, ∑ u, q' (∑ v, (P u v)ᵀ * y v) ≤ c ^ 2 * ∑ w, q (∑ v, y v * (R w v)ᵀ)

lemma sweep {P : Fin n → U → V → Matrix α α ℝ} {R : Fin n → W → V → Matrix β β ℝ} (q : ℕ → Matrix α β ℝ → ℝ)
    {c : Fin n → ℝ} (h : ∀ i, Step (P i) (R i) (q i) (q (i + 1)) (c i)) :
    Step (fun (u : _ → U) (v : _ → V) => pr fun i => P i (u i) (v i))
      (fun (w : _ → W) v => pr fun i => R i (w i) (v i)) (q 0) (q n) (∏ i, c i) := by
  induction n generalizing q with
  --> P : Fin 0 → U → V → Matrix α α ℝ;  R : Fin 0 → W → V → Matrix β β ℝ;  c : Fin 0 → ℝ
  --> h : ∀ (i : Fin 0), Step (P i) (R i) (q ↑i) (q (↑i + 1)) (c i)
  --> ⊢ Step (fun u v => pr fun i => P i (u i) (v i)) (fun w v => pr fun i => R i (w i) (v i)) (q 0) (q 0) (∏ i, c i)
  | zero => simp [Step]
  | succ n ih =>
    --> ih : ∀ {P : Fin n → U → V → Matrix α α ℝ} {R : Fin n → W → V → Matrix β β ℝ} (q : ℕ → Matrix α β ℝ → ℝ) {c : Fin n → ℝ}, (∀ (i : Fin n), Step (P i) (R i) (q ↑i) (q (↑i + 1)) (c i)) → Step (fun u v => pr fun i => P i (u i) (v i)) (fun w v => pr fun i => R i (w i) (v i)) (q 0) (q n) (∏ i, c i)
    --> P : Fin (n + 1) → U → V → Matrix α α ℝ;  R : Fin (n + 1) → W → V → Matrix β β ℝ;  c : Fin (n + 1) → ℝ
    --> h : ∀ (i : Fin (n + 1)), Step (P i) (R i) (q ↑i) (q (↑i + 1)) (c i)
    --> ⊢ Step … … (q 0) (q (n + 1)) (∏ i, c i)
    intro y
    --> y : (Fin (n + 1) → V) → Matrix α β ℝ
    --> ⊢ ∑ u, q (n + 1) (∑ v, (… u v)ᵀ * y v) ≤ (∏ i, c i) ^ 2 * ∑ w, q 0 (∑ v, y v * (… w v)ᵀ)
    have h1 := Finset.sum_le_sum (s := .univ) fun u _ =>
      ih (fun i => q (i + 1)) (fun i => h i.succ) fun w => ∑ v, (P 0 u v)ᵀ * y (Fin.cons v w)
    --> h1 : ∑ i, ∑ u, q (n + 1) (∑ v, ((fun u v => pr fun i => P i.succ (u i) (v i)) u v)ᵀ * ∑ v_1, (P 0 i v_1)ᵀ * y (Fin.cons v_1 v)) ≤ ∑ i, (∏ i, c i.succ) ^ 2 * ∑ w, q (0 + 1) (∑ v, (∑ v_1, (P 0 i v_1)ᵀ * y (Fin.cons v_1 v)) * ((fun w v => pr fun i => R i.succ (w i) (v i)) w v)ᵀ)
    have h2 := Finset.sum_le_sum (s := .univ) fun (o : _ → W) _ =>
      h 0 fun v => ∑ w, y (Fin.cons v w) * (pr fun i : Fin n => R i.succ (o i) (w i))ᵀ
    --> h2 : ∑ i, ∑ u, q (↑0 + 1) (∑ v, (P 0 u v)ᵀ * ∑ w, y (Fin.cons v w) * (pr fun i_1 => R i_1.succ (i i_1) (w i_1))ᵀ) ≤ ∑ i, c 0 ^ 2 * ∑ w, q (↑0) (∑ v, (∑ w, y (Fin.cons v w) * (pr fun i_1 => R i_1.succ (i i_1) (w i_1))ᵀ) * (R 0 w v)ᵀ)
    simp only [← Finset.mul_sum] at h1 h2
    --> h1 : ∑ x, ∑ x_1, q (n + 1) (∑ x_2, (pr fun i => P i.succ (x_1 i) (x_2 i))ᵀ * ∑ v, (P 0 x v)ᵀ * y (Fin.cons v x_2)) ≤ (∏ i, c i.succ) ^ 2 * ∑ i, ∑ x, q (0 + 1) (∑ x_1, (∑ v, (P 0 i v)ᵀ * y (Fin.cons v x_1)) * (pr fun i => R i.succ (x i) (x_1 i))ᵀ)
    --> h2 : … ≤ c 0 ^ 2 * ∑ i, …
    simp only [sum_cons, pr_succ, Fin.cons_zero, Fin.cons_succ, transpose_mul, Matrix.mul_sum, Matrix.sum_mul,
      Matrix.mul_assoc, Fin.prod_univ_succ, Fin.val_zero,
      Finset.sum_comm (γ := Fin n → V) (α := V), Finset.sum_comm (γ := Fin n → W)] at h1 h2 ⊢
    --> h1 : ∑ x, ∑ x_1, q (n + 1) (∑ y_1, ∑ x_2, … * ((P 0 x y_1)ᵀ * y (Fin.cons y_1 x_2))) ≤ (∏ i, c i.succ) ^ 2 * ∑ x, ∑ x_1, q (0 + 1) (∑ y_1, ∑ x_2, (P 0 x y_1)ᵀ * (y (Fin.cons y_1 x_2) * (pr fun i => R i.succ (x_1 i) (x_2 i))ᵀ))
    --> h2 : ∑ y_1, ∑ x, q (0 + 1) (∑ x_1, ∑ a, (P 0 y_1 x_1)ᵀ * (y (Fin.cons x_1 a) * (pr fun i => R i.succ (x i) (a i))ᵀ)) ≤ c 0 ^ 2 * ∑ y_1, ∑ x, q 0 (∑ x_1, ∑ x_2, y (Fin.cons x_1 x_2) * ((pr fun i => R i.succ (x i) (x_2 i))ᵀ * (R 0 y_1 x_1)ᵀ))
    --> ⊢ ∑ x, ∑ x_1, q (n + 1) (∑ x_2, ∑ x_3, (pr fun i => P i.succ (x_1 i) (x_3 i))ᵀ * ((P 0 x x_2)ᵀ * y (Fin.cons x_2 x_3))) ≤ (c 0 * ∏ i, c i.succ) ^ 2 * ∑ x, ∑ x_1, q 0 (∑ x_2, ∑ x_3, y (Fin.cons x_2 x_3) * ((pr fun i => R i.succ (x_1 i) (x_3 i))ᵀ * (R 0 x x_2)ᵀ))
    grw [h1, h2]; apply le_of_eq; /-> ⊢ (∏ i, c i.succ) ^ 2 * (c 0 ^ 2 * ∑ y_1, ∑ x, q 0 (∑ x_1, ∑ x_2, y (Fin.cons x_1 x_2) * ((pr fun i => R i.succ (x i) (x_2 i))ᵀ * (R 0 y_1 x_1)ᵀ))) = … -/ ring

end Mem

end
end

section -- B.Lift


/-! Every leg is one huge index type. An inequality on the first `ℓ` indices and two dummies lifts to it. -/
noncomputable section
namespace Mem
open Matrix
open Finset (range mem_range)
open scoped Kronecker Matrix.Norms.L2Operator

def MM : ℕ := (exists_gt 1000000).choose
lemma MM_ge : 1000000 < MM := (exists_gt 1000000).choose_spec
instance MM_ne : NeZero MM := ⟨by have := MM_ge; /-> this : 1000000 < MM  ⊢ MM ≠ 0 -/ omega⟩
abbrev I := Fin MM
abbrev Mx := Matrix I I ℝ
abbrev Mxx := Matrix (I × I) (I × I) ℝ
abbrev Ten := I → I → Mx
abbrev T2 := ℕ → ℕ → ℝ
abbrev T3 := ℕ → ℕ → ℕ → ℝ
abbrev T4 := ℕ → ℕ → ℕ → ℕ → ℝ

variable {ℓ ℓ' m m' n : ℕ}

def toI (n : ℕ) : I := Fin.ofNat MM n
@[simp] lemma toI_val (a : I) : toI a = a := by simp [toI]
@[simp] lemma toI_zero : toI 0 = 0 := rfl
lemma val_toI (h : n < MM) : (toI n).val = n := Nat.mod_eq_of_lt h

lemma sum_toI {K} [AddCommMonoid K] {f : I → K} {g : ℕ → K} (h : n ≤ MM) (h0 : ∀ a : I, n ≤ a → f a = 0)
    (h1 : ∀ a : I, a < n → f a = g a) : ∑ a, f a = ∑ i ∈ range n, g i := by
  rw [Finset.sum_range]
  --> ⊢ ∑ a, f a = ∑ i, g ↑i
  exact (Fintype.sum_of_injective _ (Fin.castLE_injective h) _ _ (by simpa using h0) fun i => (h1 _ i.2).symm).symm

def cl (ℓ a : ℕ) : ℕ := if a < ℓ then a else if ℓ = 0 then 0 else ℓ + (a + ℓ) % 2
def dim (ℓ : ℕ) : ℕ := if ℓ = 0 then 1 else ℓ + 2
def tag (ℓ : ℕ) (a : I) : I := if a < ℓ then 0 else a
def sl (ℓ : ℕ) (t : I) (y : I → ℝ) (s : ℕ) : ℝ := ∑ a with tag ℓ a = t ∧ cl ℓ a = s, y a
def sl2 (ℓ ℓ' : ℕ) (t : I × I) (y : I × I → ℝ) (s s' : ℕ) : ℝ := sl ℓ t.1 (fun a => sl ℓ' t.2 (fun b => y (a, b)) s') s

lemma cl_lt (ℓ a) : cl ℓ a < dim ℓ := by grind [cl, dim]
lemma dim_le (ℓ) : 0 < dim ℓ ∧ ℓ < dim ℓ ∧ dim ℓ ≤ ℓ + 2 := by grind [dim]
@[simp] lemma dim_zero : dim 0 = 1 := rfl
@[simp] lemma cl_zero (a) : cl 0 a = 0 := rfl

lemma sl_dot (t y) (f : ℕ → ℝ) :
    ∑ s ∈ range (dim ℓ), f s * sl ℓ t y s = ∑ a, if tag ℓ a = t then f (cl ℓ a) * y a else 0 := by
  simp only [sl, Finset.sum_filter, Finset.mul_sum]
  --> ⊢ (∑ x ∈ range (dim ℓ), ∑ i, f x * if tag ℓ i = t ∧ cl ℓ ↑i = x then y i else 0) = …
  rw [Finset.sum_comm]; /-> ⊢ (∑ y_1, ∑ x ∈ range (dim ℓ), f x * if tag ℓ y_1 = t ∧ cl ℓ ↑y_1 = x then y y_1 else 0) = … -/ simp [ite_and, cl_lt]

lemma sl_self (y a) : sl ℓ (tag ℓ a) y (cl ℓ a) = y a :=
  Finset.sum_eq_single_of_mem a (by simp) fun b h e => by grind [tag, cl]

lemma sl_sq (y) : ∑ t, ∑ s ∈ range (dim ℓ), sl ℓ t y s ^ 2 = ∑ a, y a ^ 2 := by
  simp only [sq, sl_dot]; rw [Finset.sum_comm]; /-> ⊢ (∑ y_1, ∑ x, if tag ℓ y_1 = x then sl ℓ x y (cl ℓ ↑y_1) * y y_1 else 0) = ∑ x, y x * y x -/ simp [sl_self]

lemma sl2_sq (y) : ∑ t, ∑ s ∈ range (dim ℓ), ∑ s' ∈ range (dim ℓ'), sl2 ℓ ℓ' t y s s' ^ 2 = ∑ a, y a ^ 2 := by
  trans ∑ t', ∑ s' ∈ range (dim ℓ'), ∑ t, ∑ s ∈ range (dim ℓ), sl2 ℓ ℓ' (t, t') y s s' ^ 2
  --> ⊢ … = ∑ t', ∑ s' ∈ range (dim ℓ'), ∑ t, ∑ s ∈ range (dim ℓ), sl2 ℓ ℓ' (t, t') y s s' ^ 2
  · tn
  --> ⊢ ∑ t', ∑ s' ∈ range (dim ℓ'), ∑ t, ∑ s ∈ range (dim ℓ), sl2 ℓ ℓ' (t, t') y s s' ^ 2 = ∑ a, y a ^ 2
  trans ∑ a, ∑ t, ∑ s ∈ range (dim ℓ'), sl ℓ' t (fun b => y (a, b)) s ^ 2
  --> ⊢ … = ∑ a, ∑ t, ∑ s ∈ range (dim ℓ'), sl ℓ' t (fun b => y (a, b)) s ^ 2
  · simp only [sl2, sl_sq (ℓ := ℓ)]; sauto; /-> x✝⁵ : I;  x✝⁴ : x✝⁵ ∈ Finset.univ;  x✝³ : I;  x✝² : x✝³ ∈ Finset.univ;  x✝ : x✝¹ ∈ range (dim ℓ')  ⊢ sl ℓ' x✝³ (fun b => y (x✝⁵, b)) x✝¹ ^ 2 = sl ℓ' x✝³ (fun b => y (x✝⁵, b)) x✝¹ ^ 2 -/ rfl
  --> ⊢ ∑ a, ∑ t, ∑ s ∈ range (dim ℓ'), sl ℓ' t (fun b => y (a, b)) s ^ 2 = ∑ a, y a ^ 2
  · simp only [sl_sq, Fintype.sum_prod_type]

lemma sl2_mul (e : T2) (t) (y : I × I → ℝ) (s s') :
    sl2 ℓ ℓ' t (fun a => e (cl ℓ a.1) (cl ℓ' a.2) * y a) s s' = e s s' * sl2 ℓ ℓ' t y s s' := by
  simp only [sl2, sl, Finset.mul_sum]; sperm 0 1; /-> x✝³ : I;  x✝² : x✝³ ∈ {a | tag ℓ a = t.1 ∧ cl ℓ ↑a = s};  x✝¹ : I;  x✝ : x✝¹ ∈ {a | tag ℓ' a = t.2 ∧ cl ℓ' ↑a = s'}  ⊢ e (cl ℓ ↑x✝³) (cl ℓ' ↑x✝¹) * y (x✝³, x✝¹) = e s s' * y (x✝³, x✝¹) -/ simp_all

lemma sl_lo {f : ℕ → ℝ} (hl : ℓ ≤ MM) (h : ∀ s, ℓ - 1 < s → f s = 0) (t s) :
    sl ℓ t (fun a => f a) s = if t = 0 then f s else 0 := by
  by_cases e : t = 0 ∧ s ≤ ℓ - 1
  --> e : t = 0 ∧ s ≤ ℓ - 1
  · rw [if_pos e.1, ← sl_self (ℓ := ℓ) (fun a => f a) ⟨s, by have := MM_ge; omega⟩]; /-> ⊢ sl ℓ t (fun a => f ↑a) s = sl ℓ (tag ℓ ⟨s, ⋯⟩) (fun a => f ↑a) (cl ℓ ↑⟨s, ⋯⟩) -/ congr 1 <;> grind [tag, cl]
  --> e : ¬(t = 0 ∧ s ≤ ℓ - 1)
  · exact (Finset.sum_eq_zero (by grind [tag, cl])).trans (by grind)

lemma dot_lo {f : ℕ → ℝ} (h : ∀ s, ℓ - 1 < s → f s = 0) (y) : ∑ s ∈ range (dim ℓ), f s * sl ℓ 0 y s = ∑ a : I, f a * y a := by
  rw [sl_dot]; congr! 1 with a; have := h a; /-> a : I;  a✝ : a ∈ Finset.univ;  this : ℓ - 1 < ↑a → f ↑a = 0  ⊢ (if tag ℓ a = 0 then f (cl ℓ ↑a) * y a else 0) = f ↑a * y a -/ grind [tag, cl]

/-- The small description of a tensor: cutoffs, a nominal value, and weights for the rest. -/
structure Sm where
  (u d l r : ℕ)
  x : T4
  (eo ei : T2)

def mat (X : Ten) : Mxx := of fun a b => X a.1 b.1 b.2 a.2

structure Unc (X : Ten) (S : Sm) : Prop where
  le : S.u + S.d + S.l + S.r + 2 ≤ MM
  lo : ∀ u d l r, S.u - 1 < u ∨ S.d - 1 < d ∨ S.l - 1 < l ∨ S.r - 1 < r → S.x u d l r = 0
  ex : ∃ Δ : Mxx, ‖Δ‖ ≤ 1 ∧ ∀ u d l r,
    X u d l r = S.x u d l r + S.eo (cl S.u u) (cl S.r r) * Δ (u, r) (d, l) * S.ei (cl S.d d) (cl S.l l)

def Cert (S : Sm) (m m' : ℕ) (Φ Ψ : T4 → ℝ) : Prop := ∃ ζ : T2, ∀ y z : T4,
  Φ (fun j i u r => ∑ d ∈ range (dim S.d), ∑ l ∈ range (dim S.l), S.x u d l r * y j i d l + S.eo u r * z j i u r) ≤ Ψ y +
    ∑ j ∈ range m, ∑ i ∈ range m', ζ j i ^ 2 * (∑ u ∈ range (dim S.u), ∑ r ∈ range (dim S.r), z j i u r ^ 2 -
      ∑ d ∈ range (dim S.d), ∑ l ∈ range (dim S.l), (S.ei d l * y j i d l) ^ 2)

variable {X : Ten} {S : Sm}

lemma Unc.lift (h : Unc X S) {Φ Ψ} (k : Cert S m m' Φ Ψ) (h0 : ∀ v, 0 ≤ Φ v) (h1 : Ψ 0 = 0) (y : ℕ → ℕ → I × I → ℝ) :
    ∑ t, Φ (fun j i => sl2 S.u S.r t (mat X *ᵥ y j i)) ≤ ∑ t, Ψ fun j i => sl2 S.d S.l t (y j i) := by
  obtain ⟨le, lo, Δ, hΔ, hX⟩ := h
  --> le : S.u + S.d + S.l + S.r + 2 ≤ MM
  --> lo : ∀ (u d l r : ℕ), S.u - 1 < u ∨ S.d - 1 < d ∨ S.l - 1 < l ∨ S.r - 1 < r → S.x u d l r = 0
  --> Δ : Mxx;  hΔ : ‖Δ‖ ≤ 1
  --> hX : ∀ (u d l r : I), X u d l r = S.x ↑u ↑d ↑l ↑r + S.eo (cl S.u ↑u) (cl S.r ↑r) * Δ (u, r) (d, l) * S.ei (cl S.d ↑d) (cl S.l ↑l)
  obtain ⟨ζ, k⟩ := k
  --> ζ : T2
  --> k : ∀ (y z : T4), (Φ fun j i u r => ∑ d ∈ range (dim S.d), ∑ l ∈ range (dim S.l), S.x u d l r * y j i d l + S.eo u r * z j i u r) ≤ Ψ y + ∑ j ∈ range m, ∑ i ∈ range m', ζ j i ^ 2 * (∑ u ∈ range (dim S.u), ∑ r ∈ range (dim S.r), z j i u r ^ 2 - ∑ d ∈ range (dim S.d), ∑ l ∈ range (dim S.l), (S.ei d l * y j i d l) ^ 2)
  let w (j i) (a : I × I) := S.ei (cl S.d a.1) (cl S.l a.2) * y j i a
  have e (t j i) : sl2 S.u S.r t (mat X *ᵥ y j i) = fun u r => (if t = 0 then
      ∑ d ∈ range (dim S.d), ∑ l ∈ range (dim S.l), S.x u d l r * sl2 S.d S.l 0 (y j i) d l else 0) +
      S.eo u r * sl2 S.u S.r t (Δ *ᵥ w j i) u r := by
    let f (u r : ℕ) := ∑ a : I × I, S.x u a.1 a.2 r * y j i a
    have : mat X *ᵥ y j i = fun a => f a.1 a.2 + S.eo (cl S.u a.1) (cl S.r a.2) * (Δ *ᵥ w j i) a := by
      ext a; /-> a : I × I  ⊢ (mat X *ᵥ y j i) a = f ↑a.1 ↑a.2 + S.eo (cl S.u ↑a.1) (cl S.r ↑a.2) * (Δ *ᵥ w j i) a -/ simp [mat, mulVec, dotProduct, hX, add_mul, Finset.sum_add_distrib, Finset.mul_sum, mul_assoc, f, w]
    have ha (ℓ t) (x y : I → ℝ) (s) : sl ℓ t (fun a => x a + y a) s = sl ℓ t x s + sl ℓ t y s := Finset.sum_add_distrib
    ext u r
    --> u r : ℕ  ⊢ sl2 S.u S.r t (mat X *ᵥ y j i) u r = …
    rw [this, ← sl2_mul, sl2]
    --> ⊢ sl S.u t.1 (fun a => sl S.r t.2 (fun b => f ↑(a, b).1 ↑(a, b).2 + S.eo (cl S.u ↑(a, b).1) (cl S.r ↑(a, b).2) * (Δ *ᵥ w j i) (a, b)) r) u = … + sl2 S.u S.r t (fun a => S.eo (cl S.u ↑a.1) (cl S.r ↑a.2) * (Δ *ᵥ w j i) a) u r
    simp only [ha, fun u => sl_lo (ℓ := S.r) (f := f u) (by omega) (by simp +contextual [f, lo])]
    --> ⊢ sl S.u t.1 (fun a => if t.2 = 0 then f (↑a) r else 0) u + sl S.u t.1 (fun a => sl S.r t.2 (fun a_1 => S.eo (cl S.u ↑a) (cl S.r ↑a_1) * (Δ *ᵥ w j i) (a, a_1)) r) u = …
    rw [sl_lo (f := fun u => if t.2 = 0 then f u r else 0) (by omega) (by simp +contextual [f, lo]), ← ite_and]
    --> ⊢ (if t.1 = 0 ∧ t.2 = 0 then f u r else 0) + … = …
    congr 2
    --> ⊢ (t.1 = 0 ∧ t.2 = 0) = (t = 0)
    · simp [Prod.ext_iff]
    --> ⊢ f u r = ∑ d ∈ range (dim S.d), ∑ l ∈ range (dim S.l), S.x u d l r * sl2 S.d S.l 0 (y j i) d l
    trans ∑ b : I, ∑ d ∈ range (dim S.d), S.x u d b r * sl S.d 0 (fun a => y j i (a, b)) d
    --> ⊢ f u r = ∑ b, ∑ d ∈ range (dim S.d), S.x u d (↑b) r * sl S.d 0 (fun a => y j i (a, b)) d
    · simp (disch := simp +contextual [lo]) only [dot_lo]; /-> ⊢ f u r = ∑ x, ∑ a, S.x u (↑a) (↑x) r * y j i (a, x) -/ tn [f]
    --> ⊢ ∑ b, ∑ d ∈ range (dim S.d), S.x u d (↑b) r * sl S.d 0 (fun a => y j i (a, b)) d = …
    trans ∑ d ∈ range (dim S.d), sl S.d 0 (fun a => ∑ l ∈ range (dim S.l), S.x u d l r * sl S.l 0 (fun b => y j i (a, b)) l) d
    --> ⊢ … = ∑ d ∈ range (dim S.d), sl S.d 0 (fun a => ∑ l ∈ range (dim S.l), S.x u d l r * sl S.l 0 (fun b => y j i (a, b)) l) d
    · simp (disch := simp +contextual [lo]) only [dot_lo (ℓ := S.l)]; /-> ⊢ … = ∑ x ∈ range (dim S.d), sl S.d 0 (fun a => ∑ a_1, S.x u x (↑a_1) r * y j i (a, a_1)) x -/ tn [sl]
    --> ⊢ ∑ d ∈ range (dim S.d), sl S.d 0 (fun a => ∑ l ∈ range (dim S.l), S.x u d l r * sl S.l 0 (fun b => y j i (a, b)) l) d = …
    · tn [sl, sl2]
  simp only [e]
  --> ⊢ (∑ x, Φ fun j i u r => (if x = 0 then ∑ d ∈ range (dim S.d), ∑ l ∈ range (dim S.l), S.x u d l r * sl2 S.d S.l 0 (y j i) d l else 0) + S.eo u r * sl2 S.u S.r x (Δ *ᵥ w j i) u r) ≤ …
  refine (Finset.sum_le_sum (g := fun t => (Ψ fun j i => sl2 S.d S.l t (y j i)) + ∑ j ∈ range m, ∑ i ∈ range m',
    ζ j i ^ 2 * (∑ u ∈ range (dim S.u), ∑ r ∈ range (dim S.r), sl2 S.u S.r t (Δ *ᵥ w j i) u r ^ 2 -
      ∑ d ∈ range (dim S.d), ∑ l ∈ range (dim S.l), (S.ei d l * sl2 S.d S.l t (y j i) d l) ^ 2)) fun t _ => ?_).trans ?_
  --> t : I × I;  x✝ : t ∈ Finset.univ
  --> ⊢ (Φ fun j i u r => (if t = 0 then … else 0) + S.eo u r * sl2 S.u S.r t (Δ *ᵥ w j i) u r) ≤ (Ψ fun j i => sl2 S.d S.l t (y j i)) + ∑ j ∈ range m, ∑ i ∈ range m', ζ j i ^ 2 * (∑ u ∈ range (dim S.u), ∑ r ∈ range (dim S.r), sl2 S.u S.r t (Δ *ᵥ w j i) u r ^ 2 - ∑ d ∈ range (dim S.d), ∑ l ∈ range (dim S.l), (S.ei d l * sl2 S.d S.l t (y j i) d l) ^ 2)
  · split_ifs with ht
    --> ht : t = 0  ⊢ (Φ fun j i u r => … + …) ≤ …
    · subst ht; /-> x✝ : 0 ∈ Finset.univ  ⊢ (Φ fun j i u r => … + S.eo u r * sl2 S.u S.r 0 (Δ *ᵥ w j i) u r) ≤ (Ψ fun j i => sl2 S.d S.l 0 (y j i)) + ∑ j ∈ range m, ∑ i ∈ range m', ζ j i ^ 2 * (∑ u ∈ range (dim S.u), ∑ r ∈ range (dim S.r), sl2 S.u S.r 0 (Δ *ᵥ w j i) u r ^ 2 - ∑ d ∈ range (dim S.d), ∑ l ∈ range (dim S.l), (S.ei d l * sl2 S.d S.l 0 (y j i) d l) ^ 2) -/ apply k
    --> ht : ¬t = 0  ⊢ (Φ fun j i u r => 0 + …) ≤ …
    have k1 := (h0 _).trans (k (fun j i => sl2 S.d S.l t (y j i)) 0)
    --> k1 : 0 ≤ (Ψ fun j i => sl2 S.d S.l t (y j i)) + ∑ j ∈ range m, ∑ i ∈ range m', ζ j i ^ 2 * (∑ u ∈ range (dim S.u), ∑ r ∈ range (dim S.r), 0 j i u r ^ 2 - ∑ d ∈ range (dim S.d), ∑ l ∈ range (dim S.l), (S.ei d l * sl2 S.d S.l t (y j i) d l) ^ 2)
    have k2 := k 0 fun j i => sl2 S.u S.r t (Δ *ᵥ w j i)
    --> k2 : (Φ fun j i u r => ∑ d ∈ range (dim S.d), ∑ l ∈ range (dim S.l), S.x u d l r * 0 j i d l + S.eo u r * sl2 S.u S.r t (Δ *ᵥ w j i) u r) ≤ Ψ 0 + ∑ j ∈ range m, ∑ i ∈ range m', ζ j i ^ 2 * (∑ u ∈ range (dim S.u), ∑ r ∈ range (dim S.r), sl2 S.u S.r t (Δ *ᵥ w j i) u r ^ 2 - ∑ d ∈ range (dim S.d), ∑ l ∈ range (dim S.l), (S.ei d l * 0 j i d l) ^ 2)
    simp [h1, mul_sub] at k1 k2 ⊢
    --> k1 : ∑ x ∈ range m, ∑ x_1 ∈ range m', ζ x x_1 ^ 2 * ∑ d ∈ range (dim S.d), ∑ l ∈ range (dim S.l), (S.ei d l * sl2 S.d S.l t (y x x_1) d l) ^ 2 ≤ Ψ fun j i => sl2 S.d S.l t (y j i)
    --> k2 : (Φ fun j i u r => …) ≤ ∑ x ∈ range m, ∑ x_1 ∈ range m', ζ x x_1 ^ 2 * ∑ u ∈ range (dim S.u), ∑ r ∈ range (dim S.r), sl2 S.u S.r t (Δ *ᵥ w x x_1) u r ^ 2
    --> ⊢ (Φ fun j i u r => …) ≤ … + (∑ x ∈ range m, ∑ x_1 ∈ range m', ζ x x_1 ^ 2 * ∑ u ∈ range (dim S.u), ∑ r ∈ range (dim S.r), sl2 S.u S.r t (Δ *ᵥ w x x_1) u r ^ 2 - ∑ x ∈ range m, ∑ x_1 ∈ range m', ζ x x_1 ^ 2 * ∑ d ∈ range (dim S.d), ∑ l ∈ range (dim S.l), (S.ei d l * sl2 S.d S.l t (y x x_1) d l) ^ 2)
    linarith
  --> ⊢ ∑ i, ((Ψ fun j i_1 => sl2 S.d S.l i (y j i_1)) + ∑ j ∈ range m, ∑ i_1 ∈ range m', ζ j i_1 ^ 2 * (∑ u ∈ range (dim S.u), ∑ r ∈ range (dim S.r), sl2 S.u S.r i (Δ *ᵥ w j i_1) u r ^ 2 - ∑ d ∈ range (dim S.d), ∑ l ∈ range (dim S.l), (S.ei d l * sl2 S.d S.l i (y j i_1) d l) ^ 2)) ≤ …
  rw [Finset.sum_add_distrib, add_le_iff_nonpos_right, ← Finset.sum_comm_cycle]
  --> ⊢ ∑ x ∈ range m, ∑ y_1 ∈ range m', ∑ z, ζ x y_1 ^ 2 * (∑ u ∈ range (dim S.u), ∑ r ∈ range (dim S.r), sl2 S.u S.r z (Δ *ᵥ w x y_1) u r ^ 2 - ∑ d ∈ range (dim S.d), ∑ l ∈ range (dim S.l), (S.ei d l * sl2 S.d S.l z (y x y_1) d l) ^ 2) ≤ 0
  simp only [← Finset.mul_sum, Finset.sum_sub_distrib, ← sl2_mul, sl2_sq]
  --> ⊢ ∑ x ∈ range m, ∑ x_1 ∈ range m', ζ x x_1 ^ 2 * (∑ a, (Δ *ᵥ w x x_1) a ^ 2 - ∑ a, (S.ei (cl S.d ↑a.1) (cl S.l ↑a.2) * y x x_1 a) ^ 2) ≤ 0
  exact Finset.sum_nonpos fun j _ => Finset.sum_nonpos fun i _ => mul_nonpos_of_nonneg_of_nonpos (sq_nonneg _)
    (by grw [op_sq, hΔ]; /-> j : ℕ;  x✝¹ : j ∈ range m;  i : ℕ;  x✝ : i ∈ range m'  ⊢ 1 ^ 2 * ∑ i_1, w j i i_1 ^ 2 - ∑ a, (S.ei (cl S.d ↑a.1) (cl S.l ↑a.2) * y j i a) ^ 2 ≤ 0 -/ simp [w])

def qf (m b m' : ℕ) (Q : T4) (y : T3) : ℝ :=
  ∑ k ∈ range (m * b * m'), (∑ j ∈ range m, ∑ s ∈ range b, ∑ i ∈ range m', Q k j s i * y j s i) ^ 2

/-- The memories `mo`, `mi` and the form `Q` are left of the site, the primed ones right of it. -/
def Gate (S : Sm) (mo mo' mi mi' no ni : ℕ) (Uo Ui Q Q' : T4) (c : ℝ) : Prop := Cert S mo mi'
  (fun v => ∑ o ∈ range no, qf mo' (dim S.r) mi' Q' fun j' r i => ∑ j ∈ range mo, ∑ u ∈ range (dim S.u), Uo o u j j' * v j i u r)
  fun y => c ^ 2 * ∑ o ∈ range ni, qf mo (dim S.l) mi Q fun j l i' => ∑ i ∈ range mi', ∑ d ∈ range (dim S.d), Ui o d i i' * y j i d l

def lift (ℓ n m : ℕ) (U : T4) (o : I × I) (a : I) : Mx :=
  of fun j j' => if o.2 < n ∧ j < m ∧ tag ℓ a = o.1 then U o.2 (cl ℓ a) j j' else 0

def qb (m ℓ m' : ℕ) (Q : T4) (Y : Matrix (I × I) I ℝ) : ℝ :=
  ∑ t, qf m (dim ℓ) m' Q fun j s i => sl ℓ t (fun b => Y (toI j, b) (toI i)) s

lemma sl_lift {U o j' t s} (hm : m ≤ MM) (f : I → I × I → ℝ) {g : I → ℝ}
    (h : ∀ b, g b = ∑ j, ∑ a, lift ℓ n m U o a j j' * f j (a, b)) : sl ℓ' t g s =
    if o.2 < n then ∑ j ∈ range m, ∑ u ∈ range (dim ℓ), U o.2 u j j' * sl2 ℓ ℓ' (o.1, t) (f (toI j)) u s else 0 := by
  trans ∑ j, ∑ a, lift ℓ n m U o a j j' * sl ℓ' t (fun b => f j (a, b)) s
  --> ⊢ sl ℓ' t g s = ∑ j, ∑ a, lift ℓ n m U o a j j' * sl ℓ' t (fun b => f j (a, b)) s
  · tn [sl, h]
  --> ⊢ ∑ j, ∑ a, lift ℓ n m U o a j j' * sl ℓ' t (fun b => f j (a, b)) s = …
  split_ifs with ho
  --> ho : ↑o.2 < n
  --> ⊢ ∑ j, ∑ a, lift ℓ n m U o a j j' * sl ℓ' t (fun b => f j (a, b)) s = ∑ j ∈ range m, ∑ u ∈ range (dim ℓ), U (↑o.2) u j ↑j' * sl2 ℓ ℓ' (o.1, t) (f (toI j)) u s
  · exact sum_toI hm (fun a h => by simp [lift, h.not_gt]) fun a h => by simp [lift, ho, h, sl2, sl_dot]
  --> ho : ¬↑o.2 < n  ⊢ ∑ j, ∑ a, lift ℓ n m U o a j j' * sl ℓ' t (fun b => f j (a, b)) s = 0
  · simp [lift, ho]

lemma Unc.step (h : Unc X S) {mo mo' mi mi' no ni Uo Ui Q Q' c} (k : Gate S mo mo' mi mi' no ni Uo Ui Q Q' c)
    (le : mo ≤ MM ∧ mo' ≤ MM ∧ mi ≤ MM ∧ mi' ≤ MM ∧ no ≤ MM ∧ ni ≤ MM) :
    Step (vc (Mem.lift S.u no mo Uo) X) (fun o a => (Mem.lift S.d ni mi' Ui o a)ᵀ) (qb mo S.l mi Q) (qb mo' S.r mi' Q') c := by
  intro y
  --> y : I → Matrix (I × I) I ℝ
  --> ⊢ ∑ u, qb mo' S.r mi' Q' (∑ v, (vc (Mem.lift S.u no mo Uo) X u v)ᵀ * y v) ≤ c ^ 2 * ∑ w, qb mo S.l mi Q (∑ v, y v * (… w v)ᵀ)
  let w (j i) (a : I × I) := y a.1 (j, a.2) i
  refine le_of_eq_of_le ?_ ((h.lift k (fun _ => by unfold qf; positivity) (by simp [qf]) fun j i => w (toI j) (toI i)).trans_eq (.symm ?_))
  on_goal 2 => rw [← Finset.mul_sum]; congr 1
  --> ⊢ … = ∑ t, ∑ o ∈ range no, qf mo' (dim S.r) mi' Q' fun j' r i => ∑ j ∈ range mo, ∑ u ∈ range (dim S.u), Uo o u j j' * (fun j i => sl2 S.u S.r t (mat X *ᵥ w (toI j) (toI i))) j i u r
  on_goal 1 =>
    have e (o j' i t s) := sl_lift (ℓ := S.u) (ℓ' := S.r) (n := no) (m := mo) (U := Uo) (o := o) (j' := j') (t := t) (s := s) le.1
      (fun j => mat X *ᵥ w j i) (g := fun b => (∑ v, (vc (Mem.lift S.u no mo Uo) X o v)ᵀ * y v) (j', b) i)
      fun _ => by tn [vc, mat, w]
  on_goal 2 =>
    --> ⊢ … = ∑ i, ∑ o ∈ range ni, qf mo (dim S.l) mi Q fun j l i' => ∑ i_1 ∈ range mi', ∑ d ∈ range (dim S.d), Ui o d i_1 i' * (fun j i_2 => sl2 S.d S.l i (w (toI j) (toI i_2))) j i_1 d l
    have e (o j' j t s) := sl_lift (ℓ := S.d) (ℓ' := S.l) (n := ni) (m := mi') (U := Ui) (o := o) (j' := j') (t := t) (s := s) (by omega)
      (w j) (g := fun b => (∑ v, y v * (Mem.lift S.d ni mi' Ui o v)ᵀᵀ) (j, b) j') fun _ => by tn [w]
  --> e : ∀ (o : I × I) (j' i t : I) (s : ℕ), sl S.r t (fun b => (∑ v, (vc (Mem.lift S.u no mo Uo) X o v)ᵀ * y v) (j', b) i) s = if ↑o.2 < no then ∑ j ∈ range mo, ∑ u ∈ range (dim S.u), Uo (↑o.2) u j ↑j' * sl2 S.u S.r (o.1, t) (mat X *ᵥ w (toI j) i) u s else 0
  all_goals
    simp only [qb, e]
    rw [Fintype.sum_prod_type, Fintype.sum_prod_type]
    sperm 0 2
    refine sum_toI (by omega) (fun o ho => by simp [ho.not_gt, qf]) fun o ho => ?_
    simp only [ho, if_true, qf]
    congr! 9
    rw [val_toI (by simp only [mem_range] at *; omega)]

/-- A diagonal form, and a diagonal frame. -/
def dQ (q : ℕ → ℝ) : T4 := fun k _ s _ => if k = s then q s else 0
def dU (q : ℕ → ℝ) : T4 := fun k s _ _ => if k = s then q s else 0

lemma qf_dQ (q y) : qf 1 n 1 (dQ q) y = ∑ s ∈ range n, (q s * y 0 s 0) ^ 2 := by
  rw [qf, one_mul, mul_one]; congr! 2 with k hk; /-> k : ℕ;  hk : k ∈ range n  ⊢ ∑ j ∈ range 1, ∑ s ∈ range n, ∑ i ∈ range 1, dQ q k j s i * y j s i = q k * y 0 k 0 -/ simp [dQ, hk]

lemma Unc.diag (h : Unc X S) {a b q q' c} (k : Gate S 1 1 1 1 (dim S.u) (dim S.d) (dU a) (dU b) (dQ q) (dQ q') c) (y) :
    ∑ i : I × I, (q' (cl S.r i.2) * a (cl S.u i.1) * (mat X *ᵥ y) i) ^ 2 ≤
      c ^ 2 * ∑ i : I × I, (q (cl S.l i.2) * b (cl S.d i.1) * y i) ^ 2 := by
  have e (ℓ ℓ') (q a : ℕ → ℝ) (y) : ∑ t, ∑ o ∈ range (dim ℓ), ∑ s ∈ range (dim ℓ'),
      (q s * ∑ u ∈ range (dim ℓ), dU a o u 0 0 * sl2 ℓ ℓ' t y u s) ^ 2 = ∑ i : I × I, (q (cl ℓ' i.2) * a (cl ℓ i.1) * y i) ^ 2 := by
    rw [← sl2_sq (ℓ := ℓ) (ℓ' := ℓ')]
    --> ⊢ … = ∑ t, ∑ s ∈ range (dim ℓ), ∑ s' ∈ range (dim ℓ'), sl2 ℓ ℓ' t (fun i => q (cl ℓ' ↑i.2) * a (cl ℓ ↑i.1) * y i) s s' ^ 2
    congr! 4 with t _ o ho
    --> k : Gate S 1 1 1 1 (dim S.u) (dim S.d) (dU a✝²) (dU b) (dQ q✝) (dQ q') c;  t : I × I
    --> a✝¹ : t ∈ Finset.univ;  o : ℕ;  ho : o ∈ range (dim ℓ);  a✝ : x✝ ∈ range (dim ℓ')
    --> ⊢ q x✝ * ∑ u ∈ range (dim ℓ), dU a o u 0 0 * sl2 ℓ ℓ' t y u x✝ = sl2 ℓ ℓ' t … o x✝
    rw [sl2_mul fun u s => q s * a u]; /-> ⊢ q x✝ * ∑ u ∈ range (dim ℓ), dU a o u 0 0 * sl2 ℓ ℓ' t y u x✝ = q x✝ * a o * sl2 ℓ ℓ' t y o x✝ -/ simp [dU, ho, mul_assoc]
  simpa only [qf_dQ, Finset.sum_range_one, ← Finset.mul_sum, e] using
    h.lift k (fun _ => by unfold qf; positivity) (by simp [qf]) fun _ _ => y

end Mem

end
end

section -- C.Refl


/-! Sums over ranges, reflections in an indefinite metric, and vertices made from nodes. -/
noncomputable section
namespace Mem
open Finset (range mem_range)

section
variable {K : Type} [AddCommMonoid K] {n m : ℕ} {f : ℕ → K}

lemma sum_grid (m n) (f : ℕ → K) : ∑ c ∈ range (m * n), f c = ∑ i ∈ range m, ∑ j ∈ range n, f (i * n + j) := by
  induction m <;> simp [add_mul, Finset.sum_range_add, *]
lemma grid_div {i j} (h : j < n) : (i * n + j) / n = i := by rw [add_comm, Nat.add_mul_div_right _ _ (by omega), Nat.div_eq_of_lt h, zero_add]
lemma grid_mod {i j} (h : j < n) : (i * n + j) % n = j := Nat.mul_add_mod_of_lt h
lemma grid_lt {i j} (k : i < m) (h : j < n) : i * n + j < m * n := by nlinarith

lemma sum_par (p) (hm : 2 * m ≤ n) (h : ∀ a < n, a % 2 ≠ p % 2 ∨ m ≤ a / 2 → f a = 0) :
    ∑ a ∈ range n, f a = ∑ t ∈ range m, f (2 * t + p % 2) :=
  (Finset.sum_of_injOn (2 * · + p % 2) (by intro; grind) (by intro; /-> ⊢ x✝ ∈ ↑(range m) → (fun x => 2 * x + p % 2) x✝ ∈ ↑(range n) -/ grind)
    (fun a ha k => h a (mem_range.1 ha) (by have := not_exists.1 k (a / 2); grind)) fun _ _ => rfl).symm
end

variable {n m K k : ℕ} {S x y : ℕ → ℝ} {h : T2} {len cnt : ℕ → ℕ} {ε : ℝ}

def ip (n : ℕ) (S x y : ℕ → ℝ) : ℝ := ∑ a ∈ range (2 * n), x a * (S a * y a)
def refl (n : ℕ) (S : ℕ → ℝ) (h : T2) (x : ℕ → ℝ) : ℕ → ℕ → ℝ
  | 0 => x
  | k + 1 => fun a => refl n S h x k a - 2 * ip n S (refl n S h x k) (h k) / ip n S (h k) (h k) * h k a

lemma ip_comm : ip n S x y = ip n S y x := by tn [ip]
lemma ip_sub (z : ℕ → ℝ) : ip n S (fun a => x a - z a) y = ip n S x y - ip n S z y := by simp [ip, sub_mul]
lemma ip_mul (c) : ip n S (fun a => c * x a) y = c * ip n S x y := by tn [ip]
lemma ip_sum {α} (s : Finset α) (x : α → ℕ → ℝ) : ip n S (fun a => ∑ i ∈ s, x i a) y = ∑ i ∈ s, ip n S (x i) y := by tn [ip]

lemma ip_refl : ip n S (refl n S h x k) (refl n S h y k) = ip n S x y := by
  induction k with
  --> ⊢ ip n S (refl n S h x 0) (refl n S h y 0) = ip n S x y
  | zero => rfl
  | succ k ih =>
    --> ih : ip n S (refl n S h x k) (refl n S h y k) = ip n S x y
    --> ⊢ ip n S (refl n S h x (k + 1)) (refl n S h y (k + 1)) = ip n S x y
    simp only [refl, ip_sub, ip_mul]
    --> ⊢ ((ip n S (refl n S h x k) fun a => refl n S h y k a - 2 * ip n S (refl n S h y k) (h k) / ip n S (h k) (h k) * h k a) - 2 * ip n S (refl n S h x k) (h k) / ip n S (h k) (h k) * ip n S (h k) fun a => refl n S h y k a - 2 * ip n S (refl n S h y k) (h k) / ip n S (h k) (h k) * h k a) = ip n S x y
    rw [ip_comm, ip_comm (x := h k) (y := fun a => _ - _)]
    --> ⊢ ip n S (fun a => …) (refl n S h x k) - … * ip n S (fun a => …) (h k) = ip n S x y
    simp only [ip_sub, ip_mul]
    --> ⊢ ip n S (refl n S h y k) (refl n S h x k) - … * ip n S (h k) (refl n S h x k) - … * (ip n S (refl n S h y k) (h k) - … * ip n S (h k) (h k)) = ip n S x y
    rw [← ih, ip_comm, ip_comm (x := h k) (y := refl n S h x k)]; /-> ⊢ ip n S (refl n S h x k) (refl n S h y k) - … * ip n S (refl n S h x k) (h k) - … = ip n S (refl n S h x k) (refl n S h y k) -/ grind

lemma refl_sum {α} (s : Finset α) (c : α → ℝ) (x : α → ℕ → ℝ) :
    refl n S h (fun a => ∑ i ∈ s, c i * x i a) k = fun a => ∑ i ∈ s, c i * refl n S h (x i) k a := by
  induction k with
  --> ⊢ refl n S h (fun a => ∑ i ∈ s, c i * x i a) 0 = fun a => ∑ i ∈ s, c i * refl n S h (x i) 0 a
  | zero => rfl
  --> ih : refl n S h (fun a => ∑ i ∈ s, c i * x i a) k = fun a => ∑ i ∈ s, c i * refl n S h (x i) k a
  --> ⊢ refl n S h (fun a => ∑ i ∈ s, c i * x i a) (k + 1) = fun a => ∑ i ∈ s, c i * refl n S h (x i) (k + 1) a
  | succ k ih => ext; simp only [refl, ih, ip_sum, ip_mul, mul_sub, Finset.sum_sub_distrib, div_eq_mul_inv]; congr 1; /-> ⊢ (2 * ∑ x_1 ∈ s, c x_1 * ip n S (refl n S h (x x_1) k) (h k)) * (ip n S (h k) (h k))⁻¹ * h k x✝ = ∑ x_1 ∈ s, c x_1 * (2 * ip n S (refl n S h (x x_1) k) (h k) * (ip n S (h k) (h k))⁻¹ * h k x✝) -/ tn

def Shape (n K : ℕ) (len cnt : ℕ → ℕ) (h : T2) : Prop :=
  ∀ k a, ¬(k % 2 = a % 2 ∧ a / 2 < min (len k) n ∧ k / 2 < min (cnt a) K) → h k a = 0

namespace Shape
variable (H : Shape n K len cnt h)
include H

lemma ip (x k) : ip n S x (h k) = ∑ t ∈ range (min (len k) n), x (2 * t + k % 2) * (S (2 * t + k % 2) * h k (2 * t + k % 2)) :=
  sum_par k (by omega) fun a _ _ => by simp [H k a (by omega)]

lemma flip (hε : ε ^ 2 = 1) (e : ∀ a < 2 * n, y a = ε ^ a * x a) : ∀ a < 2 * n, refl n S h y k a = ε ^ a * refl n S h x k a := by
  have p (k a) : ε ^ a * h k a = ε ^ k * h k a := mul_eq_mul_right_iff.2 <|
    (em (k % 2 = a % 2)).imp (fun e => by rw [pow_eq_pow_mod a hε, pow_eq_pow_mod k hε, e]) fun _ => H _ _ (by omega)
  induction k with
  --> ⊢ ∀ a < 2 * n, refl n S h y 0 a = ε ^ a * refl n S h x 0 a
  | zero => exact e
  | succ k ih =>
    --> ih : ∀ a < 2 * n, refl n S h y k a = ε ^ a * refl n S h x k a
    --> ⊢ ∀ a < 2 * n, refl n S h y (k + 1) a = ε ^ a * refl n S h x (k + 1) a
    have : Mem.ip n S (refl n S h y k) (h k) = ε ^ k * Mem.ip n S (refl n S h x k) (h k) := by
      rw [← ip_mul]; /-> ⊢ Mem.ip n S (refl n S h y k) (h k) = Mem.ip n S (fun a => ε ^ k * refl n S h x k a) (h k) -/ exact Finset.sum_congr rfl fun a ha => by rw [ih a (mem_range.1 ha)]; /-> a : ℕ;  ha : a ∈ range (2 * n)  ⊢ ε ^ a * refl n S h x k a * (S a * h k a) = (fun a => ε ^ k * refl n S h x k a) a * (S a * h k a) -/ linear_combination refl n S h x k a * S a * p k a
    intro a ha
    --> a : ℕ;  ha : a < 2 * n
    simp only [refl, this, ih a ha, mul_sub, mul_left_comm (ε ^ a), p k a]; /-> ⊢ ε ^ a * refl n S h x k a - 2 * (ε ^ k * Mem.ip n S (refl n S h x k) (h k)) / Mem.ip n S (h k) (h k) * h k a = ε ^ a * refl n S h x k a - 2 * Mem.ip n S (refl n S h x k) (h k) / Mem.ip n S (h k) (h k) * (ε ^ k * h k a) -/ ring

lemma eq {c : ℕ → ℝ} {hh : T2} (e1 : ∀ k j, hh k j = if j ≤ k ∧ j % 2 = k % 2 then Mem.ip n S (h j) (h k) else 0)
    (e2 : ∀ k, c k = 2 * (Mem.ip n S x (h k) - ∑ t ∈ range (k / 2), c (2 * t + k % 2) * hh k (2 * t + k % 2)) / hh k k) (a) :
    refl n S h x (2 * K) a = x a - ∑ t ∈ range (min (cnt a) K), c (2 * t + a % 2) * h (2 * t + a % 2) a := by
  suffices ∀ k, refl n S h x k = fun a => x a - ∑ j ∈ range k, c j * h j a by
    --> this : ∀ (k : ℕ), refl n S h x k = fun a => x a - ∑ j ∈ range k, c j * h j a
    rw [this]; /-> ⊢ (fun a => x a - ∑ j ∈ range (2 * K), c j * h j a) a = … -/ exact congrArg _ (sum_par a (by omega) fun k _ _ => by simp [H k a (by omega)])
  intro k
  --> k : ℕ
  induction k with
  --> ⊢ refl n S h x 0 = fun a => x a - ∑ j ∈ range 0, c j * h j a
  | zero => simp [refl]
  | succ k ih =>
    --> ih : refl n S h x k = fun a => x a - ∑ j ∈ range k, c j * h j a
    --> ⊢ refl n S h x (k + 1) = fun a => x a - ∑ j ∈ range (k + 1), c j * h j a
    simp only [refl, ih, ip_sub, ip_sum, ip_mul, Finset.sum_range_succ, e2 k, e1, sub_sub]
    rw [sum_par (m := k / 2) k (by omega) fun j _ _ => by simp (disch := omega) [H.ip, H j]]
    simp (disch := grind) only [if_pos]

lemma zero (e : min (cnt 0) K = 1) : refl n S h x (2 * K) 0 = refl n S h x 1 0 := by
  obtain ⟨k, hk⟩ : ∃ k, 2 * K = k + 1 := ⟨2 * K - 1, by omega⟩
  rw [hk]; clear hk
  --> ⊢ refl n S h x (k + 1) 0 = refl n S h x 1 0
  induction k with
  --> ⊢ refl n S h x (0 + 1) 0 = refl n S h x 1 0
  | zero => rfl
  --> ih : refl n S h x (k + 1) 0 = refl n S h x 1 0  ⊢ refl n S h x (k + 1 + 1) 0 = refl n S h x 1 0
  | succ k ih => rw [refl]; /-> ⊢ (fun a => refl n S h x (k + 1) a - 2 * Mem.ip n S (refl n S h x (k + 1)) (h (k + 1)) / Mem.ip n S (h (k + 1)) (h (k + 1)) * h (k + 1) a) 0 = refl n S h x 1 0 -/ simp [H (k + 1) 0 (by omega), ih]
end Shape

def cx (v : T2) (s a : ℕ) : ℂ := ⟨v (2 * s) a, v (2 * s + 1) a⟩
def cut (D : ℕ) (v : T2) : T2 := fun r a => if a < D then v r a else 0
def vtx (N : ℕ) (v : T2) : T4 := fun a b c d =>
  if (a + b + c + d) % 2 = 0 then ∑ s ∈ range N, (cx v s a * cx v s b * cx v s c * cx v s d).re else 0

lemma vtx_1 (N v a b c d) : vtx N v a b c d = vtx N v b a c d := by simp only [vtx, add_comm a, mul_comm (cx v _ a)]
lemma vtx_2 (N v a b c d) : vtx N v a b c d = vtx N v a c b d := by simp only [vtx, add_right_comm a, mul_right_comm (cx v _ a)]
lemma vtx_3 (N v a b c d) : vtx N v a b c d = vtx N v a b d c := by simp only [vtx, add_right_comm _ c, mul_right_comm _ (cx v _ c)]

end Mem

end
end

section -- M.Dot



/-! The packed inner products, and the tactics that undo the expansion of macros. -/
noncomputable section
namespace Mem
open Finset (range mem_range)
open Numerics

section
open Lean Meta Elab Tactic

elab "krfl" : tactic => liftMetaTactic fun g => do
  g.assign (← mkExpectedTypeHint (← mkEqRefl (← instantiateMVars (← g.getType)).consumeMData.appFn!.appArg!) (← g.getType)); return []

/-- The statement with equations in place of the local definitions, and its use. -/
partial def peel (T r e : Expr) (xs : Array Expr) : Expr × (Expr → Expr) :=
  match e.consumeMData with
  | .letE n t v b _ =>
    let (s, k) := peel T r b (xs.push t)
    let m := xs.size
    (.forallE n t (.forallE `h (mkApp3 (.const ``Eq [1]) t (.bvar 0) (v.instantiate (.ofFn (n := m) fun i => .bvar (2 * i + 2)))) s .default) .default,
      fun g => .letE n t v (k g) false)
  | b => (mkApp3 (.const ``Eq [1]) T (b.instantiate (.ofFn (n := xs.size) fun i => .bvar (2 * i + 1))) r,
    fun g => xs.size.fold (fun i _ g => let x := .bvar (xs.size - 1 - i); mkApp2 g x (mkApp2 (.const ``Eq.refl [1]) xs[i] x)) g)

elab "peel" : tactic => liftMetaTactic fun g => do
  let t ← instantiateMVars (← g.getType)
  let some (T, l, r) := t.consumeMData.eq? | throwError "not an equation"
  let l ← if let .const c _ := l.getAppFn then pure ((← getConstInfo c).value!.beta l.getAppArgs) else pure l.headBeta
  let (s, k) := peel T r l #[]
  let m ← mkFreshExprSyntheticOpaqueMVar s
  g.assign (mkApp2 (.const ``id [0]) t (k (mkApp2 (.const ``id [0]) s m))); return [m.mvarId!]
end

variable (ω : Env) {f g : ℕ → ℕ → ℕ} {n L : ℕ}

def slow (F : ℕ → ℕ → ℕ) (r s n : ℕ) : ℕ := (∑ t ∈ range (n * 8), F (r + t) (s + t) % ω.p) % ω.p

lemma fast_eq (F : ℕ → ℕ → ℕ) {c} (hc : c = 281474976710656 % ω.p) (A B : ℕ) : (fun r s n => (if n ≤ 256 ∧ r + n * 8 ≤ A + 8 ∧ s + n * 8 ≤ B + 8 then
    ∑ k ∈ range n, let G (j) := F (min (r + k % 256 * 8) A + j) (min (s + k % 256 * 8) B + j)
      let u := G 0 + G 1 + G 2 + G 3 + G 4 + G 5 + G 6 + G 7
      u % 281474976710656 + u / 281474976710656 * (c % 4294967296) else ∑ t ∈ range (n * 8), F (r + t) (s + t) % ω.p) % ω.p) = slow ω F := by
  ext r s n; split_ifs with h; swap; /-> r s n : ℕ;  h : ¬(n ≤ 256 ∧ r + n * 8 ≤ A + 8 ∧ s + n * 8 ≤ B + 8)  ⊢ (∑ t ∈ range (n * 8), F (r + t) (s + t) % ω.p) % ω.p = slow ω F r s n -/ rfl
  --> r s n : ℕ;  h : n ≤ 256 ∧ r + n * 8 ≤ A + 8 ∧ s + n * 8 ≤ B + 8
  --> ⊢ (∑ x ∈ range n, have G := fun j => F (min (r + x % 256 * 8) A + j) (min (s + x % 256 * 8) B + j); have u := …; …) % ω.p = slow ω F r s n
  have e (u) : u % 281474976710656 + u / 281474976710656 * (c % 4294967296) ≡ u [MOD ω.p] := by
    have := Nat.mod_lt 281474976710656 ω.prime.pos; have := ω.size
    --> this✝ : 281474976710656 % ω.p < ω.p;  this : 420000000 < ω.p ∧ ω.p < 2 ^ 31
    grw [Nat.mod_eq_of_lt (a := c) (by omega), hc, Nat.mod_modEq _ ω.p, Nat.mod_add_div']
  rw [slow, sum_grid]
  --> ⊢ … = (∑ i ∈ range n, ∑ j ∈ range 8, F (r + (i * 8 + j)) (s + (i * 8 + j)) % ω.p) % ω.p
  refine Nat.ModEq.sum fun k hk => (e _).trans (.trans ?_ (Finset.sum_nat_mod ..))
  --> k : ℕ;  hk : k ∈ range n  ⊢ (long)
  have := mem_range.1 hk
  --> this : k < n  ⊢ (long)
  simp only [Nat.mod_eq_of_lt (this.trans_le h.1), min_eq_left (show r + k * 8 ≤ A by omega), min_eq_left (show s + k * 8 ≤ B by omega),
    Finset.sum_range_succ _ (_ + 1), Finset.sum_range_one, zero_add, add_assoc r, add_assoc s]; rfl

lemma cutp_eq (r t) : Mac.cutp ω f n r t = if t < n ∧ 0 < r then f (r - 1) t % ω.p else 0 := by
  simp only [Mac.cutp, red]; congr 1; /-> ⊢ (if f (r - 1) t < ω.p then f (r - 1) t else f (r - 1) t % ω.p) = f (r - 1) t % ω.p -/ exact ite_eq_right_iff.2 fun h => (Nat.mod_eq_of_lt h).symm
lemma cutp_lt (f n r t) : Mac.cutp ω f n r t < 2 ^ 31 := by
  rw [cutp_eq]; split_ifs; /-> h✝ : t < n ∧ 0 < r  ⊢ f (r - 1) t % ω.p < 2 ^ 31 -/ exacts [(Nat.mod_lt _ ω.prime.pos).trans ω.size.2, by simp]

lemma pack_at (e r) {t} (h : t ∈ range (blk n * 8)) :
    Mac.pack ω f n e (r * (blk n * 8) + t) = Mac.cutp ω f n r (2 * t + e) + Mac.cutp ω f n r (2 * t + (1 - e)) * 4294967296 := by
  simp only [Mac.pack, grid_div (mem_range.1 h), grid_mod (mem_range.1 h)]

lemma two_words {a b c d : ℕ} (ha : a < 2 ^ 31) (hc : c < 2 ^ 31) : lolo (a + b * 4294967296) (c + d * 4294967296) = a * c + b * d ∧
    hilo (a + b * 4294967296 + (c + d * 4294967296)) = (a + c) * (b + d) := by
  unfold lolo hilo; /-> ⊢ (a + b * 4294967296) % 4294967296 * ((c + d * 4294967296) % 4294967296) + (a + b * 4294967296) / 4294967296 * ((c + d * 4294967296) / 4294967296) = a * c + b * d ∧ … % 4294967296 * ((a + b * 4294967296 + (c + d * 4294967296)) / 4294967296) = (a + c) * (b + d) -/ exact ⟨by congr 2 <;> omega, by congr 1 <;> omega⟩

lemma sum_cut {r s} (h : ∀ t < n, L * 16 ≤ t → f r t = 0) : (∑ t ∈ range n, f r t * g s t : ZMod ω.p) = ∑ t ∈ range (L * 8),
    (Mac.cutp ω f n (r + 1) (2 * t) * Mac.cutp ω g n (s + 1) (2 * t) + Mac.cutp ω f n (r + 1) (2 * t + 1) * Mac.cutp ω g n (s + 1) (2 * t + 1) : ZMod ω.p) := by
  trans ∑ t ∈ range (L * 8 * 2), if t ∈ range n then (f r t * g s t : ZMod ω.p) else 0
  --> ⊢ ∑ t ∈ range n, ↑(f r t) * ↑(g s t) = ∑ t ∈ range (L * 8 * 2), if t ∈ range n then ↑(f r t) * ↑(g s t) else 0
  · rw [Finset.sum_ite_mem]; /-> ⊢ ∑ t ∈ range n, ↑(f r t) * ↑(g s t) = ∑ i ∈ range (L * 8 * 2) ∩ range n, ↑(f r i) * ↑(g s i) -/ exact (Finset.sum_subset Finset.inter_subset_right fun t a b => by simp [h t (by grind) (by grind)]).symm
  --> ⊢ (∑ t ∈ range (L * 8 * 2), if t ∈ range n then ↑(f r t) * ↑(g s t) else 0) = …
  · rw [sum_grid]; /-> ⊢ (∑ i ∈ range (L * 8), ∑ j ∈ range 2, if i * 2 + j ∈ range n then ↑(f r (i * 2 + j)) * ↑(g s (i * 2 + j)) else 0) = … -/ simp +contextual [cutp_eq, Finset.sum_range_succ, mul_comm 2]

lemma dotp_eq (f g n) : Mac.dotp ω f g n = Mac.dot ω f g n := by
  ext r s; apply (ZMod.natCast_eq_natCast_iff' ..).1
  --> r s : ℕ
  --> ⊢ ↑(∑ t ∈ range (blk n * 8), lolo (Mac.pack ω f n 0 ((r + 1) * (blk n * 8) + t)) (Mac.pack ω g n 0 ((s + 1) * (blk n * 8) + t)) % ω.p) = ↑(∑ t ∈ range n, f r t * g s t)
  push_cast; rw [sum_cut ω (L := blk n) (by grind [blk])]
  --> ⊢ ∑ x ∈ range (blk n * 8), ↑(lolo (Mac.pack ω f n 0 ((r + 1) * (blk n * 8) + x)) (Mac.pack ω g n 0 ((s + 1) * (blk n * 8) + x))) = ∑ t ∈ range (blk n * 8), (↑(Mac.cutp ω f n (r + 1) (2 * t)) * ↑(Mac.cutp ω g n (s + 1) (2 * t)) + ↑(Mac.cutp ω f n (r + 1) (2 * t + 1)) * ↑(Mac.cutp ω g n (s + 1) (2 * t + 1)))
  exact Finset.sum_congr rfl fun t h => by simp only [pack_at ω _ _ h, two_words, cutp_lt]; push_cast; /-> t : ℕ;  h : t ∈ range (blk n * 8)  ⊢ ↑(Mac.cutp ω f n (r + 1) (2 * t + 0)) * ↑(Mac.cutp ω g n (s + 1) (2 * t + 0)) + … = ↑(Mac.cutp ω f n (r + 1) (2 * t)) * ↑(Mac.cutp ω g n (s + 1) (2 * t)) + ↑(Mac.cutp ω f n (r + 1) (2 * t + 1)) * ↑(Mac.cutp ω g n (s + 1) (2 * t + 1)) -/ rfl

lemma rag_eq {off own : ℕ → ℕ} {r} (h : ∀ t < off (r + 1) - off r, own (off r + t) = r) (k : ∀ t, (off (r + 1) - off r) * 16 ≤ t → f r t = 0) (s) :
    Mac.rag ω f g n off own r s = Mac.dot ω f g n r s := by
  apply (ZMod.natCast_eq_natCast_iff' ..).1
  --> ⊢ ↑(∑ t ∈ range (min (off (r + 1) - off r) (blk n) * 8), lolo (Mac.packr ω f n off own (off r * 8 + t)) (Mac.pack ω g n 0 ((s + 1) * (blk n * 8) + t)) % ω.p) = ↑(∑ t ∈ range n, f r t * g s t)
  push_cast; rw [sum_cut ω (L := min (off (r + 1) - off r) (blk n)) fun t _ _ => k t (by grind [blk])]
  --> ⊢ ∑ x ∈ …, ↑(lolo (Mac.packr ω f n off own (off r * 8 + x)) (Mac.pack ω g n 0 ((s + 1) * (blk n * 8) + x))) = ∑ t ∈ range (min (off (r + 1) - off r) (blk n) * 8), (↑(Mac.cutp ω f n (r + 1) (2 * t)) * ↑(Mac.cutp ω g n (s + 1) (2 * t)) + ↑(Mac.cutp ω f n (r + 1) (2 * t + 1)) * ↑(Mac.cutp ω g n (s + 1) (2 * t + 1)))
  refine Finset.sum_congr rfl fun t e => ?_
  --> t : ℕ;  e : t ∈ range (min (off (r + 1) - off r) (blk n) * 8)
  --> ⊢ ↑(lolo (Mac.packr ω f n off own (off r * 8 + t)) (Mac.pack ω g n 0 ((s + 1) * (blk n * 8) + t))) = … + …
  simp only [pack_at ω (n := n) (t := t) _ _ (by grind), Mac.packr, show (off r * 8 + t) / 8 = off r + t / 8 by omega, h (t / 8) (by grind), two_words, cutp_lt]; /-> ⊢ ↑(Mac.cutp ω f n (r + 1) (2 * (off r * 8 + t - off r * 8)) * Mac.cutp ω g n (s + 1) (2 * t + 0) + Mac.cutp ω f n (r + 1) (2 * (off r * 8 + t - off r * 8) + 1) * Mac.cutp ω g n (s + 1) (2 * t + (1 - 0))) = … -/ simp

def corr (f : ℕ → ℕ → ℕ) (n : ℕ) (A : ℕ → ℕ) : Prop :=
  ∀ r, (A r : ZMod ω.p) = -∑ t ∈ range (blk n * 8), (Mac.cutp ω f n (r + 1) (2 * t) * Mac.cutp ω f n (r + 1) (2 * t + 1) : ZMod ω.p)

lemma cast_neg (x) : ((ω.p - x % ω.p : ℕ) : ZMod ω.p) = -x := by simp [(Nat.mod_lt x ω.prime.pos).le]

variable {T X A B : ℕ → ℕ} {K : ℕ → ℕ → ℕ → ℕ} (hL : L = blk n) (hT : T = Mac.pack ω f n 0) (hX : X = Mac.pack ω g n 1)
  (hK : K = slow ω fun r s => hilo (T r + X s))
include hL hT hX hK

lemma corr_fold (h : A = fun r => ω.p - K ((r + 1) * (L * 8)) 0 L) : corr ω f n A := fun r => by
  --> ⊢ ↑(A r) = -∑ t ∈ range (blk n * 8), ↑(Mac.cutp ω f n (r + 1) (2 * t)) * ↑(Mac.cutp ω f n (r + 1) (2 * t + 1))
  subst h hK hX hT hL
  --> ⊢ ↑((fun r => ω.p - slow ω (fun r s => hilo (Mac.pack ω f n 0 r + Mac.pack ω g n 1 s)) ((r + 1) * (blk n * 8)) 0 (blk n)) r) = …
  simp only [slow, cast_neg]; push_cast; congr! 2 with t h
  --> t : ℕ;  h : t ∈ range (blk n * 8)
  --> ⊢ ↑(hilo (Mac.pack ω f n 0 ((r + 1) * (blk n * 8) + t) + Mac.pack ω g n 1 (0 + t))) = …
  rw [show 0 + t = 0 * (blk n * 8) + t by simp]; simp only [pack_at ω _ _ h, two_words, cutp_lt]; /-> ⊢ ↑((Mac.cutp ω f n (r + 1) (2 * t + 0) + Mac.cutp ω g n 0 (2 * t + 1)) * (Mac.cutp ω f n (r + 1) (2 * t + (1 - 0)) + Mac.cutp ω g n 0 (2 * t + (1 - 1)))) = … -/ simp [cutp_eq ω 0]

lemma dot_fold {o : ℕ → ℕ → ℕ} (hA : corr ω f n A) (hB : B = fun s => ω.p - K 0 ((s + 1) * (L * 8)) L)
    (h : o = fun r s => (K ((r + 1) * (L * 8)) ((s + 1) * (L * 8)) L + A r + B s) % ω.p) : o = Mac.dot ω f g n := by
  subst h hB hK hX hT hL
  --> ⊢ (fun r s => (slow ω (fun r s => hilo (Mac.pack ω f n 0 r + Mac.pack ω g n 1 s)) ((r + 1) * (blk n * 8)) ((s + 1) * (blk n * 8)) (blk n) + A r + (fun s => ω.p - slow ω (fun r s => hilo (Mac.pack ω f n 0 r + Mac.pack ω g n 1 s)) 0 ((s + 1) * (blk n * 8)) (blk n)) s) % ω.p) = Mac.dot ω f g n
  ext r s; apply (ZMod.natCast_eq_natCast_iff' ..).1
  --> r s : ℕ  ⊢ ↑… = ↑(∑ t ∈ range n, f r t * g s t)
  simp only [slow, Nat.cast_add, cast_neg, hA r]; push_cast
  --> ⊢ ∑ x ∈ range (blk n * 8), ↑(hilo (Mac.pack ω f n 0 ((r + 1) * (blk n * 8) + x) + Mac.pack ω g n 1 ((s + 1) * (blk n * 8) + x))) + -∑ t ∈ range (blk n * 8), ↑(Mac.cutp ω f n (r + 1) (2 * t)) * ↑(Mac.cutp ω f n (r + 1) (2 * t + 1)) + -∑ x ∈ range (blk n * 8), ↑(hilo (Mac.pack ω f n 0 (0 + x) + Mac.pack ω g n 1 ((s + 1) * (blk n * 8) + x))) = ∑ x ∈ range n, ↑(f r x) * ↑(g s x)
  simp only [sum_cut ω (n := n) (L := blk n) (by grind [blk]), ← Finset.sum_neg_distrib, ← Finset.sum_add_distrib]; congr! 1 with t h
  --> t : ℕ;  h : t ∈ range (blk n * 8)
  --> ⊢ ↑(hilo (Mac.pack ω f n 0 ((r + 1) * (blk n * 8) + t) + Mac.pack ω g n 1 ((s + 1) * (blk n * 8) + t))) + -(↑(Mac.cutp ω f n (r + 1) (2 * t)) * …) + -↑(hilo (Mac.pack ω f n 0 (0 + t) + Mac.pack ω g n 1 ((s + 1) * (blk n * 8) + t))) = ↑(Mac.cutp ω f n (r + 1) (2 * t)) * ↑(Mac.cutp ω g n (s + 1) (2 * t)) + ↑(Mac.cutp ω f n (r + 1) (2 * t + 1)) * ↑(Mac.cutp ω g n (s + 1) (2 * t + 1))
  rw [show 0 + t = 0 * (blk n * 8) + t by simp]; simp only [pack_at ω _ _ h, two_words, cutp_lt]; simp [cutp_eq ω 0]; ring

end Mem

end
end

section -- B.Area


/-! Areas of parallelograms bound two by two minors. -/
noncomputable section
namespace Mem
open Matrix

variable {α β γ : Type} [Fintype α] [Fintype β] [Fintype γ] {c d : ℝ}

def ar (x y : α → ℝ) : ℝ := √(x ⬝ᵥ x * y ⬝ᵥ y - (x ⬝ᵥ y) ^ 2)

lemma ar_le (x y : α → ℝ) : ar x y ≤ nv x * nv y :=
  Real.sqrt_le_iff.2 ⟨by positivity, by rw [mul_pow, nv_dot, nv_dot]; /-> ⊢ x ⬝ᵥ x * y ⬝ᵥ y - (x ⬝ᵥ y) ^ 2 ≤ x ⬝ᵥ x * y ⬝ᵥ y -/ simp [sq_nonneg]⟩

lemma ar_sub (x y : α → ℝ) (t : ℝ) : ar x (y - t • x) = ar x y :=
  congrArg Real.sqrt (by simp [dotProduct_comm y x]; /-> ⊢ x ⬝ᵥ x * (y ⬝ᵥ y - t * x ⬝ᵥ y - t * (x ⬝ᵥ y - t * x ⬝ᵥ x)) - (x ⬝ᵥ y - t * x ⬝ᵥ x) ^ 2 = x ⬝ᵥ x * y ⬝ᵥ y - (x ⬝ᵥ y) ^ 2 -/ ring)

lemma ar_ortho (B : Matrix β α ℝ) (x y) : ∃ (t : ℝ) (z : _), y = z + t • x ∧ B *ᵥ x ⬝ᵥ B *ᵥ z = 0 ∧
    ar (B *ᵥ x) (B *ᵥ y) = nv (B *ᵥ x) * nv (B *ᵥ z) := by
  obtain ⟨t, h⟩ : ∃ t : ℝ, B *ᵥ x ⬝ᵥ (B *ᵥ y - t • B *ᵥ x) = 0 :=
    ⟨B *ᵥ x ⬝ᵥ B *ᵥ y / B *ᵥ x ⬝ᵥ B *ᵥ x, by by_cases h : B *ᵥ x = 0 <;> simp [h]⟩
  refine ⟨t, y - t • x, by simp, ?_⟩
  --> ⊢ B *ᵥ x ⬝ᵥ B *ᵥ (y - t • x) = 0 ∧ ar (B *ᵥ x) (B *ᵥ y) = nv (B *ᵥ x) * nv (B *ᵥ (y - t • x))
  rw [mulVec_sub, mulVec_smul, ← ar_sub _ _ t, ar, h, ← nv_dot, ← nv_dot, ← mul_pow, zero_pow two_ne_zero, sub_zero]
  --> ⊢ 0 = 0 ∧ √((nv (B *ᵥ x) * nv (B *ᵥ y - t • B *ᵥ x)) ^ 2) = nv (B *ᵥ x) * nv (B *ᵥ y - t • B *ᵥ x)
  exact ⟨rfl, Real.sqrt_sq (by positivity)⟩

lemma ar_map {A : Matrix γ α ℝ} {B : Matrix β α ℝ} (hc : 0 ≤ c) (h : ∀ x, nv (A *ᵥ x) ≤ c * nv (B *ᵥ x)) (x y) :
    ar (A *ᵥ x) (A *ᵥ y) ≤ c ^ 2 * ar (B *ᵥ x) (B *ᵥ y) := by
  obtain ⟨t, z, rfl, -, e⟩ := ar_ortho B x y
  --> t : ℝ;  z : α → ℝ;  e : ar (B *ᵥ x) (B *ᵥ (z + t • x)) = nv (B *ᵥ x) * nv (B *ᵥ z)
  --> ⊢ ar (A *ᵥ x) (A *ᵥ (z + t • x)) ≤ c ^ 2 * ar (B *ᵥ x) (B *ᵥ (z + t • x))
  grw [e, ← ar_sub _ _ t, mulVec_add, mulVec_smul, add_sub_cancel_right, ar_le, h, h]
  --> ⊢ c * nv (B *ᵥ x) * (c * nv (B *ᵥ z)) ≤ c ^ 2 * (nv (B *ᵥ x) * nv (B *ᵥ z))
  linarith

lemma minor_le {B : Matrix β α ℝ} {a b} (hc : 0 ≤ c) (hd : 0 ≤ d) (ha : ∀ x, |a ⬝ᵥ x| ≤ c * nv (B *ᵥ x))
    (hb : ∀ x, |b ⬝ᵥ x| ≤ d * nv (B *ᵥ x)) (x y) :
    |a ⬝ᵥ x * b ⬝ᵥ y - a ⬝ᵥ y * b ⬝ᵥ x| ≤ c * d * ar (B *ᵥ x) (B *ᵥ y) := by
  obtain ⟨t, z, rfl, o, e⟩ := ar_ortho B x y
  --> t : ℝ;  z : α → ℝ;  o : B *ᵥ x ⬝ᵥ B *ᵥ z = 0
  --> e : ar (B *ᵥ x) (B *ᵥ (z + t • x)) = nv (B *ᵥ x) * nv (B *ᵥ z)
  --> ⊢ |a ⬝ᵥ x * b ⬝ᵥ (z + t • x) - a ⬝ᵥ (z + t • x) * b ⬝ᵥ x| ≤ c * d * ar (B *ᵥ x) (B *ᵥ (z + t • x))
  rw [e, show a ⬝ᵥ x * b ⬝ᵥ (z + t • x) - a ⬝ᵥ (z + t • x) * b ⬝ᵥ x = a ⬝ᵥ x * b ⬝ᵥ z - a ⬝ᵥ z * b ⬝ᵥ x by simp; /-> ⊢ a ⬝ᵥ x * (b ⬝ᵥ z + t * b ⬝ᵥ x) - (a ⬝ᵥ z + t * a ⬝ᵥ x) * b ⬝ᵥ x = a ⬝ᵥ x * b ⬝ᵥ z - a ⬝ᵥ z * b ⬝ᵥ x -/ ring]
  --> ⊢ |a ⬝ᵥ x * b ⬝ᵥ z - a ⬝ᵥ z * b ⬝ᵥ x| ≤ c * d * (nv (B *ᵥ x) * nv (B *ᵥ z))
  have k {x} (h : nv (B *ᵥ x) = 0) : a ⬝ᵥ x = 0 ∧ b ⬝ᵥ x = 0 := by simpa [h] using And.intro (ha x) (hb x)
  by_cases hx : nv (B *ᵥ x) = 0
  --> hx : nv (B *ᵥ x) = 0
  · simp [hx, k hx]
  --> hx : ¬nv (B *ᵥ x) = 0
  by_cases hz : nv (B *ᵥ z) = 0
  --> hz : nv (B *ᵥ z) = 0
  · simp [hz, k hz]
  --> hz : ¬nv (B *ᵥ z) = 0
  have ex := nv_dot (B *ᵥ x)
  --> ex : nv (B *ᵥ x) ^ 2 = B *ᵥ x ⬝ᵥ B *ᵥ x
  have ez := nv_dot (B *ᵥ z)
  --> ez : nv (B *ᵥ z) ^ 2 = B *ᵥ z ⬝ᵥ B *ᵥ z
  refine abs_le_of_sq_le_sq ?_ (by positivity)
  --> ⊢ (a ⬝ᵥ x * b ⬝ᵥ z - a ⬝ᵥ z * b ⬝ᵥ x) ^ 2 ≤ (c * d * (nv (B *ᵥ x) * nv (B *ᵥ z))) ^ 2
  generalize nv (B *ᵥ x) = p, nv (B *ᵥ z) = q at *
  --> p q : ℝ;  e : ar (B *ᵥ x) (B *ᵥ (z + t • x)) = p * q;  hx : ¬p = 0;  hz : ¬q = 0
  --> ex : p ^ 2 = B *ᵥ x ⬝ᵥ B *ᵥ x;  ez : q ^ 2 = B *ᵥ z ⬝ᵥ B *ᵥ z
  --> ⊢ (a ⬝ᵥ x * b ⬝ᵥ z - a ⬝ᵥ z * b ⬝ᵥ x) ^ 2 ≤ (c * d * (p * q)) ^ 2
  have key {a c} (h : ∀ x, |a ⬝ᵥ x| ≤ c * nv (B *ᵥ x)) : (a ⬝ᵥ x / p) ^ 2 + (a ⬝ᵥ z / q) ^ 2 ≤ c ^ 2 := by
    have := pow_le_pow_left₀ (abs_nonneg _) (h ((a ⬝ᵥ x / p ^ 2) • x + (a ⬝ᵥ z / q ^ 2) • z)) 2
    --> this : |a ⬝ᵥ ((a ⬝ᵥ x / p ^ 2) • x + (a ⬝ᵥ z / q ^ 2) • z)| ^ 2 ≤ (c * nv (B *ᵥ ((a ⬝ᵥ x / p ^ 2) • x + (a ⬝ᵥ z / q ^ 2) • z))) ^ 2
    rw [mul_pow, nv_dot] at this
    --> this : … ≤ c ^ 2 * B *ᵥ … ⬝ᵥ B *ᵥ ((a ⬝ᵥ x / p ^ 2) • x + (a ⬝ᵥ z / q ^ 2) • z)
    simp [mulVec_add, mulVec_smul, ← ex, ← ez, o, dotProduct_comm _ (B *ᵥ x)] at this
    --> this : (a ⬝ᵥ x / p ^ 2 * a ⬝ᵥ x + a ⬝ᵥ z / q ^ 2 * a ⬝ᵥ z) ^ 2 ≤ c ^ 2 * (a ⬝ᵥ x / p ^ 2 * (a ⬝ᵥ x / p ^ 2 * p ^ 2) + a ⬝ᵥ z / q ^ 2 * (a ⬝ᵥ z / q ^ 2 * q ^ 2))
    have l {s : ℝ} (h : s ^ 2 ≤ c ^ 2 * s) : s ≤ c ^ 2 := by by_contra!; /-> this : c ^ 2 < s  ⊢ False -/ nlinarith [sq_nonneg c]
    refine l (le_of_eq_of_le ?_ (this.trans_eq ?_)) <;> field_simp
  grw [mul_pow, mul_pow, ← key ha, ← key hb]
  --> ⊢ … ≤ ((a ⬝ᵥ x / p) ^ 2 + (a ⬝ᵥ z / q) ^ 2) * ((b ⬝ᵥ x / p) ^ 2 + (b ⬝ᵥ z / q) ^ 2) * (p * q) ^ 2
  refine (le_add_of_nonneg_right (sq_nonneg (a ⬝ᵥ x * b ⬝ᵥ x * q / p + a ⬝ᵥ z * b ⬝ᵥ z * p / q))).trans_eq ?_
  --> ⊢ … + (a ⬝ᵥ x * b ⬝ᵥ x * q / p + a ⬝ᵥ z * b ⬝ᵥ z * p / q) ^ 2 = …
  field_simp; /-> ⊢ … * q ^ 2 * p ^ 2 + (a ⬝ᵥ x * b ⬝ᵥ x * q ^ 2 + b ⬝ᵥ z * a ⬝ᵥ z * p ^ 2) ^ 2 = ((a ⬝ᵥ x) ^ 2 * q ^ 2 + (a ⬝ᵥ z) ^ 2 * p ^ 2) * ((b ⬝ᵥ x) ^ 2 * q ^ 2 + (b ⬝ᵥ z) ^ 2 * p ^ 2) -/ ring

lemma ar_diag {w x y : α → ℝ} (hc : 0 ≤ c) (P : α → Prop) (h0 : ∀ i, ¬P i → x i = 0 ∧ y i = 0)
    (h : ∀ i j, P i → P j → i ≠ j → |w i * w j| ≤ c) : ar (w * x) (w * y) ≤ c * ar x y := by
  have e (x y : α → ℝ) : ar x y = nv (fun i : α × α => x i.1 * y i.2 - x i.2 * y i.1) / √2 := by
    rw [← Real.sqrt_div' _ zero_le_two, ar]; congr 1
    --> ⊢ x ⬝ᵥ x * y ⬝ᵥ y - (x ⬝ᵥ y) ^ 2 = (∑ i, (fun i => x i.1 * y i.2 - x i.2 * y i.1) i ^ 2) / 2
    trans (x ⬝ᵥ x * y ⬝ᵥ y + y ⬝ᵥ y * x ⬝ᵥ x - x ⬝ᵥ y * x ⬝ᵥ y - x ⬝ᵥ y * x ⬝ᵥ y) / 2
    --> ⊢ x ⬝ᵥ x * y ⬝ᵥ y - (x ⬝ᵥ y) ^ 2 = (x ⬝ᵥ x * y ⬝ᵥ y + y ⬝ᵥ y * x ⬝ᵥ x - x ⬝ᵥ y * x ⬝ᵥ y - x ⬝ᵥ y * x ⬝ᵥ y) / 2
    · ring
    --> ⊢ (x ⬝ᵥ x * y ⬝ᵥ y + y ⬝ᵥ y * x ⬝ᵥ x - x ⬝ᵥ y * x ⬝ᵥ y - x ⬝ᵥ y * x ⬝ᵥ y) / 2 = …
    simp only [dotProduct, Finset.sum_mul_sum, ← Finset.sum_add_distrib, ← Finset.sum_sub_distrib, Fintype.sum_prod_type]
    --> ⊢ (∑ x_1, ∑ x_2, (x x_1 * x x_1 * (y x_2 * y x_2) + y x_1 * y x_1 * (x x_2 * x x_2) - x x_1 * y x_1 * (x x_2 * y x_2) - x x_1 * y x_1 * (x x_2 * y x_2))) / 2 = (∑ x_1, ∑ x_2, (x x_1 * y x_2 - x x_2 * y x_1) ^ 2) / 2
    congr! 3; /-> h0 : ∀ (i : α), ¬P i → x✝² i = 0 ∧ y✝ i = 0;  x✝¹ : α;  a✝¹ : x✝¹ ∈ Finset.univ;  x✝ : α;  a✝ : x✝ ∈ Finset.univ  ⊢ x x✝¹ * x x✝¹ * (y x✝ * y x✝) + y x✝¹ * y x✝¹ * (x x✝ * x x✝) - x x✝¹ * y x✝¹ * (x x✝ * y x✝) - x x✝¹ * y x✝¹ * (x x✝ * y x✝) = (x x✝¹ * y x✝ - x x✝ * y x✝¹) ^ 2 -/ ring
  rw [e, e, ← mul_div_assoc]; gcongr ?_ / _
  --> ⊢ (nv fun i => (w * x) i.1 * (w * y) i.2 - (w * x) i.2 * (w * y) i.1) ≤ c * nv fun i => x i.1 * y i.2 - x i.2 * y i.1
  refine nv_mono hc fun ⟨i, j⟩ => ?_
  --> x✝ : α × α;  i j : α
  --> ⊢ |(w * x) (i, j).1 * (w * y) (i, j).2 - (w * x) (i, j).2 * (w * y) (i, j).1| ≤ c * |x (i, j).1 * y (i, j).2 - x (i, j).2 * y (i, j).1|
  by_cases k : P i ∧ P j ∧ i ≠ j
  --> k : P i ∧ P j ∧ i ≠ j
  · grw [← h i j k.1 k.2.1 k.2.2, ← abs_mul]; /-> ⊢ … ≤ |w i * w j * (x (i, j).1 * y (i, j).2 - x (i, j).2 * y (i, j).1)| -/ exact (congrArg _ (by simp; ring)).le
  --> k : ¬(P i ∧ P j ∧ i ≠ j)
  · obtain k | k | rfl : ¬P i ∨ ¬P j ∨ i = j := by tauto
    all_goals first | simp [h0 _ k] | simp

end Mem

end
end

section -- B.Row



/-! Rows with two end sites, frames, and norm bounds between frames. -/
noncomputable section
namespace Mem
open Matrix

variable {n p : ℕ} {U : Type} {g a b K : ℝ}

abbrev Ix (n : ℕ) := Fin (n + 2) → I
abbrev Tm (n : ℕ) := Matrix (Ix n) (Ix n) ℝ

def pos (i : Fin (n + 2)) : ℕ := if i.val = 0 then 0 else if i ≤ n then 1 else 2
def mid (u : Ix n) (i : Fin n) : I := u i.castSucc.succ

lemma pos_lt (i : Fin (n + 2)) : pos i < 3 := by grind [pos]
lemma pos_rev (i : Fin (n + 2)) : pos i.rev = 2 - pos i := by grind [pos]
@[simp] lemma pos_zero : pos (0 : Fin (n + 2)) = 0 := rfl
@[simp] lemma pos_mid (i : Fin n) : pos i.castSucc.succ = 1 := by simp [pos]
@[simp] lemma pos_last : pos (.last (n + 1)) = 2 := by simp [pos]

lemma pr_tri {R : Type} [Ring R] (f : Fin (n + 2) → R) :
    pr f = f 0 * (pr fun i : Fin n => f i.castSucc.succ) * f (.last _) := by
  rw [pr_succ, pr_last, mul_assoc]; /-> ⊢ f 0 * ((pr fun i => f i.castSucc.succ) * f (Fin.last n).succ) = f 0 * ((pr fun i => f i.castSucc.succ) * f (Fin.last (n + 1))) -/ rfl

lemma prod_tri (f : Fin (n + 2) → ℝ) : ∏ i, f i = f 0 * (∏ i : Fin n, f i.castSucc.succ) * f (.last _) := by
  rw [Fin.prod_univ_succ, Fin.prod_univ_castSucc, mul_assoc]; /-> ⊢ f 0 * ((∏ i, f i.castSucc.succ) * f (Fin.last n).succ) = f 0 * ((∏ i, f i.castSucc.succ) * f (Fin.last (n + 1))) -/ rfl

def mpo (X : ℕ → U → I → Mx) (n : ℕ) := mp (fun i : Fin (n + 2) => X (pos i)) 0 0

lemma pr_even {f : Fin n → Mx} (w : Fin n → ℕ) (h : ∀ i (l r : I), (w i + l + r) % 2 = 1 → f i l r = 0) (l r : I)
    (e : (∑ i, w i + l + r) % 2 = 1) : pr f l r = 0 := by
  induction n generalizing l with
  --> f : Fin 0 → Mx;  w : Fin 0 → ℕ;  h : ∀ (i : Fin 0) (l r : I), (w i + ↑l + ↑r) % 2 = 1 → f i l r = 0
  | zero => exact one_apply_ne (by rintro rfl; simp at e; /-> e : (↑l + ↑l) % 2 = 1  ⊢ False -/ omega)
  | succ n ih =>
    --> ih : ∀ {f : Fin n → Mx} (w : Fin n → ℕ), (∀ (i : Fin n) (l r : I), (w i + ↑l + ↑r) % 2 = 1 → f i l r = 0) → ∀ (l : I), (∑ i, w i + ↑l + ↑r) % 2 = 1 → pr f l r = 0
    --> f : Fin (n + 1) → Mx;  w : Fin (n + 1) → ℕ
    --> h : ∀ (i : Fin (n + 1)) (l r : I), (w i + ↑l + ↑r) % 2 = 1 → f i l r = 0
    rw [Fin.sum_univ_succ] at e
    --> e : (w 0 + ∑ i, w i.succ + ↑l + ↑r) % 2 = 1
    rw [pr_succ, mul_apply]
    --> ⊢ ∑ j, f 0 l j * pr (fun i => f i.succ) j r = 0
    exact Finset.sum_eq_zero fun j _ => mul_eq_zero.2 (.imp (h 0 l j) (ih _ (fun i => h i.succ) j) (by omega))

lemma pr_scalar {f : Fin n → Mx} (h : ∀ i l r, l ≠ 0 → f i l r = 0) : pr f 0 0 = ∏ i, f i 0 0 := by
  suffices ∀ l, pr f l 0 = if l = 0 then ∏ i, f i 0 0 else 0 by simp [this]
  induction n with
  --> f : Fin 0 → Mx;  h : ∀ (i : Fin 0) (l r : I), l ≠ 0 → f i l r = 0
  | zero => simp [one_apply]
  --> ih : ∀ {f : Fin n → Mx}, (∀ (i : Fin n) (l r : I), l ≠ 0 → f i l r = 0) → ∀ (l : I), pr f l 0 = if l = 0 then ∏ i, f i 0 0 else 0
  --> f : Fin (n + 1) → Mx;  h : ∀ (i : Fin (n + 1)) (l r : I), l ≠ 0 → f i l r = 0
  | succ n ih => intro l; /-> l : I -/ by_cases e : l = 0 <;> simp [pr_succ, mul_apply, ih fun _ => h _, Fin.prod_univ_succ, h, e]

def Par (p : ℕ) (x : Ix n → ℝ) : Prop := ∀ u : Ix n, (∑ i, (u i).val + p) % 2 = 1 → x u = 0

def Ev (w : U → ℕ) (X : U → I → Mx) : Prop := ∀ u (d l r : I), (w u + d + l + r) % 2 = 1 → X u d l r = 0

variable {x y f f' : Ix n → ℝ}

lemma Par.mpo {w : U → ℕ} {X} (h : Par p x) (k : ∀ p, Ev w (X p)) (u : _ → U) (e : (∑ i, w (u i) + p) % 2 = 1) :
    (mpo X n *ᵥ x) u = 0 :=
  Finset.sum_eq_zero fun d _ => mul_eq_zero.2 (.imp (pr_even _ (fun i => k _ _ _) 0 0) (h _)
    (by simp only [Finset.sum_add_distrib, Fin.val_zero]; /-> ⊢ (∑ x, w (u x) + ∑ x, ↑(d x) + 0 + 0) % 2 = 1 ∨ (∑ x, ↑(d x) + p) % 2 = 1 -/ omega))

def Mirror (X : ℕ → Ten) : Prop := ∃ s, Sgn s ∧ ∀ p < 3, ∀ u d l r, X (2 - p) u d r l = s l * X p u d l r * s r

structure Frame where
  m : ℕ
  (ℓ n : ℕ → ℕ)
  U : ℕ → T4
  hm : m ≤ MM
  hn : ∀ p, n p ≤ MM

def lft (p m : ℕ) : ℕ := if p = 0 then 1 else m
def rgt (p m : ℕ) : ℕ := if p = 2 then 1 else m
def deg (o : ℕ) : ℕ := if o = 0 then 0 else 2 - o % 2

namespace Frame
variable (F : Frame)
def ten (p : ℕ) := lift (F.ℓ p) (F.n p) (lft p F.m) (F.U p)
def op (n : ℕ) (s : Bool) := (mpo F.ten n).submatrix id (cond s mir id)
def sc (g : ℝ) : Frame := { F with U p o s j j' := g ^ deg o * F.U p o s j j' }
def IsId : Prop := F.m = 1 ∧ ∀ p < 3, F.n p = dim (F.ℓ p) ∧ F.U p = dU fun _ => 1

def Ok : Prop := ∀ p o s j j', (o + s + j + j') % 2 = 1 ∨ o = 0 ∧ F.ℓ p ≤ s ∨ F.ℓ p = 0 → F.U p o s j j' = 0

lemma op_false : F.op n false = mpo F.ten n := rfl
lemma op_true : F.op n true *ᵥ x = mpo F.ten n *ᵥ (x ∘ mir) := funext fun _ => (sum_mir _).trans (by simp [op]; /-> ⊢ ∑ x_1, mpo F.ten n x✝ x_1 * x (mir x_1) = (mpo F.ten n *ᵥ x ∘ mir) x✝ -/ rfl)

lemma op_sc (s) : (F.sc g).op n s *ᵥ x = (fun o : _ → I × I => g ^ ∑ i, deg (o i).2) * F.op n s *ᵥ x := by
  have this (p o a) : (F.sc g).ten p o a = g ^ deg o.2 • F.ten p o a := by ext; simp [sc, ten, lift]; /-> ⊢ (if ↑o.2 < F.n p ∧ ↑i✝ < lft p F.m ∧ tag (F.ℓ p) a = o.1 then g ^ deg ↑o.2 * F.U p (↑o.2) (cl (F.ℓ p) ↑a) ↑i✝ ↑j✝ else 0) = if ↑o.2 < F.n p ∧ ↑i✝ < lft p F.m ∧ tag (F.ℓ p) a = o.1 then g ^ deg ↑o.2 * F.U p (↑o.2) (cl (F.ℓ p) ↑a) ↑i✝ ↑j✝ else 0 -/ rfl
  ext o; /-> o : Fin (n + 2) → I × I  ⊢ ((F.sc g).op n s *ᵥ x) o = ((fun o => g ^ ∑ i, deg ↑(o i).2) * F.op n s *ᵥ x) o -/ tn [op, mpo, mp, this, pr_smul, submatrix_apply, Pi.mul_apply, Finset.prod_pow_eq_pow_sum, id]

lemma op_par (hF : F.Ok) (h : Par p x) (s) (o : _ → I × I) (e : (∑ i, (o i).2.val + p) % 2 = 1) : (F.op n s *ᵥ x) o = 0 := by
  have k (p) : Ev (·.2) (F.ten p) := fun o a j j' h => ite_eq_right_iff.2 fun _ => hF _ _ _ _ _ (by grind [cl])
  cases s
  --> ⊢ (F.op n false *ᵥ x) o = 0
  · exact h.mpo k o e
  --> ⊢ (F.op n true *ᵥ x) o = 0
  · rw [op_true]
    --> ⊢ (mpo F.ten n *ᵥ x ∘ mir) o = 0
    exact Par.mpo (fun u e => h _ (by rwa [← Equiv.sum_comp Fin.revPerm] at e)) k o e

lemma IsId.nv_op {F : Frame} (h : F.IsId) (s) (x : Ix n → ℝ) : nv (F.op n s *ᵥ x) = nv x := by
  suffices k : ∀ x, nv (mpo F.ten n *ᵥ x) = nv x by
    --> k : ∀ (x : (Fin (n + 2) → I) → ℝ), nv (mpo F.ten n *ᵥ x) = nv x
    cases s
    --> ⊢ nv (F.op n false *ᵥ x) = nv x
    · apply k
    --> ⊢ nv (F.op n true *ᵥ x) = nv x
    · rw [op_true, k, nv, sum_mir]; /-> ⊢ √(∑ w, (x ∘ mir) (mir w) ^ 2) = nv x -/ simp
  have hc (ℓ) (a : I) : cl ℓ a < MM := by grind [cl]
  let e (u : Ix n) (i) : I × I := (tag (F.ℓ (pos i)) (u i), ⟨_, hc (F.ℓ (pos i)) (u i)⟩)
  have he : e.Injective := fun u v h => funext fun i => by have := congrFun h i; simp [e] at this; /-> u v : Ix n;  h : e u = e v;  i : Fin (n + 2);  this : tag (F.ℓ (pos i)) (u i) = tag (F.ℓ (pos i)) (v i) ∧ cl (F.ℓ (pos i)) ↑(u i) = cl (F.ℓ (pos i)) ↑(v i)  ⊢ u i = v i -/ grind [tag, cl]
  have k (o u) : mpo F.ten n o u = if o = e u then 1 else 0 := by
    rw [mpo, mp, of_apply, pr_scalar (by simp +contextual [ten, lift, lft, h.1])]
    --> ⊢ ∏ i, F.ten (pos i) (o i) (u i) 0 0 = if o = e u then 1 else 0
    trans ∏ i, if o i = e u i then 1 else 0
    swap; /-> ⊢ (∏ i, if o i = e u i then 1 else 0) = if o = e u then 1 else 0 -/ simp only [funext_iff, Finset.prod_boole, Finset.mem_univ, true_implies]
    --> ⊢ ∏ i, F.ten (pos i) (o i) (u i) 0 0 = ∏ i, if o i = e u i then 1 else 0
    refine Finset.prod_congr rfl fun i _ => ?_
    --> i : Fin (n + 2);  x✝ : i ∈ Finset.univ
    --> ⊢ F.ten (pos i) (o i) (u i) 0 0 = if o i = e u i then 1 else 0
    simp [ten, lift, lft, h.1, h.2 _ (pos_lt i), dU, e, Prod.ext_iff, Fin.ext_iff (a := (o i).2)]
    --> ⊢ (if ↑(o i).2 < dim (F.ℓ (pos i)) ∧ tag (F.ℓ (pos i)) (u i) = (o i).1 then if ↑(o i).2 = cl (F.ℓ (pos i)) ↑(u i) then 1 else 0 else 0) = if (o i).1 = tag (F.ℓ (pos i)) (u i) ∧ ↑(o i).2 = cl (F.ℓ (pos i)) ↑(u i) then 1 else 0
    have := cl_lt (F.ℓ (pos i)) (u i)
    --> this : cl (F.ℓ (pos i)) ↑(u i) < dim (F.ℓ (pos i))
    rw [← ite_and]; /-> ⊢ (if (↑(o i).2 < dim (F.ℓ (pos i)) ∧ tag (F.ℓ (pos i)) (u i) = (o i).1) ∧ ↑(o i).2 = cl (F.ℓ (pos i)) ↑(u i) then 1 else 0) = … -/ exact if_congr (by grind) rfl rfl
  refine fun x => congrArg _ (Fintype.sum_of_injective e he _ _ (fun o ho => ?_) (by simp [mulVec, dotProduct, k, he.eq_iff])).symm
  --> x : (Fin (n + 2) → I) → ℝ;  o : Fin (n + 2) → I × I;  ho : o ∉ Set.range e
  --> ⊢ (mpo F.ten n *ᵥ x) o ^ 2 = 0
  simp_all [mulVec, dotProduct, eq_comm (a := o)]
end Frame

variable {A B : Frame} {T : Tm n}

def Dom (A B : Frame) (T : Tm n) (K : ℝ) : Prop := 0 ≤ K ∧ ∀ s x, nv (A.op n s *ᵥ T *ᵥ x) ≤ K * nv (B.op n (!s) *ᵥ x)

theorem dom {X : ℕ → Ten} {b Q} {c : ℕ → ℝ} (hm : Mirror X) (hc : ∀ p, 0 ≤ c p) (h : ∀ p < 3, ∃ S, Unc (X p) S ∧
    (S.u = A.ℓ p ∧ S.d = B.ℓ (2 - p) ∧ S.l = (if p = 0 then 0 else b) ∧ S.r = if p = 2 then 0 else b) ∧
    Gate S (lft p A.m) (rgt p A.m) (lft p B.m) (rgt p B.m) (A.n p) (B.n (2 - p)) (A.U p) (B.U (2 - p))
      (if p = 0 then dQ fun _ => 1 else Q) (if p = 2 then dQ fun _ => 1 else Q) (c p)) (n) :
    Dom A B (mpo X n) (c 0 * c 1 ^ n * c 2) := by
  have hK := mul_nonneg (mul_nonneg (hc 0) (pow_nonneg (hc 1) n)) (hc 2)
  --> hK : 0 ≤ c 0 * c 1 ^ n * c 2
  suffices k : ∀ x, nv (A.op n false *ᵥ mpo X n *ᵥ x) ≤ c 0 * c 1 ^ n * c 2 * nv (B.op n true *ᵥ x) by
    --> k : ∀ (x : (Fin (n + 2) → I) → ℝ), nv (A.op n false *ᵥ mpo X n *ᵥ x) ≤ c 0 * c 1 ^ n * c 2 * nv (B.op n true *ᵥ x)
    refine ⟨hK, Bool.rec k fun x => ?_⟩
    --> x : Ix n → ℝ  ⊢ nv (A.op n true *ᵥ mpo X n *ᵥ x) ≤ c 0 * c 1 ^ n * c 2 * nv ((B.op n !true) *ᵥ x)
    obtain ⟨s, hs, hm⟩ := hm
    --> s : I → ℝ;  hs : Sgn s;  hm : ∀ p < 3, ∀ (u d l r : I), X (2 - p) u d r l = s l * X p u d l r * s r
    have : (mpo X n *ᵥ x) ∘ mir = mpo X n *ᵥ (x ∘ mir) := funext fun u => (sum_mir _).trans <|
      Finset.sum_congr rfl fun d _ => congrArg (· * _) (mp_mir hs (fun i => pos_rev i ▸ hm _ (pos_lt i)) ..)
    grw [A.op_true, this, ← A.op_false, k, B.op_true]; /-> ⊢ c 0 * c 1 ^ n * c 2 * nv (mpo B.ten n *ᵥ (x ∘ mir) ∘ mir) ≤ c 0 * c 1 ^ n * c 2 * nv ((B.op n !true) *ᵥ x) -/ simp [Function.comp_def, B.op_false]
  intro x
  --> x : (Fin (n + 2) → I) → ℝ
  let q (i) := if i = 0 ∨ i = n + 2 then qb 1 0 1 (dQ fun _ => 1) else qb A.m b B.m Q
  have key := sweep (n := n + 2) (P := fun i => vc (A.ten (pos i)) (X (pos i))) (R := fun i o a => (B.ten (pos i.rev) o a)ᵀ) q
    (c := fun i => c (pos i)) (fun i => by
      --> i : Fin (n + 2)
      --> ⊢ Step (vc (A.ten (pos i)) (X (pos i))) (fun o a => (B.ten (pos i.rev) o a)ᵀ) (q ↑i) (q (↑i + 1)) (c (pos i))
      obtain ⟨S, h, ⟨e1, e2, e3, e4⟩, k⟩ := h _ (pos_lt i)
      --> S : Sm;  h : Unc (X (pos i)) S
      --> k : Gate S (lft (pos i) A.m) (rgt (pos i) A.m) (lft (pos i) B.m) (rgt (pos i) B.m) (A.n (pos i)) (B.n (2 - pos i)) (A.U (pos i)) (B.U (2 - pos i)) (if pos i = 0 then dQ fun x => 1 else Q) (if pos i = 2 then dQ fun x => 1 else Q) (c (pos i))
      --> e1 : S.u = A.ℓ (pos i);  e2 : S.d = B.ℓ (2 - pos i);  e3 : S.l = if pos i = 0 then 0 else b
      --> e4 : S.r = if pos i = 2 then 0 else b
      have := h.step k (by have := A.hm; have := B.hm; have := MM_ge; simp only [A.hn, B.hn]; /-> this✝¹ : A.m ≤ MM;  this✝ : B.m ≤ MM;  this : 1000000 < MM  ⊢ lft (pos i) A.m ≤ MM ∧ rgt (pos i) A.m ≤ MM ∧ lft (pos i) B.m ≤ MM ∧ rgt (pos i) B.m ≤ MM ∧ True ∧ True -/ grind [lft, rgt])
      --> this : Step (vc (lift S.u (A.n (pos i)) (lft (pos i) A.m) (A.U (pos i))) (X (pos i))) (fun o a => (lift S.d (B.n (2 - pos i)) (rgt (pos i) B.m) (B.U (2 - pos i)) o a)ᵀ) (qb (lft (pos i) A.m) S.l (lft (pos i) B.m) (if pos i = 0 then dQ fun x => 1 else Q)) (qb (rgt (pos i) A.m) S.r (rgt (pos i) B.m) (if pos i = 2 then dQ fun x => 1 else Q)) (c (pos i))
      have f1 : i.val = 0 ∨ i = n + 2 ↔ pos i = 0 := by grind [pos]
      have f2 : i.val + 1 = 0 ∨ i + 1 = n + 2 ↔ pos i = 2 := by grind [pos]
      simp only [e1, e2, e3, e4, q, f1, f2, pos_rev] at this ⊢
      --> this : Step (vc (lift (A.ℓ (pos i)) (A.n (pos i)) (lft (pos i) A.m) (A.U (pos i))) (X (pos i))) (fun o a => (lift (B.ℓ (2 - pos i)) (B.n (2 - pos i)) (rgt (pos i) B.m) (B.U (2 - pos i)) o a)ᵀ) (qb (lft (pos i) A.m) (if pos i = 0 then 0 else b) (lft (pos i) B.m) …) (qb (rgt (pos i) A.m) (if pos i = 2 then 0 else b) (rgt (pos i) B.m) …) (c (pos i))
      --> ⊢ Step (vc (A.ten (pos i)) (X (pos i))) (fun o a => (B.ten (2 - pos i) o a)ᵀ) (if pos i = 0 then qb 1 0 1 (dQ fun x => 1) else qb A.m b B.m Q) (if pos i = 2 then qb 1 0 1 (dQ fun x => 1) else qb A.m b B.m Q) (c (pos i))
      have := pos_lt i
      --> this : pos i < 3
      interval_cases pos i <;> assumption) fun u => of fun a b => if a = (0, 0) ∧ b = 0 then x u else 0
  --> key : ∑ u, q (n + 2) (∑ v, ((fun u v => pr fun i => vc (A.ten (pos i)) (X (pos i)) (u i) (v i)) u v)ᵀ * of fun a b => if a = (0, 0) ∧ b = 0 then x v else 0) ≤ (∏ i, c (pos i)) ^ 2 * ∑ w, q 0 (∑ v, (of fun a b => if a = (0, 0) ∧ b = 0 then x v else 0) * ((fun w v => pr fun i => (B.ten (pos i.rev) (w i) (v i))ᵀ) w v)ᵀ)
  simp only [q, true_or, or_true, if_true, qb, qf_dQ, one_mul, sl_sq, toI_zero] at key
  --> key : ∑ x_1, ∑ a, (∑ x_2, (pr fun i => vc (A.ten (pos i)) (X (pos i)) (x_1 i) (x_2 i))ᵀ * of fun a b => if a = (0, 0) ∧ b = 0 then x x_2 else 0) (0, a) 0 ^ 2 ≤ (∏ i, c (pos i)) ^ 2 * ∑ x_1, ∑ a, (∑ x_2, (of fun a b => if a = (0, 0) ∧ b = 0 then x x_2 else 0) * (pr fun i => (B.ten (pos i.rev) (x_1 i) (x_2 i))ᵀ)ᵀ) (0, a) 0 ^ 2
  rw [nv_le_iff hK, mulVec_mulVec, A.op_false, mpo, mpo, mp_mul]
  --> ⊢ ∑ i, (mp (fun i => vc (A.ten (pos i)) (X (pos i))) (0, 0) (0, 0) *ᵥ x) i ^ 2 ≤ (c 0 * c 1 ^ n * c 2) ^ 2 * ∑ i, (B.op n true *ᵥ x) i ^ 2
  refine le_trans (Finset.sum_le_sum fun o _ => le_of_eq_of_le ?_
    (Finset.single_le_sum (fun _ _ => sq_nonneg _) (Finset.mem_univ 0))) (key.trans_eq ?_)
  --> o : Fin (n + 2) → I × I;  x✝ : o ∈ Finset.univ
  --> ⊢ … o ^ 2 = (∑ x_1, (pr fun i => vc (A.ten (pos i)) (X (pos i)) (o i) (x_1 i))ᵀ * of fun a b => if a = (0, 0) ∧ b = 0 then x x_1 else 0) (0, 0) 0 ^ 2
  · simp [Matrix.sum_apply, mul_apply, mulVec, dotProduct, mp]
  --> ⊢ (∏ i, c (pos i)) ^ 2 * ∑ x_1, ∑ a, (∑ x_2, (of fun a b => if a = (0, 0) ∧ b = 0 then x x_2 else 0) * (pr fun i => (B.ten (pos i.rev) (x_1 i) (x_2 i))ᵀ)ᵀ) (0, a) 0 ^ 2 = …
  rw [prod_tri, sum_mir]
  --> ⊢ ((c (pos 0) * ∏ i, c (pos i.castSucc.succ)) * c (pos (Fin.last (n + 1)))) ^ 2 * ∑ w, ∑ a, (∑ x_1, (of fun a b => if a = (0, 0) ∧ b = 0 then x x_1 else 0) * (pr fun i => (B.ten (pos i.rev) (mir w i) (x_1 i))ᵀ)ᵀ) (0, a) 0 ^ 2 = …
  simp [Matrix.sum_apply, mul_apply, mulVec, dotProduct, mp, pr_tr, ite_and, Frame.op, mpo, mir, mul_comm (x _)]

def Nb (A : Frame) (x : Ix n → ℝ) (a : ℝ) : Prop := ∀ s, nv (A.op n s *ᵥ x) ≤ a
def Ab (A : Frame) (x y : Ix n → ℝ) (a : ℝ) : Prop := ∀ s, ar (A.op n s *ᵥ x) (A.op n s *ᵥ y) ≤ a
def Db (A : Frame) (f : Ix n → ℝ) (a : ℝ) : Prop := 0 ≤ a ∧ ∀ s x, |f ⬝ᵥ x| ≤ a * nv (A.op n s *ᵥ x)

lemma Nb.nn (h : Nb A x a) : 0 ≤ a := (nv_nonneg _).trans (h true)
lemma Nb.ab (h : Nb A x a) (k : Nb A y b) : Ab A x y (a * b) := fun s => by have := h.nn; /-> this : 0 ≤ a  ⊢ ar (A.op n s *ᵥ x) (A.op n s *ᵥ y) ≤ a * b -/ grw [ar_le, h s, k s]
lemma Dom.nb (h : Dom A B T K) (k : Nb B x a) : Nb A (T *ᵥ x) (K * a) := fun s => by have := h.1; /-> this : 0 ≤ K  ⊢ nv (A.op n s *ᵥ T *ᵥ x) ≤ K * a -/ grw [h.2, k _]
lemma Dom.ab (h : Dom A B T K) (k : Ab B x y a) : Ab A (T *ᵥ x) (T *ᵥ y) (K ^ 2 * a) := fun s => by
  --> ⊢ ar (A.op n s *ᵥ T *ᵥ x) (A.op n s *ᵥ T *ᵥ y) ≤ K ^ 2 * a
  have := h.2 s
  --> this : ∀ (x : Ix n → ℝ), nv (A.op n s *ᵥ T *ᵥ x) ≤ K * nv ((B.op n !s) *ᵥ x)
  simp only [mulVec_mulVec] at this ⊢
  --> this : ∀ (x : Ix n → ℝ), nv ((A.op n s * T) *ᵥ x) ≤ K * nv ((B.op n !s) *ᵥ x)
  --> ⊢ ar ((A.op n s * T) *ᵥ x) ((A.op n s * T) *ᵥ y) ≤ K ^ 2 * a
  grw [ar_map h.1 this, k _]
lemma Dom.db (h : Dom A B T K) (k : Db A f a) : Db B (f ᵥ* T) (a * K) :=
  ⟨mul_nonneg k.1 h.1, fun s x => by have := k.1; /-> this : 0 ≤ a  ⊢ |f ᵥ* T ⬝ᵥ x| ≤ a * K * nv (B.op n s *ᵥ x) -/ grw [← dotProduct_mulVec, k.2 (!s), h.2, Bool.not_not, mul_assoc]⟩
lemma Db.le (h : Db A f a) (k : Nb A x b) : |f ⬝ᵥ x| ≤ a * b := by have := h.1; /-> this : 0 ≤ a -/ grw [h.2 true, k _]
lemma Db.minor (h : Db A f a) (h' : Db A f' b) (k : Ab A x y K) : |f ⬝ᵥ x * f' ⬝ᵥ y - f ⬝ᵥ y * f' ⬝ᵥ x| ≤ a * b * K :=
  (minor_le h.1 h'.1 (h.2 true) (h'.2 true) x y).trans (mul_le_mul_of_nonneg_left (k _) (mul_nonneg h.1 h'.1))
lemma Frame.IsId.nb (h : A.IsId) (x : Ix n → ℝ) : Nb A x (nv x) := fun s => (h.nv_op s x).le
lemma Frame.IsId.db (h : A.IsId) (f : Ix n → ℝ) : Db A f (nv f) := ⟨nv_nonneg _, fun s x => h.nv_op s x ▸ abs_dot_le f x⟩

lemma Dom.ket (h : Dom A B T K) (k : B.IsId) : Nb A (T.col 0) K := by
  simpa [Pi.single_apply, nv] using h.nb (k.nb (Pi.single 0 1))
lemma Dom.bra (h : Dom A B T K) (k : A.IsId) : Db B (T.row 0) K := by
  simpa [Pi.single_apply, nv] using h.db (k.db (Pi.single 0 1))

variable (hg : 0 ≤ g ∧ g ≤ 1)
include hg

lemma nv_sc {s} (h : ∀ o : _ → I × I, ∑ i, deg (o i).2 < p → (A.op n s *ᵥ x) o = 0) :
    nv ((A.sc g).op n s *ᵥ x) ≤ g ^ p * nv (A.op n s *ᵥ x) := by
  rw [A.op_sc]
  --> ⊢ nv ((fun o => g ^ ∑ i, deg ↑(o i).2) * A.op n s *ᵥ x) ≤ g ^ p * nv (A.op n s *ᵥ x)
  refine nv_mono (pow_nonneg hg.1 _) fun o => (lt_or_ge (∑ i, deg (o i).2) p).elim (fun k => by simp [h o k]) fun k => ?_
  --> o : Fin (n + 2) → I × I;  k : p ≤ ∑ i, deg ↑(o i).2
  --> ⊢ |((fun o => g ^ ∑ i, deg ↑(o i).2) * A.op n s *ᵥ x) o| ≤ g ^ p * |(A.op n s *ᵥ x) o|
  grw [Pi.mul_apply, abs_mul, abs_pow, abs_of_nonneg hg.1, pow_le_pow_of_le_one hg.1 hg.2 k]

lemma Nb.sc (h : Nb A x a) : Nb (A.sc g) x a := fun s => by grw [nv_sc (p := 0) hg (by simp), pow_zero, one_mul, h s]
lemma Db.sc (h : Db (A.sc g) f a) : Db A f a :=
  ⟨h.1, fun s x => by have := h.1; /-> this : 0 ≤ a  ⊢ |f ⬝ᵥ x| ≤ a * nv (A.op n s *ᵥ x) -/ grw [h.2 s, nv_sc (p := 0) hg (by simp), pow_zero, one_mul]⟩
lemma Nb.odd (hA : A.Ok) (h : Nb A x a) (k : Par 1 x) : Nb (A.sc g) x (g * a) := fun s => by
  --> ⊢ nv ((A.sc g).op n s *ᵥ x) ≤ g * a
  have := hg.1
  --> this : 0 ≤ g
  have e (o) : deg o = 0 ↔ o = 0 := by grind [deg]
  grw [nv_sc (p := 1) hg fun o h => A.op_par hA k _ _ (by simp_all), pow_one, h s]

lemma Ab.sc (hA : A.Ok) (h : Ab A x y a) (hx : Par 0 x) (hy : Par 0 y) : Ab (A.sc g) x y (g ^ 2 * a) := fun s => by
  --> ⊢ ar ((A.sc g).op n s *ᵥ x) ((A.sc g).op n s *ᵥ y) ≤ g ^ 2 * a
  grw [A.op_sc, A.op_sc, ← h s]
  --> ⊢ ar ((fun o => g ^ ∑ i, deg ↑(o i).2) * A.op n s *ᵥ x) ((fun o => g ^ ∑ i, deg ↑(o i).2) * A.op n s *ᵥ y) ≤ g ^ 2 * ar (A.op n s *ᵥ x) (A.op n s *ᵥ y)
  refine ar_diag (sq_nonneg _) (fun o => o = 0 ∨ 2 ≤ ∑ i, deg (o i).2) (fun o ho => ?_) fun i j hi hj e => ?_
  swap
  --> i j : Fin (n + 2) → I × I;  hi : i = 0 ∨ 2 ≤ ∑ i_1, deg ↑(i i_1).2
  --> hj : j = 0 ∨ 2 ≤ ∑ i, deg ↑(j i).2;  e : i ≠ j
  --> ⊢ |(g ^ ∑ i_1, deg ↑(i i_1).2) * g ^ ∑ i, deg ↑(j i).2| ≤ g ^ 2
  · rw [← pow_add, abs_pow, abs_of_nonneg hg.1]; /-> ⊢ g ^ (∑ i_1, deg ↑(i i_1).2 + ∑ i, deg ↑(j i).2) ≤ g ^ 2 -/ exact pow_le_pow_of_le_one hg.1 hg.2 (by grind)
  --> o : Fin (n + 2) → I × I;  ho : ¬(o = 0 ∨ 2 ≤ ∑ i, deg ↑(o i).2)
  --> ⊢ (A.op n s *ᵥ x) o = 0 ∧ (A.op n s *ᵥ y) o = 0
  by_cases e : ∑ i, deg (o i).2 = 0
  --> e : ∑ i, deg ↑(o i).2 = 0
  · obtain ⟨i, hi⟩ := Function.ne_iff.1 (not_or.1 ho).1
    --> i : Fin (n + 2);  hi : o i ≠ 0 i
    have h2 : (o i).2 = 0 := by have := Finset.sum_eq_zero_iff.1 e i; /-> this : i ∈ Finset.univ → deg ↑(o i).2 = 0 -/ grind [deg]
    have this (u) : A.op n s o u = 0 := congrFun₂ (pr_eq_zero (R := Mx) i (Matrix.ext fun _ _ => ite_eq_right_iff.2 fun _ =>
      hA _ _ _ _ _ (by simp_all [Prod.ext_iff]; grind [tag, cl]))) 0 0
    simp [mulVec, this]
  --> e : ¬∑ i, deg ↑(o i).2 = 0
  have : (∑ i, deg (o i).2) % 2 = (∑ i, (o i).2.val) % 2 := Nat.ModEq.sum fun _ _ => by grind [Nat.ModEq, deg]
  exact ⟨A.op_par hA hx _ _ (by omega), A.op_par hA hy _ _ (by omega)⟩

end Mem

end
end

section -- B.Box


/-! Boxes with an environment or a wall on each pair of sides. -/
noncomputable section
namespace Mem
open Matrix

structure Net where
  (S J Ω : ℕ → ℝ)
  W : T4
  F : T3
  (C A : T2)
  hS : Sgn S
  hJ : Sgn J
  S0 : S 0 = 1
  J0 : J 0 = 1
  hΩ : ∀ a, 0 < Ω a
  W0 : ∀ a b c d, (a + b + c + d) % 2 = 1 → W a b c d = 0
  W1 : ∀ a b c d, W a b c d = W b a c d
  W2 : ∀ a b c d, W a b c d = W c d a b
  F0 : ∀ a i j, (a + i + j) % 2 = 1 → F a i j = 0
  F1 : ∀ a i j, F a i j = F a j i
  C0 : ∀ i j, (i + j) % 2 = 1 → C i j = 0
  C1 : ∀ i j, C i j = C j i

variable {n k : ℕ}

def mx {K} (f : ℕ → ℕ → K) : Matrix I I K := of fun i j => f i j
def dg (f : ℕ → ℝ) : Mx := diagonal fun i => f i
def dl (a : ℕ) : ℝ := if a = 0 then 1 else 0
def tx (X : T4) : Ten := fun u d => mx (X u d)
def sgn (s t : ℕ → ℝ) (X : Ten) : Ten := fun u d => of fun l r => X u d l r * s d * t r
def wt (A B : Mx) (X : Ten) : Ten := fun u d => ∑ u', ∑ d', (A u u' * B d d') • X u' d'
def kr (A : ℕ → Mx) (n) : Tm n := of fun u d => ∏ i, A (pos i) (u i) (d i)

lemma kr_one : kr (fun _ => 1) n = 1 := ext prod_one_apply

lemma mpo_wt (A B : ℕ → Mx) (X) : mpo (fun q => wt (A q) (B q) (X q)) n = kr A n * mpo X n * (kr B n)ᵀ := by
  ext u d
  --> u d : Fin (n + 2) → I
  --> ⊢ mpo (fun q => wt (A q) (B q) (X q)) n u d = (kr A n * mpo X n * (kr B n)ᵀ) u d
  simp only [mpo, mp, wt, pr_sum, pr_smul]
  --> ⊢ of (fun u d => (∑ x, ∑ x_1, (∏ i, A (pos i) (u i) (x i) * B (pos i) (d i) (x_1 i)) • pr fun i => X (pos i) (x i) (x_1 i)) 0 0) u d = ((kr A n * of fun u d => pr (fun i => X (pos i) (u i) (d i)) 0 0) * (kr B n)ᵀ) u d
  tn [kr, Finset.prod_mul_distrib]

namespace Net
variable (R : Net)

lemma W3 (a b c d) : R.W a b c d = R.W a b d c := by rw [R.W2, R.W1, R.W2]

def sg (p : ℕ) : ℕ → ℝ := if p = 1 then R.S else R.J
lemma hsg (p) : Sgn (R.sg p) := by unfold sg; split_ifs; /-> h✝ : p = 1  ⊢ Sgn R.S -/ exacts [R.hS, R.hJ]

def low (v h : Bool) (p q : ℕ) : T4 := fun u d l r =>
  if v ∧ p ≠ 1 ∨ h ∧ q ≠ 1 then dl u * dl d * dl l * dl r else
  if p = 0 then dl u * (if q = 0 then dl l * R.C d r else if q = 1 then R.F d l r else dl r * R.C l d) else
  if p = 1 then (if q = 0 then dl l * R.F r u d else if q = 1 then R.W u d l r else dl r * R.F l u d) else
  dl d * (if q = 0 then dl l * R.C u r else if q = 1 then R.F u l r else dl r * R.C l u)

def ten (v h : Bool) (p q : ℕ) : Ten := sgn (R.sg q) (R.sg p) (tx (R.low v h p q))

lemma low_flp (v h p q u d l r) : R.low v h p q u d l r = R.low h v q p l r u d := by
  simp only [low, or_comm, R.W2 u, R.C1]; split_ifs <;> ring

lemma low_ud (v h) {p} (hp : p < 3) (q u d l r) : R.low v h (2 - p) q d u l r = R.low v h p q u d l r := by
  interval_cases p <;> simp [low, R.W1 u, R.F1 _ u, mul_comm (dl u)]

lemma low_lr (v h p) {q} (hq : q < 3) (u d l r) : R.low v h p (2 - q) u d r l = R.low v h p q u d l r := by
  rw [low_flp, R.low_ud _ _ hq, low_flp]

lemma sg_rev {p} (h : p < 3) : R.sg (2 - p) = R.sg p := by interval_cases p <;> rfl

lemma mirror {X : ℕ → Ten} (p) (h : ∀ q < 3, ∀ u d l r, X (2 - q) u d r l = X q u d l r) :
    Mirror fun q => sgn (R.sg q) (R.sg p) (X q) :=
  ⟨fun i => R.sg p i, fun _ => R.hsg _ _, fun q hq u d l r => by
    --> ⊢ (fun q => sgn (R.sg q) (R.sg p) (X q)) (2 - q) u d r l = (fun i => R.sg p ↑i) l * (fun q => sgn (R.sg q) (R.sg p) (X q)) q u d l r * (fun i => R.sg p ↑i) r
    simp only [sgn, of_apply, h q hq, R.sg_rev hq]; have := R.hsg p r; /-> this : R.sg p ↑r * R.sg p ↑r = 1  ⊢ X q u d l r * R.sg q ↑d * R.sg p ↑l = R.sg p ↑l * (X q u d l r * R.sg q ↑d * R.sg p ↑r) * R.sg p ↑r -/ grind⟩

lemma ten_mirror (v h p) : Mirror (R.ten v h p) := R.mirror p fun _ hq _ _ _ _ => R.low_lr v h p hq ..

lemma ten_ev (v h p q) : Ev Fin.val (R.ten v h p q) := fun ⟨u, _⟩ ⟨d, _⟩ ⟨l, _⟩ ⟨r, _⟩ e => by
  --> ⊢ R.ten v h p q ⟨u, isLt✝³⟩ ⟨d, isLt✝²⟩ ⟨l, isLt✝¹⟩ ⟨r, isLt✝⟩ = 0
  suffices R.low v h p q u d l r = 0 by simp [ten, sgn, tx, mx, this]
  have k (a x) : dl a * x = 0 ↔ (a = 0 → x = 0) := by simp [dl]
  dsimp only [low] at e ⊢
  --> e : (u + d + l + r) % 2 = 1
  --> ⊢ (if v = true ∧ p ≠ 1 ∨ h = true ∧ q ≠ 1 then dl u * dl d * dl l * dl r else if p = 0 then dl u * if q = 0 then dl l * R.C d r else if q = 1 then R.F d l r else dl r * R.C l d else if p = 1 then if q = 0 then dl l * R.F r u d else if q = 1 then R.W u d l r else dl r * R.F l u d else dl d * if q = 0 then dl l * R.C u r else if q = 1 then R.F u l r else dl r * R.C l u) = 0
  split_ifs <;> (try simp only [mul_assoc, k]) <;> intros <;>
    first | exact R.W0 _ _ _ _ e | exact R.F0 _ _ _ (by omega) | exact R.C0 _ _ (by omega) | exact if_neg (by omega)

def T (h : Bool) (n) : Tm n := mpo (R.ten false h 1) n
def ket (v h : Bool) (n) := (mpo (R.ten v h 2) n).col 0
def bra (v h : Bool) (n) := (mpo (R.ten v h 0) n).row 0
def box (v h : Bool) (k n : ℕ) : ℝ := R.bra v h n ⬝ᵥ R.T h n ^ k *ᵥ R.ket v h n

lemma ket_par (v h n) : Par 0 (R.ket v h n) := fun u e =>
  pr_even (fun i => u i) (fun _ => R.ten_ev _ _ _ _ _ 0) 0 0 e

lemma box_comm (v h k n) : R.box v h k n = R.box h v n k := by
  have e (v h k n) : R.box v h k n = pr (fun j : Fin (k + 2) => mpo (R.ten v h (pos j)) n) 0 0 := by
    have : R.ten v h 1 = R.ten false h 1 := by unfold ten low; simp
    simp only [pr_tri, pos_zero, pos_mid, pos_last, pr_const, mul_assoc, this]; /-> ⊢ R.box v h k n = (mpo (R.ten v h 0) n * (mpo (R.ten false h 1) n ^ k * mpo (R.ten v h 2) n)) 0 0 -/ rfl
  have f (p q) : flp (R.ten v h p q) = R.ten h v q p := by
    ext; simp only [flp, ten, sgn, tx, mx, of_apply, R.low_flp v h p]; /-> x✝¹ x✝ i✝ j✝ : I  ⊢ R.low h v q p ↑x✝¹ ↑x✝ ↑i✝ ↑j✝ * R.sg q ↑j✝ * R.sg p ↑x✝ = R.low h v q p ↑x✝¹ ↑x✝ ↑i✝ ↑j✝ * R.sg p ↑x✝ * R.sg q ↑j✝ -/ ring
  rw [e, e]
  --> ⊢ pr (fun j => mpo (R.ten v h (pos j)) n) 0 0 = pr (fun j => mpo (R.ten h v (pos j)) k) 0 0
  exact (fubini (fun j i => R.ten v h (pos j) (pos i)) 0 0 0 0).trans (by simp only [f]; /-> ⊢ pr (fun i => mp (fun j => R.ten h v (pos i) (pos j)) (0 i) (0 i)) 0 0 = … -/ rfl)

lemma wall_row {p} (hp : p ≠ 1) (u d) : mpo (R.ten true false p) n u d = if u = 0 ∧ d = 0 then 1 else 0 := by
  have e (q u d l r) : R.ten true false p q u d l r = if u = 0 ∧ d = 0 ∧ l = 0 ∧ r = 0 then 1 else 0 := by
    simp +contextual [ten, sgn, tx, mx, low, hp, dl, sg, ite_apply, R.S0, R.J0, ← ite_and]
    --> ⊢ (if r = 0 ∧ l = 0 ∧ d = 0 ∧ u = 0 then 1 else 0) = if u = 0 ∧ d = 0 ∧ l = 0 ∧ r = 0 then 1 else 0
    exact if_congr (by tauto) rfl rfl
  rw [mpo, mp, of_apply, pr_scalar (by simp +contextual [e])]
  --> ⊢ ∏ i, R.ten true false p (pos i) (u i) (d i) 0 0 = if u = 0 ∧ d = 0 then 1 else 0
  simp [e, Finset.prod_boole, funext_iff, forall_and]

def G (n) (u : Ix n) : ℝ := ∏ i, R.sg (pos i) (u i)
lemma hG (n) : Sgn (R.G n) := fun u => by simp [G, ← Finset.prod_mul_distrib, R.hsg _ _]

lemma mpo_sgn (t) (X : ℕ → Ten) : mpo (fun q => sgn (R.sg q) t (X q)) n = mpo (fun q => sgn 1 t (X q)) n * diagonal (R.G n) := by
  have e (q u d) : sgn (R.sg q) t (X q) u d = R.sg q d • sgn 1 t (X q) u d := by ext; simp [sgn]; /-> ⊢ X q u d i✝ j✝ * R.sg q ↑d * t ↑j✝ = R.sg q ↑d * (X q u d i✝ j✝ * t ↑j✝) -/ ring
  ext; /-> i✝ j✝ : Fin (n + 2) → I  ⊢ mpo (fun q => sgn (R.sg q) t (X q)) n i✝ j✝ = (mpo (fun q => sgn 1 t (X q)) n * diagonal (R.G n)) i✝ j✝ -/ simp [mpo, mp, e, pr_smul, G, mul_comm]

lemma mpo_symm (v h) {p} (hp : p < 3) (u d) :
    mpo (R.ten v h p) n u d = R.G n u * mpo (R.ten v h (2 - p)) n d u * R.G n d := by
  have e (q u d) : R.ten v h p q u d = (R.sg q u * R.sg q d) • R.ten v h (2 - p) q d u := by
    ext; simp [ten, sgn, tx, mx, R.low_ud _ _ hp, R.sg_rev hp]; ring_nf; /-> ⊢ R.low v h p q ↑u ↑d ↑i✝ ↑j✝ * R.sg q ↑d * R.sg p ↑j✝ = R.low v h p q ↑u ↑d ↑i✝ ↑j✝ * R.sg q ↑d * R.sg p ↑j✝ * R.sg q ↑u ^ 2 -/ simp [(R.hsg _).sq]
  simp only [mpo, mp, e, pr_smul, G, of_apply, Matrix.smul_apply, smul_eq_mul, Finset.prod_mul_distrib]; /-> ⊢ ((∏ x, R.sg (pos x) ↑(u x)) * ∏ x, R.sg (pos x) ↑(d x)) * pr (fun i => R.ten v h (2 - p) (pos i) (d i) (u i)) 0 0 = (∏ x, R.sg (pos x) ↑(u x)) * pr (fun i => R.ten v h (2 - p) (pos i) (d i) (u i)) 0 0 * ∏ x, R.sg (pos x) ↑(d x) -/ ring

lemma G0 : R.G n 0 = 1 := by simp [G, sg, ite_apply, R.S0, R.J0]
lemma bra_eq (v h) : R.bra v h n = R.G n * R.ket v h n := by
  ext; /-> x✝ : Fin (n + 2) → I  ⊢ R.bra v h n x✝ = (R.G n * R.ket v h n) x✝ -/ simp [bra, ket, R.mpo_symm v h three_pos, G0, mul_comm]
lemma T_symm (h x) : (R.G n * x) ᵥ* R.T h n = R.G n * R.T h n *ᵥ x := by
  ext d; tn [T, Pi.mul_apply, R.mpo_symm _ h (p := 1) (by simp) _ d]
  --> d x✝¹ : Ix n;  x✝ : x✝¹ ∈ Finset.univ
  --> ⊢ R.G n x✝¹ * x x✝¹ * (R.G n x✝¹ * mpo (R.ten false h (2 - 1)) n d x✝¹ * R.G n d) = R.G n d * (mpo (R.ten false h 1) n d x✝¹ * x x✝¹)
  rename_i u _; have := R.hG n u; /-> u : Ix n;  x✝ : u ∈ Finset.univ;  this : R.G n u * R.G n u = 1  ⊢ R.G n u * x u * (R.G n u * mpo (R.ten false h (2 - 1)) n d u * R.G n d) = R.G n d * (mpo (R.ten false h 1) n d u * x u) -/ grind
lemma pow_symm (h x y) : (R.G n * x) ⬝ᵥ R.T h n ^ k *ᵥ y = (R.G n * y) ⬝ᵥ R.T h n ^ k *ᵥ x := by
  induction k generalizing x with
  --> ⊢ (R.G n * x) ⬝ᵥ R.T h n ^ 0 *ᵥ y = (R.G n * y) ⬝ᵥ R.T h n ^ 0 *ᵥ x
  | zero => rw [pow_zero, one_mulVec, one_mulVec]; /-> ⊢ (R.G n * x) ⬝ᵥ y = (R.G n * y) ⬝ᵥ x -/ tn [Pi.mul_apply]
  --> ih : ∀ (x : Ix n → ℝ), (R.G n * x) ⬝ᵥ R.T h n ^ k *ᵥ y = (R.G n * y) ⬝ᵥ R.T h n ^ k *ᵥ x
  --> ⊢ (R.G n * x) ⬝ᵥ R.T h n ^ (k + 1) *ᵥ y = (R.G n * y) ⬝ᵥ R.T h n ^ (k + 1) *ᵥ x
  | succ k ih => rw [pow_succ', ← mulVec_mulVec, dotProduct_mulVec, T_symm, ih, mulVec_mulVec, pow_mul_comm']

def wm (j : Bool) (q : ℕ) : Mx := bif j then if q = 1 then dg fun a => (R.Ω a)⁻¹ else mx R.A else 1
def wrow (j k : Bool) (q : ℕ) : Ten := sgn (R.sg q) (R.sg 1) (wt (R.wm j q) (R.wm k q) (tx (R.low false false 1 q)))

lemma wrow_mirror (j k) : Mirror (R.wrow j k) := R.mirror 1 fun q hq u d l r => by
  --> ⊢ wt (R.wm j (2 - q)) (R.wm k (2 - q)) (tx (R.low false false 1 (2 - q))) u d r l = wt (R.wm j q) (R.wm k q) (tx (R.low false false 1 q)) u d l r
  have e (j) : R.wm j (2 - q) = R.wm j q := by interval_cases q <;> rfl
  simp [wt, Matrix.sum_apply, tx, mx, R.low_lr _ _ _ hq, e]

lemma wrow_eq (j k x) : mpo (R.wrow j k) n *ᵥ (R.G n * x) = kr (R.wm j) n *ᵥ R.T false n *ᵥ (R.G n * x ᵥ* kr (R.wm k) n) := by
  have e (t A B X) : sgn 1 t (wt A B X) = wt A B (sgn 1 t X) := by ext; /-> x✝¹ x✝ i✝ j✝ : I  ⊢ sgn 1 t (wt A B X) x✝¹ x✝ i✝ j✝ = wt A B (sgn 1 t X) x✝¹ x✝ i✝ j✝ -/ tn [sgn, wt, Pi.one_apply]
  have f (x) : diagonal (R.G n) *ᵥ (R.G n * x) = x := by ext; /-> x✝ : Ix n  ⊢ (diagonal (R.G n) *ᵥ (R.G n * x)) x✝ = x x✝ -/ simp [mulVec_diagonal, ← mul_assoc, R.hG _ _]
  unfold wrow T ten
  --> ⊢ mpo (fun q => sgn (R.sg q) (R.sg 1) (wt (R.wm j q) (R.wm k q) (tx (R.low false false 1 q)))) n *ᵥ (R.G n * x) = kr (R.wm j) n *ᵥ mpo (fun q => sgn (R.sg q) (R.sg 1) (tx (R.low false false 1 q))) n *ᵥ (R.G n * x ᵥ* kr (R.wm k) n)
  simp only [mpo_sgn, e, mpo_wt, ← mulVec_mulVec, f, mulVec_transpose]

/-- The residual of the boundary state has small smoothed coordinates. -/
def Fock (Φ : ℝ) : Prop := ∃ ξ : ∀ n, Ix n → ℝ, (∀ N, ∑ n ∈ .range N, nv (ξ n) ^ 2 ≤ Φ ^ 2) ∧
  ∀ n, R.T false n *ᵥ R.ket false false n - R.ket false false n = R.G n * ξ n ᵥ* kr (R.wm true) n

end Net
end Mem

end
end

section -- B.Words


/-! Sums over words, and the zipper inequality. -/
noncomputable section
namespace Mem
open Matrix
open Finset (range)
open scoped Kronecker

variable {α β γ : Type} {n N : ℕ}

def ws (n : ℕ) (f : List I → ℝ) : ℝ := ∑ w : Fin n → I, f (.ofFn w)
def wsum (N : ℕ) (f : List I → ℝ) : ℝ := ∑ n ∈ range N, ws n f

lemma wsum_succ (f) : wsum (N + 1) f = f [] + wsum N fun w => ∑ a, f (a :: w) := by
  simp [wsum, ws, Finset.sum_range_succ', sum_cons, add_comm (f []), Finset.sum_comm (γ := I)]
lemma wsum_rev (f) : wsum N f = wsum N fun w => f w.reverse :=
  Finset.sum_congr rfl fun n _ => (sum_mir _).trans <| Finset.sum_congr rfl fun w _ => congrArg f <|
    List.ext_getElem (by simp) fun i _ _ => by simp [mir]; congr 1; /-> ⊢ ⟨i, ⋯⟩.rev = ⟨n - 1 - i, ⋯⟩ -/ grind
lemma wsum_snoc (f) : wsum (N + 1) f = f [] + ∑ a, wsum N fun w => f (w ++ [a]) := by
  rw [wsum_rev, wsum_succ, wsum_rev]; simp; /-> ⊢ (wsum N fun w => ∑ x, f (w ++ [x])) = ∑ a, wsum N fun w => f (w ++ [a]) -/ tn [wsum, ws]
@[gcongr] lemma wsum_mono {f g} (h : ∀ w, f w ≤ g w) : wsum N f ≤ wsum N g := by unfold wsum ws; gcongr; /-> n : ℕ;  a✝¹ : n ∈ range N;  w : Fin n → I;  a✝ : w ∈ Finset.univ  ⊢ f (List.ofFn w) ≤ g (List.ofFn w) -/ apply h
lemma wsum_le_succ {f} (h : ∀ w, 0 ≤ f w) : wsum N f ≤ wsum (N + 1) f :=
  Finset.sum_le_sum_of_subset_of_nonneg (by simp) fun _ _ _ => Finset.sum_nonneg fun _ _ => h _
lemma wsum_add (f g) : wsum N (fun w => f w + g w) = wsum N f + wsum N g := by simp [wsum, ws, Finset.sum_add_distrib]
lemma wsum_mul (c f) : wsum N (fun w => c * f w) = c * wsum N f := by simp [wsum, ws, Finset.mul_sum]

lemma wsum_tele {q o z : List I → ℝ} (h0 : ∀ w, 0 ≤ q w) (h : ∀ w, ∑ a, q (a :: w) + o w ≤ q w + z w) :
    wsum N o ≤ q [] + wsum N z := by
  have := wsum_mono (N := N) h
  --> this : (wsum N fun w => ∑ a, q (a :: w) + o w) ≤ wsum N fun w => q w + z w
  rw [wsum_add, wsum_add] at this
  --> this : (wsum N fun w => ∑ a, q (a :: w)) + wsum N o ≤ wsum N q + wsum N z
  linarith [wsum_succ (N := N) q, wsum_le_succ (N := N) h0]

def stack {K} (f : I → Matrix I β K) : Matrix (I × I) β K := of fun a => f a.1 a.2

lemma stack_mul [Fintype β] (f : I → Matrix I β ℝ) (B : Matrix β γ ℝ) : stack f * B = stack fun a => f a * B := rfl
lemma kron_stack (w) (A : Mx) (f : I → Matrix I β ℝ) : diagonal w ⊗ₖ A * stack f = stack fun a => w a • (A * f a) := by
  ext; /-> i✝ : I × I;  j✝ : β  ⊢ (kroneckerMap (fun x1 x2 => x1 * x2) (diagonal w) A * stack f) i✝ j✝ = stack (fun a => w a • (A * f a)) i✝ j✝ -/ simp [stack, mul_apply, Fintype.sum_prod_type, diagonal_apply, Finset.mul_sum, mul_assoc]

def zipD (Γ : Matrix (I × I) I ℝ) (e : List I → Matrix I β ℝ) (w : List I) := stack (fun a => e (a :: w)) - Γ * e w
def zipT (e : List I → Matrix α β ℝ) (w : List I) := (e w.reverse)ᵀ

def Riccati (Γ : Matrix (I × I) I ℝ) (s : Mx) (Z : Mxx) : Prop :=
  ∀ x z, ∑ i, (Γ *ᵥ x + z) i ^ 2 + ∑ i, (s *ᵥ x) i ^ 2 ≤ ∑ i, x i ^ 2 + ∑ i, (Z *ᵥ z) i ^ 2

variable {Γ : Matrix (I × I) I ℝ} {s : Mx} {Z : Mxx}

lemma Riccati.of {d t : I × I → ℝ} (h : ∀ x, ∑ i, (d i * (Γ *ᵥ x) i) ^ 2 + ∑ i, (s *ᵥ x) i ^ 2 ≤ ∑ i, x i ^ 2)
    (ht : ∀ i, d i ≠ 0 ∧ d i ^ 2 + t i ^ 2 ≤ (d i * t i) ^ 2) : Riccati Γ s (diagonal t) := fun x z => by
  --> ⊢ ∑ i, (Γ *ᵥ x + z) i ^ 2 + ∑ i, (s *ᵥ x) i ^ 2 ≤ ∑ i, x i ^ 2 + ∑ i, (diagonal t *ᵥ z) i ^ 2
  have k (i x y) : (x + y) ^ 2 ≤ (d i * x) ^ 2 + (t i * y) ^ 2 :=
    le_of_mul_le_mul_left (a := d i ^ 2 + t i ^ 2) (by
      --> i : I × I;  x y : ℝ
      --> ⊢ (d i ^ 2 + t i ^ 2) * (x + y) ^ 2 ≤ (d i ^ 2 + t i ^ 2) * ((d i * x) ^ 2 + (t i * y) ^ 2)
      linarith [mul_le_mul_of_nonneg_right (ht i).2 (sq_nonneg (x + y)), sq_nonneg (d i ^ 2 * x - t i ^ 2 * y)]) (by have := (ht i).1; /-> i : I × I;  x y : ℝ;  this : d i ≠ 0  ⊢ 0 < d i ^ 2 + t i ^ 2 -/ positivity)
  have := Finset.sum_le_sum (s := .univ) fun i _ => k i ((Γ *ᵥ x) i) (z i)
  --> this : ∑ i, ((Γ *ᵥ x) i + z i) ^ 2 ≤ ∑ i, ((d i * (Γ *ᵥ x) i) ^ 2 + (t i * z i) ^ 2)
  simp only [Finset.sum_add_distrib, mulVec_diagonal, Pi.add_apply] at this ⊢
  --> this : ∑ i, ((Γ *ᵥ x) i + z i) ^ 2 ≤ ∑ x_1, (d x_1 * (Γ *ᵥ x) x_1) ^ 2 + ∑ x, (t x * z x) ^ 2
  --> ⊢ ∑ x_1, ((Γ *ᵥ x) x_1 + z x_1) ^ 2 + ∑ i, (s *ᵥ x) i ^ 2 ≤ ∑ i, x i ^ 2 + ∑ x, (t x * z x) ^ 2
  linarith [h x]

lemma Riccati.left [Fintype β] (h : Riccati Γ s Z) (e : List I → Matrix I β ℝ) :
    wsum N (fun w => fr (s * e w) ^ 2) ≤ fr (e []) ^ 2 + wsum N fun w => fr (Z * zipD Γ e w) ^ 2 :=
  wsum_tele (q := fun w => fr (e w) ^ 2) (fun _ => sq_nonneg _) fun w => by
    --> ⊢ ∑ a, fr (e (a :: w)) ^ 2 + fr (s * e w) ^ 2 ≤ fr (e w) ^ 2 + fr (Z * zipD Γ e w) ^ 2
    have k {α} [Fintype α] (A : Matrix α β ℝ) : fr A ^ 2 = ∑ j, ∑ i, A i j ^ 2 := (fr_sq A).trans Finset.sum_comm
    rw [show ∑ a, fr (e (a :: w)) ^ 2 = fr (Γ * e w + zipD Γ e w) ^ 2 by
      rw [zipD, add_sub_cancel]; /-> ⊢ ∑ a, fr (e (a :: w)) ^ 2 = fr (stack fun a => e (a :: w)) ^ 2 -/ tn [fr_sq, stack]]
    --> ⊢ fr (Γ * e w + zipD Γ e w) ^ 2 + fr (s * e w) ^ 2 ≤ fr (e w) ^ 2 + fr (Z * zipD Γ e w) ^ 2
    simp only [k, ← Finset.sum_add_distrib (ι := β)]
    --> ⊢ ∑ x, (∑ i, (Γ * e w + zipD Γ e w) i x ^ 2 + ∑ i, (s * e w) i x ^ 2) ≤ ∑ x, (∑ i, e w i x ^ 2 + ∑ i, (Z * zipD Γ e w) i x ^ 2)
    exact Finset.sum_le_sum fun j _ => h _ _

theorem Riccati.zipper (h : Riccati Γ s Z) (e : List I → Mx) : wsum N (fun w => fr (s * (e w * sᵀ)) ^ 2) ≤
    fr (e [] * sᵀ) ^ 2 + (fr (Z * zipD Γ e []) ^ 2 +
      wsum N fun w => fr (Z * (zipD Γ (zipT (zipD Γ e)) w * Zᵀ)) ^ 2) := by
  have k {β γ : Type} [Fintype β] (e : _ → Matrix I β ℝ) (B : Matrix β γ ℝ) (w) : zipD Γ (fun w => e w * B) w = zipD Γ e w * B := by
    simp only [zipD, Matrix.sub_mul, stack_mul, Matrix.mul_assoc]
  have := h.left (N := N) fun w => zipT (zipD Γ e) w * Zᵀ
  --> this : (wsum N fun w => fr (s * (zipT (zipD Γ e) w * Zᵀ)) ^ 2) ≤ fr (zipT (zipD Γ e) [] * Zᵀ) ^ 2 + wsum N fun w => fr (Z * zipD Γ (fun w => zipT (zipD Γ e) w * Zᵀ) w) ^ 2
  grw [h.left]
  --> ⊢ (fr (e [] * sᵀ) ^ 2 + wsum N fun w => fr (Z * zipD Γ (fun w => e w * sᵀ) w) ^ 2) ≤ …
  simp only [k] at this ⊢
  --> this : … ≤ fr (zipT (zipD Γ e) [] * Zᵀ) ^ 2 + wsum N fun w => fr (Z * (zipD Γ (zipT (zipD Γ e)) w * Zᵀ)) ^ 2
  --> ⊢ (fr (e [] * sᵀ) ^ 2 + wsum N fun w => fr (Z * (zipD Γ e w * sᵀ)) ^ 2) ≤ …
  rw [wsum_rev] at this
  --> this : (wsum N fun w => fr (s * (zipT (zipD Γ e) w.reverse * Zᵀ)) ^ 2) ≤ …
  gcongr _ + ?_
  --> ⊢ (wsum N …) ≤ fr (Z * zipD Γ e []) ^ 2 + …
  simpa only [← fr_tr (Z * zipD Γ e _), ← fr_tr (Z * (zipD Γ e _ * sᵀ)), zipT, transpose_mul, transpose_transpose,
    Matrix.mul_assoc, List.reverse_reverse, List.reverse_nil] using this

variable [Fintype β] [DecidableEq β] {G : β → ℝ} {X : I → Matrix β β ℝ}

def chain (G : β → ℝ) (X : I → Matrix β β ℝ) : List I → Matrix β β ℝ
  | [] => diagonal G
  | a :: w => diagonal G * X a * chain G X w

lemma chain_snoc (w a) : chain G X (w ++ [a]) = chain G X w * X a * diagonal G := by
  induction w <;> simp only [List.nil_append, List.cons_append, chain, *, mul_assoc]
lemma chain_rev (h : ∀ a, (X a)ᵀ = X a) (w : List I) : (chain G X w.reverse)ᵀ = chain G X w := by
  induction w <;> simp [chain, chain_snoc, *, mul_assoc]
lemma chain_ofFn (c : I → ℝ) (w : Fin n → I) :
    chain G (fun a => c a • X a) (.ofFn w) = (∏ i, c (w i)) • (diagonal G * pr fun i => X (w i) * diagonal G) := by
  induction n <;> simp [chain, pr_succ, Fin.prod_univ_succ, *, mul_assoc, smul_smul, mul_comm (c _)]

def mps (G : β → ℝ) (X) (L : Matrix α β ℝ) (L' : Matrix γ β ℝ) (w) := L * chain G X w * L'ᵀ

lemma zipD_mps (L : Matrix I β ℝ) (L' : Matrix γ β ℝ) :
    zipD Γ (mps G X L L') = mps G X (stack (fun a => L * diagonal G * X a) - Γ * L) L' := by
  funext w; /-> w : List I  ⊢ zipD Γ (mps G X L L') w = mps G X ((stack fun a => L * diagonal G * X a) - Γ * L) L' w -/ simp only [zipD, mps, Matrix.sub_mul, stack_mul, chain, Matrix.mul_assoc]
lemma zipT_mps (h : ∀ a, (X a)ᵀ = X a) (L : Matrix α β ℝ) (L' : Matrix γ β ℝ) : zipT (mps G X L L') = mps G X L' L := by
  funext w; /-> w : List I  ⊢ zipT (mps G X L L') w = mps G X L' L w -/ simp [zipT, mps, chain_rev h, Matrix.mul_assoc]
lemma zipD_sub (e f : List I → Matrix I α ℝ) : zipD Γ (e - f) = zipD Γ e - zipD Γ f := by
  ext; simp [zipD, stack, Matrix.mul_sub]; /-> x✝ : List I;  i✝ : I × I;  j✝ : α  ⊢ e (i✝.1 :: x✝) i✝.2 j✝ - f (i✝.1 :: x✝) i✝.2 j✝ - ((Γ * e x✝) i✝ j✝ - (Γ * f x✝) i✝ j✝) = e (i✝.1 :: x✝) i✝.2 j✝ - (Γ * e x✝) i✝ j✝ - (f (i✝.1 :: x✝) i✝.2 j✝ - (Γ * f x✝) i✝ j✝) -/ ring
lemma zipT_sub (e f : List I → Matrix γ α ℝ) : zipT (e - f) = zipT e - zipT f := rfl

lemma chain_le {q o : (β → ℝ) → ℝ} (h0 : ∀ y, 0 ≤ q y) (h : ∀ y, ∑ a, q (diagonal G *ᵥ X a *ᵥ y) + o y ≤ q y) (y) :
    wsum N (fun w => o (chain G X w *ᵥ y)) ≤ q (diagonal G *ᵥ y) :=
  (wsum_tele (q := fun w => q (chain G X w *ᵥ y)) (z := 0) (fun _ => h0 _) fun _ => by simp [chain, ← mulVec_mulVec, h]).trans
    (by simp [wsum, ws, chain])

lemma wsum_fr [Fintype α] {M : List I → Matrix β β ℝ} (L : Matrix α β ℝ) {K} (hs : ∀ w, (M w.reverse)ᵀ = M w)
    (h : ∀ y, wsum N (fun w => ∑ i, (M w *ᵥ y) i ^ 2) ≤ K * ∑ k, y k ^ 2) :
    wsum N (fun w => fr (L * M w * Lᵀ) ^ 2) ≤ K * fr (Lᵀ * L) ^ 2 := by
  have h1 (P : Matrix β β ℝ) : wsum N (fun w => fr (M w * P) ^ 2) ≤ K * fr P ^ 2 := by
    rw [fr_sq, Finset.sum_comm, Finset.mul_sum]
    --> ⊢ (wsum N fun w => fr (M w * P) ^ 2) ≤ ∑ i, K * ∑ x, P x i ^ 2
    refine le_of_eq_of_le ?_ (Finset.sum_le_sum fun j _ => h (P · j))
    --> ⊢ (wsum N fun w => fr (M w * P) ^ 2) = ∑ i, wsum N fun w => ∑ i_1, (M w *ᵥ fun x => P x i) i_1 ^ 2
    simp only [fr_sq, wsum, ws]; sperm 3 0 1 2; /-> x✝⁷ : β;  x✝⁶ : x✝⁷ ∈ Finset.univ;  x✝⁴ : x✝⁵ ∈ range N;  x✝³ : Fin x✝⁵ → I;  x✝² : x✝³ ∈ Finset.univ;  x✝¹ : β;  x✝ : x✝¹ ∈ Finset.univ  ⊢ (M (List.ofFn x✝³) * P) x✝¹ x✝⁷ ^ 2 = (M (List.ofFn x✝³) *ᵥ fun x => P x x✝⁷) x✝¹ ^ 2 -/ rfl
  have h2 (w) : 2 * fr (L * M w * Lᵀ) ^ 2 ≤ fr ((M w)ᵀ * (Lᵀ * L)) ^ 2 + fr (M w * (Lᵀ * L)) ^ 2 := by
    grw [← two_mul_le_add_sq, mul_assoc, ← abs_trace_le, ← le_abs_self, fr_trace]
    --> ⊢ 2 * ((L * M w * Lᵀ)ᵀ * (L * M w * Lᵀ)).trace ≤ 2 * ((M w)ᵀ * (Lᵀ * L) * (M w * (Lᵀ * L))).trace
    simp [Matrix.mul_assoc, trace_mul_comm L]
  replace h2 := wsum_mono (N := N) h2
  --> h2 : (wsum N fun w => 2 * fr (L * M w * Lᵀ) ^ 2) ≤ wsum N fun w => …
  rw [wsum_mul, wsum_add, wsum_rev fun w => fr ((M w)ᵀ * _) ^ 2] at h2
  --> h2 : (2 * wsum N fun w => fr (L * M w * Lᵀ) ^ 2) ≤ (wsum N fun w => fr ((M w.reverse)ᵀ * (Lᵀ * L)) ^ 2) + wsum N fun w => fr (M w * (Lᵀ * L)) ^ 2
  simp only [hs] at h2; /-> h2 : … ≤ (wsum N fun w => fr (M w * (Lᵀ * L)) ^ 2) + … -/ linarith [h1 (Lᵀ * L)]

lemma fr_gram [Fintype α] (L : Matrix α β ℝ) : fr (Lᵀ * L) = fr (L * Lᵀ) := by
  rw [← sq_eq_sq₀ (fr_nonneg _) (fr_nonneg _), fr_trace, fr_trace]; /-> ⊢ ((Lᵀ * L)ᵀ * (Lᵀ * L)).trace = ((L * Lᵀ)ᵀ * (L * Lᵀ)).trace -/ simp [Matrix.mul_assoc, trace_mul_comm L]

end Mem

end
end

section -- B.Zip


/-! The Fock norm of the residual, from finitely many Frobenius norms. -/
noncomputable section
namespace Mem
open Matrix
open scoped Kronecker Matrix.Norms.L2Operator

variable {n N : ℕ}

lemma sum_tri (f : I → (Fin n → I) → I → ℝ) : ∑ u : Ix n, f (u 0) (mid u) (u (.last _)) = ∑ w, ∑ i, ∑ j, f i w j := by
  rw [sum_cons]; simp only [sum_snoc]; sperm 2 0 1; unfold mid; /-> x✝⁵ : Fin n → I;  x✝⁴ : x✝⁵ ∈ Finset.univ;  x✝³ : I;  x✝² : x✝³ ∈ Finset.univ;  x✝¹ : I;  x✝ : x✝¹ ∈ Finset.univ  ⊢ f (Fin.cons x✝³ (Fin.snoc x✝⁵ x✝¹) 0) (fun i => Fin.cons x✝³ (Fin.snoc x✝⁵ x✝¹) i.castSucc.succ) (Fin.cons x✝³ (Fin.snoc x✝⁵ x✝¹) (Fin.last (n + 1))) = f x✝³ x✝⁵ x✝¹ -/ simp

namespace Net
variable (R : Net)

def G' (a : I × I) : ℝ := R.S a.1 * R.J a.2
def k := stack fun b => mx R.C * dg R.J * mx (R.F b)
def F' (a : I) : Mxx := of fun b c => ∑ d : I, R.W a d b.1 c.1 * R.S d * R.F d b.2 c.2
def fcf : Mxx := of fun b i => R.S b.1 * R.S b.2 * (mx (R.F b.1) * dg R.J * mx R.C * dg R.J * mx (R.F b.2)) i.1 i.2
def cor (W : T4) : Mxx := of fun a c => ∑ b : I × I, W a.1 b.2 b.1 c.1 * R.fcf b (a.2, c.2)

lemma hG' : Sgn R.G' := Sgn.mul (fun _ => R.hS _) fun _ => R.hJ _
lemma F_tr (a) : (mx (R.F a))ᵀ = mx (R.F a) := ext fun _ _ => R.F1 ..
lemma C_tr : (mx R.C)ᵀ = mx R.C := ext fun _ _ => R.C1 ..

lemma F'_eq (a) : R.F' a = ∑ d : I, R.S d • mx (R.W a d) ⊗ₖ mx (R.F d) := by ext; /-> i✝ j✝ : I × I  ⊢ R.F' a i✝ j✝ = (∑ d, R.S ↑d • kroneckerMap (fun x1 x2 => x1 * x2) (mx (R.W ↑a ↑d)) (mx (R.F ↑d))) i✝ j✝ -/ tn [F', mx]

lemma cor_eq : R.cor R.W = stack fun a => R.kᵀ * diagonal R.G' * R.F' a := by
  ext ⟨a, i⟩ ⟨c, j⟩
  --> a i c j : I  ⊢ R.cor R.W (a, i) (c, j) = stack (fun a => R.kᵀ * diagonal R.G' * R.F' a) (a, i) (c, j)
  have e (b : I × I) : R.k b i = (mx (R.F b.1) * dg R.J * mx R.C) i b.2 := by
    rw [← transpose_apply (_ * mx R.C) b.2]; simp only [transpose_mul, F_tr, C_tr, dg, diagonal_transpose, ← mul_assoc]; /-> ⊢ R.k b i = ((mx R.C * diagonal fun i => R.J ↑i) * mx (R.F ↑b.1)) b.2 i -/ rfl
  simp only [cor, stack, fcf, of_apply, mul_apply (N := R.F' a), mul_apply (N := mx (R.F _)), mul_diagonal,
    transpose_apply, e, dg]
  --> ⊢ ∑ x, R.W ↑a ↑x.2 ↑x.1 ↑c * (R.S ↑x.1 * R.S ↑x.2 * ∑ x_1, ((mx (R.F ↑x.1) * diagonal fun i => R.J ↑i) * mx R.C) i x_1 * R.J ↑x_1 * mx (R.F ↑x.2) x_1 j) = ∑ x, ((mx (R.F ↑x.1) * diagonal fun i => R.J ↑i) * mx R.C) i x.2 * R.G' x * R.F' a x (c, j)
  simp only [F', G', mx, of_apply, Fintype.sum_prod_type, Finset.mul_sum]; sauto; ring

def Xf (a : I) := R.Ω a • mx (R.F a)
def Xf' (a : I) := R.Ω a • R.F' a

lemma ket_eq (c : I → ℝ) (u : Ix n) :
    (∏ i, c (mid u i)) * (R.T false n *ᵥ R.ket false false n) u = mps R.G' (fun a => c a • R.F' a) R.kᵀ R.kᵀ (.ofFn (mid u)) (u 0) (u (.last _)) ∧
    (∏ i, c (mid u i)) * R.ket false false n u =
      mps (fun i : I => R.J i) (fun a => c a • mx (R.F a)) (mx R.C) (mx R.C) (.ofFn (mid u)) (u 0) (u (.last _)) := by
  have key {β : Type} [Fintype β] [DecidableEq β] (G : β → ℝ) (X : I → Matrix β β ℝ) (L : Matrix I β ℝ) (Y : ℕ → I → Matrix β β ℝ) (o)
      (h0 : ∀ i b, Y 0 i o b = L i b * G b) (h1 : ∀ a b c, Y 1 a b c = X a b c * G c) (h2 : ∀ i b, Y 2 i b o = L i b) :
      (∏ i, c (mid u i)) * pr (fun i => Y (pos i) (u i)) o o = mps G (fun a => c a • X a) L L (.ofFn (mid u)) (u 0) (u (.last _)) := by
    have h (a) : Y 1 a = X a * diagonal G := by ext; /-> ⊢ Y 1 a i✝ j✝ = (X a * diagonal G) i✝ j✝ -/ simp [h1]
    simp only [mps, chain_ofFn, pr_tri, pos_zero, pos_mid, pos_last, h, Matrix.mul_smul, Matrix.smul_mul, ← Matrix.mul_assoc]
    --> ⊢ (∏ i, c (mid u i)) * ((Y 0 (u 0) * pr fun i => X (u i.castSucc.succ) * diagonal G) * Y 2 (u (Fin.last (n + 1)))) o o = ((∏ i, c (mid u i)) • ((L * diagonal G * pr fun i => X (mid u i) * diagonal G) * Lᵀ)) (u 0) (u (Fin.last (n + 1)))
    simp only [mul_apply (M := _ * _), mul_apply (M := Y 0 _), Matrix.smul_apply, h0, h2, mul_diagonal]; /-> ⊢ (∏ i, c (mid u i)) * ∑ x, (∑ x_1, L (u 0) x_1 * G x_1 * pr (fun i => X (u i.castSucc.succ) * diagonal G) x_1 x) * L (u (Fin.last (n + 1))) x = (∏ i, c (mid u i)) • ∑ x, (∑ x_1, L (u 0) x_1 * G x_1 * pr (fun i => X (mid u i) * diagonal G) x_1 x) * Lᵀ x (u (Fin.last (n + 1))) -/ rfl
  have s0 (p) : R.sg p 0 = 1 := by simp [sg, ite_apply, R.S0, R.J0]
  have ek (b i) : R.k b i = ∑ v : I, R.F b.1 i v * R.J v * R.C v b.2 := by
    simp only [k, stack, of_apply, mul_apply (M := _ * _), dg, mul_diagonal, mx]; sperm 0; rw [R.F1, R.C1]; /-> x✝ : x✝¹ ∈ Finset.univ  ⊢ R.C ↑x✝¹ ↑b.2 * R.J ↑x✝¹ * R.F ↑b.1 ↑i ↑x✝¹ = R.F ↑b.1 ↑i ↑x✝¹ * R.J ↑x✝¹ * R.C ↑x✝¹ ↑b.2 -/ ring
  refine ⟨.trans (congrArg _ (congrFun₂ (mp_mul ..) u 0))
    (key _ R.F' _ (fun q a => vc (R.ten false false 1 q) (R.ten false false 2 q) a 0) (0, 0) ?_ ?_ ?_),
    key _ (fun a => mx (R.F a)) _ (fun q a => R.ten false false 2 q a 0) 0 ?_ ?_ ?_⟩
  --> ⊢ ∀ (i : I) (b : I × I), vc (R.ten false false 1 0) (R.ten false false 2 0) i 0 (0, 0) b = R.kᵀ i b * R.G' b
  all_goals intros; simp [vc, ten, sgn, tx, mx, low, dl, sg, R.S0, R.J0, Matrix.sum_apply, ek, F', G', R.C1]
  --> i✝ : I;  b✝ : I × I
  --> ⊢ ∑ c, R.F ↑b✝.1 ↑i✝ ↑c * R.J ↑c * R.S ↑b✝.1 * (R.C ↑c ↑b✝.2 * R.J ↑b✝.2) = (∑ v, R.F ↑b✝.1 ↑i✝ ↑v * R.J ↑v * R.C ↑v ↑b✝.2) * (R.S ↑b✝.1 * R.J ↑b✝.2)
  all_goals tn

def smooth (ω : I → ℝ) : Mxx := diagonal ω ⊗ₖ mx R.A * diagonal R.G'

/-- Bounds for the sums over words of the enlarged half row, in smoothed coordinates, and of the half row. -/
structure Mid (ω : I → ℝ) (K : ℝ) : Prop where
  big : ∃ ω', (∀ a, 1 ≤ ω a * ω' a) ∧ ∀ N y,
    wsum N (fun w => ∑ i, ((if w = [] then 0 else mps R.G' R.Xf' (R.smooth ω') (R.smooth ω') w) *ᵥ y) i ^ 2) ≤ 1 * ∑ i, y i ^ 2
  small : ∀ N y, wsum N (fun w => ∑ i, (chain (fun i : I => R.J i) R.Xf w *ᵥ y) i ^ 2) ≤ K ^ 2 * ∑ i, y i ^ 2

variable (ν : Mx) (Γ : Matrix (I × I) I ℝ)

def lam (W : T4) : Mxx := dg R.Ω ⊗ₖ ν * R.cor W - Γ * (ν * R.kᵀ)
def eps := dg R.Ω ⊗ₖ ν * R.k - Γ * (ν * mx R.C)
def res0 := ν * (R.kᵀ * diagonal R.G' * R.k - mx R.C * dg R.J * mx R.C) * νᵀ
def res1 (W : T4) := (R.lam ν Γ W * diagonal R.G' * R.k - R.eps ν Γ * dg R.J * mx R.C) * νᵀ

variable {R ν Γ}

theorem Mid.fock {ω K s Z Φ} {Y : Mx} (M : R.Mid ω K) (h : Riccati Γ s Z) (hY : ‖Y‖ ≤ 1)
    (hP : ∀ X, X = mx R.C ∨ (∃ a, X = mx (R.F a)) → dg R.J * (mx R.A)ᵀ * (Y * (s * ν)) * X = X)
    (hΦ : fr (R.res0 ν * sᵀ) ^ 2 + fr (Z * R.res1 ν Γ R.W) ^ 2 +
      1.01 * (fr (Z * R.lam ν Γ R.W * diagonal R.G' * (Z * R.lam ν Γ R.W)ᵀ) ^ 2 +
        fr (Z * R.lam ν Γ R.W * (diagonal ω ⊗ₖ (s * ν))ᵀ * (Z * R.lam ν Γ R.W * (diagonal ω ⊗ₖ (s * ν))ᵀ)ᵀ) ^ 2) +
      101 * (K ^ 2 * (fr (Z * R.eps ν Γ) ^ 2) ^ 2) ≤ Φ ^ 2) : R.Fock Φ := by
  set ψ := mps R.G' R.Xf' R.kᵀ R.kᵀ - mps (fun i : I => R.J i) R.Xf (mx R.C) (mx R.C) with hψ
  let e := mps R.G' R.Xf' (ν * R.kᵀ) (ν * R.kᵀ) - mps (fun i : I => R.J i) R.Xf (ν * mx R.C) (ν * mx R.C)
  generalize hσ : Y * (s * ν) = σ at hP
  --> σ : Matrix I I ℝ;  hσ : Y * (s * ν) = σ
  --> hP : ∀ (X : Matrix I I ℝ), (X = mx R.C ∨ ∃ a, X = mx (R.F a)) → dg R.J * (mx R.A)ᵀ * σ * X = X
  generalize eP : dg R.J * (mx R.A)ᵀ * σ = P at hP
  --> P : Matrix I I ℝ;  eP : dg R.J * (mx R.A)ᵀ * σ = P
  --> hP : ∀ (X : Matrix I I ℝ), (X = mx R.C ∨ ∃ a, X = mx (R.F a)) → P * X = X
  have pC := hP _ (.inl rfl)
  --> pC : P * mx R.C = mx R.C
  have Fp (a) : mx (R.F a) * Pᵀ = mx (R.F a) := by simpa [F_tr] using congrArg transpose (hP _ (.inr ⟨a, rfl⟩))
  have pk : P * R.kᵀ = R.kᵀ := transpose_injective (by simp [k, stack_mul, mul_assoc, Fp])
  have hS (n) : Sgn fun w : Fin n → I => ∏ i, R.S (w i) := fun u => by simp [← Finset.prod_mul_distrib, R.hS _]
  refine ⟨fun n u => (∏ i, R.S (mid u i)) * (σ * ψ (.ofFn (mid u)) * σᵀ) (u 0) (u (.last _)), fun N => ?_, fun n => funext fun u => ?_⟩
  swap
  --> n : ℕ;  u : Ix n
  --> ⊢ (R.T false n *ᵥ R.ket false false n - R.ket false false n) u = (R.G n * (fun n u => (∏ i, R.S ↑(mid u i)) * (σ * ψ (List.ofFn (mid u)) * σᵀ) (u 0) (u (Fin.last (n + 1)))) n ᵥ* kr (R.wm true) n) u
  · have o := Finset.prod_pos (s := .univ) fun i _ => R.hΩ (mid u i)
    --> o : 0 < ∏ i, R.Ω ↑(mid u i)
    have e (w) : ψ w = mps R.G' R.Xf' (P * R.kᵀ) (P * R.kᵀ) w - mps (fun i : I => R.J i) R.Xf (P * mx R.C) (P * mx R.C) w := by rw [pk, pC]; /-> ⊢ ψ w = mps R.G' R.Xf' R.kᵀ R.kᵀ w - mps (fun i => R.J ↑i) R.Xf (mx R.C) (mx R.C) w -/ rfl
    replace e (w) : ψ w = dg R.J * ((mx R.A)ᵀ * (σ * ψ w * σᵀ) * mx R.A) * dg R.J := (e w).trans <| by
      --> w : List I
      --> ⊢ mps R.G' R.Xf' (P * R.kᵀ) (P * R.kᵀ) w - mps (fun i => R.J ↑i) R.Xf (P * mx R.C) (P * mx R.C) w = dg R.J * ((mx R.A)ᵀ * (σ * ψ w * σᵀ) * mx R.A) * dg R.J
      simp [← eP, hψ, mps, Matrix.mul_sub, Matrix.sub_mul, Matrix.mul_assoc, dg]
    have h2 (v) : kr (R.wm true) n v u = R.A (v 0) (u 0) * (if mid v = mid u then (∏ i, R.Ω (mid u i))⁻¹ else 0) * R.A (v (.last _)) (u (.last _)) := by
      rw [kr, of_apply, prod_tri]
      --> ⊢ (R.wm true (pos 0) (v 0) (u 0) * ∏ i, R.wm true (pos i.castSucc.succ) (v i.castSucc.succ) (u i.castSucc.succ)) * R.wm true (pos (Fin.last (n + 1))) (v (Fin.last (n + 1))) (u (Fin.last (n + 1))) = …
      simp +contextual [wm, mx, dg, diagonal_apply, Finset.prod_ite_zero, funext_iff, mid]
    --> h2 : ∀ (v : Ix n), kr (R.wm true) n v u = (R.A ↑(v 0) ↑(u 0) * if mid v = mid u then (∏ i, R.Ω ↑(mid u i))⁻¹ else 0) * R.A ↑(v (Fin.last (n + 1))) ↑(u (Fin.last (n + 1)))
    rw [← mul_right_inj' o.ne', Pi.sub_apply, mul_sub, (R.ket_eq (R.Ω ·) u).1, (R.ket_eq (R.Ω ·) u).2]
    --> ⊢ mps R.G' (fun a => R.Ω ↑a • R.F' a) R.kᵀ R.kᵀ (List.ofFn (mid u)) (u 0) (u (Fin.last (n + 1))) - mps (fun i => R.J ↑i) (fun a => R.Ω ↑a • mx (R.F ↑a)) (mx R.C) (mx R.C) (List.ofFn (mid u)) (u 0) (u (Fin.last (n + 1))) = (∏ i, R.Ω ↑(mid u i)) * …
    refine (congrFun₂ (e _) _ _).trans ?_
    --> ⊢ (dg R.J * ((mx R.A)ᵀ * (σ * ψ (List.ofFn (mid u)) * σᵀ) * mx R.A) * dg R.J) (u 0) (u (Fin.last (n + 1))) = …
    simp only [Pi.mul_apply, vecMul, dotProduct, h2]
    --> ⊢ … = (∏ i, R.Ω ↑(mid u i)) * (R.G n u * ∑ x, (∏ i, R.S ↑(mid x i)) * (σ * ψ (List.ofFn (mid x)) * σᵀ) (x 0) (x (Fin.last (n + 1))) * ((R.A ↑(x 0) ↑(u 0) * if mid x = mid u then (∏ i, R.Ω ↑(mid u i))⁻¹ else 0) * R.A ↑(x (Fin.last (n + 1))) ↑(u (Fin.last (n + 1)))))
    rw [sum_tri fun i w j => (∏ i, R.S (w i)) * (σ * ψ (.ofFn w) * σᵀ) i j * (R.A i (u 0) * (if w = mid u then (∏ i, R.Ω (mid u i))⁻¹ else 0) * R.A j (u (.last _)))]
    --> ⊢ … = (∏ i, R.Ω ↑(mid u i)) * (R.G n u * ∑ w, ∑ i, ∑ j, (∏ i, R.S ↑(w i)) * (σ * ψ (List.ofFn w) * σᵀ) i j * ((R.A ↑i ↑(u 0) * if w = mid u then (∏ i, R.Ω ↑(mid u i))⁻¹ else 0) * R.A ↑j ↑(u (Fin.last (n + 1)))))
    simp [dg, G, prod_tri, mul_apply (N := mx R.A), mul_apply (M := (mx R.A)ᵀ), Finset.mul_sum, Finset.sum_mul]
    --> ⊢ ∑ x, ∑ i, R.J ↑(u 0) * (mx R.A i (u 0) * (σ * ψ (List.ofFn (mid u)) * σᵀ) i x * mx R.A x (u (Fin.last (n + 1)))) * R.J ↑(u (Fin.last (n + 1))) = ∑ x, ∑ i, (∏ i, R.Ω ↑(mid u i)) * ((R.sg 0 ↑(u 0) * ∏ x, R.sg 1 ↑(u x.castSucc.succ)) * R.sg 2 ↑(u (Fin.last (n + 1))) * ((∏ i, R.S ↑(mid u i)) * (σ * ψ (List.ofFn (mid u)) * σᵀ) x i * (R.A ↑x ↑(u 0) * (∏ i, R.Ω ↑(mid u i))⁻¹ * R.A ↑i ↑(u (Fin.last (n + 1))))))
    sperm 1 0
    --> x✝³ : I;  x✝² : x✝³ ∈ Finset.univ;  x✝¹ : I;  x✝ : x✝¹ ∈ Finset.univ
    --> ⊢ R.J ↑(u 0) * (mx R.A x✝³ (u 0) * (σ * ψ (List.ofFn (mid u)) * σᵀ) x✝³ x✝¹ * mx R.A x✝¹ (u (Fin.last (n + 1)))) * R.J ↑(u (Fin.last (n + 1))) = (∏ i, R.Ω ↑(mid u i)) * (… * ((∏ i, R.S ↑(mid u i)) * (σ * ψ (List.ofFn (mid u)) * σᵀ) x✝³ x✝¹ * (R.A ↑x✝³ ↑(u 0) * (∏ i, R.Ω ↑(mid u i))⁻¹ * R.A ↑x✝¹ ↑(u (Fin.last (n + 1))))))
    have := (hS n).sq (mid u)
    --> this : (∏ i, R.S ↑(mid u i)) ^ 2 = 1
    field_simp; simp [mid, mx, sg, -sq_eq_one_iff] at this ⊢; ring_nf; /-> this : (∏ i, R.S ↑(u i.castSucc.succ)) ^ 2 = 1  ⊢ R.J ↑(u 0) * R.A ↑x✝³ ↑(u 0) * … * R.A ↑x✝¹ ↑(u (Fin.last (n + 1))) * R.J ↑(u (Fin.last (n + 1))) = R.J ↑(u 0) * R.A ↑x✝³ ↑(u 0) * … * R.A ↑x✝¹ ↑(u (Fin.last (n + 1))) * R.J ↑(u (Fin.last (n + 1))) * (∏ x, R.S ↑(u x.castSucc.succ)) ^ 2 -/ simp [this]
  --> N : ℕ
  --> ⊢ ∑ n ∈ Finset.range N, nv ((fun n u => (∏ i, R.S ↑(mid u i)) * (σ * ψ (List.ofFn (mid u)) * σᵀ) (u 0) (u (Fin.last (n + 1)))) n) ^ 2 ≤ Φ ^ 2
  have h1 (X : Mx) : fr (Y * X * Yᵀ) ≤ fr X := by grw [fr_mul_right, fr_mul_left, op_tr, hY, hY]; /-> ⊢ 1 * fr X * 1 ≤ fr X -/ simp
  refine le_trans (Finset.sum_le_sum fun n _ => ?_) ((h.zipper (N := N) e).trans ?_)
  --> n : ℕ;  x✝ : n ∈ Finset.range N  ⊢ … ≤ ws n fun w => fr (s * (e w * sᵀ)) ^ 2
  · simp only [nv_sq, mul_pow, (hS n).sq, one_mul]
    --> ⊢ ∑ x, (σ * ψ (List.ofFn (mid x)) * σᵀ) (x 0) (x (Fin.last (n + 1))) ^ 2 ≤ ws n fun w => fr (s * (e w * sᵀ)) ^ 2
    refine (sum_tri fun i w j => (σ * ψ (.ofFn w) * σᵀ) i j ^ 2).trans_le (Finset.sum_le_sum fun w _ => ?_)
    --> w : Fin n → I;  x✝ : w ∈ Finset.univ
    --> ⊢ ∑ i, ∑ j, (σ * ψ (List.ofFn w) * σᵀ) i j ^ 2 ≤ (fun w => fr (s * (e w * sᵀ)) ^ 2) (List.ofFn w)
    dsimp only; grw [← fr_sq, ← h1 (s * _)]
    --> ⊢ fr (σ * ψ (List.ofFn w) * σᵀ) ^ 2 ≤ fr (Y * (s * (e (List.ofFn w) * sᵀ)) * Yᵀ) ^ 2
    exact (congrArg (fr · ^ 2) (by simp [← hσ, e, hψ, mps, Matrix.mul_sub, Matrix.sub_mul, Matrix.mul_assoc])).le
  --> ⊢ fr (e [] * sᵀ) ^ 2 + (fr (Z * zipD Γ e []) ^ 2 + wsum N fun w => fr (Z * (zipD Γ (zipT (zipD Γ e)) w * Zᵀ)) ^ 2) ≤ Φ ^ 2
  have e1 : stack (fun a => ν * R.kᵀ * diagonal R.G' * R.Xf' a) - Γ * (ν * R.kᵀ) = R.lam ν Γ R.W := by
    simp [lam, cor_eq, dg, kron_stack, Xf', Matrix.mul_assoc]
  have e2 : stack (fun a => ν * mx R.C * diagonal (fun i : I => R.J i) * R.Xf a) - Γ * (ν * mx R.C) = R.eps ν Γ := by
    simp [eps, k, dg, kron_stack, Xf, Matrix.mul_assoc]
  have t1 (a) : (R.Xf' a)ᵀ = R.Xf' a := by ext; /-> i✝ j✝ : I × I  ⊢ (R.Xf' a)ᵀ i✝ j✝ = R.Xf' a i✝ j✝ -/ simp [Xf', F', R.W3, R.F1]
  have t2 (a) : (R.Xf a)ᵀ = R.Xf a := by simp [Xf, F_tr]
  grw [← hΦ, add_assoc, add_assoc]
  --> ⊢ … ≤ fr (R.res0 ν * sᵀ) ^ 2 + (fr (Z * R.res1 ν Γ R.W) ^ 2 + (1.01 * (fr (Z * R.lam ν Γ R.W * diagonal R.G' * (Z * R.lam ν Γ R.W)ᵀ) ^ 2 + fr (Z * R.lam ν Γ R.W * (kroneckerMap (fun x1 x2 => x1 * x2) (diagonal ω) (s * ν))ᵀ * (Z * R.lam ν Γ R.W * (kroneckerMap (fun x1 x2 => x1 * x2) (diagonal ω) (s * ν))ᵀ)ᵀ) ^ 2) + 101 * (K ^ 2 * (fr (Z * R.eps ν Γ) ^ 2) ^ 2)))
  simp only [e, zipD_sub, zipT_sub, zipD_mps, zipT_mps t1, zipT_mps t2, e1, e2]
  --> ⊢ fr ((mps R.G' R.Xf' (ν * R.kᵀ) (ν * R.kᵀ) - mps (fun i => R.J ↑i) R.Xf (ν * mx R.C) (ν * mx R.C)) [] * sᵀ) ^ 2 + (fr (Z * (mps R.G' R.Xf' (R.lam ν Γ R.W) (ν * R.kᵀ) - mps (fun i => R.J ↑i) R.Xf (R.eps ν Γ) (ν * mx R.C)) []) ^ 2 + wsum N fun w => fr (Z * ((mps R.G' R.Xf' (R.lam ν Γ R.W) (R.lam ν Γ R.W) - mps (fun i => R.J ↑i) R.Xf (R.eps ν Γ) (R.eps ν Γ)) w * Zᵀ)) ^ 2) ≤ …
  refine add_le_add (congrArg (fun X => fr (X * sᵀ) ^ 2) ?_).le (add_le_add (congrArg (fun X => fr (Z * X) ^ 2) ?_).le ?_)
  --> ⊢ (mps R.G' R.Xf' (ν * R.kᵀ) (ν * R.kᵀ) - mps (fun i => R.J ↑i) R.Xf (ν * mx R.C) (ν * mx R.C)) [] = R.res0 ν
  iterate 2 simp [mps, chain, res0, res1, Matrix.mul_sub, Matrix.sub_mul, Matrix.mul_assoc, C_tr, dg]
  --> ⊢ (wsum N …) ≤ … + …
  have e3 {β : Type} [Fintype β] [DecidableEq β] (G X) (L : Matrix (I × I) β ℝ) (w) : Z * (mps G X L L w * Zᵀ) = mps G X (Z * L) (Z * L) w := by
    simp [mps, Matrix.mul_assoc]
  simp only [Pi.sub_apply, Matrix.mul_sub, Matrix.sub_mul, e3]
  --> ⊢ (wsum N fun w => fr (mps R.G' R.Xf' (Z * R.lam ν Γ R.W) (Z * R.lam ν Γ R.W) w - mps (fun i => R.J ↑i) R.Xf (Z * R.eps ν Γ) (Z * R.eps ν Γ) w) ^ 2) ≤ …
  have pL : Z * R.lam ν Γ R.W * (1 : Mx) ⊗ₖ Pᵀ = Z * R.lam ν Γ R.W := by
    have p1 (a) : R.F' a * (1 : Mx) ⊗ₖ Pᵀ = R.F' a := by
      simp only [F'_eq, Matrix.sum_mul, Matrix.smul_mul, ← mul_kronecker_mul, Fp, mul_one]
    have p2 : R.kᵀ * (1 : Mx) ⊗ₖ Pᵀ = R.kᵀ := by
      rw [← transpose_one, kroneckerMap_transpose, ← transpose_mul, k, ← diagonal_one, kron_stack]; /-> ⊢ (stack fun a => 1 • (P * (mx R.C * dg R.J * mx (R.F ↑a))))ᵀ = (stack fun b => mx R.C * dg R.J * mx (R.F ↑b))ᵀ -/ simp [← mul_assoc, pC]
    simp [← e1, Matrix.mul_assoc, Matrix.sub_mul, stack_mul, Xf', p1, p2]
  generalize Z * R.lam ν Γ R.W = L, Z * R.eps ν Γ = E at pL ⊢
  --> L : Matrix (I × I) (I × I) ℝ;  E : Matrix (I × I) I ℝ
  --> pL : L * kroneckerMap (fun x1 x2 => x1 * x2) 1 Pᵀ = L
  --> ⊢ (wsum N fun w => fr (mps R.G' R.Xf' L L w - mps (fun i => R.J ↑i) R.Xf E E w) ^ 2) ≤ 1.01 * (fr (L * diagonal R.G' * Lᵀ) ^ 2 + fr (L * … * (L * …)ᵀ) ^ 2) + 101 * (K ^ 2 * (fr E ^ 2) ^ 2)
  obtain ⟨ω', hω, big⟩ := M.big
  --> ω' : I → ℝ;  hω : ∀ (a : I), 1 ≤ ω a * ω' a
  --> big : ∀ (N : ℕ) (y : I × I → ℝ), (wsum N fun w => ∑ i, ((if w = [] then 0 else mps R.G' R.Xf' (R.smooth ω') (R.smooth ω') w) *ᵥ y) i ^ 2) ≤ 1 * ∑ i, y i ^ 2
  have hU : ‖diagonal (fun a : I => R.S a / (ω a * ω' a)) ⊗ₖ Yᵀ‖ ≤ 1 := by
    grw [op_kron (c := 1) fun a => by grw [abs_div, R.hS.abs, ← (hω a).trans (le_abs_self _), div_one], op_tr, hY, one_mul]
  have hX : L * (diagonal ω ⊗ₖ (s * ν))ᵀ * diagonal (fun a : I => R.S a / (ω a * ω' a)) ⊗ₖ Yᵀ * R.smooth ω' = L := by
    refine .trans ?_ pL
    --> ⊢ … = L * kroneckerMap (fun x1 x2 => x1 * x2) 1 Pᵀ
    rw [smooth, show diagonal R.G' = dg R.S ⊗ₖ dg R.J by rw [dg, dg, diagonal_kronecker_diagonal]; /-> ⊢ diagonal R.G' = diagonal fun mn => R.S ↑mn.1 * R.J ↑mn.2 -/ rfl]
    --> ⊢ … * (kroneckerMap (fun x1 x2 => x1 * x2) (diagonal ω') (mx R.A) * kroneckerMap (fun x1 x2 => x1 * x2) (dg R.S) (dg R.J)) = …
    simp [Matrix.mul_assoc, ← mul_kronecker_mul, ← kroneckerMap_transpose, ← eP, ← hσ, dg, ← diagonal_one]
    --> ⊢ L * kroneckerMap (fun x1 x2 => x1 * x2) (diagonal fun i => ω i * (R.S ↑i / (ω i * ω' i)) * (ω' i * R.S ↑i)) (νᵀ * (sᵀ * (Yᵀ * (mx R.A * diagonal fun i => R.J ↑i)))) = L * kroneckerMap (fun x1 x2 => x1 * x2) (diagonal fun x => 1) (νᵀ * (sᵀ * (Yᵀ * (mx R.A * diagonal fun i => R.J ↑i))))
    congr! 4 with a; have := hω a; have := R.hS a; clear * - hω this; /-> a : I;  this : R.S ↑a * R.S ↑a = 1  ⊢ ω a * (R.S ↑a / (ω a * ω' a)) * (ω' a * R.S ↑a) = 1 -/ grind
  have b1 := wsum_fr (L * (diagonal ω ⊗ₖ (s * ν))ᵀ * diagonal (fun a : I => R.S a / (ω a * ω' a)) ⊗ₖ Yᵀ)
    (fun w => by by_cases h : w = [] <;> simp [h]; exact congrFun (zipT_mps t1 ..) w) (big N)
  generalize L * (diagonal ω ⊗ₖ (s * ν))ᵀ = X, diagonal (fun a : I => R.S a / (ω a * ω' a)) ⊗ₖ Yᵀ = U at hU hX b1 ⊢
  --> X U : Matrix (I × I) (I × I) ℝ;  hU : ‖U‖ ≤ 1;  hX : X * U * R.smooth ω' = L
  --> b1 : (wsum N fun w => fr ((X * U * if w = [] then 0 else mps R.G' R.Xf' (R.smooth ω') (R.smooth ω') w) * (X * U)ᵀ) ^ 2) ≤ 1 * fr ((X * U)ᵀ * (X * U)) ^ 2
  --> ⊢ … ≤ 1.01 * (fr (L * diagonal R.G' * Lᵀ) ^ 2 + fr (X * Xᵀ) ^ 2) + 101 * (K ^ 2 * (fr E ^ 2) ^ 2)
  have b2 := wsum_fr E (chain_rev t2) (M.small N)
  --> b2 : (wsum N fun w => fr (E * chain (fun i => R.J ↑i) R.Xf w * Eᵀ) ^ 2) ≤ K ^ 2 * fr (Eᵀ * E) ^ 2
  grw [fr_mul Eᵀ, fr_tr, ← sq] at b2
  --> b2 : (wsum N fun w => fr (E * chain (fun i => R.J ↑i) R.Xf w * Eᵀ) ^ 2) ≤ K ^ 2 * (fr E ^ 2) ^ 2
  grw [show fr ((X * U)ᵀ * (X * U)) ≤ fr (X * Xᵀ) by
    grw [← mul_assoc, fr_mul_right, transpose_mul, mul_assoc, fr_mul_left, op_tr, hU, hU, fr_gram, one_mul, mul_one], one_mul] at b1
  --> b1 : … ≤ fr (X * Xᵀ) ^ 2
  have b0 : wsum N (fun w => if w = [] then fr (L * diagonal R.G' * Lᵀ) ^ 2 else 0) ≤ fr (L * diagonal R.G' * Lᵀ) ^ 2 := by
    grw [wsum_le_succ fun _ => by positivity, wsum_succ]; /-> ⊢ ((if [] = [] then fr (L * diagonal R.G' * Lᵀ) ^ 2 else 0) + wsum N fun w => ∑ a, if a :: w = [] then fr (L * diagonal R.G' * Lᵀ) ^ 2 else 0) ≤ fr (L * diagonal R.G' * Lᵀ) ^ 2 -/ simp [wsum, ws]
  grw [← b1, ← b2, ← b0]
  --> ⊢ … ≤ 1.01 * ((wsum N fun w => if w = [] then fr (L * diagonal R.G' * Lᵀ) ^ 2 else 0) + wsum N fun w => fr ((X * U * if w = [] then 0 else mps R.G' R.Xf' (R.smooth ω') (R.smooth ω') w) * (X * U)ᵀ) ^ 2) + 101 * wsum N fun w => fr (E * chain (fun i => R.J ↑i) R.Xf w * Eᵀ) ^ 2
  simp only [← wsum_add, ← wsum_mul]
  --> ⊢ … ≤ wsum N fun w => 1.01 * ((if w = [] then fr (L * diagonal R.G' * Lᵀ) ^ 2 else 0) + …) + 101 * …
  refine wsum_mono fun w => ?_
  --> w : List I
  --> ⊢ fr (mps R.G' R.Xf' L L w - mps (fun i => R.J ↑i) R.Xf E E w) ^ 2 ≤ 1.01 * ((if w = [] then fr (L * diagonal R.G' * Lᵀ) ^ 2 else 0) + fr ((X * U * if w = [] then 0 else mps R.G' R.Xf' (R.smooth ω') (R.smooth ω') w) * (X * U)ᵀ) ^ 2) + 101 * fr (E * chain (fun i => R.J ↑i) R.Xf w * Eᵀ) ^ 2
  have l (a b : ℝ) : (a + b) ^ 2 ≤ 1.01 * a ^ 2 + 101 * b ^ 2 := by linarith only [sq_nonneg (a - 100 * b)]
  grw [fr_sub, l]
  --> ⊢ 1.01 * fr (mps R.G' R.Xf' L L w) ^ 2 + 101 * fr (mps (fun i => R.J ↑i) R.Xf E E w) ^ 2 ≤ …
  subst hX; split_ifs with hw <;> simp [mps, hw, chain, mul_assoc]

end Net
end Mem

end
end

section -- B.Pert


/-! Perturbing and masking traces. -/
noncomputable section
namespace Mem
open Matrix
open scoped Matrix.Norms.L2Operator

variable {α β : Type} [Fintype α] [Fintype β] [DecidableEq α] [DecidableEq β] {P x y x' y' : Matrix α α ℝ} {B d e B' d' e' : ℝ}

lemma fr_le_mul {γ} [Fintype γ] {X : Matrix α β ℝ} {Y : Matrix β γ ℝ} (h : fr X ≤ d) (k : fr Y ≤ e) : fr (X * Y) ≤ d * e := by
  grw [fr_mul, h, k]; /-> ⊢ 0 ≤ d -/ exact (fr_nonneg _).trans h
lemma trace_le_mul (h : fr x ≤ d) (k : fr y ≤ e) : |(x * y).trace| ≤ d * e := by
  grw [abs_trace_le, h, k]; exact (fr_nonneg _).trans h
lemma Sgn.fr_right {s : β → ℝ} (h : Sgn s) (X : Matrix α β ℝ) : fr (X * diagonal s) = fr X := by simp [fr, mul_pow, h.sq]
lemma Sgn.fr_left {s : α → ℝ} (h : Sgn s) (X : Matrix α β ℝ) : fr (diagonal s * X) = fr X := by simp [fr, mul_pow, h.sq]

lemma trace_four (hy : fr y ≤ B) (h : fr (x - y) ≤ d) : |(x ^ 4).trace - (y ^ 4).trace| ≤ 4 * d * (B + d) ^ 3 := by
  have hx : fr x ≤ B + d := by grw [fr_le_add x y, hy, h]
  replace hy : fr y ≤ B + d := by linarith [fr_nonneg (x - y)]
  refine le_of_eq_of_le (congrArg _ ?_) ((trace_le_mul ((fr_add ..).trans (add_le_add (fr_le_mul h hx) (fr_le_mul hy h)))
    ((fr_add ..).trans (add_le_add (fr_le_mul hx hx) (fr_le_mul hy hy)))).trans_eq (by ring))
  --> ⊢ (x ^ 4).trace - (y ^ 4).trace = (((x - y) * x + y * (x - y)) * (x * x + y * y)).trace
  rw [show ((x - y) * x + y * (x - y)) * (x * x + y * y) = x ^ 4 - y ^ 4 + (x ^ 2 * y ^ 2 - y ^ 2 * x ^ 2) by noncomm_ring]
  --> ⊢ (x ^ 4).trace - (y ^ 4).trace = (x ^ 4 - y ^ 4 + (x ^ 2 * y ^ 2 - y ^ 2 * x ^ 2)).trace
  simp [trace_mul_comm (x ^ 2)]

/-- `y` lives on the range of `P`, and `x` is much closer to it there than elsewhere. -/
structure Close (P x y : Matrix α α ℝ) (B d e : ℝ) : Prop where
  l : P * y = y
  r : y * P = y
  hB : fr y ≤ B
  hd : fr (x - y) ≤ d
  he : fr (P * (x - y) * P) ≤ e

lemma Close.mul (h : Close P x y B d e) (k : Close P x' y' B' d' e') :
    Close P (x * x') (y * y') (B * B') (d * d' + B * d' + d * B') (‖P‖ * (d * d') * ‖P‖ + B * e' + e * B') := by
  have E : x * x' - y * y' = (x - y) * (x' - y') + y * (x' - y') + (x - y) * y' := by noncomm_ring
  refine ⟨by rw [← mul_assoc, h.l], by rw [mul_assoc, k.r], fr_le_mul h.hB k.hB, ?_, ?_⟩
  --> ⊢ fr (x * x' - y * y') ≤ d * d' + B * d' + d * B'
  · grw [E, fr_add, fr_add, fr_le_mul h.hd k.hd, fr_le_mul h.hB k.hd, fr_le_mul h.hd k.hB]
  --> ⊢ fr (P * (x * x' - y * y') * P) ≤ ‖P‖ * (d * d') * ‖P‖ + B * e' + e * B'
  grw [← fr_le_mul h.hd k.hd, ← fr_le_mul h.hB k.he, ← fr_le_mul h.he k.hB, ← fr_mul_left, ← fr_mul_right, ← fr_add, ← fr_add, E]
  --> ⊢ fr (P * ((x - y) * (x' - y') + y * (x' - y') + (x - y) * y') * P) ≤ fr (P * ((x - y) * (x' - y')) * P + y * (P * (x' - y') * P) + P * (x - y) * P * y')
  simp only [mul_add, add_mul, ← mul_assoc, h.l, h.r]; /-> ⊢ fr (P * (x - y) * (x' - y') * P + y * (x' - y') * P + P * (x - y) * y' * P) ≤ fr (P * (x - y) * (x' - y') * P + y * (x' - y') * P + P * (x - y) * P * y') -/ simp only [mul_assoc, k.l, k.r, le_rfl]

lemma Close.trace (h : Close P x y B d e) (k : Close P x' y' B' d' e') :
    |(x * x').trace - (y * y').trace| ≤ d * d' + B * e' + B' * e := by
  have E : x * x' - y * y' = (x - y) * (x' - y') + y * (x' - y') + (x - y) * y' := by noncomm_ring
  grw [← trace_le_mul h.hd k.hd, ← trace_le_mul h.hB k.he, ← trace_le_mul k.hB h.he, ← abs_add_three, ← trace_sub, E]
  --> ⊢ |((x - y) * (x' - y') + y * (x' - y') + (x - y) * y').trace| ≤ |((x - y) * (x' - y')).trace + (y * (P * (x' - y') * P)).trace + (y' * (P * (x - y) * P)).trace|
  simp only [trace_add, ← mul_assoc, trace_mul_comm _ P, h.l, h.r, k.l, k.r, trace_mul_comm _ y', le_rfl]

def probed (s μ : α → ℝ) (Y : Matrix α α ℝ) : ℝ := ∑ j, μ j * s j * ∑ i, (2 - μ i) * s i * Y i j ^ 2
def rem (μ : α → ℝ) (X : Matrix α β ℝ) : ℝ := ∑ i, (1 - μ i) * ∑ k, X i k ^ 2

lemma mask_le {s μ : α → ℝ} {G : β → ℝ} (hs : Sgn s) (hG : Sgn G) (hμ : ∀ i, μ i ≤ 1) (X : Matrix α β ℝ) :
    |∑ j, ∑ i, s j * s i * (X * diagonal G * Xᵀ) i j ^ 2 - probed s μ (X * diagonal G * Xᵀ)| ≤ rem μ X ^ 2 := by
  have h1 (i j) : (X * diagonal G * Xᵀ) i j = (X * diagonal G * Xᵀ) j i := by
    simp only [mul_apply (N := Xᵀ), mul_diagonal]; /-> ⊢ ∑ x, X i x * G x * Xᵀ x j = ∑ x, X j x * G x * Xᵀ x i -/ tn
  have h2 (i j) : (X * diagonal G * Xᵀ) i j ^ 2 ≤ (∑ k, X i k ^ 2) * ∑ k, X j k ^ 2 :=
    (Finset.sum_mul_sq_le_sq_mul_sq ..).trans (by simp [mul_pow, hG.sq])
  generalize X * diagonal G * Xᵀ = Y at *
  --> Y : Matrix α α ℝ;  h1 : ∀ (i j : α), Y i j = Y j i
  --> h2 : ∀ (i j : α), Y i j ^ 2 ≤ (∑ k, X i k ^ 2) * ∑ k, X j k ^ 2
  --> ⊢ |∑ j, ∑ i, s j * s i * Y i j ^ 2 - probed s μ Y| ≤ rem μ X ^ 2
  have h3 : ∑ j, ∑ i, μ j * (s j * s i * Y i j ^ 2) = ∑ j, ∑ i, μ i * (s j * s i * Y i j ^ 2) := by sperm 1 0; rw [h1]; /-> x✝³ : α;  x✝² : x✝³ ∈ Finset.univ;  x✝¹ : α;  x✝ : x✝¹ ∈ Finset.univ  ⊢ μ x✝¹ * (s x✝¹ * s x✝³ * Y x✝¹ x✝³ ^ 2) = μ x✝¹ * (s x✝³ * s x✝¹ * Y x✝¹ x✝³ ^ 2) -/ ring
  rw [← add_sub_add_right_eq_sub _ _ (∑ j, ∑ i, μ j * (s j * s i * Y i j ^ 2))]
  --> ⊢ |∑ j, ∑ i, s j * s i * Y i j ^ 2 + ∑ j, ∑ i, μ j * (s j * s i * Y i j ^ 2) - (probed s μ Y + ∑ j, ∑ i, μ j * (s j * s i * Y i j ^ 2))| ≤ rem μ X ^ 2
  nth_rw 2 [h3]
  --> ⊢ |… - (probed s μ Y + ∑ j, ∑ i, μ i * (s j * s i * Y i j ^ 2))| ≤ rem μ X ^ 2
  simp only [probed, rem, Finset.mul_sum _ _ (_ * _), ← Finset.sum_add_distrib, ← Finset.sum_sub_distrib]
  --> ⊢ |∑ x, ∑ x_1, (s x * s x_1 * Y x_1 x ^ 2 + μ x * (s x * s x_1 * Y x_1 x ^ 2) - (μ x * s x * ((2 - μ x_1) * s x_1 * Y x_1 x ^ 2) + μ x_1 * (s x * s x_1 * Y x_1 x ^ 2)))| ≤ (∑ i, (1 - μ i) * ∑ k, X i k ^ 2) ^ 2
  grw [sq, Finset.sum_mul_sum, Finset.abs_sum_le_sum_abs, Finset.abs_sum_le_sum_abs]
  --> ⊢ ∑ i, ∑ i_1, |s i * s i_1 * Y i_1 i ^ 2 + μ i * (s i * s i_1 * Y i_1 i ^ 2) - (μ i * s i * ((2 - μ i_1) * s i_1 * Y i_1 i ^ 2) + μ i_1 * (s i * s i_1 * Y i_1 i ^ 2))| ≤ ∑ i, ∑ j, ((1 - μ i) * ∑ k, X i k ^ 2) * ((1 - μ j) * ∑ k, X j k ^ 2)
  gcongr with j _ i
  --> j : α;  a✝¹ : j ∈ Finset.univ;  i : α;  a✝ : i ∈ Finset.univ
  --> ⊢ |s j * s i * Y i j ^ 2 + μ j * (s j * s i * Y i j ^ 2) - (μ j * s j * ((2 - μ i) * s i * Y i j ^ 2) + μ i * (s j * s i * Y i j ^ 2))| ≤ ((1 - μ j) * ∑ k, X j k ^ 2) * ((1 - μ i) * ∑ k, X i k ^ 2)
  have := sub_nonneg.2 (hμ i); have := sub_nonneg.2 (hμ j)
  --> this✝ : 0 ≤ 1 - μ i;  this : 0 ≤ 1 - μ j
  trans |s j * s i * ((1 - μ j) * (1 - μ i) * Y i j ^ 2)|
  --> ⊢ … ≤ |s j * s i * ((1 - μ j) * (1 - μ i) * Y i j ^ 2)|
  · exact (congrArg _ (by ring)).le
  --> ⊢ |s j * s i * ((1 - μ j) * (1 - μ i) * Y i j ^ 2)| ≤ …
  grw [abs_mul, abs_mul, hs.abs, hs.abs, abs_of_nonneg (by positivity), h2]; /-> ⊢ 1 * 1 * ((1 - μ j) * (1 - μ i) * ((∑ k, X i k ^ 2) * ∑ k, X j k ^ 2)) ≤ … -/ linarith

lemma gram_pert {G p : α → ℝ} (hG : Sgn G) (hp : y * diagonal p = y) (hy : fr y ≤ B) (hd : fr (x - y) ≤ d) (he : fr ((x - y) * diagonal p) ≤ e) :
    fr (x * diagonal G * xᵀ) ≤ fr (y * diagonal G * yᵀ) + (d ^ 2 + 2 * B * e) := by
  have k {x y : Matrix α α ℝ} {d e} (h : fr x ≤ d) (k : fr y ≤ e) := fr_le_mul ((hG.fr_right x).trans_le h) ((fr_tr y).trans_le k)
  --> k : ∀ {x y : Matrix α α ℝ} {d e : ℝ}, fr x ≤ d → fr y ≤ e → fr (x * diagonal G * yᵀ) ≤ d * e
  have hq : diagonal p * yᵀ = yᵀ := by simpa using congrArg transpose hp
  grw [show d ^ 2 + 2 * B * e = d * d + B * e + e * B by ring, ← k hd hd, ← k hy he, ← k he hy, ← fr_add, ← fr_add, ← fr_add,
    transpose_mul, diagonal_transpose, ← mul_assoc, (commute_diagonal G p).right_comm, hp, (commute_diagonal p G).right_comm, mul_assoc _ (diagonal p), hq, transpose_sub]
  --> ⊢ fr (x * diagonal G * xᵀ) ≤ fr (y * diagonal G * yᵀ + ((x - y) * diagonal G * (xᵀ - yᵀ) + y * diagonal G * (xᵀ - yᵀ) + (x - y) * diagonal G * yᵀ))
  exact (congrArg fr (by noncomm_ring)).le

end Mem

end
end

section -- B.Plaq



/-! The small boxes as traces, and the passage from the exact vertex to two dyadic approximations. -/
noncomputable section
namespace Mem
open Matrix
open scoped Kronecker Matrix.Norms.L2Operator

def f4 (X : T4) : ℝ := nv fun i : I × I × I × I => X i.1 i.2.1 i.2.2.1 i.2.2.2
def lo (D a : ℕ) : ℝ := if a < D then 1 else 0
def lg (p : ℕ → ℝ) : Mxx := diagonal fun a => p a.1

lemma lg_eq (p) : lg p = dg p ⊗ₖ 1 := by simp [lg, dg, ← diagonal_one, diagonal_kronecker_diagonal]

lemma op_lo {D} : ‖lg (lo D)‖ ≤ 1 := op_diag zero_le_one fun _ => by unfold lo; /-> ⊢ |if ↑x✝.1 < D then 1 else 0| ≤ 1 -/ split_ifs <;> simp

def bw (w : T2) (P : Mx) : Mxx := diagonal (fun a => w a.1 a.2) * (1 : Mx) ⊗ₖ P

lemma bw_eq (w : ℕ → ℝ) (P) : bw (fun a _ => w a) P = dg w ⊗ₖ P := by
  change lg w * _ = _; /-> ⊢ lg w * kroneckerMap (fun x1 x2 => x1 * x2) 1 P = kroneckerMap (fun x1 x2 => x1 * x2) (dg w) P -/ simp [lg_eq, ← mul_kronecker_mul]

lemma op_bw {w P c n} (h : ∀ a i, |w a i| ≤ c) (k : ‖P‖ ≤ n) : ‖bw w P‖ ≤ c * n := by
  have := (abs_nonneg _).trans (h 0 0)
  --> this : 0 ≤ c
  grw [bw, l2_opNorm_mul, op_one_kron, op_diag this fun _ => h _ _, k]

lemma bw_lg (w P p) : bw w P * lg p = bw (fun a i => w a i * p a) P := by
  rw [bw, mul_assoc, show (1 : Mx) ⊗ₖ P * lg p = lg p * (1 : Mx) ⊗ₖ P by simp [lg_eq, ← mul_kronecker_mul]]; /-> ⊢ (diagonal fun a => w ↑a.1 ↑a.2) * (lg p * kroneckerMap (fun x1 x2 => x1 * x2) 1 P) = bw (fun a i => w a i * p a) P -/ simp [bw, lg, ← mul_assoc]

lemma near_inv {U V P : Mx} {c} (hP : P * P = P) (hU : U * P = U) (hV : P * V = V) (h : ‖U * V - c • P‖ ≤ c - 1) :
    ∃ Y : Mx, ‖Y‖ ≤ 1 ∧ V * (Y * U) = P := by
  have e : (U + (1 - P)) * (V + c • (1 - P)) = c • 1 + (U * V - c • P) := by
    simp [mul_add, add_mul, mul_sub, sub_mul, hP, hU, hV]; /-> ⊢ U * V + c • (1 - P) = c • 1 + (U * V - c • P) -/ module
  generalize U * V - c • P = Δ at h e
  --> Δ : Matrix I I ℝ;  h : ‖Δ‖ ≤ c - 1;  e : (U + (1 - P)) * (V + c • (1 - P)) = c • 1 + Δ
  have c0 : |c| = c := abs_of_nonneg (by linarith [norm_nonneg Δ])
  obtain ⟨Y, hY⟩ := (mulVec_injective_iff_isUnit.1 <| (injective_iff_map_eq_zero (c • 1 + Δ).mulVecLin).2 fun x hx => by
    --> x : I → ℝ;  hx : (c • 1 + Δ).mulVecLin x = 0  ⊢ x = 0
    have := nv_sub ((c • 1 + Δ) *ᵥ x) (Δ *ᵥ x)
    --> this : nv ((c • 1 + Δ) *ᵥ x - Δ *ᵥ x) ≤ nv ((c • 1 + Δ) *ᵥ x) + nv (Δ *ᵥ x)
    grw [← sub_mulVec, add_sub_cancel_right, smul_mulVec, one_mulVec, nv_smul, c0, nv_mulVec Δ, h, ← mulVecLin_apply, nv_eq_zero.2 hx] at this
    --> this : c * nv x ≤ 0 + (c - 1) * nv x
    exact nv_eq_zero.1 (by linarith [nv_nonneg x])).exists_right_inv
  --> Y : Matrix I I ℝ;  hY : (c • 1 + Δ) * Y = 1
  refine ⟨Y, ?_, ?_⟩
  --> ⊢ ‖Y‖ ≤ 1
  · have := norm_sub_le ((c • 1 + Δ) * Y) (Δ * Y)
    --> this : ‖(c • 1 + Δ) * Y - Δ * Y‖ ≤ ‖(c • 1 + Δ) * Y‖ + ‖Δ * Y‖
    grw [← sub_mul, hY, l2_opNorm_mul Δ, h] at this
    --> this : ‖(c • 1 + Δ - Δ) * Y‖ ≤ ‖1‖ + (c - 1) * ‖Y‖
    simp [norm_smul, c0] at this; /-> this : c * ‖Y‖ ≤ 1 + (c - 1) * ‖Y‖ -/ linarith
  --> ⊢ V * (Y * U) = P
  rw [← e, mul_assoc, mul_eq_one_comm] at hY
  --> hY : (V + c • (1 - P)) * Y * (U + (1 - P)) = 1
  have e1 : P * (V + c • (1 - P)) = V := by simp [mul_add, mul_sub, hP, hV]
  have e2 : (U + (1 - P)) * P = U := by simp [add_mul, sub_mul, hP, hU]
  have := congrArg (fun X => P * (X * P)) hY
  --> this : P * ((V + c • (1 - P)) * Y * (U + (1 - P)) * P) = P * (1 * P)
  simp only [mul_assoc, e2] at this
  --> this : P * ((V + c • (1 - P)) * (Y * U)) = P * (1 * P)
  simpa only [← mul_assoc, e1, mul_one, hP] using this

lemma gram_two {G} (hG : Sgn G) {X Y : Mxx} {ω p Q θ n b d e} (hY : Y * lg p = Y) (hd : fr (X - Y) ≤ d) (he : fr ((X - Y) * lg p) ≤ e)
    (hω : ∀ a, |ω a| ≤ θ) (hQ : ‖(Q : Mx)‖ ≤ n) {Θ} (hΘ : Θ = dg ω ⊗ₖ Q) (hb : fr (Y * Θᵀ) ≤ b) :
    fr (X * Θᵀ * diagonal G * (X * Θᵀ)ᵀ) ≤ fr (Y * Θᵀ * diagonal G * (Y * Θᵀ)ᵀ) + ((d * (θ * n)) ^ 2 + 2 * b * (e * (θ * n))) := by
  have k {X : Mxx} {d} (h : fr X ≤ d) : fr (X * Θᵀ) ≤ d * (θ * n) := by
    have := (abs_nonneg _).trans (hω 0); have := (fr_nonneg _).trans h
    --> this✝ : 0 ≤ θ;  this : 0 ≤ d
    grw [fr_mul_right, op_tr, h, hΘ, dg, op_kron fun _ => hω _, hQ]
  have c : Commute Θᵀ (lg p) := by simp [commute_iff_eq, hΘ, lg_eq, ← kroneckerMap_transpose, ← mul_kronecker_mul, dg, mul_comm]
  refine gram_pert hG (p := fun a => p a.1) ((c.right_comm Y).trans (by rw [hY])) hb ?_ ?_ <;> rw [← sub_mul]
  --> ⊢ fr ((X - Y) * Θᵀ) ≤ d * (θ * n)
  exacts [k hd, (congrArg fr (c.right_comm _)).trans_le (k he)]

namespace Net
variable (R : Net) {W Wh Wt : T4} {D : ℕ} {ε d e B : ℝ}

def pk (M : Mx) : Mxx := R.k * M * R.kᵀ * diagonal R.G'
def co (W : T4) : Mxx := R.cor W * diagonal R.G'
def z11 (W : T4) : ℝ := (R.pk (dg R.J * mx R.C * dg R.J) * R.co W).trace
def plaq (f : ℝ) (W : T4) : ℝ := (R.co W ^ 4).trace - 2 * (R.pk (dg R.J) * (R.co W * R.co W)).trace + (1 - f) * R.z11 W

lemma cor_tr (h : ∀ a b c d, W a b c d = W d c b a) : (R.cor W)ᵀ = R.cor W := by
  ext a c; simp only [cor, fcf, of_apply, transpose_apply, Fintype.sum_prod_type]; sperm 1 0
  --> a c : I × I;  x✝³ : I;  x✝² : x✝³ ∈ Finset.univ;  x✝¹ : I;  x✝ : x✝¹ ∈ Finset.univ
  --> ⊢ W ↑c.1 ↑x✝³ ↑x✝¹ ↑a.1 * (R.S ↑x✝¹ * R.S ↑x✝³ * (mx (R.F ↑x✝¹) * dg R.J * mx R.C * dg R.J * mx (R.F ↑x✝³)) c.2 a.2) = W ↑a.1 ↑x✝¹ ↑x✝³ ↑c.1 * (R.S ↑x✝³ * R.S ↑x✝¹ * (mx (R.F ↑x✝³) * dg R.J * mx R.C * dg R.J * mx (R.F ↑x✝¹)) a.2 c.2)
  rw [h, ← transpose_apply (_ * mx _), mul_comm (R.S _)]; /-> ⊢ W ↑a.1 ↑x✝¹ ↑x✝³ ↑c.1 * (R.S ↑x✝³ * R.S ↑x✝¹ * …ᵀ a.2 c.2) = … -/ simp only [transpose_mul, F_tr, C_tr, dg, diagonal_transpose, mul_assoc]

lemma trace_sq {X : Mxx} (h : Xᵀ = X) :
    ((X * diagonal R.G') ^ 4).trace = ∑ j, ∑ i, R.G' j * R.G' i * (X * diagonal R.G' * Xᵀ) i j ^ 2 := by
  rw [show (X * diagonal R.G') ^ 4 = (X * diagonal R.G' * Xᵀ)ᵀ * diagonal R.G' * (X * diagonal R.G' * Xᵀ) * diagonal R.G' by
    simp [h, pow_succ, mul_assoc]]
  --> ⊢ ((X * diagonal R.G' * Xᵀ)ᵀ * diagonal R.G' * (X * diagonal R.G' * Xᵀ) * diagonal R.G').trace = …
  generalize X * diagonal R.G' * Xᵀ = Y
  --> Y : Matrix (I × I) (I × I) ℝ
  --> ⊢ (Yᵀ * diagonal R.G' * Y * diagonal R.G').trace = ∑ j, ∑ i, R.G' j * R.G' i * Y i j ^ 2
  simp only [trace, diag, mul_diagonal, mul_apply (N := Y), Finset.sum_mul, transpose_apply]; sperm 0 1; /-> x✝³ : I × I;  x✝² : x✝³ ∈ Finset.univ;  x✝¹ : I × I;  x✝ : x✝¹ ∈ Finset.univ  ⊢ Y x✝¹ x✝³ * R.G' x✝¹ * Y x✝¹ x✝³ * R.G' x✝³ = R.G' x✝³ * R.G' x✝¹ * Y x✝¹ x✝³ ^ 2 -/ ring

lemma box_eq : R.box false false 1 1 = R.z11 R.W ∧ R.box false false 2 1 = (R.pk (dg R.J) * (R.co R.W * R.co R.W)).trace ∧
    R.box false false 2 2 = (R.co R.W ^ 4).trace := by
  have e (n) := R.ket_eq (n := n) fun _ => 1
  --> e : ∀ (n : ℕ) (u : Ix n), (∏ i, 1) * (R.T false n *ᵥ R.ket false false n) u = mps R.G' (fun a => 1 • R.F' a) R.kᵀ R.kᵀ (List.ofFn (mid u)) (u 0) (u (Fin.last (n + 1))) ∧ (∏ i, 1) * R.ket false false n u = mps (fun i => R.J ↑i) (fun a => 1 • mx (R.F ↑a)) (mx R.C) (mx R.C) (List.ofFn (mid u)) (u 0) (u (Fin.last (n + 1)))
  simp only [Finset.prod_const_one, one_mul, one_smul] at e
  --> e : ∀ (n : ℕ) (u : Ix n), … = mps R.G' (fun a => R.F' a) R.kᵀ R.kᵀ (List.ofFn (mid u)) (u 0) (u (Fin.last (n + 1))) ∧ R.ket false false n u = mps (fun i => R.J ↑i) (fun a => mx (R.F ↑a)) (mx R.C) (mx R.C) (List.ofFn (mid u)) (u 0) (u (Fin.last (n + 1)))
  have b2 (n) : R.box false false 2 n = (R.G n * R.T false n *ᵥ R.ket false false n) ⬝ᵥ R.T false n *ᵥ R.ket false false n := by
    rw [box, sq, ← mulVec_mulVec, dotProduct_mulVec, bra_eq, T_symm]
  have s {n} {x y : Ix n → ℝ} (ψ φ : List I → Mx) (h : ∀ u, x u = ψ (.ofFn (mid u)) (u 0) (u (.last _)))
      (k : ∀ u, y u = φ (.ofFn (mid u)) (u 0) (u (.last _))) : (R.G n * x) ⬝ᵥ y =
      ∑ w : Fin n → I, ∑ i : I, ∑ j : I, R.J i * (∏ i, R.S (w i)) * R.J j * ψ (.ofFn w) i j * φ (.ofFn w) i j := by
    rw [← sum_tri]; simp only [dotProduct, Pi.mul_apply, G, prod_tri, pos_mid, pos_last, h, k]; /-> ⊢ ∑ x, (R.sg (pos 0) ↑(x 0) * ∏ x_1, R.sg 1 ↑(x x_1.castSucc.succ)) * R.sg 2 ↑(x (Fin.last (n + 1))) * ψ (List.ofFn (mid x)) (x 0) (x (Fin.last (n + 1))) * φ (List.ofFn (mid x)) (x 0) (x (Fin.last (n + 1))) = ∑ u, (R.J ↑(u 0) * ∏ i, R.S ↑(mid u i)) * R.J ↑(u (Fin.last (n + 1))) * ψ (List.ofFn (mid u)) (u 0) (u (Fin.last (n + 1))) * φ (List.ofFn (mid u)) (u 0) (u (Fin.last (n + 1))) -/ rfl
  have ct := R.cor_tr (W := R.W) fun _ _ _ _ => by rw [R.W2, R.W1, R.W3]
  --> ct : (R.cor R.W)ᵀ = R.cor R.W
  have m0 (a i j) : mps (fun i : I => R.J i) (fun a => mx (R.F a)) (mx R.C) (mx R.C) [a] i j = (R.k * dg R.J * mx R.C) (a, i) j := by
    simp only [mps, chain, ← mul_assoc, C_tr]; /-> ⊢ (((mx R.C * diagonal fun i => R.J ↑i) * mx (R.F ↑a) * diagonal fun i => R.J ↑i) * mx R.C) i j = (R.k * dg R.J * mx R.C) (a, i) j -/ rfl
  have m1 (a i j) : mps R.G' (fun a => R.F' a) R.kᵀ R.kᵀ [a] i j = (R.co R.W * R.k) (a, i) j := by
    simp only [mps, chain, ← Matrix.mul_assoc, co, cor_eq]; /-> ⊢ (R.kᵀ * diagonal R.G' * R.F' a * diagonal R.G' * R.kᵀᵀ) i j = ((stack fun a => R.kᵀ * diagonal R.G' * R.F' a) * diagonal R.G' * R.k) (a, i) j -/ rfl
  have m2 (a b i j) : mps R.G' (fun a => R.F' a) R.kᵀ R.kᵀ [a, b] i j = (R.cor R.W * diagonal R.G' * (R.cor R.W)ᵀ) (a, i) (b, j) := by
    have : (R.F' b)ᵀ = R.F' b := by ext; /-> i✝ j✝ : I × I  ⊢ (R.F' b)ᵀ i✝ j✝ = R.F' b i✝ j✝ -/ simp [F', R.W3, R.F1]
    trans (R.kᵀ * diagonal R.G' * R.F' a * diagonal R.G' * (R.kᵀ * diagonal R.G' * R.F' b)ᵀ) i j
    --> ⊢ … = (R.kᵀ * diagonal R.G' * R.F' a * diagonal R.G' * (R.kᵀ * diagonal R.G' * R.F' b)ᵀ) i j
    · simp only [mps, chain, Matrix.mul_assoc, transpose_mul, diagonal_transpose, this]
    --> ⊢ (R.kᵀ * diagonal R.G' * R.F' a * diagonal R.G' * (R.kᵀ * diagonal R.G' * R.F' b)ᵀ) i j = …
    · rw [cor_eq]; /-> ⊢ … = ((stack fun a => R.kᵀ * diagonal R.G' * R.F' a) * diagonal R.G' * (stack fun a => R.kᵀ * diagonal R.G' * R.F' a)ᵀ) (a, i) (b, j) -/ rfl
  have t (X Y : Matrix (I × I) I ℝ) : ∑ a : I, ∑ i : I, ∑ j : I, R.J i * R.S a * R.J j * X (a, i) j * Y (a, i) j =
      (dg R.J * (Xᵀ * (diagonal R.G' * Y))).trace := by
    simp only [trace, diag, dg, diagonal_mul, mul_apply (M := Xᵀ)]; /-> ⊢ … = ∑ i, R.J ↑i * ∑ x, Xᵀ i x * (R.G' x * Y x i) -/ tn [G']
  rw [b2, b2, box, pow_one, bra_eq, s _ _ (fun u => (e _ u).2) fun u => (e _ u).1]
  --> ⊢ ∑ w, ∑ i, ∑ j, (R.J ↑i * ∏ i, R.S ↑(w i)) * R.J ↑j * mps (fun i => R.J ↑i) (fun a => mx (R.F ↑a)) (mx R.C) (mx R.C) (List.ofFn w) i j * mps R.G' (fun a => R.F' a) R.kᵀ R.kᵀ (List.ofFn w) i j = R.z11 R.W ∧ (R.G 1 * R.T false 1 *ᵥ R.ket false false 1) ⬝ᵥ R.T false 1 *ᵥ R.ket false false 1 = … ∧ (R.G 2 * R.T false 2 *ᵥ R.ket false false 2) ⬝ᵥ R.T false 2 *ᵥ R.ket false false 2 = trace (R.co R.W ^ 4)
  iterate 2 rw [s _ _ (fun u => (e _ u).1) fun u => (e _ u).1]
  --> ⊢ … ∧ ∑ w, ∑ i, ∑ j, (R.J ↑i * ∏ i, R.S ↑(w i)) * R.J ↑j * mps R.G' (fun a => R.F' a) R.kᵀ R.kᵀ (List.ofFn w) i j * mps R.G' (fun a => R.F' a) R.kᵀ R.kᵀ (List.ofFn w) i j = … ∧ ∑ w, ∑ i, ∑ j, (R.J ↑i * ∏ i, R.S ↑(w i)) * R.J ↑j * mps R.G' (fun a => R.F' a) R.kᵀ R.kᵀ (List.ofFn w) i j * mps R.G' (fun a => R.F' a) R.kᵀ R.kᵀ (List.ofFn w) i j = trace (R.co R.W ^ 4)
  simp only [sum_cons, Fintype.sum_unique, List.ofFn_succ, List.ofFn_zero, Fin.cons_zero, Fin.cons_succ, m0, m1, m2,
    Fin.prod_univ_succ, Fin.prod_univ_zero, mul_one, t]
  --> ⊢ (dg R.J * ((R.k * dg R.J * mx R.C)ᵀ * (diagonal R.G' * (R.co R.W * R.k)))).trace = R.z11 R.W ∧ (dg R.J * ((R.co R.W * R.k)ᵀ * (diagonal R.G' * (R.co R.W * R.k)))).trace = … ∧ ∑ x, ∑ x_1, ∑ x_2, ∑ x_3, R.J ↑x_2 * (R.S ↑x * R.S ↑x_1) * R.J ↑x_3 * (R.cor R.W * diagonal R.G' * (R.cor R.W)ᵀ) (x, x_2) (x_1, x_3) * (R.cor R.W * diagonal R.G' * (R.cor R.W)ᵀ) (x, x_2) (x_1, x_3) = trace (R.co R.W ^ 4)
  refine ⟨?_, ?_, by rw [co, R.trace_sq ct]; generalize _ * (R.cor R.W)ᵀ = Y; tn [G', sq]⟩ <;>
    simp only [z11, pk, co, transpose_mul, ct, C_tr, dg, diagonal_transpose, Matrix.mul_assoc, trace_mul_comm R.k]

lemma cor_sub : R.cor (W - Wh) = R.cor W - R.cor Wh := by ext; /-> i✝ j✝ : I × I  ⊢ R.cor (W - Wh) i✝ j✝ = (R.cor W - R.cor Wh) i✝ j✝ -/ simp [cor, sub_mul]
lemma cor_lg (p q) : lg p * R.cor W * lg q = R.cor fun a b c d => p a * W a b c d * q d := by
  ext; simp only [lg, mul_diagonal, diagonal_mul]; /-> i✝ j✝ : I × I  ⊢ p ↑i✝.1 * R.cor W i✝ j✝ * q ↑j✝.1 = R.cor (fun a b c d => p a * W a b c d * q d) i✝ j✝ -/ tn [cor]

lemma cor_le {Λ Λ' : ℕ → ℝ} (h : ∀ a, 1 ≤ Λ a * Λ' a) (W) :
    fr (R.cor W) ≤ f4 (fun a b c d => Λ b * Λ c * W a b c d) * fr (dg Λ' ⊗ₖ dg Λ' * R.fcf) := by
  rw [f4, ← sq_le_sq₀ (by positivity) (by positivity), mul_pow, nv_sq, fr_sq, fr_sq]
  --> ⊢ ∑ i, ∑ j, R.cor W i j ^ 2 ≤ (∑ i, (Λ ↑i.2.1 * Λ ↑i.2.2.1 * W ↑i.1 ↑i.2.1 ↑i.2.2.1 ↑i.2.2.2) ^ 2) * ∑ i, ∑ j, … i j ^ 2
  trans ∑ a : I × I, ∑ c : I × I, (∑ b : I × I, (Λ b.2 * Λ b.1 * W a.1 b.2 b.1 c.1) ^ 2) * ∑ b, (Λ' b.1 * Λ' b.2 * R.fcf b (a.2, c.2)) ^ 2
  --> ⊢ ∑ i, ∑ j, R.cor W i j ^ 2 ≤ ∑ a, ∑ c, (∑ b, (Λ ↑b.2 * Λ ↑b.1 * W ↑a.1 ↑b.2 ↑b.1 ↑c.1) ^ 2) * ∑ b, (Λ' ↑b.1 * Λ' ↑b.2 * R.fcf b (a.2, c.2)) ^ 2
  · gcongr
    --> i : I × I;  a✝¹ : i ∈ Finset.univ;  j : I × I;  a✝ : j ∈ Finset.univ
    --> ⊢ R.cor W i j ^ 2 ≤ (∑ b, (Λ ↑b.2 * Λ ↑b.1 * W ↑i.1 ↑b.2 ↑b.1 ↑j.1) ^ 2) * ∑ b, (Λ' ↑b.1 * Λ' ↑b.2 * R.fcf b (i.2, j.2)) ^ 2
    refine Finset.sum_sq_le_sum_mul_sum_of_sq_le_mul _ (fun _ _ => sq_nonneg _) (fun _ _ => sq_nonneg _) fun b _ => ?_
    --> b : I × I;  x✝ : b ∈ Finset.univ  ⊢ (W ↑i.1 ↑b.2 ↑b.1 ↑j.1 * R.fcf b (i.2, j.2)) ^ 2 ≤ … * …
    exact (le_mul_of_one_le_right (sq_nonneg _) (one_le_pow₀ (n := 2) (one_le_mul_of_one_le_of_one_le (h b.1) (h b.2)))).trans_eq (by ring)
  --> ⊢ ∑ a, ∑ c, (∑ b, (Λ ↑b.2 * Λ ↑b.1 * W ↑a.1 ↑b.2 ↑b.1 ↑c.1) ^ 2) * ∑ b, (Λ' ↑b.1 * Λ' ↑b.2 * R.fcf b (a.2, c.2)) ^ 2 ≤ …
  apply le_of_eq; simp only [dg, diagonal_kronecker_diagonal, diagonal_mul]; /-> ⊢ … = … * ∑ x, ∑ x_1, (Λ' ↑x.1 * Λ' ↑x.2 * R.fcf x x_1) ^ 2 -/ tn

lemma cor_le' (W) : fr (R.cor W) ≤ f4 W * fr R.fcf := by simpa [dg] using R.cor_le (Λ := 1) (Λ' := 1) (by simp) W

def E (M : Mx) (W : T4) : Mxx := R.cor W - R.k * M * R.kᵀ
def r1 (M : Mx) (W : T4) := R.E M W * diagonal R.G' * R.k - R.k * (1 - M * mx R.C) * dg R.J * mx R.C

lemma co_sub (M W) : R.co W - R.pk M = R.E M W * diagonal R.G' := (sub_mul ..).symm

structure Crude (Wh Wt : T4) (D : ℕ) (ε d e B : ℝ) : Prop where
  F : ∀ a, D ≤ a → mx (R.F a) = 0
  supp : ∀ a b c d, D ≤ a ∨ D ≤ d → Wt a b c d = 0
  symm : ∀ a b c d, Wt a b c d = Wt d c b a
  hε : fr (R.cor R.W - R.cor Wh) ≤ ε
  hd : fr (R.cor Wh - R.cor Wt) + ε ≤ d
  he : fr (lg (lo D) * (R.cor Wh - R.cor Wt) * lg (lo D)) + ε ≤ e
  hB : fr (R.cor Wt) + d ≤ B
  k : fr R.k ≤ B
  C : fr (mx R.C) ≤ B

namespace Crude
variable {R} (h : R.Crude Wh Wt D ε d e B)
include h

lemma ε0 : 0 ≤ ε := (fr_nonneg _).trans h.hε
lemma B0 : 0 ≤ B := (fr_nonneg _).trans h.k

lemma close (k : fr (R.cor W - R.cor Wh) ≤ ε) {M b} (hb : fr (R.E M Wt) ≤ b) : Close (lg (lo D)) (R.E M W) (R.E M Wt) b d e := by
  have e1 : lg (lo D) * R.k = R.k := by ext; /-> i✝ : I × I;  j✝ : I  ⊢ (lg (lo D) * R.k) i✝ j✝ = R.k i✝ j✝ -/ simp +contextual [lg, lo, Net.k, stack, h.F]
  have e2 : R.kᵀ * lg (lo D) = R.kᵀ := by simpa [lg] using congrArg transpose e1
  refine ⟨?_, ?_, hb, ?_, ?_⟩
  --> ⊢ lg (lo D) * R.E M Wt = R.E M Wt
  · simp only [E, mul_sub, ← Matrix.mul_assoc, e1]; ext; /-> i✝ j✝ : I × I  ⊢ (lg (lo D) * R.cor Wt - R.k * M * R.kᵀ) i✝ j✝ = (R.cor Wt - R.k * M * R.kᵀ) i✝ j✝ -/ simp +contextual [lg, lo, cor, h.supp]
  --> ⊢ R.E M Wt * lg (lo D) = R.E M Wt
  · simp only [E, sub_mul, Matrix.mul_assoc, e2]; ext; /-> i✝ j✝ : I × I  ⊢ (R.cor Wt * lg (lo D) - R.k * (M * R.kᵀ)) i✝ j✝ = (R.cor Wt - R.k * (M * R.kᵀ)) i✝ j✝ -/ simp +contextual [lg, lo, cor, h.supp]
  --> ⊢ fr (R.E M W - R.E M Wt) ≤ d
  · grw [← h.hd, ← k, ← fr_add]; /-> ⊢ fr (R.E M W - R.E M Wt) ≤ fr (R.cor Wh - R.cor Wt + (R.cor W - R.cor Wh)) -/ simp [E]
  --> ⊢ fr (lg (lo D) * (R.E M W - R.E M Wt) * lg (lo D)) ≤ e
  grw [← h.he, ← show fr (lg (lo D) * (R.cor W - R.cor Wh) * lg (lo D)) ≤ ε by grw [fr_mul_right, fr_mul_left, op_lo, op_lo, k]; simp, ← fr_add]
  --> ⊢ … ≤ fr (lg (lo D) * (R.cor Wh - R.cor Wt) * lg (lo D) + lg (lo D) * (R.cor W - R.cor Wh) * lg (lo D))
  simp [E, ← add_mul, ← mul_add]

lemma pk {M c} (hM : ‖M‖ ≤ c) : fr (R.pk M) ≤ B * c * B := by
  have := h.B0
  --> this : 0 ≤ B
  grw [Net.pk, R.hG'.fr_right, fr_mul, fr_mul_right, h.k, fr_tr, h.k, hM]

lemma pkC : fr (R.pk (dg R.J * mx R.C * dg R.J)) ≤ B * B * B :=
  h.pk (by grw [op_le_fr, dg, Sgn.fr_right fun _ => R.hJ _, Sgn.fr_left fun _ => R.hJ _, h.C])

lemma plaq {f} (hf : |f| ≤ 1) : |R.plaq f R.W - R.plaq f Wh| ≤ 10 * B ^ 3 * ε := by
  have h1 : fr (R.co R.W - R.co Wh) ≤ ε := by grw [co, co, ← sub_mul, R.hG'.fr_right, h.hε]
  have h2 : fr (R.co Wh) ≤ B - ε := by rw [co, R.hG'.fr_right]; /-> ⊢ fr (R.cor Wh) ≤ B - ε -/ linarith [fr_le_add (R.cor Wh) (R.cor Wt), h.hd, h.hB]
  have c : Close 1 (R.co R.W) (R.co Wh) _ _ ε := ⟨one_mul _, mul_one _, h2, h1, by rwa [one_mul, mul_one]⟩
  --> c : Close 1 (R.co R.W) (R.co Wh) (B - ε) ε ε
  have e (a b c a' b' c' : ℝ) : a - 2 * b + (1 - f) * c - (a' - 2 * b' + (1 - f) * c') = (a - a') + -2 * (b - b') + (1 - f) * (c - c') := by ring
  simp only [Net.plaq, z11, e, ← trace_sub (R.pk _ * _), ← mul_sub]
  --> ⊢ |trace (R.co R.W ^ 4) - trace (R.co Wh ^ 4) + -2 * (R.pk (dg R.J) * (R.co R.W * R.co R.W - R.co Wh * R.co Wh)).trace + (1 - f) * (R.pk (dg R.J * mx R.C * dg R.J) * (R.co R.W - R.co Wh)).trace| ≤ 10 * B ^ 3 * ε
  grw [abs_add_three, abs_mul, abs_mul, trace_four h2 h1, abs_sub, hf, trace_le_mul h.pkC h1,
    trace_le_mul (h.pk (M := dg R.J) (Sgn.op fun _ => R.hJ _)) (c.mul c).hd]
  --> ⊢ 4 * ε * (B - ε + ε) ^ 3 + |(-2)| * (B * 1 * B * (ε * ε + (B - ε) * ε + ε * (B - ε))) + (|1| + 1) * (B * B * B * ε) ≤ 10 * B ^ 3 * ε
  norm_num; /-> ⊢ 4 * ε * B ^ 3 + 2 * (B * B * (ε * ε + (B - ε) * ε + ε * (B - ε))) + 2 * (B * B * B * ε) ≤ 10 * B ^ 3 * ε -/ linarith only [sq_nonneg (B * ε)]

variable {M : Mx} {b : ℝ}

lemma box11 (hb : fr (R.E M Wt) ≤ b) (hz : |(R.pk (dg R.J * mx R.C * dg R.J) * R.pk M).trace - 1.025| + B * B * B * (b + d) ≤ 0.024) :
    1.001 ≤ R.box false false 1 1 ∧ R.box false false 1 1 ≤ 1.05 := by
  have := trace_le_mul h.pkC (y := R.co R.W - R.pk M) (e := b + d) (by grw [co_sub, R.hG'.fr_right, fr_le_add _ (R.E M Wt), (h.close h.hε hb).hd, hb])
  --> this : |(R.pk (dg R.J * mx R.C * dg R.J) * (R.co R.W - R.pk M)).trace| ≤ B * B * B * (b + d)
  simp only [R.box_eq.1, z11, mul_sub, trace_sub, ← le_sub_iff_add_le, abs_le] at this hz ⊢
  --> this : -(B * B * B * (b + d)) ≤ (R.pk (dg R.J * mx R.C * dg R.J) * R.co R.W).trace - (R.pk (dg R.J * mx R.C * dg R.J) * R.pk M).trace ∧ (R.pk (dg R.J * mx R.C * dg R.J) * R.co R.W).trace - (R.pk (dg R.J * mx R.C * dg R.J) * R.pk M).trace ≤ B * B * B * (b + d)
  --> hz : -(24e-3 - B * B * B * (b + d)) ≤ … ∧ (R.pk (dg R.J * mx R.C * dg R.J) * R.pk M).trace - 1.025 ≤ 24e-3 - B * B * B * (b + d)
  --> ⊢ 1.001 ≤ (R.pk (dg R.J * mx R.C * dg R.J) * R.co R.W).trace ∧ (R.pk (dg R.J * mx R.C * dg R.J) * R.co R.W).trace ≤ 1.05
  constructor <;> linarith

lemma box22 {f μ r σ} (hb : fr (R.E M Wt) ≤ b) (hf : |f| ≤ 1) (hM : Mᵀ = M) (hμ : ∀ i, μ i ≤ 1) (hr : rem μ (R.E M Wt) ^ 2 ≤ r)
    (hσ : |R.plaq f Wh - ((R.co Wh - R.pk M) ^ 4).trace + probed R.G' μ (R.E M Wt * diagonal R.G' * (R.E M Wt)ᵀ)| +
      r + 4 * b ^ 3 * e + 6 * (d * (b + d)) ^ 2 + 10 * B ^ 3 * ε ≤ σ) :
    |R.box false false 2 2 - 2 * R.box false false 2 1 + (1 - f) * R.box false false 1 1| ≤ σ := by
  have h1 := h.plaq hf
  --> h1 : |R.plaq f R.W - R.plaq f Wh| ≤ 10 * B ^ 3 * ε
  have h2 := mask_le R.hG' R.hG' hμ (R.E M Wt)
  --> h2 : |∑ j, ∑ i, R.G' j * R.G' i * (R.E M Wt * diagonal R.G' * (R.E M Wt)ᵀ) i j ^ 2 - probed R.G' μ (R.E M Wt * diagonal R.G' * (R.E M Wt)ᵀ)| ≤ rem μ (R.E M Wt) ^ 2
  have c := h.close (W := Wh) (by simp [fr, h.ε0]) hb
  --> c : Close (lg (lo D)) (R.E M Wh) (R.E M Wt) b d e
  replace c : Close (lg (lo D)) (R.E M Wh * diagonal R.G') (R.E M Wt * diagonal R.G') b d e := by
    have e (X : Mxx) : X * diagonal R.G' * lg (lo D) = X * lg (lo D) * diagonal R.G' := (commute_diagonal ..).right_comm X
    --> ⊢ Close (lg (lo D)) (R.E M Wh * diagonal R.G') (R.E M Wt * diagonal R.G') b d e✝
    constructor <;> simp only [← sub_mul, ← mul_assoc, e, R.hG'.fr_right, c.l, c.r, c.hB, c.hd, c.he]
  have h3 := (c.mul c).trace (c.mul c)
  grw [← sq d, ← sq b, op_lo, op_lo] at h3
  --> h3 : |(R.E M Wh * diagonal R.G' * (R.E M Wh * diagonal R.G') * (R.E M Wh * diagonal R.G' * (R.E M Wh * diagonal R.G'))).trace - (R.E M Wt * diagonal R.G' * (R.E M Wt * diagonal R.G') * (R.E M Wt * diagonal R.G' * (R.E M Wt * diagonal R.G'))).trace| ≤ (d ^ 2 + b * d + d * b) * (d ^ 2 + b * d + d * b) + b ^ 2 * (1 * d ^ 2 * 1 + b * e + e * b) + b ^ 2 * (1 * d ^ 2 * 1 + b * e + e * b)
  rw [← R.trace_sq (by simp [E, R.cor_tr h.symm, hM, Matrix.mul_assoc])] at h2
  --> h2 : |trace ((R.E M Wt * diagonal R.G') ^ 4) - …| ≤ rem μ (R.E M Wt) ^ 2
  rw [Net.plaq] at h1
  --> h1 : |trace (R.co R.W ^ 4) - 2 * (R.pk (dg R.J) * (R.co R.W * R.co R.W)).trace + (1 - f) * R.z11 R.W - R.plaq f Wh| ≤ 10 * B ^ 3 * ε
  simp only [R.box_eq, co_sub, ← sq, pow_mul _ 2 2, ← le_sub_iff_add_le, abs_le] at h1 h2 h3 hσ ⊢
  --> h1 : -(10 * B ^ 3 * ε) ≤ trace ((R.co R.W ^ 2) ^ 2) - 2 * (R.pk (dg R.J) * R.co R.W ^ 2).trace + (1 - f) * R.z11 R.W - R.plaq f Wh ∧ trace ((R.co R.W ^ 2) ^ 2) - 2 * (R.pk (dg R.J) * R.co R.W ^ 2).trace + (1 - f) * R.z11 R.W - R.plaq f Wh ≤ 10 * B ^ 3 * ε
  --> h2 : -rem μ (R.E M Wt) ^ 2 ≤ (((R.E M Wt * diagonal R.G') ^ 2) ^ 2).trace - … ∧ (((R.E M Wt * diagonal R.G') ^ 2) ^ 2).trace - probed R.G' μ (R.E M Wt * diagonal R.G' * (R.E M Wt)ᵀ) ≤ rem μ (R.E M Wt) ^ 2
  --> h3 : -((d ^ 2 + b * d + d * b) ^ 2 + … + …) ≤ (((R.E M Wh * diagonal R.G') ^ 2) ^ 2).trace - (((R.E M Wt * diagonal R.G') ^ 2) ^ 2).trace ∧ (((R.E M Wh * diagonal R.G') ^ 2) ^ 2).trace - (((R.E M Wt * diagonal R.G') ^ 2) ^ 2).trace ≤ (d ^ 2 + b * d + d * b) ^ 2 + b ^ 2 * (1 * d ^ 2 * 1 + b * e + e * b) + b ^ 2 * (1 * d ^ 2 * 1 + b * e + e * b)
  --> hσ : -(σ - 10 * B ^ 3 * ε - 6 * (d * (b + d)) ^ 2 - 4 * b ^ 3 * e - r) ≤ R.plaq f Wh - trace (((R.E M Wh * diagonal R.G') ^ 2) ^ 2) + … ∧ R.plaq f Wh - trace (((R.E M Wh * diagonal R.G') ^ 2) ^ 2) ≤ σ - 10 * B ^ 3 * ε - 6 * (d * (b + d)) ^ 2 - 4 * b ^ 3 * e - r - probed R.G' μ (R.E M Wt * diagonal R.G' * (R.E M Wt)ᵀ)
  --> ⊢ -σ ≤ trace ((R.co R.W ^ 2) ^ 2) - 2 * (R.pk (dg R.J) * R.co R.W ^ 2).trace + (1 - f) * R.z11 R.W ∧ trace ((R.co R.W ^ 2) ^ 2) - 2 * (R.pk (dg R.J) * R.co R.W ^ 2).trace ≤ σ - (1 - f) * R.z11 R.W
  have := mul_nonneg ((fr_nonneg _).trans hb) (pow_nonneg ((fr_nonneg _).trans c.hd) 3)
  --> this : 0 ≤ b * d ^ 3
  constructor <;> linarith [sq_nonneg (d ^ 2)]

theorem fock {ω K w₁ w n n' z z' θ b' be Φ T μ L L'} {s ν N Y : Mx} (H : R.Mid (fun a => ω a.val) K) (hY : ‖Y‖ ≤ 1)
    (hP : ∀ X, X = mx R.C ∨ (∃ a, X = mx (R.F a)) → dg R.J * (mx R.A)ᵀ * (Y * (s * ν)) * X = X)
    (hR : ∀ x, ∑ i, ((bw w₁ ν * R.k * N) *ᵥ x) i ^ 2 + ∑ i, (s *ᵥ x) i ^ 2 ≤ ∑ i, x i ^ 2)
    (hw : ∀ a i, (0 < w₁ a i ∧ R.Ω a ^ 2 * (w₁ a i ^ 2 + w a i ^ 2) ≤ (w₁ a i * w a i) ^ 2) ∧ |w a i| ≤ z ∧ (D ≤ a → |w a i| ≤ z'))
    (hω : ∀ a, |ω a| ≤ θ) (hn : ‖ν‖ ≤ n) (hn' : ‖s * ν‖ ≤ n') (hμ : ∀ i, μ i ≤ 1)
    (hL : L = bw w ν * R.E (N * ν) Wt) (hL' : L' = L * (dg ω ⊗ₖ (s * ν))ᵀ) (T0 : 0 ≤ T) {μ'} (hμ' : ∀ i, μ' i ≤ 1)
    (hT : fr (R.res0 ν * sᵀ) ^ 2 + fr (bw w ν * R.r1 (N * ν) Wh * νᵀ) ^ 2 + probed 1 μ (L * diagonal R.G' * Lᵀ) +
      probed 1 μ' (L' * L'ᵀ) + rem μ L ^ 2 + rem μ' L' ^ 2 ≤ T ^ 2)
    (hb : fr L ≤ b) (hb' : fr L' ≤ b') (he : fr (bw w ν * R.k * (1 - N * ν * mx R.C)) ≤ be)
    (hΦ : 1.01 * (T + z * n * (ε * B) * n + ((z * n * d) ^ 2 + 2 * b * (z * n * e + z' * n * d)) +
      ((z * n * d * (θ * n')) ^ 2 + 2 * b' * ((z * n * e + z' * n * d) * (θ * n')))) ^ 2 + 101 * (K * be ^ 2) ^ 2 ≤ Φ ^ 2) : R.Fock Φ := by
  have eB (w : T2) : diagonal (fun a : I × I => w a.1 a.2 / R.Ω a.1) * dg R.Ω ⊗ₖ ν = bw w ν := by simp [← bw_eq, bw, ← mul_assoc, (R.hΩ _).ne']
  refine H.fock (Γ := dg R.Ω ⊗ₖ ν * R.k * N) (.of (d := fun a => w₁ a.1 a.2 / R.Ω a.1) (t := fun a => w a.1 a.2 / R.Ω a.1)
    (by simpa only [← eB, ← mulVec_mulVec, mulVec_diagonal] using hR) fun a => ?_) hY hP ?_
  --> a : I × I
  --> ⊢ w₁ ↑a.1 ↑a.2 / R.Ω ↑a.1 ≠ 0 ∧ (w₁ ↑a.1 ↑a.2 / R.Ω ↑a.1) ^ 2 + (w ↑a.1 ↑a.2 / R.Ω ↑a.1) ^ 2 ≤ (w₁ ↑a.1 ↑a.2 / R.Ω ↑a.1 * (w ↑a.1 ↑a.2 / R.Ω ↑a.1)) ^ 2
  · obtain ⟨h1, h2⟩ := (hw a.1 a.2).1
    --> h1 : 0 < w₁ ↑a.1 ↑a.2
    --> h2 : R.Ω ↑a.1 ^ 2 * (w₁ ↑a.1 ↑a.2 ^ 2 + w ↑a.1 ↑a.2 ^ 2) ≤ (w₁ ↑a.1 ↑a.2 * w ↑a.1 ↑a.2) ^ 2
    have := R.hΩ a.1
    --> this : 0 < R.Ω ↑a.1
    exact ⟨by positivity, by field_simp; /-> ⊢ R.Ω ↑a.1 ^ 2 * (w₁ ↑a.1 ↑a.2 ^ 2 + w ↑a.1 ↑a.2 ^ 2) ≤ w₁ ↑a.1 ↑a.2 ^ 2 * w ↑a.1 ↑a.2 ^ 2 -/ linarith only [h2]⟩
  replace eB := eB w
  --> eB : (diagonal fun a => w ↑a.1 ↑a.2 / R.Ω ↑a.1) * kroneckerMap (fun x1 x2 => x1 * x2) (dg R.Ω) ν = bw w ν
  --> ⊢ (long)
  generalize diagonal (fun a : I × I => w a.1 a.2 / R.Ω a.1) = Z at eB ⊢
  --> Z : Matrix (I × I) (I × I) ℝ;  eB : Z * kroneckerMap (fun x1 x2 => x1 * x2) (dg R.Ω) ν = bw w ν
  --> ⊢ (long)
  have e1 : Z * R.lam ν (dg R.Ω ⊗ₖ ν * R.k * N) R.W = bw w ν * R.E (N * ν) R.W := by simp [← eB, lam, E, mul_sub, Matrix.mul_assoc]
  have e2 : Z * R.eps ν (dg R.Ω ⊗ₖ ν * R.k * N) = bw w ν * R.k * (1 - N * ν * mx R.C) := by simp [← eB, eps, Matrix.mul_sub, Matrix.mul_assoc]
  have e3 : Z * R.res1 ν (dg R.Ω ⊗ₖ ν * R.k * N) R.W = bw w ν * R.r1 (N * ν) Wh * νᵀ + bw w ν * ((R.cor R.W - R.cor Wh) * diagonal R.G' * R.k) * νᵀ := by
    simp only [res1, ← Matrix.mul_assoc, Matrix.mul_sub, e1, e2]
    --> ⊢ (bw w ν * R.E (N * ν) R.W * diagonal R.G' * R.k - (bw w ν * R.k * 1 - bw w ν * R.k * N * ν * mx R.C) * dg R.J * mx R.C) * νᵀ = bw w ν * R.r1 (N * ν) Wh * νᵀ + (bw w ν * R.cor R.W - bw w ν * R.cor Wh) * diagonal R.G' * R.k * νᵀ
    simp only [r1, E, Matrix.mul_sub, Matrix.sub_mul, Matrix.mul_assoc]; abel
  have c := h.close h.hε (M := N * ν) le_rfl
  --> c : Close (lg (lo D)) (R.E (N * ν) R.W) (R.E (N * ν) Wt) (fr (R.E (N * ν) Wt)) d e  ⊢ (long)
  have oB := op_bw (fun a i => (hw a i).2.1) hn
  --> oB : ‖bw w ν‖ ≤ z * n  ⊢ (long)
  have B0 := h.B0; have ε0 := h.ε0; have z0 := (norm_nonneg _).trans oB; have d0 := (fr_nonneg _).trans c.hd
  --> B0 : 0 ≤ B;  ε0 : 0 ≤ ε;  z0 : 0 ≤ z * n;  d0 : 0 ≤ d  ⊢ (long)
  have z1 := (abs_nonneg _).trans ((hw D 0).2.2 le_rfl)
  --> z1 : 0 ≤ z'  ⊢ (long)
  have g0 : L * lg (lo D) = L := by rw [hL, mul_assoc, c.r]
  have g1 : fr (bw w ν * R.E (N * ν) R.W - L) ≤ z * n * d := by grw [hL, ← mul_sub, fr_mul_left, oB, c.hd]
  have g2 : fr ((bw w ν * R.E (N * ν) R.W - L) * lg (lo D)) ≤ z * n * e + z' * n * d := by
    grw [← c.he, ← oB, ← op_bw (w := fun a i => w a i * (1 - lo D a)) (c := z') (fun a i => by
      --> a i : ℕ  ⊢ |w a i * (1 - lo D a)| ≤ z'
      unfold lo; split_ifs with e; simpa; simpa using (hw a i).2.2 (not_lt.1 e)) hn, ← c.hd,
      ← (fr_mul_right (_ - _) _).trans (mul_le_of_le_one_right (fr_nonneg _) op_lo), ← fr_mul_left, ← fr_mul_left, ← fr_add, ← bw_lg,
      show lg (fun a => 1 - lo D a) = 1 - lg (lo D) from (diagonal_sub ..).symm, hL]
    --> ⊢ fr ((bw w ν * R.E (N * ν) R.W - bw w ν * R.E (N * ν) Wt) * lg (lo D)) ≤ fr (bw w ν * (lg (lo D) * (R.E (N * ν) R.W - R.E (N * ν) Wt) * lg (lo D)) + bw w ν * (1 - lg (lo D)) * ((R.E (N * ν) R.W - R.E (N * ν) Wt) * lg (lo ?m.1845)))
    exact (congrArg fr (by noncomm_ring)).le
  have h1 := gram_two R.hG' g0 g1 g2 (ω := 1) (θ := 1) (by simp) norm_one.le (Θ := 1) (by simp [dg]) (b := b) (by simpa)
  --> h1 : fr (bw w ν * R.E (N * ν) R.W * 1ᵀ * diagonal R.G' * (bw w ν * R.E (N * ν) R.W * 1ᵀ)ᵀ) ≤ fr (L * 1ᵀ * diagonal R.G' * (L * 1ᵀ)ᵀ) + ((z * n * d * (1 * 1)) ^ 2 + 2 * b * ((z * n * e + z' * n * d) * (1 * 1)))
  --> ⊢ (long)
  have h2 := gram_two .one g0 g1 g2 hω hn' rfl (hL' ▸ hb')
  have m {G μ} (hG : Sgn G) (hμ : ∀ i, μ i ≤ 1) (L : Mxx) : fr (L * diagonal G * Lᵀ) ^ 2 ≤ probed 1 μ (L * diagonal G * Lᵀ) + rem μ L ^ 2 := by
    grw [← mask_le (s := 1) .one hG hμ L, ← le_abs_self, fr_sq, Finset.sum_comm]; /-> ⊢ ∑ y, ∑ x, (L * diagonal G * Lᵀ) x y ^ 2 ≤ probed 1 μ (L * diagonal G * Lᵀ) + (∑ j, ∑ i, 1 j * 1 i * (L * diagonal G * Lᵀ) i j ^ 2 - probed 1 μ (L * diagonal G * Lᵀ)) -/ simp
  have m1 := m R.hG' hμ L
  --> m1 : fr (L * diagonal R.G' * Lᵀ) ^ 2 ≤ probed 1 μ (L * diagonal R.G' * Lᵀ) + rem μ L ^ 2  ⊢ (long)
  have m2 := m .one hμ' L'
  --> m2 : fr ((L' * diagonal fun x => 1) * L'ᵀ) ^ 2 ≤ probed 1 μ' ((L' * diagonal fun x => 1) * L'ᵀ) + rem μ' L' ^ 2
  --> ⊢ (long)
  simp only [transpose_one, mul_one, diagonal_one, ← hL'] at h1 h2 m2
  --> h1 : fr (bw w ν * R.E (N * ν) R.W * diagonal R.G' * (bw w ν * R.E (N * ν) R.W)ᵀ) ≤ fr (L * diagonal R.G' * Lᵀ) + ((z * n * d) ^ 2 + 2 * b * (z * n * e + z' * n * d))
  --> h2 : fr (bw w ν * R.E (N * ν) R.W * (kroneckerMap (fun x1 x2 => x1 * x2) (dg ω) (s * ν))ᵀ * (bw w ν * R.E (N * ν) R.W * (kroneckerMap (fun x1 x2 => x1 * x2) (dg ω) (s * ν))ᵀ)ᵀ) ≤ fr (L' * L'ᵀ) + ((z * n * d * (θ * n')) ^ 2 + 2 * b' * ((z * n * e + z' * n * d) * (θ * n')))
  --> m2 : fr (L' * L'ᵀ) ^ 2 ≤ probed 1 μ' (L' * L'ᵀ) + rem μ' L' ^ 2  ⊢ (long)
  grw [← hΦ, e1, e2, e3, h1, ← dg, h2, he, fr_add, fr_mul_right (_ * (_ * R.k)), op_tr, fr_mul_left _ (_ * R.k), fr_mul _ R.k, R.hG'.fr_right, h.hε, h.k, oB, hn]
  have l {a b c d p q r x y : ℝ} (h : a ^ 2 + b ^ 2 + c ^ 2 + d ^ 2 ≤ T ^ 2) (e : x = y) (hp : 0 ≤ p) (hq : 0 ≤ q) (hr : 0 ≤ r) :
      a ^ 2 + (b + p) ^ 2 + 1.01 * ((c + q) ^ 2 + (d + r) ^ 2) + x ≤ 1.01 * (T + p + q + r) ^ 2 + y := by
    have hb : b ≤ T := le_of_sq_le_sq (by nlinarith only [h]) T0
    have hc : c ≤ T := le_of_sq_le_sq (by nlinarith only [h]) T0
    have hd : d ≤ T := le_of_sq_le_sq (by nlinarith only [h]) T0
    rw [e]; /-> ⊢ a ^ 2 + (b + p) ^ 2 + 1.01 * ((c + q) ^ 2 + (d + r) ^ 2) + y ≤ 1.01 * (T + p + q + r) ^ 2 + y -/ nlinarith only [h, hp, hq, hr, hb, hc, hd, sq_nonneg (b + p)]
  have := (norm_nonneg _).trans hn; have := (norm_nonneg _).trans hn'; have := (abs_nonneg _).trans (hω 0)
  --> this✝¹ : 0 ≤ n;  this✝ : 0 ≤ n';  this : 0 ≤ θ  ⊢ (long)
  have := (fr_nonneg _).trans hb; have := (fr_nonneg _).trans hb'; have := (fr_nonneg _).trans c.he
  --> this✝¹ : 0 ≤ b;  this✝ : 0 ≤ b';  this : 0 ≤ e  ⊢ (long)
  refine l (by linarith only [m1, m2, hT]) (by ring) ?_ ?_ ?_ <;> positivity

end Crude
end Net
end Mem

end
end

section -- M.Ent




/-! Matrices on the bond, and their products with the probes. -/
noncomputable section
namespace Mem
open Finset (range mem_range)
open Numerics Matrix

section
variable [hF : Fact Facts]

lemma wL_min (n a) : wL n (min a (2 * nV)) = wL n a := by simp [wL]

lemma weights (a) : 0 < wL 0 a ∧ 1 ≤ wL 2 a * wL 3 a ∧ 1 ≤ wL 3 a := by simpa only [wL_min] using hF.out.weights (min a (2 * nV)) (by omega)

@[simps -fullyApplied] def net : Net where
  S := sgS
  J := sgJ
  Ω a := (wL 0 a)⁻¹
  W := vtx nN0 (cut (2 * nD1) vv1)
  F := tF
  C := tC
  A := tA
  hS _ := by unfold sgS; /-> ⊢ ((if lj x✝ ≤ ll x✝ then 1 else -1) * if lj x✝ ≤ ll x✝ then 1 else -1) = 1 -/ split_ifs <;> simp
  hJ _ := by unfold sgJ; /-> ⊢ ((if x✝ = 0 ∨ jw x✝ = 0 then 1 else -1) * if x✝ = 0 ∨ jw x✝ = 0 then 1 else -1) = 1 -/ split_ifs <;> simp
  S0 := if_pos hF.out.letters.2.2.1
  J0 := rfl
  hΩ a := inv_pos.2 (weights a).1
  W0 _ _ _ _ h := if_neg (by omega)
  W1 := vtx_1 _ _
  W2 _ _ _ _ := by rw [vtx_2, vtx_1, vtx_3, vtx_2]
  F0 _ _ _ h := if_neg (by omega)
  F1 a i j := by simp only [tF, max_comm i, min_comm i, add_right_comm a i]
  C0 _ _ h := if_neg (by simp [inB, h])
  C1 i j := by simp only [tC, max_comm i, min_comm i, show inB i j = inB j i by grind [inB]]

end

def LinG (o s : ℕ) : Gen (I → ℝ) := ⟨2800, fun e t => if t.val = 2 * e + o then 1 else 0, fun e ω => Mac.xpw ω s e⟩
def TrG : Gen ℝ := ⟨5600, fun e => if e = 2800 then 1 else 0, fun e ω => ω.xp ^ e * ω.xm ^ 2800⟩
abbrev Lin (o s : ℕ) := Sp (LinG (o % 2) s)
abbrev Tr := Sp TrG

variable {h h' : ℕ × ℕ} {o o' n : ℕ}

lemma Sp.pair {x y z w} (H : Lin o 0 h x z) (K : Lin o 1 h' y w) : Tr (h + h' + (0, 24)) (x ⬝ᵥ y) fun ω => z ω * w ω := by
  refine (K.bind 12 (by simp [LinG]) (dotProductBilin ℝ ℝ x) fun t (ht : t < 2800) => (H.bind 12 (by simp [LinG]) ((dotProductBilin ℝ ℝ).flip ((LinG (o % 2) 1).r t))
    fun u (hu : u < 2800) => (Sp.gen (h := 0) (t := u + (2800 - t)) (show _ < 5600 by omega)).congr ?_ fun ω => ?_).congr rfl fun _ => congrArg _ (mul_comm ..)).mono
    (by simp [Prod.le_def]; /-> ⊢ h'.1 + h.1 ≤ h.1 + h'.1 ∧ h'.2 + (h.2 + 12) ≤ h.2 + h'.2 + 12 -/ omega)
  --> t : ℕ;  ht : t < 2800;  u : ℕ;  hu : u < 2800
  --> ⊢ ((dotProductBilin ℝ ℝ).flip ((LinG (o % 2) 1).r t)) ((LinG (o % 2) 0).r u) = TrG.r (u + (2800 - t))
  · refine (sum_toI (n := 5600) (g := fun j => (if j = 2 * u + o % 2 then 1 else 0) * if j = 2 * t + o % 2 then 1 else 0) (by linarith [MM_ge])
      (by simp [LinG]; omega) fun _ _ => rfl).trans ?_
    --> ⊢ (∑ i ∈ range 5600, (if i = 2 * u + o % 2 then 1 else 0) * if i = 2 * t + o % 2 then 1 else 0) = TrG.r (u + (2800 - t))
    simp [TrG]; /-> ⊢ (if 2 * t + o % 2 < 5600 then if t = u then 1 else 0 else 0) = if u + (2800 - t) = 2800 then 1 else 0 -/ grind
  --> t : ℕ;  ht : t < 2800;  u : ℕ;  hu : u < 2800;  ω : Env
  --> ⊢ ↑((LinG (o % 2) 1).z t ω * (LinG (o % 2) 0).z u ω) = ↑(TrG.z (u + (2800 - t)) ω)
  have := left_ne_zero_of_mul_eq_one ω.hx
  --> this : ↑ω.xp ≠ 0
  simp [LinG, TrG, Mac.xpw, eq_inv_of_mul_eq_one_right ω.hx, pow_add, pow_sub₀ _ this ht.le]; /-> ⊢ (↑ω.xp ^ t)⁻¹ * ↑ω.xp ^ u = ↑ω.xp ^ u * (↑ω.xp ^ 2800 * (↑ω.xp ^ t)⁻¹) * (↑ω.xp ^ 2800)⁻¹ -/ field_simp

lemma Sp.null {z} (H : Dy h 0 z) (ω) : (z ω : ZMod ω.p) = 0 := by obtain ⟨m, -, h, k⟩ := H; simp at h; /-> m : ℕ → ℤ;  k : ∀ (ω : Env), ↑(z ω) = ∑ t ∈ range { n := 1, r := fun x => 1, z := fun x x_1 => 1 }.n, ↑(m t) * 2⁻¹ ^ h✝.1 * ↑({ n := 1, r := fun x => 1, z := fun x x_1 => 1 }.z t ω);  h : m 0 = 0 -/ simp [k, h]

@[simp] lemma ipT_eq (ω k) : (Mac.ipT ω k : ZMod ω.p) = 2⁻¹ ^ k := by rw [Mac.ipT, pwm_eq, eq_inv_of_mul_eq_one_left ω.half]
lemma Dy.half : Dy (1, 0) 2⁻¹ fun ω => Mac.ipT ω 1 := ⟨1, by simp⟩

lemma Sp.univ {X} [AddCommGroup X] [Module ℝ X] {P : Gen X} {r : I → X} {z : Env → ℕ → ℕ} (b) (e : n ≤ 2 ^ b ∧ n ≤ MM)
    (h0 : ∀ i : I, n ≤ i → r i = 0) (H : ∀ i : I, i < n → Sp P h (r i) (z · i)) : Sp P (h + (0, b)) (∑ i, r i) fun ω => ∑ i ∈ range n, z ω i :=
  (Sp.sum b e.1 (r := fun i => r (toI i)) fun i hi => toI_val ⟨i, _⟩ ▸ H ⟨i, by omega⟩ hi).congr (sum_toI e.2 h0 (by simp)) fun _ => rfl

def ev (n : ℕ) : ℕ := if n % 2 = 0 then 1 else 0

lemma sum_half {K : Type} [CommSemiring K] (e n) (f : ℕ → K) : ∑ t ∈ range n, f (2 * t + e % 2) = ∑ j ∈ range (2 * n), ev (e + j) * f j := by
  rw [sum_par e le_rfl (by simp [ev]; omega)]; congr! 1 with t; rw [ev, if_pos (by omega)]; /-> t : ℕ;  a✝ : t ∈ range n  ⊢ f (2 * t + e % 2) = ↑1 * f (2 * t + e % 2) -/ simp

lemma dot_eq (ω : Env) (f g n r s) : (Mac.dot ω f g n r s : ZMod ω.p) = ∑ t ∈ range n, (f r t * g s t : ZMod ω.p) := by simp [Mac.dot]
lemma half_eq (ω f r e t) : Mac.half ω f (r * 2 + e % 2) t = f r (2 * t + e % 2) := by unfold Mac.half; /-> ⊢ f ((r * 2 + e % 2) / 2) (2 * t + (r * 2 + e % 2) % 2) = f r (2 * t + e % 2) -/ congr 1 <;> omega
lemma flat_eq {K k s} (hk : k < K) (hs : s < 2) (ω x a t) : Mac.flat ω x K ((a * K + k) * 2 + s) t = x a t k s := by
  simp only [Mac.flat, grid_div, grid_mod, hk, hs]
lemma pdot_eq (ω : Env) (f g n e r s) : (Mac.pdot ω f g n e r s : ZMod ω.p) = ∑ j ∈ range (2 * n), ev (e + j) * (f r j * g s j : ZMod ω.p) := by
  simp only [Mac.pdot, dot_eq, half_eq, ← sum_half]

def inside (o i j : ℕ) : Prop := (o + i + j) % 2 = 0 ∧ i < nB ∧ j < nB

structure Ent (o : ℕ) (h : ℕ × ℕ) (A : Mx) (f : Env → ℕ → ℕ → ℕ) : Prop where
  dy : ∀ i j : I, i < nB → j < nB → Dy h (A i j) (f · i j)
  out : ∀ i j : I, ¬inside o i j → A i j = 0

def Col (o : ℕ) (h : ℕ × ℕ) (X : Mx) (x : Env → ℕ → ℕ → ℕ) : Prop := ∀ i : I, i < nB → ∀ s < 2, Lin (o + i) s h (X i) (x · i s)

variable [hF : Fact Facts] {A B X : Mx} {f g x : Env → ℕ → ℕ → ℕ}

lemma nB_eq : nB = 2 * nb ∧ nF = 2 * nf ∧ 1000000 < MM := ⟨rfl, rfl, MM_ge⟩
macro "sz" : tactic => `(tactic| (have := Facts.sizes Fact.out; have := nB_eq; omega))

lemma forall_lt {p : ℕ → Prop} (h : ∀ i : I, i < n → p i) (e : n ≤ MM := by sz) (i) (k : i ∈ range n) : p i :=
  h ⟨i, (mem_range.1 k).trans_le e⟩ (mem_range.1 k)

namespace Ent
variable (H : Ent o h A f)
include H

lemma congr (e : ∀ ω, ∀ i < nB, ∀ j < nB, (g ω i j : ZMod ω.p) = f ω i j) : Ent o h A g :=
  ⟨fun i j a b => (H.dy i j a b).congr rfl fun ω => e ω i a j b, H.out⟩
lemma tr : Ent o h Aᵀ fun ω i j => f ω j i := ⟨fun i j a b => H.dy j i b a, fun i j h => H.out j i (by grind [inside])⟩

lemma odd (ω) {i j} (hi : i < nB) (hj : j < nB) (e : (o + i + j) % 2 ≠ 0) : (f ω i j : ZMod ω.p) = 0 :=
  (H.out ⟨i, by sz⟩ ⟨j, by sz⟩ (e ·.1) ▸ H.dy ⟨i, _⟩ ⟨j, _⟩ hi hj).null ω

lemma ev (ω : Env) {i} (hi : i < nB) (x : ℕ → ZMod ω.p) : ∑ j ∈ range (2 * nb), ev (o + i + j) * (f ω i j * x j) = ∑ j ∈ range nB, f ω i j * x j :=
  Finset.sum_congr rfl fun j hj => by unfold Mem.ev; split_ifs with e; simp; /-> e : ¬(o + i + j) % 2 = 0  ⊢ ↑0 * (↑(f ω i j) * x j) = ↑(f ω i j) * x j -/ simp [H.odd ω hi (mem_range.1 hj) e]

lemma half (ω : Env) {i} (hi : i < nB) (x : ℕ → ZMod ω.p) :
    ∑ t ∈ range nb, f ω i (2 * t + (o + i) % 2) * x (2 * t + (o + i) % 2) = ∑ j ∈ range nB, f ω i j * x j := by rw [← H.ev ω hi, ← sum_half]

lemma mul (K : Ent o' h' B g) : Ent (o + o') (h + h' + (0, 12)) (A * B) fun ω i j => ∑ m ∈ range nB, f ω i m * g ω m j :=
  ⟨fun i j a b => .univ 12 (by sz) (fun m h => mul_eq_zero_of_left (H.out i m (by grind [inside])) _) fun m c => (H.dy i m a c).mul (K.dy m j c b),
    fun i j h => mul_apply.trans <| Finset.sum_eq_zero fun m _ => mul_eq_zero.2 (.imp (H.out i m) (K.out m j) (by unfold inside at *; /-> h : ¬((o + o' + ↑i + ↑j) % 2 = 0 ∧ ↑i < nB ∧ ↑j < nB)  ⊢ ¬((o + ↑i + ↑m) % 2 = 0 ∧ ↑i < nB ∧ ↑m < nB) ∨ ¬((o' + ↑m + ↑j) % 2 = 0 ∧ ↑m < nB ∧ ↑j < nB) -/ omega))⟩

lemma col (K : Col o' h' X x) {p y} (hp : p % 2 = (o + o') % 2) (e : ∀ ω : Env, ∀ i < nB, ∀ s < 2,
    ((y ω i s : ℕ) : ZMod ω.p) = ∑ j ∈ range nB, (f ω i j * x ω j s : ZMod ω.p)) : Col p (h + h' + (0, 12)) (A * X) y := fun i hi s hs => by
  --> ⊢ Lin (p + ↑i) s (h + h' + (0, 12)) ((A * X) i) fun x => y x (↑i) s
  refine (Sp.univ (n := nB) (r := fun j => A i j • X j) (z := fun ω j => f ω i j * x ω j s) 12 (by sz)
    (fun j h => by simp [H.out i j (by grind [inside])]) fun j hj => ?_).congr (by ext; tn) fun ω => by simp [e ω i hi s hs]
  --> j : I;  hj : ↑j < nB
  --> ⊢ Sp (LinG ((p + ↑i) % 2) s) (h + h') (A i j • X j) fun x_1 => f x_1 ↑i ↑j * x x_1 (↑j) s
  by_cases e : (o + i + j) % 2 = 0
  --> e : (o + ↑i + ↑j) % 2 = 0
  · rw [show (p + i) % 2 = (o' + j) % 2 by omega]; /-> ⊢ Sp (LinG ((o' + ↑j) % 2) s) (h + h') (A i j • X j) fun x_1 => f x_1 ↑i ↑j * x x_1 (↑j) s -/ exact (H.dy i j hi hj).smul (K j hj s hs)
  --> e : ¬(o + ↑i + ↑j) % 2 = 0
  · exact Sp.zero.congr (by simp [H.out i j (e ·.1)]) fun ω => by simp [H.odd ω hi hj e]

lemma left : dg (lo nB) * A = A := by ext i j; have := H.out i j; simp [dg, lo]; /-> i j : I;  this : ¬inside o ↑i ↑j → A i j = 0  ⊢ nB ≤ ↑i → 0 = A i j -/ grind [inside]
lemma right : A * dg (lo nB) = A := by simpa [dg] using congrArg transpose H.tr.left
end Ent

lemma Ent.mmul (H : Ent 0 h A f) (K : Ent 0 h' B g) : Ent 0 (h + h' + (0, 12)) (A * B) fun ω => Mac.mmul ω (f ω) (g ω) :=
  (H.mul K).congr fun ω i hi j hj => by
    --> ⊢ ↑(Mac.mmul ω (f ω) (g ω) i j) = ↑(∑ m ∈ range nB, f ω i m * g ω m j)
    simp only [Mac.mmul]; split_ifs with e
    --> e : (i + j) % 2 = 0
    --> ⊢ ↑(Mac.pdot ω (f ω) (fun j k => g ω k j) nb i i j) = ↑(∑ m ∈ range nB, f ω i m * g ω m j)
    · simpa [pdot_eq] using H.ev ω hi _
    --> e : ¬(i + j) % 2 = 0  ⊢ ↑0 = ↑(∑ m ∈ range nB, f ω i m * g ω m j)
    · rw [(H.mul K).odd ω hi hj (by omega), Nat.cast_zero]

lemma Ent.of {A : T2} (H : ∀ i j, Dy h (A i j) (f · i j)) (k : ∀ i j, ¬inB i j = 1 → A i j = 0 := by exact fun _ _ h => if_neg h) : Ent 0 h (mx A) f :=
  ⟨fun i j _ _ => H i j, fun i j h => k i j (by simpa [inB, inside] using h)⟩
lemma Ent.F (a) : Ent a (96, 2) (mx (tF a)) fun ω => Mac.tF_p ω a := ⟨fun _ _ _ _ => Dy.tF .., fun i j h => if_neg (by grind [inside])⟩

def mat0 (m : ℕ) : Mx := [1, mx tC, mx tC * dg sgJ, dg sgJ * mx tC * dg sgJ, mx tU, mx tS * mx tU, mx tN * mx tU,
  (2⁻¹ : ℝ) • (mx tN * mx tU + (mx tN * mx tU)ᵀ), mx tA, mx tU * (mx tC * dg sgJ), (mx tN)ᵀ].getD m (mx tS)
def mt (m : ℕ) : Mx := if m % 2 = 0 then mat0 (m / 2) else (mat0 (m / 2))ᵀ
def hmt (m : ℕ) : ℕ × ℕ := [0, (96, 2), (96, 2), (96, 2), (50, 2), (82, 14), (70, 51), (71, 52), (14, 8), (146, 16), (20, 37)].getD (m / 2) (32, 0)

lemma Ent.mt (m) (h : 2 ≤ m := by decide) : Ent 0 (hmt m) (mt m) fun ω => Mac.mats ω m := by
  have U := Ent.of Dy.tU
  --> U : Ent 0 (50, 2) (mx tU) Mac.tU_p
  have M := (Ent.of Dy.tN).mmul U
  --> M : Ent 0 ((20, 37) + (50, 2) + (0, 12)) (mx tN * mx tU) fun ω => Mac.mmul ω (Mac.tN_p ω) (Mac.tU_p ω)
  have C := Ent.of Dy.tCJ (by simp +contextual [tCJ, tC])
  --> C : Ent 0 (96, 2) (mx tCJ) Mac.tCJ_p
  have D := Ent.of Dy.tJCJ (by simp +contextual [tJCJ, tC])
  --> D : Ent 0 (96, 2) (mx tJCJ) Mac.tJCJ_p
  rw [show mx tCJ = mx tC * dg sgJ by ext; simp [dg]; rfl] at C
  --> C : Ent 0 (96, 2) (mx tC * dg sgJ) Mac.tCJ_p
  rw [show mx tJCJ = dg sgJ * mx tC * dg sgJ by ext; simp [dg]; rfl] at D
  --> D : Ent 0 (96, 2) (dg sgJ * mx tC * dg sgJ) Mac.tJCJ_p
  obtain ⟨n, e⟩ : ∃ n, m / 2 = n + 1 := ⟨m / 2 - 1, by omega⟩
  have k {A f} (H : Ent 0 (hmt m) A f) : Ent 0 (hmt m) (if m % 2 = 0 then A else Aᵀ) fun ω i j => if m % 2 = 0 then f ω i j else f ω j i := by
    split_ifs; /-> h✝ : m % 2 = 0  ⊢ Ent 0 (hmt m) A fun ω i j => f ω i j -/ exacts [H, H.tr]
  apply k
  rcases n with _ | _ | _ | _ | _ | _ | _ | _ | _ | _ | n <;> simp only [hmt, e]
  --> e : m / 2 = 0 + 1  ⊢ (long)
  exacts [.of Dy.tC, C, D, U, (Ent.of Dy.tS).mmul U, M, ⟨fun i j a b => Dy.half.mul ((M.dy i j a b).add (M.dy j i b a)),
    fun i j h => mul_eq_zero_of_right _ ((congrArg₂ _ (M.out i j h) (M.tr.out i j h)).trans (add_zero _))⟩, .of Dy.tA, U.mmul C, (Ent.of Dy.tN).tr, .of Dy.tS]

section
variable {ω : Env} {K k s a i : ℕ} {x : ℕ → ℕ → ℕ → ℕ → ℕ}

lemma bond_eq {m : ℕ → ℕ} (hk : k < K) (hs : s < 2) (hi : i < nB) :
    (Mac.bond ω m x K a i k s : ZMod ω.p) = ∑ j ∈ range nB, (Mac.mats ω (m k) i j * x a j k s : ZMod ω.p) := by
  simp only [Mac.bond]; split_ifs with e
  --> e : m k < 2  ⊢ ↑(x a i k s) = ∑ j ∈ range nB, ↑(Mac.mats ω (m k) i j) * ↑(x a j k s)
  · simp only [Mac.mats, Nat.div_eq_of_lt e, ↓reduceIte]; /-> ⊢ ↑(x a i k s) = ∑ x_1 ∈ range nB, ↑(if m k % 2 = 0 then if i = x_1 then 1 else 0 else if x_1 = i then 1 else 0) * ↑(x a x_1 k s) -/ simp [hi]
  --> e : ¬m k < 2
  --> ⊢ ↑(Mac.dot ω (Mac.matr ω) (Mac.half ω (Mac.flat ω x K)) nb (m k * nB + i) (((a * K + k) * 2 + s) * 2 + i % 2)) = …
  simp only [← (Ent.mt _ (not_lt.1 e)).half ω hi, dot_eq, half_eq, flat_eq hk hs, Mac.matr, grid_div hi, grid_mod hi, zero_add]

lemma mats_odd {m j} (hi : i < nB) (hj : j < nB) (e : (i + j) % 2 ≠ 0) : (Mac.mats ω m i j : ZMod ω.p) = 0 := by
  rcases lt_or_ge m 2 with h | h
  --> h : m < 2
  · simp only [Mac.mats, Nat.div_eq_of_lt h, ↓reduceIte]; rw [if_neg (by omega : i ≠ j), if_neg (by omega : j ≠ i)]; /-> ⊢ ↑(if m % 2 = 0 then 0 else 0) = 0 -/ simp
  --> h : 2 ≤ m
  · exact (Ent.mt m h).odd ω hi hj (by omega)

lemma tF_out {j} (h : ¬((a + i + j) % 2 = 0 ∧ a / 32 < off1 (i * nB + j + 1) - off1 (i * nB + j) ∧ j / 32 < off2 (a * nB + i + 1) - off2 (a * nB + i))) :
    Mac.tF_p ω a i j = 0 := if_neg fun k => by have := hF.out.support i (by omega) j (by omega) a k.2.2.2; /-> this : (a + i + j) % 2 = 1 ∨ a / 32 < off1 (i * nB + j + 1) - off1 (i * nB + j) ∧ j / 32 < off2 (a * nB + i + 1) - off2 (a * nB + i)  ⊢ False -/ omega

lemma Fap_eq (hk : k < K) (hs : s < 2) (ha : a < nF) (hi : i < nB) :
    (Mac.Fap ω x K a i k s : ZMod ω.p) = ∑ j ∈ range nB, (Mac.tF_p ω a i j * x a j k s : ZMod ω.p) := by
  simp only [Mac.Fap]
  --> ⊢ ↑(Mac.rag ω (Mac.Fr2 ω) (Mac.half ω (Mac.flat ω x K)) nb off2 own2 (a * nB + i) (((a * K + k) * 2 + s) * 2 + (a + i) % 2)) = …
  rw [rag_eq ω (hF.out.ragged.2 _ (grid_lt ha hi)), ← (Ent.F a).half ω hi] <;>
    simp only [dot_eq, half_eq, flat_eq hk hs, Mac.Fr2, grid_div hi, grid_mod hi]
  --> ⊢ ∀ (t : ℕ), (off2 (a * nB + i + 1) - off2 (a * nB + i)) * 16 ≤ t → Mac.tF_p ω a i (2 * t + (a + i) % 2) = 0
  exact fun _ _ => tF_out (by omega)

lemma Fsig_eq {v} (hk : k < K) (hs : s < 2) (hi : i < nB) : (Mac.Fsig ω v x K a i k s : ZMod ω.p) =
    ∑ j ∈ range nB, (∑ b ∈ range nF, Mac.tF_p ω b i j * (Mac.sgS_p ω b * v (a / 2) b : ZMod ω.p)) * x a j k s := by
  have : a / 2 * (4 * K) + ((a % 2 * K + k) * 2 + s) = (a * K + k) * 2 + s := by nth_rw 3 [← a.div_add_mod 2]; /-> ⊢ a / 2 * (4 * K) + ((a % 2 * K + k) * 2 + s) = ((2 * (a / 2) + a % 2) * K + k) * 2 + s -/ ring
  simp only [Mac.Fsig, dot_eq, this, flat_eq hk hs, Mac.Fnod, grid_div hi, grid_mod hi]; congr! 2 with j hj
  --> j : ℕ;  hj : j ∈ range nB
  --> ⊢ ↑(Mac.rag ω (Mac.Fr1 ω) (Mac.half ω fun c a => Mac.sgS_p ω a * v c a) nf off1 own1 (i * nB + j) (a / 2 * 2 + (i + j) % 2)) = ∑ b ∈ range nF, …
  rw [mem_range] at hj
  --> hj : j < nB
  rw [rag_eq ω (hF.out.ragged.1 _ (grid_lt hi hj)), sum_par (i + j) nB_eq.2.1.ge fun b _ _ => by rw [tF_out (by sz)]; simp] <;>
    simp only [dot_eq, half_eq, Mac.Fr1, grid_div hj, grid_mod hj, Nat.cast_mul]
  --> ⊢ ∀ (t : ℕ), (off1 (i * nB + j + 1) - off1 (i * nB + j)) * 16 ≤ t → Mac.tF_p ω (2 * t + (i + j) % 2) i j = 0
  exact fun _ _ => tF_out (by omega)

-- Left out here: 12 repetitive declarations (put, fine, fwd, …, N4).
end
end Mem
namespace Mem
open Finset (range mem_range)
open Numerics Matrix
open scoped Kronecker

class Ind (α : Type) [Fintype α] where
  top : ℕ
  a : α → ℕ
  i : α → I
  of : ℕ → I → α
  lift : Mx → Matrix α α ℝ
  eta : ∀ u, of (a u) (i u) = u
  lt : ∀ u, a u < top
  a_of : ∀ {b} j, b < top → a (of b j) = b
  i_of : ∀ b j, i (of b j) = j
  mul : ∀ A (Y : Matrix α I ℝ) u, (lift A * Y) u = (A * Matrix.of fun j => Y (of (a u) j)) (i u)

@[simps] instance ind1 : Ind I := ⟨1, fun _ => 0, fun i => i, fun _ i => i, fun A => A, fun _ => rfl, by simp, by simp, by simp, fun _ _ _ => rfl⟩
@[simps] instance ind2 : Ind (I × I) := ⟨MM, (·.1), (·.2), fun a i => (toI a, i), ((1 : Mx) ⊗ₖ ·), by simp, by simp, fun _ => val_toI, by simp,
  fun _ _ _ => by ext; /-> x✝ : I  ⊢ (kroneckerMap (fun x1 x2 => x1 * x2) 1 x✝³ * x✝²) x✝¹ x✝ = (x✝³ * of fun j => x✝² (toI ↑x✝¹.1, j)) x✝¹.2 x✝ -/ simp [mul_apply, Fintype.sum_prod_type, one_apply]⟩

variable {α β : Type} [Fintype α] [DecidableEq α] [Ind α] [Fintype β] [Ind β] {D D' E k K n : ℕ} {h h' : ℕ × ℕ} {X Y : Matrix α I ℝ} {x y f : Env → N4}

abbrev rng (D : ℕ) (u : α) : Prop := Ind.a u < D ∧ Ind.i u < nB
abbrev par (u : α) : ℕ := Ind.a u + Ind.i u

structure Vec (D k : ℕ) (h : ℕ × ℕ) (X : Matrix α I ℝ) (x : Env → N4) : Prop where
  lin : ∀ u, rng D u → ∀ s < 2, Lin (par u) s h (X u) (x · (Ind.a u) (Ind.i u) k s)
  out : ∀ u, ¬rng D u → ∀ t, X u t = 0

structure Op (D' D : ℕ) (h : ℕ × ℕ) (A : Matrix β α ℝ) (f : Env → N4) : Prop where
  dy : ∀ u v, rng D' u → rng D v → Dy h (A u v) (f · (Ind.a u) (Ind.i u) (Ind.a v) (Ind.i v))
  out : ∀ u v, ¬((par u + par v) % 2 = 0 ∧ rng D' u ∧ rng D v) → A u v = 0

lemma Op.tr {A : Matrix β α ℝ} (H : Op D' D h A f) : Op D D' h Aᵀ fun ω a i b j => f ω b j a i :=
  ⟨fun u v a b => H.dy v u b a, fun u v h => H.out v u (by grind)⟩

variable [hF : Fact Facts]

lemma Sp.ind {X} [AddCommGroup X] [Module ℝ X] {P : Gen X} {r : α → X} {z : Env → ℕ → ℕ → ℕ} (b) (e : D ≤ 2 ^ b ∧ D ≤ Ind.top α)
    (h0 : ∀ u, ¬rng D u → r u = 0) (H : ∀ u, rng D u → Sp P h (r u) (z · (Ind.a u) (Ind.i u))) :
    Sp P (h + (0, 12) + (0, b)) (∑ u, r u) fun ω => ∑ a ∈ range D, ∑ i ∈ range nB, z ω a i := by
  have k {a} (h : a < D) (j) := Ind.a_of j (h.trans_le e.2)
  --> k : ∀ {a : ℕ}, a < D → ∀ (j : I), Ind.a (Ind.of a j) = a
  refine (Sp.sum b e.1 fun a ha => .univ (r := fun i => r (Ind.of a i)) (z := (z · a)) 12 (by sz) (fun i hi => h0 _ (by simp [Ind.i_of, hi]))
    fun i hi => by simpa [k, ha, hi, Ind.i_of] using H (Ind.of a i)).congr ?_ fun _ => rfl
  --> ⊢ ∑ u, r u = ∑ i ∈ range D, ∑ i_1, r (Ind.of i i_1)
  rw [← Finset.sum_product']
  --> ⊢ ∑ u, r u = ∑ x ∈ range D ×ˢ Finset.univ, r (Ind.of x.1 x.2)
  refine (Finset.sum_of_injOn (fun u : ℕ × I => Ind.of u.1 u.2) (fun u hu v hv e => ?_) (by simp) (fun u _ h => h0 u fun e => h ⟨(_, _), ?_, Ind.eta u⟩) (by simp)).symm
  --> u : ℕ × I;  hu : u ∈ ↑(range D ×ˢ Finset.univ);  v : ℕ × I;  hv : v ∈ ↑(range D ×ˢ Finset.univ)
  --> e : (fun u => Ind.of u.1 u.2) u = (fun u => Ind.of u.1 u.2) v  ⊢ u = v
  · have := congrArg (fun u => (Ind.a u, Ind.i u)) e; simp at hu hv; /-> this : (Ind.a ((fun u => Ind.of u.1 u.2) u), Ind.i ((fun u => Ind.of u.1 u.2) u)) = (Ind.a ((fun u => Ind.of u.1 u.2) v), Ind.i ((fun u => Ind.of u.1 u.2) v));  hu : u.1 < D;  hv : v.1 < D -/ simpa [k, hu, hv, Ind.i_of] using this
  --> H : ∀ (u : α), rng D u → Sp P h✝ (r u) fun x => z x (Ind.a u) ↑(Ind.i u);  u : α
  --> x✝ : u ∈ Finset.univ;  h : u ∉ (fun u => Ind.of u.1 u.2) '' ↑(range D ×ˢ Finset.univ);  e : rng D u
  --> ⊢ (Ind.a u, Ind.i u) ∈ ↑(range D ×ˢ Finset.univ)
  · simp [e.1]

lemma Op.stack {A : T3} {f : Env → ℕ → ℕ → ℕ → ℕ} (H : ∀ a i j, Dy h (A a i j) (f · a i j)) (h0 : ∀ a i j, ¬(inside a i j ∧ a < nF) → A a i j = 0) :
    Op nF 1 h (stack fun a => mx (A a)) fun ω a i _ j => f ω a i j := ⟨fun _ _ _ _ => H .., fun _ _ h => h0 _ _ _ (by simp [inside, par] at h ⊢; /-> h : (↑x✝¹.1 + ↑x✝¹.2 + ↑x✝) % 2 = 0 → ↑x✝¹.1 < nF → ↑x✝¹.2 < nB → nB ≤ ↑x✝  ⊢ (↑x✝¹.1 + ↑x✝¹.2 + ↑x✝) % 2 = 0 → ↑x✝¹.2 < nB → ↑x✝ < nB → nF ≤ ↑x✝¹.1 -/ omega)⟩

def stF := stack fun a => mx (tF a)
def stX (t : ℕ) := stack fun a => mx (xF t a)

lemma Op.F : Op nF 1 (96, 2) stF fun ω a i _ j => Mac.tF_p ω a i j := .stack Dy.tF fun _ _ _ _ => if_neg (by grind [inside])
lemma Op.xF (t) : Op nF 1 (20, 2) (stX t) fun ω a i _ j => Mac.xF_p ω t a i j := .stack (Dy.xF t) fun _ _ _ h => if_neg (by unfold inside at h; /-> h : ¬(((x✝² + x✝¹ + x✝) % 2 = 0 ∧ x✝¹ < nB ∧ x✝ < nB) ∧ x✝² < nF)  ⊢ ¬(t < 4 ∧ (x✝² + x✝¹ + x✝) % 2 = 0 ∧ x✝² < cV ∧ x✝¹ < cH ∧ x✝ < cH) -/ sz)
lemma k_eq : net.k = (1 : Mx) ⊗ₖ mt 4 * stF := by rw [← diagonal_one, stF, kron_stack]; simp only [one_smul]; /-> ⊢ net.k = stack fun a => mt 4 * mx (tF ↑a) -/ rfl

lemma Op.vec {A : Matrix β α ℝ} (O : Op D' D h' A f) (H : Vec E k h X x) (b) (e : ∀ ω : Env, ∀ a < D', ∀ i < nB, ∀ s < 2,
    (y ω a i k s : ZMod ω.p) = ∑ b ∈ range D, ∑ j ∈ range nB, (f ω a i b j * x ω b j k s : ZMod ω.p))
    (hD : D ≤ E ∧ D ≤ 2 ^ b ∧ D ≤ Ind.top α := by dsimp; sz) : Vec D' k (h' + h + (0, 12) + (0, b)) (A * X) y := by
  refine ⟨fun u hu s hs => (Sp.ind (r := fun v => A u v • X v) (z := fun ω b j => f ω (Ind.a u) (Ind.i u) b j * x ω b j k s) b hD.2
    (fun v h => by simp [O.out u v (h ·.2.2)]) fun v hv => ?_).congr (by ext; tn) fun ω => by simp [e ω _ hu.1 _ hu.2 s hs],
    fun u hu t => by simp [mul_apply, O.out u _ (hu ·.2.1)]⟩
  --> u : β;  hu : rng D' u;  s : ℕ;  hs : s < 2;  v : α;  hv : rng D v
  --> ⊢ Sp (LinG (par u % 2) s) (h' + h) (A u v • X v) fun x_1 => f x_1 (Ind.a u) (↑(Ind.i u)) (Ind.a v) ↑(Ind.i v) * x x_1 (Ind.a v) (↑(Ind.i v)) k s
  by_cases e : (par u + par v) % 2 = 0
  --> e : (par u + par v) % 2 = 0
  · rw [show par u % 2 = par v % 2 by omega]; /-> ⊢ Sp (LinG (par v % 2) s) (h' + h) (A u v • X v) … -/ exact (O.dy u v hu hv).smul (H.lin v (hv.imp_left (by omega)) s hs)
  --> e : ¬(par u + par v) % 2 = 0
  · exact Sp.zero.congr (by simp [O.out u v (e ·.1)]) fun ω => by simp [(O.out u v (e ·.1) ▸ O.dy u v hu hv).null ω]

lemma pair_eq (ω : Env) (x y) : (Mac.pair ω x y D k : ZMod ω.p) =
    (Mac.ipT ω 1 * ∑ a ∈ range D, ∑ i ∈ range nB, (x a i k 0 * y a i k 1 + y a i k 0 * x a i k 1) : ℕ) := by
  simp only [Mac.pair, sum_grid]; push_cast; congr! 3 with a _ i hi; /-> a : ℕ;  a✝ : a ∈ range D;  i : ℕ;  hi : i ∈ range nB  ⊢ ↑(x ((a * nB + i) / nB) ((a * nB + i) % nB) k 0) * ↑(y ((a * nB + i) / nB) ((a * nB + i) % nB) k 1) + ↑(y ((a * nB + i) / nB) ((a * nB + i) % nB) k 0) * ↑(x ((a * nB + i) / nB) ((a * nB + i) % nB) k 1) = ↑(x a i k 0) * ↑(y a i k 1) + ↑(y a i k 0) * ↑(x a i k 1) -/ rw [grid_div (mem_range.1 hi), grid_mod (mem_range.1 hi)]

lemma tiny_eq (ω : Env) {f x : N4} {a i s} (h : ∀ j, ¬(a < cV ∧ i < cH ∧ j < cH) → f k a i j = 0) :
    (Mac.tiny ω f x a i k s : ZMod ω.p) = ∑ j ∈ range nB, (f k a i j * x a j k s : ZMod ω.p) := by
  unfold Mac.tiny; split_ifs <;> push_cast
  --> h✝ : a < cV ∧ i < cH
  --> ⊢ ∑ x_1 ∈ range cH, ↑(f k a i x_1) * ↑(x a x_1 k s) = ∑ j ∈ range nB, ↑(f k a i j) * ↑(x a j k s)
  exacts [Finset.sum_subset (by simp; sz) fun j _ e => by simp [h j (by grind)], (Finset.sum_eq_zero fun j _ => by simp [h j (by omega)]).symm]

namespace Vec

lemma left (H : Vec D k h X x) (e : k < n) : Vec D k h X fun ω => Mac.cat ω (x ω) n (y ω) := ⟨by simpa only [Mac.cat, if_pos e] using H.lin, H.out⟩
lemma right (H : Vec D (k - n) h X y) (e : ¬k < n) : Vec D k h X fun ω => Mac.cat ω (x ω) n (y ω) := ⟨by simpa only [Mac.cat, if_neg e] using H.lin, H.out⟩
lemma sel (H : Vec D (n + k) h X x) : Vec D k h X fun ω => Mac.sel ω (x ω) n := ⟨H.lin, H.out⟩

lemma unit : Vec 1 k 0 (dg (lo nB)) fun ω => Mac.unit ω :=
  ⟨fun i h s _ => (Sp.gen (t := i / 2) (by simp [LinG, rng] at h ⊢; sz)).congr
    (by ext; simp [LinG, dg, diagonal_apply, lo, rng, par] at h ⊢; grind) fun _ => rfl, by simp +contextual [dg, diagonal_apply, lo]⟩

section
variable (H : Vec D k h X x)
include H

lemma mono (e : h ≤ h') (f : Y = X) : Vec D k h' Y x := f ▸ ⟨fun u a s b => (H.lin u a s b).mono e, H.out⟩

lemma bond {m} (hk : k < K) : Vec D k (hmt (m k) + h + (0, 12)) (Ind.lift (α := α) (mt (m k)) * X) fun ω => Mac.bond ω m (x ω) K := by
  by_cases e : m k < 2
  --> e : m k < 2
  · refine mono ⟨by simpa only [Mac.bond, if_pos e] using H.lin, H.out⟩ (le_add_right le_add_self) (funext fun u => ?_)
    --> u : α  ⊢ (Ind.lift (mt (m k)) * X) u = X u
    ext; /-> x✝ : I  ⊢ (Ind.lift (mt (m k)) * X) u x✝ = X u x✝ -/ simp [Ind.mul, mt, mat0, Nat.div_eq_of_lt e, Ind.eta]
  --> e : ¬m k < 2
  have M := Ent.mt _ (not_lt.1 e)
  --> M : Ent 0 (hmt (m k)) (mt (m k)) fun ω => Mac.mats ω (m k)
  have a (u : α) (j) := Ind.a_of j (Ind.lt u)
  --> a : ∀ (u : α) (j : I), Ind.a (Ind.of (Ind.a u) j) = Ind.a u
  constructor <;> intro u hu <;> rw [Ind.mul]
  --> u : α;  hu : rng D u
  --> ⊢ ∀ s < 2, Lin (par u) s (hmt (m k) + h + (0, 12)) ((mt (m k) * of fun j => X (Ind.of (Ind.a u) j)) (Ind.i u)) fun x_1 => Mac.bond x_1 m (x x_1) K (Ind.a u) (↑(Ind.i u)) k s
  · exact M.col (o' := Ind.a u) (p := Ind.a u) (X := of fun j => X (Ind.of (Ind.a u) j)) (h' := h) (x := (x · (Ind.a u) · k))
      (y := fun ω i => Mac.bond ω m (x ω) K (Ind.a u) i k) (fun j hj => by simpa only [par, a, Ind.i_of] using! H.lin (Ind.of (Ind.a u) j) (by simp [rng, a, Ind.i_of, hj, hu.1]))
      (by simp) (fun ω i hi s hs => bond_eq hk hs hi) _ hu.2
  --> u : α;  hu : ¬rng D u  ⊢ ∀ (t : I), (mt (m k) * of fun j => X (Ind.of (Ind.a u) j)) (Ind.i u) t = 0
  · exact fun t => mul_apply.trans <| Finset.sum_eq_zero fun j _ => mul_eq_zero.2 (.imp (M.out _ j) (H.out _ · t) (by simp only [rng, a, Ind.i_of, inside] at hu ⊢; /-> hu : ¬(Ind.a u < D ∧ ↑(Ind.i u) < nB);  t j : I;  x✝ : j ∈ Finset.univ  ⊢ ¬((0 + ↑(Ind.i u) + ↑j) % 2 = 0 ∧ ↑(Ind.i u) < nB ∧ ↑j < nB) ∨ ¬(Ind.a u < D ∧ ↑j < nB) -/ omega))

lemma bon {m} (hk : k < K) : Vec D k (hmt m + h + (0, 12)) (Ind.lift (α := α) (mt m) * X) fun ω => Mac.bon ω m (x ω) K := H.bond (m := fun _ => m) hk

lemma scale {w : T2} {f : Env → ℕ → ℕ → ℕ → ℕ} (K : ∀ a i, Dy h' (w a i) (f · k a i)) :
    Vec D k (h' + h) (diagonal (fun u : α => w (Ind.a u) (Ind.i u)) * X) fun ω => Mac.scale ω (f ω) (x ω) :=
  ⟨fun u a s b => ((K ..).smul (H.lin u a s b)).mod.congr (by ext; simp) fun _ => rfl, fun u h => by simp [H.out u h]⟩
lemma times {w} {f : Env → ℕ → ℕ} (K : Dy h' w (f · k)) : Vec D k (h' + h) (w • X) fun ω => Mac.times ω (f ω) (x ω) :=
  (H.scale (f := fun ω k _ _ => f ω k) fun _ _ => K).mono le_rfl (by ext; /-> i✝ : α;  j✝ : I  ⊢ (w • X) i✝ j✝ = ((diagonal fun u => w) * X) i✝ j✝ -/ simp)

lemma plus (K : Vec D k h' Y y) : Vec D k (h ⊔ h' + (0, 1)) (X + Y) fun ω => Mac.plus ω (x ω) (y ω) :=
  ⟨fun u a s b => ((H.lin u a s b).add (K.lin u a s b)).mod, fun u h => by simp [H.out u h, K.out u h]⟩
lemma minus (K : Vec D k h' Y y) : Vec D k (h ⊔ h' + (0, 1)) (X - Y) fun ω => Mac.minus ω (x ω) (y ω) :=
  ⟨fun u a s b => ((H.lin u a s b).sub (K.lin u a s b)).mod, fun u h => by simp [H.out u h, K.out u h]⟩

lemma pair (K : Vec D k h' Y y) (e : D ≤ 2 ^ 11 ∧ D ≤ Ind.top α) : Tr (h + h' + (1, 48)) (Xᵀ * Y).trace fun ω => Mac.pair ω (x ω) (y ω) D k := by
  refine ((Dy.half.smul (.ind (r := fun u => X u ⬝ᵥ Y u + Y u ⬝ᵥ X u) 11 e (fun u h => by simp [dotProduct, H.out u h]) fun u h => ?_)).congr ?_
    fun ω => pair_eq ω _ _).mono (h := _ + ((h + h' + (0, 24)) ⊔ (h' + h + (0, 24)) + (0, 1) + _ + _)) (by simp [Prod.le_def]; /-> ⊢ 1 + max (h.1 + h'.1) (h'.1 + h.1) ≤ h.1 + h'.1 + 1 ∧ h'.2 + h.2 ≤ h.2 + h'.2 -/ omega)
  --> H : Vec D k h✝ X x;  u : α;  h : rng D u
  --> ⊢ Sp TrG ((h✝ + h' + (0, 24)) ⊔ (h' + h✝ + (0, 24)) + (0, 1)) (X u ⬝ᵥ Y u + Y u ⬝ᵥ X u) fun x_1 => x x_1 (Ind.a u) (↑(Ind.i u)) k 0 * y x_1 (Ind.a u) (↑(Ind.i u)) k 1 + y x_1 (Ind.a u) (↑(Ind.i u)) k 0 * x x_1 (Ind.a u) (↑(Ind.i u)) k 1
  · exact ((H.lin u h 0 two_pos).pair (K.lin u h 1 one_lt_two)).add ((K.lin u h 0 two_pos).pair (H.lin u h 1 one_lt_two))
  --> ⊢ (Xᵀ * Y).trace = 2⁻¹ • ∑ u, (X u ⬝ᵥ Y u + Y u ⬝ᵥ X u)
  · simp only [dotProduct_comm (Y _), ← two_mul]; /-> ⊢ (Xᵀ * Y).trace = 2⁻¹ • ∑ x, 2 * X x ⬝ᵥ Y x -/ tn
end

section
variable {X : Mx} {Y : Matrix (I × I) I ℝ}

lemma Fup (H : Vec 1 k h X x) (hk : k < K) : Vec nF k ((96, 2) + h + (0, 12)) (stF * X) fun ω => Mac.Fap ω (Mac.rep ω (x ω)) K :=
  Op.F.vec H 0 fun _ _ ha _ hi _ hs => by simp [Fap_eq hk hs ha hi, Mac.rep]
lemma Xup (H : Vec 1 k h X x) : Vec nF k ((20, 2) + h + (0, 12)) (stX k * X) fun ω => Mac.tiny ω (Mac.xF_p ω) (Mac.rep ω (x ω)) :=
  (Op.xF k).vec H 0 fun _ _ _ _ _ _ _ => (tiny_eq _ fun _ _ => if_neg (by omega)).trans (by simp [Mac.rep])
lemma Fdn (H : Vec D k h Y x) (hk : k < K ∧ nF ≤ D) : Vec 1 k ((96, 2) + h + (0, 21)) (stFᵀ * Y) fun ω => Mac.tot ω (Mac.Fap ω (x ω) K) :=
  Op.F.tr.vec H 9 fun ω _ _ i hi _ hs => by
    --> ⊢ ↑(Mac.tot ω (Mac.Fap ω (x ω) K) x✝² i k x✝) = ∑ b ∈ range nF, ∑ j ∈ range nB, ↑(Mac.tF_p ω b j i) * ↑(x ω b j k x✝)
    unfold Mac.tot; push_cast; congr! 1 with a ha
    --> a : ℕ;  ha : a ∈ range nF
    --> ⊢ ↑(Mac.Fap ω (x ω) K a i k x✝) = ∑ j ∈ range nB, ↑(Mac.tF_p ω a j i) * ↑(x ω a j k x✝)
    simp only [Fap_eq hk.1 hs (mem_range.1 ha) hi, Mac.tF_p, max_comm i, min_comm i, add_right_comm a i]
lemma Xdn (H : Vec nF k h Y x) : Vec 1 k ((20, 2) + h + (0, 21)) ((stX k)ᵀ * Y) fun ω => Mac.tot ω (Mac.tiny ω (fun k a i j => Mac.xF_p ω k a j i) (x ω)) :=
  (Op.xF k).tr.vec H 9 fun ω _ _ i hi _ hs => by
    --> ⊢ ↑(Mac.tot ω (Mac.tiny ω (fun k a i j => Mac.xF_p ω k a j i) (x ω)) x✝² i k x✝) = ∑ b ∈ range nF, ∑ j ∈ range nB, ↑(Mac.xF_p ω k b j i) * ↑(x ω b j k x✝)
    unfold Mac.tot; push_cast; /-> ⊢ ∑ x_1 ∈ range nF, ↑(Mac.tiny ω (fun k a i j => Mac.xF_p ω k a j i) (x ω) x_1 i k x✝) = … -/ exact Finset.sum_congr rfl fun _ _ => tiny_eq _ fun _ _ => if_neg (by omega)

lemma kup (H : Vec 1 k h X x) (hk : k < K ∧ nF ≤ D) : Vec D k (h + (192, 28)) (net.k * X) fun ω => Mac.kup ω (x ω) K := by
  have K := ((H.Fup hk.1).bon (m := 4) hk.1).mono (h' := h + (192, 28)) (Y := net.k * X) (by simp [Prod.le_def, hmt]; omega) (by rw [k_eq, Matrix.mul_assoc]; /-> ⊢ kroneckerMap (fun x1 x2 => x1 * x2) 1 (mt 4) * (stF * X) = Ind.lift (mt 4) * (stF * X) -/ rfl)
  --> hk : k < K✝ ∧ nF ≤ D
  --> K : Vec nF k (h + (192, 28)) (net.k * X) fun ω => Mac.bon ω 4 (Mac.Fap ω (Mac.rep ω (x ω)) K✝) K✝
  --> ⊢ Vec D k (h + (192, 28)) (net.k * X) fun ω => Mac.kup ω (x ω) K✝
  refine ⟨fun u a s b => ?_, fun u h => K.out u (by grind)⟩
  --> u : I × I;  a : rng D u;  s : ℕ;  b : s < 2
  --> ⊢ Lin (par u) s (h + (192, 28)) ((net.k * X) u) fun x_1 => Mac.kup x_1 (x x_1) K✝ (Ind.a u) (↑(Ind.i u)) k s
  unfold Mac.kup; split_ifs with e
  --> e : Ind.a u < nF
  --> ⊢ Lin (par u) s (h + (192, 28)) ((net.k * X) u) fun x_1 => Mac.bon x_1 4 (Mac.Fap x_1 (Mac.rep x_1 (x x_1)) K✝) K✝ (Ind.a u) (↑(Ind.i u)) k s
  exacts [K.lin u ⟨e, a.2⟩ s b, Sp.zero.congr (funext (K.out u (e ·.1))) fun _ => rfl]
lemma kdn (H : Vec D k h Y x) (hk : k < K ∧ nF ≤ D) : Vec 1 k (h + (192, 37)) (net.kᵀ * Y) fun ω => Mac.kdn ω (x ω) K :=
  ((H.bon (m := 5) hk.1).Fdn hk).mono (by simp [Prod.le_def, hmt]; omega) (by simp [k_eq, Matrix.mul_assoc, ← kroneckerMap_transpose, mt])

lemma sign (H : Vec D k h Y x) : Vec D k ((0, 0) + h) (diagonal net.G' * Y) fun ω => Mac.sign ω (x ω) := H.scale (f := fun ω _ => Mac.sgG_p ω) Dy.sgG
end
end Vec

def vf (N : ℕ) (v : T2) : T4 := fun a b c d => ∑ s ∈ range N, (cx v s a * cx v s b * cx v s c * cx v s d).re
def vfP (ω : Env) (N : ℕ) (v : ℕ → ℕ → ℕ) : N4 := fun a b c d => ∑ s ∈ range (2 * N), Mac.ipT ω 1 * (v s a * v s b * v s c * v s d)

structure Nodes (N n : ℕ) (h : ℕ × ℕ) (v : T2) (f : Env → ℕ → ℕ → ℕ) : Prop where
  dy : ∀ a b c d, Dy h (vf N v a b c d) fun ω => vfP ω N (f ω) a b c d
  out : ∀ r a, 2 * n ≤ a → v r a = 0
  le : n ≤ 1000

def Cx (h : ℕ × ℕ) (z : ℂ) (x : Env → ℕ → ℕ) : Prop :=
  ∃ r i, Dy h z.re r ∧ Dy h z.im i ∧ ∀ ω : Env, (x ω 0 : ZMod ω.p) = r ω + ω.io * i ω ∧ (x ω 1 : ZMod ω.p) = r ω - ω.io * i ω

lemma Nodes.of {N} {v : T2} {f : Env → ℕ → ℕ → ℕ} (H : ∀ r a, Dy h (v r a) (f · r a))
    (h0 : ∀ r a, ¬a < 2 * n → v r a = 0 := by exact fun _ _ h => if_neg h) (e : N ≤ 2 ^ 10 ∧ n ≤ 1000 := by sz) :
    Nodes N n (4 • h + (0, 13)) v fun ω => Mac.nodes ω (f ω) := by
  refine ⟨fun a b c d => ?_, fun r a h => h0 r a h.not_gt, e.2⟩
  --> a b c d : ℕ  ⊢ Dy (4 • h + (0, 13)) (vf N v a b c d) fun ω => vfP ω N (Mac.nodes ω (f ω)) a b c d
  have m {h k z w x y} : Cx h z x → Cx k w y → Cx (h + k + (0, 1)) (z * w) fun ω e => x ω e * y ω e := fun ⟨r, i, a, b, e⟩ ⟨r', i', a', b', e'⟩ =>
    ⟨_, _, ((a.mul a').sub (b.mul b')).mono (by simp), ((a.mul b').add (b.mul a')).mono (by simp), fun ω => by
      --> H : ∀ (r a : ℕ), Dy h✝ (v r a) fun x => f x r a;  k : ℕ × ℕ;  z w : ℂ;  x y : Env → ℕ → ℕ
      --> x✝¹ : Cx h z x;  x✝ : Cx k w y;  r i : Env → ℕ;  a : Dy h z.re r;  b : Dy h z.im i
      --> e : ∀ (ω : Env), ↑(x ω 0) = ↑(r ω) + ↑ω.io * ↑(i ω) ∧ ↑(x ω 1) = ↑(r ω) - ↑ω.io * ↑(i ω)
      --> r' i' : Env → ℕ;  a' : Dy k w.re r';  b' : Dy k w.im i'
      --> e' : ∀ (ω : Env), ↑(y ω 0) = ↑(r' ω) + ↑ω.io * ↑(i' ω) ∧ ↑(y ω 1) = ↑(r' ω) - ↑ω.io * ↑(i' ω)
      --> ω : Env
      --> ⊢ ↑((fun ω e => x ω e * y ω e) ω 0) = ↑(r ω * r' ω + (ω.p - 1) * (i ω * i' ω)) + ↑ω.io * ↑(r ω * i' ω + i ω * r' ω) ∧ ↑((fun ω e => x ω e * y ω e) ω 1) = ↑(r ω * r' ω + (ω.p - 1) * (i ω * i' ω)) - ↑ω.io * ↑(r ω * i' ω + i ω * r' ω)
      constructor <;> push_cast [e, e'] <;> linear_combination (i ω * i' ω : ZMod ω.p) * ω.hio⟩
  have g (s a) : Cx h (cx v s a) fun ω e => Mac.nodes ω (f ω) (s * 2 + e) a := ⟨_, _, H .., H .., by simp [Mac.nodes, grid_div, sub_eq_add_neg]⟩
  simp only [vfP, mul_comm 2, sum_grid]
  --> ⊢ Dy (4 • h + (0, 13)) (vf N v a b c d) fun ω => ∑ i ∈ range N, ∑ j ∈ range 2, Mac.ipT ω 1 * (Mac.nodes ω (f ω) (i * 2 + j) a * Mac.nodes ω (f ω) (i * 2 + j) b * Mac.nodes ω (f ω) (i * 2 + j) c * Mac.nodes ω (f ω) (i * 2 + j) d)
  refine (Sp.sum (h := 4 • h + (0, 3)) 10 e.1 fun s _ => ?_).mono le_rfl
  --> s : ℕ;  x✝ : s < N
  --> ⊢ Sp { n := 1, r := fun x => 1, z := fun x x_1 => 1 } (4 • h + (0, 3)) (cx v s a * cx v s b * cx v s c * cx v s d).re fun x => ∑ j ∈ range 2, Mac.ipT x 1 * (Mac.nodes x (f x) (s * 2 + j) a * Mac.nodes x (f x) (s * 2 + j) b * Mac.nodes x (f x) (s * 2 + j) c * Mac.nodes x (f x) (s * 2 + j) d)
  have := m (g s a) (g s b)
  --> this : Cx (h + h + (0, 1)) (cx v s a * cx v s b) fun ω e => Mac.nodes ω (f ω) (s * 2 + e) a * Mac.nodes ω (f ω) (s * 2 + e) b
  have := m this (g s c)
  --> this : Cx (h + h + (0, 1) + h + (0, 1)) (cx v s a * cx v s b * cx v s c) fun ω e => … * Mac.nodes ω (f ω) (s * 2 + e) c
  obtain ⟨r, i, k, -, e⟩ := m this (g s d)
  --> r i : Env → ℕ
  --> k : Dy (h + h + (0, 1) + h + (0, 1) + h + (0, 1)) (cx v s a * cx v s b * cx v s c * cx v s d).re r
  --> e : ∀ (ω : Env), ↑((fun ω e => Mac.nodes ω (f ω) (s * 2 + e) a * Mac.nodes ω (f ω) (s * 2 + e) b * Mac.nodes ω (f ω) (s * 2 + e) c * Mac.nodes ω (f ω) (s * 2 + e) d) ω 0) = ↑(r ω) + ↑ω.io * ↑(i ω) ∧ ↑((fun ω e => Mac.nodes ω (f ω) (s * 2 + e) a * Mac.nodes ω (f ω) (s * 2 + e) b * Mac.nodes ω (f ω) (s * 2 + e) c * Mac.nodes ω (f ω) (s * 2 + e) d) ω 1) = ↑(r ω) - ↑ω.io * ↑(i ω)
  refine (k.mono (by simp [Prod.le_def]; omega)).congr rfl fun ω => ?_
  --> ω : Env
  --> ⊢ ↑(∑ j ∈ range 2, Mac.ipT ω 1 * (Mac.nodes ω (f ω) (s * 2 + j) a * Mac.nodes ω (f ω) (s * 2 + j) b * Mac.nodes ω (f ω) (s * 2 + j) c * Mac.nodes ω (f ω) (s * 2 + j) d)) = ↑(r ω)
  simp only [Finset.sum_range_succ _ 1, Finset.sum_range_one, Nat.cast_add, Nat.cast_mul (Mac.ipT ..), ipT_eq, e]
  --> ⊢ 2⁻¹ ^ 1 * (↑(r ω) + ↑ω.io * ↑(i ω)) + 2⁻¹ ^ 1 * (↑(r ω) - ↑ω.io * ↑(i ω)) = ↑(r ω)
  have := ω.two_ne; field_simp; /-> this : 2 ≠ 0  ⊢ ↑(r ω) + ↑ω.io * ↑(i ω) + (↑(r ω) - ↑ω.io * ↑(i ω)) = 2 * ↑(r ω) -/ ring

lemma Nodes.H : Nodes nN0 nD1 (624, 25) vH fun ω => Mac.nodes ω (Mac.vH_p ω) := .of Dy.vH
lemma Nodes.T : Nodes nN1 nV (240, 17) vT fun ω => Mac.nodes ω (Mac.vT_p ω) := .of Dy.vT

def fcfP (ω : Env) : N4 := fun b c i j => Mac.sgS_p ω b * Mac.sgS_p ω c * ∑ n ∈ range nB, (∑ m ∈ range nB, Mac.tF_p ω b i m * Mac.mats ω 6 m n) * Mac.tF_p ω c n j
def corP (ω : Env) (N : ℕ) (v : ℕ → ℕ → ℕ) : N4 := fun a i d j => ev (a + i + j + d) * ∑ b ∈ range nF, ∑ c ∈ range nF, vfP ω N v a c b d * fcfP ω b c i j

lemma tF_zero {a} (h : nF ≤ a) : mx (tF a) = 0 := ext fun _ _ => if_neg (by omega)

lemma Nodes.supp {N v f} (H : Nodes N n h v f) {a b c d} (e : 2 * n ≤ a ∨ 2 * n ≤ b ∨ 2 * n ≤ c ∨ 2 * n ≤ d) : vtx N v a b c d = 0 := by
  rcases e with e | e | e | e <;> simp [vtx, cx, H.out _ _ e]

lemma Nodes.op {N v f} (H : Nodes N n h v f) : Op (2 * n) (2 * n) (h + (288, 48)) (net.cor (vtx N v)) fun ω => corP ω N (f ω) := by
  have F (b c) := ((Ent.F b).mul (Ent.mt 6)).mul (Ent.F c)
  --> F : ∀ (b c : ℕ), Ent (b + 0 + c) ((96, 2) + hmt 6 + (0, 12) + (96, 2) + (0, 12)) (mx (tF b) * mt 6 * mx (tF c)) fun ω i j => ∑ m ∈ range nB, (∑ m_1 ∈ range nB, Mac.tF_p ω b i m_1 * Mac.mats ω 6 m_1 m) * Mac.tF_p ω c m j
  have e (b c i j : I) : net.fcf (b, c) (i, j) = sgS b * sgS c * (mx (tF b) * mt 6 * mx (tF c)) i j := by simp [Net.fcf, mt, mat0, mul_assoc]
  have z {b c i j : I} (h : ¬inside (b + 0 + c) i j) : net.fcf (b, c) (i, j) = 0 := by rw [e, (F b c).out i j h, mul_zero]
  have o (u w : I × I) (h : ¬((par u + par w) % 2 = 0 ∧ rng (2 * n) u ∧ rng (2 * n) w)) : net.cor (vtx N v) u w = 0 :=
    Finset.sum_eq_zero fun b _ => mul_eq_zero.2 (.imp (Or.rec H.supp (if_neg ·)) z (by simp only [inside, rng, par, ind2_a, ind2_i] at h ⊢; /-> H : Nodes N n h✝ v f;  u w : I × I;  h : ¬((↑u.1 + ↑u.2 + (↑w.1 + ↑w.2)) % 2 = 0 ∧ (↑u.1 < 2 * n ∧ ↑u.2 < nB) ∧ ↑w.1 < 2 * n ∧ ↑w.2 < nB);  b : I × I;  x✝ : b ∈ Finset.univ  ⊢ ((2 * n ≤ ↑u.1 ∨ 2 * n ≤ ↑b.2 ∨ 2 * n ≤ ↑b.1 ∨ 2 * n ≤ ↑w.1) ∨ ¬(↑u.1 + ↑b.2 + ↑b.1 + ↑w.1) % 2 = 0) ∨ ¬((↑b.1 + 0 + ↑b.2 + ↑u.2 + ↑w.2) % 2 = 0 ∧ ↑u.2 < nB ∧ ↑w.2 < nB) -/ omega))
  refine ⟨fun u w hu hw => ?_, o⟩
  --> u w : I × I;  hu : rng (2 * n) u;  hw : rng (2 * n) w
  --> ⊢ Dy (h + (288, 48)) (net.cor (vtx N v) u w) fun x => corP x N (f x) (Ind.a u) (↑(Ind.i u)) (Ind.a w) ↑(Ind.i w)
  dsimp [corP, ev]; split_ifs with p
  swap; /-> p : ¬(↑u.1 + ↑u.2 + ↑w.2 + ↑w.1) % 2 = 0  ⊢ Dy (h + (288, 48)) (net.cor (vtx N v) u w) fun x => 0 * ∑ b ∈ range nF, ∑ c ∈ range nF, vfP x N (f x) (↑u.1) c b ↑w.1 * fcfP x b c ↑u.2 ↑w.2 -/ simpa [o u w (by dsimp [par]; omega)] using Sp.zero
  --> p : (↑u.1 + ↑u.2 + ↑w.2 + ↑w.1) % 2 = 0
  --> ⊢ Dy (h + (288, 48)) (net.cor (vtx N v) u w) fun x => 1 * ∑ b ∈ range nF, ∑ c ∈ range nF, vfP x N (f x) (↑u.1) c b ↑w.1 * fcfP x b c ↑u.2 ↑w.2
  simp only [one_mul, Net.cor, of_apply, Fintype.sum_prod_type]
  --> ⊢ Dy (h + (288, 48)) (∑ x, ∑ x_1, vtx N v ↑u.1 ↑x_1 ↑x ↑w.1 * net.fcf (x, x_1) (u.2, w.2)) fun x => …
  refine (Sp.univ 9 (by sz) (fun b h => by simp [e, tF_zero h]) fun b _ => .univ (h := h + (288, 30)) 9 (by sz) (fun b h => by simp [e, tF_zero h]) fun c _ => ?_).mono le_rfl
  --> b : I;  x✝¹ : ↑b < nF;  c : I;  x✝ : ↑c < nF
  --> ⊢ Sp { n := 1, r := fun x => 1, z := fun x x_1 => 1 } (h + (288, 30)) (vtx N v ↑u.1 ↑c ↑b ↑w.1 * net.fcf (b, c) (u.2, w.2)) fun x => vfP x N (f x) ↑u.1 ↑c ↑b ↑w.1 * fcfP x ↑b ↑c ↑u.2 ↑w.2
  refine ((H.dy ..).mul (((Dy.sgS b).mul (Dy.sgS c)).mul ((F b c).dy u.2 w.2 hu.2 hw.2))).congr ?_ fun _ => rfl
  --> ⊢ vtx N v ↑u.1 ↑c ↑b ↑w.1 * net.fcf (b, c) (u.2, w.2) = vf N v ↑u.1 ↑c ↑b ↑w.1 * (sgS ↑b * sgS ↑c * (mx (tF ↑b) * mt 6 * mx (tF ↑c)) u.2 w.2)
  rw [← e]; /-> ⊢ vtx N v ↑u.1 ↑c ↑b ↑w.1 * net.fcf (b, c) (u.2, w.2) = vf N v ↑u.1 ↑c ↑b ↑w.1 * net.fcf (b, c) (u.2, w.2) -/ exact mul_eq_mul_right_iff.2 (.imp (if_pos ·) z (by unfold inside; /-> ⊢ (↑u.1 + ↑c + ↑b + ↑w.1) % 2 = 0 ∨ ¬((↑b + 0 + ↑c + ↑u.2 + ↑w.2) % 2 = 0 ∧ ↑u.2 < nB ∧ ↑w.2 < nB) -/ omega))

macro "rng" : tactic => `(tactic| with_reducible first | assumption | apply mem_range.1; assumption)

lemma FCF_eq {ω : Env} {v x a i s} (hk : k < K) (hs : s < 2) (hi : i < nB) : (Mac.FCF ω v x K a i k s : ZMod ω.p) =
    ∑ j ∈ range nB, (∑ b ∈ range nF, ∑ c ∈ range nF, (v (a / 2) b * v (a / 2) c * fcfP ω b c i j : ZMod ω.p)) * x a j k s := by
  simp +contextual (disch := rng) only [Mac.FCF, Mac.bon, Fsig_eq, bond_eq, fcfP]; push_cast; tn

lemma cor_eq {ω : Env} {v N x a i s} (hk : k < K) (hs : s < 2) (hi : i < nB) : (Mac.cor ω v N n x K a i k s : ZMod ω.p) =
    ∑ b ∈ range (2 * n), ∑ j ∈ range nB, (corP ω N v a i b j * x b j k s : ZMod ω.p) := by
  have e (c j d) : ev (c * 2 + (a + i) % 2 + j + d) = ev (a + i + j + d) := if_congr (by omega) rfl rfl
  simp only [Mac.cor, Mac.swap, dot_eq, flat_eq hk hs, FCF_eq hk hs hi, pdot_eq, grid_div, grid_mod, Nat.mod_lt _ two_pos, e, corP, vfP]
  push_cast; tn

lemma Vec.cor {N v f} {Y : Matrix (I × I) I ℝ} (H : Vec (2 * n) k h Y x) (V : Nodes N n h' v f) (hk : k < K) :
    Vec (2 * n) k (h' + (288, 48) + h + (0, 23)) (net.cor (vtx N v) * Y) fun ω => Mac.cor ω (f ω) N n (x ω) K :=
  have := V.le; V.op.vec H 11 fun _ _ _ _ hi _ hs => cor_eq hk hs hi

macro "dy" : tactic => `(tactic| with_reducible_and_instances first
  | apply Dy.sgJ | apply Dy.wZ | apply Dy.wS | apply Dy.wP | apply Dy.sgT | apply Dy.wO | apply Dy.wI | apply Dy.wA | apply Dy.wL
  | apply Dy.half | apply Sp.mod | apply Sp.mul | apply Sp.ite | apply Sp.zero (h := 0) | apply Sp.one (h := 0))

/-- Follows the program backwards, and finds the matrix and the height. -/
macro "vec " D:term : tactic => `(tactic| with_reducible first
  | apply Vec.bon | apply Vec.bond | apply Vec.sel | apply Vec.minus | apply Vec.plus | apply Vec.sign | apply Vec.scale | apply Vec.times
  | apply Vec.unit | apply Vec.kup | apply Vec.kdn (D := $D) | apply Vec.Fup | apply Vec.Fdn (D := $D) | apply Vec.Xup | apply Vec.Xdn
  | apply Vec.cor | apply Nodes.H | apply Nodes.T | (apply Vec.left; case e => omega) | (apply Vec.right; case e => omega)
  | apply Vec.pair (α := I) (D := 1) | apply Vec.pair (α := I × I) | intro _ _ | (show Dy _ _ _; dy) | (first | show _ ∧ _ | show _ < _); (try dsimp); sz)

end Mem

end
end

section -- M.Put


/-! Adding a trace to its group. -/
noncomputable section
namespace Mem
open Finset (range mem_range)
open Numerics Matrix
open scoped Kronecker

def GrG : Gen (ℕ → ℝ) := ⟨16 * 5600, fun t => Pi.single (t / 5600) (TrG.r (t % 5600)), fun t ω => ω.yy ^ (t / 5600) * TrG.z (t % 5600) ω⟩
def gq (i : ℕ) (r : ℝ) : ℕ → ℝ := Pi.single (grp i % 16) (wQ i * r)

lemma Sp.put {i h r s z} (H : Tr h r z) (e : h ≤ (3560, 1464) ∧ s = r) : Sp GrG (3682, 1540) (gq i s) fun ω => Mac.put ω i (z ω) := by
  have K := (Dy.wQ i).smul (H.mono e.1)
  --> K : Sp TrG ((122, 63) + (3560, 1464)) (wQ i • r) fun ω => Mac.wQ_p ω i * z ω
  refine ((K.bind (k := 0) (w := (·.yy ^ (grp i % 16))) 13 (by simp [TrG]) (.single ℝ (fun _ => ℝ) (grp i % 16)) fun t (h : t < 5600) => ?_).congr ?_ ?_).mono
  --> H : Tr h✝ r z;  e : h✝ ≤ (3560, 1464) ∧ s = r;  t : ℕ;  h : t < 5600
  --> ⊢ Sp GrG 0 ((LinearMap.single ℝ (fun x => ℝ) (grp i % 16)) (TrG.r t)) fun ω => ω.yy ^ (grp i % 16) * TrG.z t ω
  · refine (gen (P := GrG) (t := grp i % 16 * 5600 + t) (by simp only [GrG]; omega)).congr ?_ fun _ => ?_ <;>
      simp only [GrG, grid_div h, grid_mod h, LinearMap.single_apply]
  --> ⊢ gq i s = (LinearMap.single ℝ (fun x => ℝ) (grp i % 16)) (wQ i • r)
  · simp [gq, e.2]
  --> ⊢ ∀ (ω : Env), ↑(Mac.put ω i (z ω)) = ↑(ω.yy ^ (grp i % 16) * (Mac.wQ_p ω i * z ω))
  · simp [Mac.put]

lemma Dy.nat (n : ℕ) (h : n ≤ 4) : Dy (0, 2) n fun _ => n := ⟨n, by simpa⟩

macro "trs " D:term : tactic => `(tactic| repeat' with_reducible first
  | apply Sp.sub | apply Sp.add | apply Sp.put | apply (Dy.nat 4 le_rfl).smul | apply (Dy.nat 2 (by omega)).smul | vec $D)

notation "wH" => vtx nN0 vH
notation "wT" => vtx nN1 vT
def wz (a i : ℕ) := wZ a (tier i)

lemma mt_succ {m} (h : m % 2 = 0) : mt (m + 1) = (mt m)ᵀ := by rw [mt, mt, if_pos h, if_neg (by omega), show (m + 1) / 2 = m / 2 by omega]
lemma mt_low : mt 0 = 1 ∧ mt 2 = mx tC ∧ mt 5 = (mx tC * dg sgJ)ᵀ ∧ mt 6 = dg sgJ * mx tC * dg sgJ ∧ mt 9 = (mt 8)ᵀ ∧ mt 10 = mt 22 * mt 8 :=
  ⟨rfl, rfl, rfl, rfl, rfl, rfl⟩
lemma mt_symm : (mt 14)ᵀ = mt 14 := by simp [mt, mat0, add_comm]
lemma ev_add (m n) : ev (m + n) = ev m * ev n + ev (m + 1) * ev (n + 1) := by
  rcases m.mod_two_eq_zero_or_one with p | p <;> rcases n.mod_two_eq_zero_or_one with q | q <;> simp [ev, Nat.add_mod m, Nat.add_mod n, p, q]
lemma ev_eq {m n} (h : m % 2 = n % 2 := by omega) : ev m = ev n := by rw [ev, h, ev]
lemma dg_tr (f) : (dg f)ᵀ = dg f := diagonal_transpose _
lemma dg_lo (f) : dg f * dg (lo nB) = dg (lo nB) * dg f := commute_diagonal ..
lemma kron_tr (A : Mx) : ((1 : Mx) ⊗ₖ A)ᵀ = (1 : Mx) ⊗ₖ Aᵀ := by rw [← kroneckerMap_transpose, transpose_one]

lemma fr_of {α} [Fintype α] {A B : Matrix α I ℝ} (h : A = B) : fr A ^ 2 = (Bᵀ * B).trace := h ▸ fr_trace A

macro "nums" : tactic => `(tactic| try simp only [List.getD_cons_succ, List.getD_cons_zero, ind1_lift, ind1_i, ind2_lift, ind2_a, ind2_i, Nat.reduceAdd, Nat.reduceSub,
  Nat.reduceMul, Nat.reduceEqDiff, reduceIte])

variable [hF : Fact Facts]

lemma Op.right {h f} {A : Matrix (I × I) I ℝ} (H : Op nF 1 h A f) : A * dg (lo nB) = A := by
  ext u j; simp [dg, lo]; /-> u : I × I;  j : I  ⊢ nB ≤ ↑j → 0 = A u j -/ exact fun e => (H.out u j (e.not_gt ·.2.2.2)).symm
lemma k_right : net.k * dg (lo nB) = net.k := by rw [k_eq, Matrix.mul_assoc, Op.F.right]
lemma mt_right (m) (h : 2 ≤ m) : mt m * dg (lo nB) = mt m := (Ent.mt m h).right
lemma vtx_rev (N v a b c d) : vtx N v a b c d = vtx N v d c b a := by rw [vtx_1, vtx_2, vtx_3, vtx_1, vtx_2, vtx_1]
lemma cor_tr (N v) : (net.cor (vtx N v))ᵀ = net.cor (vtx N v) := net.cor_tr (vtx_rev N v)
lemma tC_tr : (mx tC)ᵀ = mx tC := net.C_tr

macro "mats" "[" ls:Lean.Parser.Tactic.simpLemma,* "]" : tactic => `(tactic| simp only [mt_low, transpose_mul, transpose_sub, transpose_transpose, transpose_one,
  diagonal_transpose, dg_tr, kron_tr, cor_tr, tC_tr, mt_symm, net_J, net_C, Matrix.mul_assoc, Matrix.mul_sub, Matrix.sub_mul, Matrix.mul_add, Matrix.add_mul,
  Matrix.one_mul, Matrix.mul_one, Matrix.mul_smul, Matrix.smul_mul, k_right, $ls,*])

end Mem

end
end

section -- M.Fine


/-! The traces that need the exact nodes, and the operator norms. -/
noncomputable section
namespace Mem
open Finset (range mem_range)
open Numerics Matrix
open scoped Kronecker

lemma trace_sub_four (x p : Mxx) : ((x - p) ^ 4).trace = (x ^ 4).trace - 4 * (x * x * x * p).trace + 4 * (x * x * p * p).trace +
    2 * (x * p * x * p).trace - 4 * (x * p * p * p).trace + (p * p * p * p).trace := by
  have h (a b c d : Mxx) : (a * b * c * d).trace = (d * a * b * c).trace := by rw [trace_mul_comm]; /-> ⊢ (d * (a * b * c)).trace = (d * a * b * c).trace -/ simp only [mul_assoc]
  simp only [pow_succ, pow_zero, one_mul, sub_mul, mul_sub, trace_sub]
  linarith [h x x x p, h p x x x, h x p x x, h x x p p, h p x x p, h p p x x, h x p x p, h x p p p, h p x p p, h p p x p]

def opD (t : ℕ) := diagonal (fun u : I × I => wO t u.1 u.2) * ((1 : Mx) ⊗ₖ mt (outM t) * stF * (mt (innM t))ᵀ - stX t) * dg (wI t)
def opH (t : ℕ) : Mx := (opD t)ᵀ * opD t + (if t = 5 then 1 else 0 : ℝ) • ((mt 22)ᵀ * mt 22)
def stg (t n : ℕ) (X : Mx) : Mx := X + wA t n • (opH t * X - X)
def poly (t : ℕ) : Mx := (if t < 5 then stg t 3 else id) (stg t 2 (stg t 1 (stg t 0 (dg (lo nB)))))
def sch (A : Mx) : ℝ := fr ((Aᵀ * A)ᵀ * (Aᵀ * A)) ^ 2

variable [hF : Fact Facts]

def qF (i : ℕ) : ℝ := [net.plaq 1 wH - ((net.co wH - net.pk (mt 14)) ^ 4).trace, net.z11 wH, (net.pk (mt 6) * net.pk (mt 14)).trace,
  fr (net.res0 (mt 8) * (mt 22)ᵀ)ᵀ ^ 2, fr (bw wz (mt 8) * net.r1 (mt 12) wH * (mt 8)ᵀ) ^ 2, fr (bw wz (mt 8) * net.k * (1 - mt 12 * mx tC)) ^ 2,
  fr net.k ^ 2, fr (mx tC) ^ 2, fr (dg (wL 3) ⊗ₖ dg (wL 3) * net.fcf) ^ 2, sch (mt 8), sch (mt 10)].getD i
  (fr (mt 10 * (dg sgJ * mt 17) - wL 4 0 • dg (lo nB)) ^ 2)

lemma fine_ok : Sp GrG (3682, 1547) (gq 0 (qF 0) + gq 1 (qF 1) + gq 2 (qF 2) + gq 6 (qF 3) + gq 7 (qF 4) + gq 17 (qF 5) + gq 18 (qF 6) + gq 19 (qF 7))
    fun ω => Mac.fine ω := by
  simp only [Mac.fine]
  apply @Sp.mono; trs 2 * nD1
  any_goals refine ⟨by decide +kernel, ?_⟩
  case e => rfl
  all_goals unfold qF; nums; (try simp only [mt_right, Nat.reduceLeDiff]); try with_reducible apply fr_of
  iterate 3
    have e : net.k * (diagonal (fun i : I => 2⁻¹ * sgJ i) * dg (lo nB)) = (2⁻¹ : ℝ) • (net.k * dg sgJ) := by
      erw [dg_lo (2⁻¹ * sgJ ·), ← Matrix.mul_assoc, k_right]; ext; simp [dg]; ring
    have r (Y : Matrix (I × I) I ℝ) : (net.kᵀ * (diagonal net.G' * Y)).trace = (Y * (net.kᵀ * diagonal net.G')).trace := by
      rw [← Matrix.mul_assoc, trace_mul_comm]
    simp only [Net.plaq, trace_sub_four, Net.z11, trace_mul_comm (net.pk (mt 6)), trace_mul_comm (net.pk (dg _)), trace_mul_comm (net.pk (_ * _)), trace_mul_comm (mt 6)ᵀ]
    mats [Net.co, Net.pk, e, trace_sub, trace_add, trace_smul, r] <;> (push_cast [smul_eq_mul]; ring)
  --> ⊢ (net.res0 (mt 8) * (mt 22)ᵀ)ᵀ = mt 10 * (net.kᵀ * (diagonal net.G' * (net.k * mt 9)) - mt 2 * (mt 5 * mt 9))
  all_goals try mats [Net.res0, Net.r1, Net.E, bw, wz]
  all_goals first | abel1 | rfl

def hst (t n : ℕ) : ℕ × ℕ := n • if t < 5 then (316, 162) else (592, 236)

lemma Vec.stage {t n x} {X : Mx} (H : Vec 1 t (hst t n) X x) (ht : t < 6) (hn : n < 4 := by decide) :
    Vec 1 t (hst t (n + 1)) (stg t n X) fun ω => Mac.stage ω n (x ω) := by
  simp only [Mac.stage]
  apply Vec.mono; repeat' first | with_reducible exact H | vec nF
  · clear H; revert hn; revert n; revert t; decide +kernel
  nums; rw [mt_succ (m := innM t) (by grind [innM]), mt_succ (m := outM t) (by grind [outM]), mt_succ (m := 22) rfl]
  mats [stg, opH, opD, dg]; congr 4; abel

lemma fcf_eq (w) : fr (dg w ⊗ₖ dg w * net.fcf) = fr (lg w * stF * mt 6 * (lg w * stF)ᵀ) := by
  have e (b c i j : I) : (lg w * stF * mt 6 * (lg w * stF)ᵀ) (b, i) (c, j) = w b * w c * (mx (tF b) * mt 6 * mx (tF c)) i j := by
    rw [lg_eq, dg, stF, kron_stack]; /-> ⊢ ((stack fun a => w ↑a • (1 * mx (tF ↑a))) * mt 6 * (stack fun a => w ↑a • (1 * mx (tF ↑a)))ᵀ) (b, i) (c, j) = … -/ tn [one_mul, stack, mx, show ∀ i, tF c j i = tF c i j from net.F1 _ _]
  refine congrArg Real.sqrt ?_
  --> ⊢ ∑ i, ∑ j, … i j ^ 2 = ∑ i, ∑ j, (lg w * stF * mt 6 * (lg w * stF)ᵀ) i j ^ 2
  simp only [Fintype.sum_prod_type, e]; simp only [dg, diagonal_kronecker_diagonal, diagonal_mul, Net.fcf, of_apply, mul_pow, net.hS.sq, mt_low, mul_assoc, one_mul]
  --> ⊢ ∑ x, ∑ x_1, ∑ x_2, ∑ x_3, w ↑x ^ 2 * (w ↑x_1 ^ 2 * (mx (net.F ↑x) * ((diagonal fun i => net.J ↑i) * (mx net.C * ((diagonal fun i => net.J ↑i) * mx (net.F ↑x_1))))) x_2 x_3 ^ 2) = ∑ x, ∑ x_1, ∑ x_2, ∑ x_3, w ↑x ^ 2 * (w ↑x_2 ^ 2 * (mx (tF ↑x) * ((diagonal fun i => sgJ ↑i) * (mx tC * ((diagonal fun i => sgJ ↑i) * mx (tF ↑x_2))))) x_1 x_3 ^ 2)
  sperm 0 2 1 3; rfl

lemma norms_ok : Sp GrG (3682, 1547) (gq 20 (qF 8) + gq 21 (qF 9) + gq 22 (qF 10) + gq 34 (qF 11) + ∑ t ∈ range 6, gq (23 + t) (fr (poly t) ^ 2))
    fun ω => Mac.norms ω := by
  simp only [Mac.norms]
  apply @Sp.mono; apply Sp.add; on_goal 2 =>
    refine Sp.sum (h := (3682, 1540)) 3 (by decide) fun t ht => ?_
    --> t : ℕ;  ht : t < 6  ⊢ (long)
    have H := (((Vec.unit.mono (h' := hst t 0) zero_le rfl).stage ht).stage ht).stage ht
    --> H : Vec 1 t (hst t (0 + 1 + 1 + 1)) (stg t (0 + 1 + 1) (stg t (0 + 1) (stg t 0 (dg (lo nB))))) fun ω => Mac.stage ω (0 + 1 + 1) (Mac.stage ω (0 + 1) (Mac.stage ω 0 (Mac.unit ω)))
    --> ⊢ (long)
    have K := H.stage ht
    --> K : Vec 1 t (hst t (0 + 1 + 1 + 1 + 1)) (stg t (0 + 1 + 1 + 1) (stg t (0 + 1 + 1) (stg t (0 + 1) (stg t 0 (dg (lo nB)))))) fun ω => Mac.stage ω (0 + 1 + 1 + 1) (Mac.stage ω (0 + 1 + 1) (Mac.stage ω (0 + 1) (Mac.stage ω 0 (Mac.unit ω))))
    --> ⊢ (long)
    by_cases e : t < 5 <;> simp only [poly, e, reduceIte]
    --> e : t < 5  ⊢ (long)
    · exact ((K.left e).pair (K.left e) (by decide)).put ⟨by simp [hst, e], fr_trace _⟩
    --> e : ¬t < 5  ⊢ (long)
    · obtain rfl : t = 5 := by omega
      have H := H.sel (n := 5) (k := 5 - 5)
      --> H : Vec 1 (5 - 5) (hst 5 (0 + 1 + 1 + 1)) … fun ω => Mac.sel ω (Mac.stage ω (0 + 1 + 1) …) 5
      --> ⊢ (long)
      exact ((H.right e).pair (H.right e) (by decide)).put ⟨by decide, fr_trace _⟩
  trs nF
  any_goals refine ⟨by decide +kernel, ?_⟩
  case e => decide
  --> ⊢ qF 8 = ((Ind.lift (mt 6) * (stFᵀ * ((diagonal fun u => wL 3 (Ind.a u)) * ((diagonal fun u => wL 3 (Ind.a u)) * (stF * (Ind.lift (mt (6 * 0)) * dg (lo nB)))))))ᵀ * (stFᵀ * ((diagonal fun u => wL 3 (Ind.a u)) * ((diagonal fun u => wL 3 (Ind.a u)) * (stF * (Ind.lift (mt (6 * (1 + 0))) * dg (lo nB))))))).trace
  all_goals unfold qF; nums; simp only [mt_right, Nat.reduceLeDiff, sch, mt_succ (m := 10) rfl, fcf_eq]
  --> ⊢ fr (lg (wL 3) * stF * mt 6 * (lg (wL 3) * stF)ᵀ) ^ 2 = ((mt 6 * (stFᵀ * ((diagonal fun u => wL 3 ↑u.1) * ((diagonal fun u => wL 3 ↑u.1) * (stF * (mt 0 * dg (lo nB)))))))ᵀ * (stFᵀ * ((diagonal fun u => wL 3 ↑u.1) * ((diagonal fun u => wL 3 ↑u.1) * (stF * mt 6))))).trace
  · rw [fr_trace, ← Matrix.mul_assoc, trace_mul_comm]; /-> ⊢ ((lg (wL 3) * stF)ᵀ * (…ᵀ * (lg (wL 3) * stF * mt 6))).trace = … -/ mats [lg, Op.F.right]
  --> ⊢ fr (((mt 8)ᵀ * mt 8)ᵀ * ((mt 8)ᵀ * mt 8)) ^ 2 = ((mt 9 * (mt 8 * (mt 9 * mt 8)))ᵀ * (mt 9 * (mt 8 * (mt 9 * mt 8)))).trace
  all_goals apply fr_of; mats [dg]

end Mem

end
end

section -- M.Coarse


/-! The traces of the coarse residual. -/
noncomputable section
namespace Mem
open Finset (range mem_range)
open Numerics Matrix
open scoped Kronecker

def side (d t : ℕ) : Mxx := bw (fun a i => wS d t a (tier i)) (mt (sideM d t))
def sgX (t : ℕ) (u : I × I) := sgT t u.1 u.2
def msk (t : ℕ) (u : I × I) := mask t u.1 u.2

lemma sum_ev {K} [CommSemiring K] (n) (f : ℕ → K) : f (n % 2) = ∑ e ∈ range 2, ev (e + n) * f e := by
  rcases n.mod_two_eq_zero_or_one with h | h <;> simp [Finset.sum_range_succ, ev, Nat.add_mod, h]

lemma trace_probe {P : Matrix (I × I) I ℝ} {μ} (h : P * Pᵀ = diagonal μ) (Y : Mxx) (w : I × I → ℝ) :
    ((Y * P)ᵀ * (diagonal w * (Y * P))).trace = ∑ j, μ j * ∑ i, w i * Y i j ^ 2 := by
  rw [transpose_mul, Matrix.mul_assoc, trace_mul_comm]; simp only [Matrix.mul_assoc, h]
  --> ⊢ (Yᵀ * (diagonal w * (Y * diagonal μ))).trace = ∑ j, μ j * ∑ i, w i * Y i j ^ 2
  simp only [trace, diag, mul_apply (M := Yᵀ), mul_diagonal, diagonal_mul]; /-> ⊢ ∑ i, ∑ x, Yᵀ i x * (w x * (Y x i * μ i)) = ∑ j, μ j * ∑ i, w i * Y i j ^ 2 -/ tn

variable [hF : Fact Facts] {k t K : ℕ}

def XX (t : ℕ) (c : ℝ := 1) : Mxx := side 0 t * (c • net.cor wT - net.k * mt (midM t) * net.kᵀ) * (side 1 t)ᵀ

lemma Vec.probe (k) (c sl : ℕ → ℕ → ℕ → ℕ) (f : ℕ → ℕ)
    (h : ∀ a < 2 * nV, ∀ i < nB, c k a i = k → sl k a i < 2800 ∧ f (2 * sl k a i + (a + i) % 2) = a * nB + i) : ∃ P : Matrix (I × I) I ℝ,
    Vec (2 * nV) k 0 P (fun ω a i k s => if c k a i = k then Mac.xpw ω s (sl k a i) else 0) ∧
    P * Pᵀ = diagonal fun u => if rng (2 * nV) u ∧ c k u.1 u.2 = k then 1 else 0 := by
  refine ⟨of fun u => if rng (2 * nV) u ∧ c k u.1 u.2 = k then (LinG (par u % 2) 0).r (sl k u.1 u.2) else 0, ⟨fun u hu s _ => ?_, fun u hu t => ?_⟩, ext fun u v => ?_⟩
  --> u : I × I;  hu : rng (2 * nV) u;  s : ℕ;  x✝ : s < 2
  --> ⊢ Lin (par u) s 0 (of (fun u => if rng (2 * nV) u ∧ c k ↑u.1 ↑u.2 = k then (LinG (par u % 2) 0).r (sl k ↑u.1 ↑u.2) else 0) u) fun x => if c k (Ind.a u) ↑(Ind.i u) = k then Mac.xpw x s (sl k (Ind.a u) ↑(Ind.i u)) else 0
  · exact (Sp.dite (fun e => .gen (P := LinG _ s) (h := 0) (h _ hu.1 _ hu.2 e).1) fun _ => .zero (h := 0)).congr (if_congr (and_iff_right hu) rfl rfl) fun _ => rfl
  --> u : I × I;  hu : ¬rng (2 * nV) u;  t : I
  --> ⊢ of (fun u => if rng (2 * nV) u ∧ c k ↑u.1 ↑u.2 = k then (LinG (par u % 2) 0).r (sl k ↑u.1 ↑u.2) else 0) u t = 0
  · rw [of_apply, if_neg (hu ·.1)]; /-> ⊢ 0 t = 0 -/ rfl
  --> u v : I × I
  --> ⊢ ((of fun u => if rng (2 * nV) u ∧ c k ↑u.1 ↑u.2 = k then (LinG (par u % 2) 0).r (sl k ↑u.1 ↑u.2) else 0) * (of fun u => if rng (2 * nV) u ∧ c k ↑u.1 ↑u.2 = k then (LinG (par u % 2) 0).r (sl k ↑u.1 ↑u.2) else 0)ᵀ) u v = diagonal (fun u => …) u v
  simp only [mul_apply, transpose_apply, of_apply, diagonal_apply]
  --> ⊢ ∑ j, (if rng (2 * nV) u ∧ c k ↑u.1 ↑u.2 = k then … else 0) j * (if rng (2 * nV) v ∧ c k ↑v.1 ↑v.2 = k then (LinG (par v % 2) 0).r (sl k ↑v.1 ↑v.2) else 0) j = if u = v then … else 0
  by_cases e : (rng (2 * nV) u ∧ c k u.1 u.2 = k) ∧ rng (2 * nV) v ∧ c k v.1 v.2 = k
  swap; /-> e : ¬((rng (2 * nV) u ∧ c k ↑u.1 ↑u.2 = k) ∧ rng (2 * nV) v ∧ c k ↑v.1 ↑v.2 = k) -/ · rw [← ite_and, if_neg (c := u = v ∧ _) fun h => e ⟨h.2, h.1 ▸ h.2⟩]; /-> ⊢ ∑ j, (if rng (2 * nV) u ∧ c k ↑u.1 ↑u.2 = k then (LinG (par u % 2) 0).r (sl k ↑u.1 ↑u.2) else 0) j * (if rng (2 * nV) v ∧ c k ↑v.1 ↑v.2 = k then (LinG (par v % 2) 0).r (sl k ↑v.1 ↑v.2) else 0) j = 0 -/ rcases not_and_or.1 e with e | e <;> rw [if_neg e] <;> simp
  --> e : (rng (2 * nV) u ∧ c k ↑u.1 ↑u.2 = k) ∧ rng (2 * nV) v ∧ c k ↑v.1 ↑v.2 = k
  have a := h u.1 e.1.1.1 u.2 e.1.1.2 e.1.2
  --> a : sl k ↑u.1 ↑u.2 < 2800 ∧ f (2 * sl k ↑u.1 ↑u.2 + (↑u.1 + ↑u.2) % 2) = ↑u.1 * nB + ↑u.2
  have b := h v.1 e.2.1.1 v.2 e.2.1.2 e.2.2
  --> b : sl k ↑v.1 ↑v.2 < 2800 ∧ f (2 * sl k ↑v.1 ↑v.2 + (↑v.1 + ↑v.2) % 2) = ↑v.1 * nB + ↑v.2
  rw [Fintype.sum_eq_single ⟨2 * sl k u.1 u.2 + (u.1 + u.2) % 2, by sz⟩] <;> simp only [if_pos e.1, if_pos e.2, LinG]
  swap; /-> ⊢ ∀ (x : I), x ≠ ⟨2 * sl k ↑u.1 ↑u.2 + (↑u.1 + ↑u.2) % 2, ⋯⟩ → ((if ↑x = 2 * sl k ↑u.1 ↑u.2 + par u % 2 then 1 else 0) * if ↑x = 2 * sl k ↑v.1 ↑v.2 + par v % 2 then 1 else 0) = 0 -/ exact fun j h => mul_eq_zero_of_left (if_neg fun e => h (Fin.ext e)) _
  --> ⊢ ((if 2 * sl k ↑u.1 ↑u.2 + (↑u.1 + ↑u.2) % 2 = 2 * sl k ↑u.1 ↑u.2 + par u % 2 then 1 else 0) * if 2 * sl k ↑u.1 ↑u.2 + (↑u.1 + ↑u.2) % 2 = 2 * sl k ↑v.1 ↑v.2 + par v % 2 then 1 else 0) = if u = v then 1 else 0
  erw [if_pos rfl, one_mul]; refine if_congr ⟨fun h => ?_, by rintro rfl; rfl⟩ rfl rfl
  --> h : 2 * sl k ↑u.1 ↑u.2 + (↑u.1 + ↑u.2) % 2 = 2 * sl k ↑v.1 ↑v.2 + par v % 2  ⊢ u = v
  have := congrArg (fun x => (toI (x / nB), toI (x % nB))) (a.2.symm.trans ((congrArg f h).trans b.2))
  --> this : (toI ((↑u.1 * nB + ↑u.2) / nB), toI ((↑u.1 * nB + ↑u.2) % nB)) = (toI ((↑v.1 * nB + ↑v.2) / nB), toI ((↑v.1 * nB + ↑v.2) % nB))
  simpa only [grid_div, grid_mod, show u.2 < nB from e.1.1.2, show v.2 < nB from e.2.1.2, toI_val] using this

lemma Vec.fwd {h d ty x} {X : Matrix (I × I) I ℝ} (H : Vec (2 * nV) k h X x) (hk : k < K) :
    Vec (2 * nV) k ((20, 24) + (hmt (sideM d (ty k)) + h + (0, 12))) (side d (ty k) * X) fun ω => Mac.fwd ω d ty (x ω) K := by
  simp only [Mac.fwd]; apply Vec.mono; /-> ⊢ Vec (2 * nV) k ?h ?X fun ω => Mac.scale ω (fun k a i => Mac.wS_p ω d (ty k) a (tier i)) (Mac.bond ω (fun k => sideM d (ty k)) (x ω) K) -/ repeat' first | with_reducible exact H | vec 2 * nV
  --> ⊢ (20, 24) + (hmt (sideM d (ty k)) + h + (0, 12)) ≤ (20, 24) + (hmt (sideM d (ty k)) + h + (0, 12))
  exacts [le_rfl, Matrix.mul_assoc ..]

lemma hmt_le (m) : hmt m ≤ (146, 52) := by
  unfold hmt; rcases lt_or_ge (m / 2) 11 with h | h
  --> h : m / 2 < 11
  --> ⊢ [0, (96, 2), (96, 2), (96, 2), (50, 2), (82, 14), (70, 51), (71, 52), (14, 8), (146, 16), (20, 37)].getD (m / 2) (32, 0) ≤ (146, 52)
  · interval_cases m / 2 <;> decide
  --> h : 11 ≤ m / 2
  --> ⊢ [0, (96, 2), (96, 2), (96, 2), (50, 2), (82, 14), (70, 51), (71, 52), (14, 8), (146, 16), (20, 37)].getD (m / 2) (32, 0) ≤ (146, 52)
  · rw [List.getD_eq_default]; decide; /-> ⊢ ….length ≤ m / 2 -/ exact h

macro "hts" : tactic => `(tactic| ((repeat grw [hmt_le]) <;> first | decide +kernel | (simp [Prod.le_def] <;> omega) | done))

lemma side_tr (d) : mt (sideM d t + 1) = (mt (sideM d t))ᵀ := mt_succ (by grind [sideM])

lemma Vec.Xap {h d x} {X : Matrix (I × I) I ℝ} (H : Vec (2 * nV) k h X x) (hk : k < K ∧ d < 2) :
    Vec (2 * nV) k (h + (862, 306)) ((if d = 0 then id else transpose) (XX (typ k) (if k < nP then 1 else 2)) * X) fun ω => Mac.Xap ω d (x ω) K := by
  simp only [Mac.Xap]; apply Vec.mono; repeat' with_reducible first | exact H | apply Vec.fwd | apply Dy.nat 2 (by omega) | vec 2 * nV
  --> ⊢ (20, 24) + (hmt (sideM d (typ k)) + ((0 ⊔ (0, 2) + ((240, 17) + (288, 48) + (hmt (sideM (1 - d) (typ k) + 1) + ((20, 24) + h) + (0, 12)) + (0, 23))) ⊔ (hmt (midM (typ k) + d) + (hmt (sideM (1 - d) (typ k) + 1) + ((20, 24) + h) + (0, 12) + (192, 37)) + (0, 12) + (192, 28)) + (0, 1)) + (0, 12)) ≤ h + (862, 306)
  · hts
  --> ⊢ … * X = side d (typ k) * ((if k < nP then 1 else ↑2) • (net.cor wT * (Ind.lift (mt (sideM (1 - d) (typ k) + 1)) * ((diagonal fun u => wS (1 - d) (typ k) (Ind.a u) (tier ↑(Ind.i u))) * X))) - net.k * (Ind.lift (mt (midM (typ k) + d)) * (net.kᵀ * (Ind.lift (mt (sideM (1 - d) (typ k) + 1)) * ((diagonal fun u => wS (1 - d) (typ k) (Ind.a u) (tier ↑(Ind.i u))) * X)))))
  obtain rfl | rfl : d = 0 ∨ d = 1 := by omega
  --> ⊢ (if 0 = 0 then id else transpose) … * X = side 0 (typ k) * ((if k < nP then 1 else ↑2) • (net.cor wT * (Ind.lift (mt (sideM (1 - 0) (typ k) + 1)) * ((diagonal fun u => wS (1 - 0) (typ k) (Ind.a u) (tier ↑(Ind.i u))) * X))) - net.k * (Ind.lift (mt (midM (typ k) + 0)) * (net.kᵀ * (Ind.lift (mt (sideM (1 - 0) (typ k) + 1)) * ((diagonal fun u => wS (1 - 0) (typ k) (Ind.a u) (tier ↑(Ind.i u))) * X)))))
  all_goals nums; mats [XX, side, bw, side_tr, id, add_zero, mt_succ (m := midM (typ k)) (by grind [midM]), transpose_smul, Nat.cast_ofNat]

lemma total_eq (ω : Env) (ht : t < 3) : let z (d) := Mac.fwd ω 0 (fun _ => t) (Mac.cor ω (Mac.nodes ω (Mac.vT_p ω)) nN1 nV (Mac.bon ω (sideM 1 t + 1)
      (Mac.scale ω (fun _ a _ => Mac.wS_p ω 1 t a 0) fun a i k s => if a = k then Mac.xpw ω s (i / 2) else 0) (d + 1)) (d + 1)) (d + 1)
    (Mac.total ω t : ZMod ω.p) = (∑ d ∈ range (2 * nV), Mac.pair ω (z d) (z d) (2 * nV) d : ℕ) := by
  intro z
  --> z : ℕ → ℕ → ℕ → ℕ → ℕ → ℕ
  --> ⊢ ↑(Mac.total ω t) = ↑(∑ d ∈ range (2 * nV), Mac.pair ω (z d) (z d) (2 * nV) d)
  generalize e : Mac.total ω = T; delta Mac.total at e; extract_lets -merge vT v N _ _ x _ _ _ y wS w _ d f _ _ g _ at e; subst e
  --> vT v : ℕ → ℕ → ℕ;  N : ℕ;  z3✝ : ℕ → ℕ;  unit✝ x : ℕ → ℕ → ℕ → ℕ → ℕ;  z6✝ : ℕ → ℕ
  --> z7✝ z8✝ y wS : ℕ → ℕ → ℕ → ℕ → ℕ;  w z12✝ : ℕ → ℕ → ℕ;  d : ℕ → ℕ → ℕ → ℕ;  f : ℕ → ℕ → ℕ → ℕ → ℕ
  --> z15✝ z16✝ g : ℕ → ℕ → ℕ;  ipT✝ : ℕ → ℕ
  --> ⊢ ↑((fun t => ipT✝ 2 * ((∑ i ∈ range nB, ∑ a ∈ range (N * 2), y a i t 0 * g (((tier i * 3 + t) * 2 + (a + i) % 2) * N + a / 2) ((i * 3 + t) * 2 + a % 2) % ω.p) % ω.p) % ω.p) t) = …
  have hz {d a i s} (hd : d < 2 * nV) (hi : i < nB) (hs : s < 2) : (z d a i d s : ZMod ω.p) =
      ∑ c ∈ range N, (2⁻¹ * wS 0 t a (tier i) * wS 1 t d (tier i) * v c a * v c d * y (c * 2 + (a + i + d) % 2) i t s : ZMod ω.p) := by
    simp +zetaDelta only [Mac.fwd, Mac.scale, ZMod.natCast_mod, Nat.cast_mul, bond_eq d.lt_succ_self hs hi, bond_eq ht hs hi, Finset.mul_sum]
    rw [Finset.sum_comm]; refine Finset.sum_congr rfl fun j hj => ?_; rw [mem_range] at hj
    --> j : ℕ;  hj : j < nB  ⊢ (long)
    by_cases p : (i + j) % 2 = 0
    swap; /-> p : ¬(i + j) % 2 = 0  ⊢ (long) -/ simp [mats_odd hi hj p]
    --> p : (i + j) % 2 = 0  ⊢ (long)
    rw [cor_eq d.lt_succ_self hs hj, Finset.sum_eq_single_of_mem d (mem_range.2 hd) fun b _ e => Finset.sum_eq_zero fun l hl => by
      --> b : ℕ;  x✝ : b ∈ range (2 * nV);  e : b ≠ d;  l : ℕ;  hl : l ∈ range nB
      --> ⊢ ↑(corP ω nN1 (Mac.nodes ω (Mac.vT_p ω)) a j b l) * ↑(Mac.bon ω (sideM 1 t + 1) (Mac.scale ω (fun x a x_1 => Mac.wS_p ω 1 t a 0) fun a i k s => if a = k then Mac.xpw ω s (i / 2) else 0) (d + 1) b l d s) = 0
      simp [Mac.bon, bond_eq d.lt_succ_self hs (mem_range.1 hl), Mac.scale, e]]
    have e (c l x) : (if (c * 2 + (a + i + d) % 2 + l) % 2 = 0 then x else 0) = ev (a + j + l + d) * x := by
      rw [ev, boole_mul]; /-> ⊢ (if (c * 2 + (a + i + d) % 2 + l) % 2 = 0 then x else 0) = if (a + j + l + d) % 2 = 0 then x else 0 -/ exact if_congr (by omega) rfl rfl
    have := d.lt_add_one
    --> this : d < d + 1  ⊢ (long)
    simp +contextual (disch := rng) only [FCF_eq, Mac.bon, bond_eq, e, Nat.cast_mul, grid_div (Nat.mod_lt _ two_pos), corP, vfP, Mac.scale, Mac.unit, if_true,
      show Mac.wS_p ω 1 t d (tier i) = Mac.wS_p ω 1 t d 0 by simp [Mac.wS_p]]
    push_cast [ipT_eq]; tn
  have hf {i e c b} (hc : c < N) : (f (i * 3 + t) e c b : ZMod ω.p) =
      ∑ a ∈ range (2 * nV), ∑ d ∈ range (2 * nV), ev (e + a + d) * (wS 0 t a i ^ 2 * v c a * v b a * (wS 1 t d i ^ 2 * v c d * v b d) : ZMod ω.p) := by
    simp +zetaDelta only [Nat.cast_add, Nat.cast_mul, pdot_eq, grid_div hc, grid_mod hc, grid_div, grid_mod, ht, two_pos, one_lt_two,
      Finset.sum_mul_sum, ← Finset.sum_add_distrib, ZMod.natCast_mod, Nat.cast_pow]
    congr! 2 with a _ d
    --> a : ℕ;  a✝¹ : a ∈ range (2 * nV);  d : ℕ;  a✝ : d ∈ range (2 * nV)  ⊢ (long)
    rw [show e + a + d = a + (e + d) by omega, ev_add a]; push_cast; ring_nf
  have hg {i c e} (hc : c < N) (he : e < 2) : (g (((tier i * 3 + t) * 2 + (c * 2 + e + i) % 2) * N + (c * 2 + e) / 2) ((i * 3 + t) * 2 + (c * 2 + e) % 2) : ZMod ω.p) =
      ∑ b ∈ range N, (f (tier i * 3 + t) ((c * 2 + e + i) % 2) c b * y (b * 2 + e) i t 1 : ZMod ω.p) := by
    clear_value f y N
    simp +zetaDelta only [dot_eq, grid_div, grid_mod, hc, he, ht, Nat.mod_lt _ two_pos]
  have e (c e i a d) : ev ((c * 2 + e + i) % 2 + a + d) = ev (e + (a + i + d)) := if_congr (by omega) rfl rfl
  have hp {d a i} (hd : d < 2 * nV) (hi : i < nB) : (z d a i d 0 * z d a i d 1 : ZMod ω.p) = ∑ e ∈ range 2, ev (e + (a + i + d)) *
      ∏ s ∈ range 2, ∑ c ∈ range N, (2⁻¹ * wS 0 t a (tier i) * wS 1 t d (tier i) * v c a * v c d * y (c * 2 + e) i t s : ZMod ω.p) := by
    rw [← sum_ev, Finset.prod_range_succ, Finset.prod_range_one, hz hd hi two_pos, hz hd hi one_lt_two]
  clear_value z g f y N v wS
  simp +zetaDelta +contextual (disch := rng) only [pair_eq, ← two_mul, sum_grid N, ZMod.natCast_mod, Nat.cast_mul, Nat.cast_sum, hg, hf, hp, e, ipT_eq]
  simp only [Finset.prod_range_succ _ 1, Finset.prod_range_one, Finset.mul_sum, Finset.sum_mul]; sperm 5 4 0 2 3 1; have := ω.two_ne; push_cast; /-> x✝¹⁰ : x✝¹¹ ∈ range (2 * nV);  x✝⁸ : x✝⁹ ∈ range (2 * nV);  x✝⁶ : x✝⁷ ∈ range nB;  x✝⁴ : x✝⁵ ∈ range 2;  x✝² : x✝³ ∈ range N;  x✝ : x✝¹ ∈ range N;  this : 2 ≠ 0  ⊢ (long) -/ field_simp

lemma total_ok (ht : t < 3) : Tr (1721, 587) (fr (side 0 t * net.cor wT * (side 1 t)ᵀ) ^ 2) fun ω => Mac.total ω t := by
  choose P h1 h2 using fun d => Vec.probe d (fun _ a _ => a) (fun _ _ i => i / 2) (fun j => d * nB + (j / 2 * 2 + (j + d) % 2)) (by rintro a _ i _ rfl; /-> a : ℕ;  a✝¹ : a < 2 * nV;  i : ℕ;  a✝ : i < nB  ⊢ i / 2 < 2800 ∧ a * nB + ((2 * (i / 2) + (a + i) % 2) / 2 * 2 + (2 * (i / 2) + (a + i) % 2 + a) % 2) = a * nB + i -/ sz)
  --> P : ℕ → Matrix (I × I) I ℝ
  --> h1 : ∀ (d : ℕ), Vec (2 * nV) d 0 (P d) fun ω a i k s => if a = k then Mac.xpw ω s (i / 2) else 0
  --> h2 : ∀ (d : ℕ), P d * (P d)ᵀ = diagonal fun u => if rng (2 * nV) u ∧ ↑u.1 = d then 1 else 0
  refine (Sp.sum (h := (1721, 576)) (r := fun d => ((side 0 t * net.cor wT * (side 1 t)ᵀ * P d)ᵀ * (diagonal (1 : I × I → ℝ) * (side 0 t * net.cor wT * (side 1 t)ᵀ * P d))).trace)
    11 (by sz) fun d _ => ?_).congr ?_ (total_eq · ht)
  --> d : ℕ;  x✝ : d < 2 * nV  ⊢ (long)
  · apply @Sp.mono; apply Sp.congr (f := fun _ => rfl); repeat' with_reducible first | exact h1 d | apply Vec.fwd | vec 2 * nV
    --> ⊢ ((side 0 t * net.cor wT * (side 1 t)ᵀ * P d)ᵀ * (diagonal 1 * (side 0 t * net.cor wT * (side 1 t)ᵀ * P d))).trace = ((side 0 t * (net.cor wT * (Ind.lift (mt (sideM 1 t + 1)) * ((diagonal fun u => wS 1 t (Ind.a u) 0) * P d))))ᵀ * (side 0 t * (net.cor wT * (Ind.lift (mt (sideM 1 t + 1)) * ((diagonal fun u => wS 1 t (Ind.a u) 0) * P d))))).trace
    · nums; mats [side, bw, side_tr, diagonal_one']; rfl
    --> ⊢ autoParam ((20, 24) + (hmt (sideM 0 t) + ((240, 17) + (288, 48) + (hmt (sideM 1 t + 1) + ((20, 24) + 0) + (0, 12)) + (0, 23)) + (0, 12)) + ((20, 24) + (hmt (sideM 0 t) + ((240, 17) + (288, 48) + (hmt (sideM 1 t + 1) + ((20, 24) + 0) + (0, 12)) + (0, 23)) + (0, 12))) + (1, 48) ≤ (1721, 576)) Sp.mono._auto_1
    · hts
  --> ⊢ … ^ 2 = ∑ i ∈ range (2 * nV), ((side 0 t * net.cor wT * (side 1 t)ᵀ * P i)ᵀ * (diagonal 1 * (side 0 t * net.cor wT * (side 1 t)ᵀ * P i))).trace
  simp only [trace_probe (h2 _), fr_sq]; symm; rw [Finset.sum_comm]; symm; rw [Finset.sum_comm]; refine Finset.sum_congr rfl fun u _ => ?_
  --> u : I × I;  x✝ : u ∈ Finset.univ
  --> ⊢ ∑ x, … x u ^ 2 = ∑ x ∈ range (2 * nV), (if rng (2 * nV) u ∧ ↑u.1 = x then 1 else 0) * ∑ i, 1 i * (side 0 t * net.cor wT * (side 1 t)ᵀ) i u ^ 2
  by_cases h : rng (2 * nV) u
  --> h : rng (2 * nV) u
  · simp only [and_iff_right h]; /-> ⊢ … = ∑ x ∈ range (2 * nV), (if ↑u.1 = x then 1 else 0) * … -/ simp [show u.1 < 2 * nV from h.1]
  --> h : ¬rng (2 * nV) u
  have this (v) : (side 1 t * net.cor wT) u v = 0 := by
    rw [side, bw, mul_assoc, diagonal_mul]
    --> ⊢ wS 1 t (↑u.1) (tier ↑u.2) * (kroneckerMap (fun x1 x2 => x1 * x2) 1 (mt (sideM 1 t)) * net.cor wT) u v = 0
    refine mul_eq_zero_of_right _ (mul_apply.trans <| Finset.sum_eq_zero fun w _ => ?_)
    --> w : I × I;  x✝ : w ∈ Finset.univ
    --> ⊢ kroneckerMap (fun x1 x2 => x1 * x2) 1 (mt (sideM 1 t)) u w * net.cor wT w v = 0
    by_cases k : rng (2 * nV) w
    swap; /-> k : ¬rng (2 * nV) w -/ rw [Nodes.T.op.out w v (k ·.2.1), mul_zero]
    --> k : rng (2 * nV) w
    refine mul_eq_zero_of_left (mul_eq_zero.2 (.imp (fun h : u.1.val ≠ w.1 => one_apply_ne (Fin.ne_of_val_ne h)) (fun e : ¬u.2 < nB => ?_) (by dsimp [rng] at h k; omega))) _
    --> e : ¬↑u.2 < nB  ⊢ mt (sideM 1 t) u.2 w.2 = 0
    unfold sideM; split_ifs
    --> h✝ : t ≤ 1  ⊢ mt 0 u.2 w.2 = 0
    exacts [one_apply_ne fun h => e (h ▸ k.2), (Ent.mt 10).out _ _ (e ·.2.1)]
  rw [mul_assoc, ← cor_tr, ← transpose_mul]
  --> ⊢ ∑ x, (side 0 t * (side 1 t * net.cor wT)ᵀ) x u ^ 2 = ∑ x ∈ range (2 * nV), … * ∑ i, 1 i * (side 0 t * (side 1 t * net.cor wT)ᵀ) i u ^ 2
  simp only [transpose_apply, mul_apply (N := _ᵀ), this, h]; /-> ⊢ ∑ x, (∑ x_1, side 0 t x x_1 * 0) ^ 2 = ∑ x ∈ range (2 * nV), (if False ∧ ↑u.1 = x then 1 else 0) * ∑ x, 1 x * (∑ x_1, side 0 t x x_1 * 0) ^ 2 -/ simp

def qC (i t : ℕ) : ℝ := [probed (sgX t) (msk t) (XX t * diagonal (sgX (t / 2)) * (XX t)ᵀ), rem (msk t) (XX t), fr (XX t) ^ 2].getD i
  (fr (side 0 t * net.cor wT * (side 1 t)ᵀ) ^ 2)

lemma Sp.kinds {h} {z : Env → ℕ → ℕ} (f : I × I → ℝ)
    (H : ∀ k < nP, typ k = t → Tr h (∑ u, (if rng (2 * nV) u ∧ kind (typ k) u.1 u.2 = k then 1 else 0) * f u) (z · k)) :
    Tr (h ⊔ 0 + (0, 6)) (∑ u, msk t u * f u) fun ω => ∑ k ∈ range nP, if typ k = t then z ω k else 0 := by
  refine (Sp.sum 6 (by sz) fun k hk => .dite (H k hk) fun _ => .zero).congr ?_ fun _ => rfl
  --> ⊢ ∑ u, msk t u * f u = ∑ i ∈ range nP, if typ i = t then ∑ u, (if rng (2 * nV) u ∧ kind (typ i) ↑u.1 ↑u.2 = i then 1 else 0) * f u else 0
  rw [← Finset.sum_filter, Finset.sum_comm]; congr! 1 with u
  --> u : I × I;  a✝ : u ∈ Finset.univ
  --> ⊢ msk t u * f u = ∑ x ∈ range nP with typ x = t, (if rng (2 * nV) u ∧ kind (typ x) ↑u.1 ↑u.2 = x then 1 else 0) * f u
  rw [Finset.sum_congr rfl fun k h => by rw [(Finset.mem_filter.1 h).2]]
  --> ⊢ msk t u * f u = ∑ k ∈ range nP with typ k = t, (if rng (2 * nV) u ∧ kind t ↑u.1 ↑u.2 = k then 1 else 0) * f u
  simp [msk, mask, ite_and, rng]

lemma coarse_ok : Sp GrG (3682, 1547) (∑ t ∈ range 3, (gq (3 + t) (qC 0 t) + gq (8 + t) (qC 1 t) + gq (11 + t) (qC 2 t) + gq (14 + t) (qC 3 t)))
    fun ω => Mac.coarse ω := by
  choose! P h1 h2 using fun k (hk : k < nP) => Vec.probe k (fun k => kind (typ k)) (fun k => slot (typ k)) (who k)
    fun a ha i hi e => ((hF.out.probes a ha i hi k hk).neg_resolve_left e).imp_right (·.1)
  --> P : ℕ → Matrix (I × I) I ℝ
  --> h1 : ∀ k < nP, Vec (2 * nV) k 0 (P k) fun ω a i k s => if kind (typ k) a i = k then Mac.xpw ω s (slot (typ k) a i) else 0
  --> h2 : ∀ k < nP, P k * (P k)ᵀ = diagonal fun u => if rng (2 * nV) u ∧ kind (typ k) ↑u.1 ↑u.2 = k then 1 else 0
  simp only [Mac.coarse]
  refine (Sp.sum (h := (3682, 1543)) 2 (by decide) fun t ht => ?_).mono
  --> t : ℕ;  ht : t < 3  ⊢ (long)
  have K {a b c} (A : Tr (3449, 1286) (qC 0 t) a) (B : Tr (1725, 666) (∑ j, msk t j * ∑ i, 1 * (XX t)ᵀ i j ^ 2) b) (C : Tr (1801, 660) (qC 2 t) c) :=
    (((A.put (i := 3 + t) ⟨by decide, rfl⟩).add ((C.sub B).put (i := 8 + t) (s := qC 1 t) ⟨by decide, by simp only [qC, fr_sq]; simp [rem, sub_mul]⟩)).add
      (C.put (i := 11 + t) ⟨by decide, rfl⟩)).add ((total_ok ht).put (i := 14 + t) ⟨by decide, rfl⟩)
  apply K <;> clear K
  case' A => simp only [qC, List.getD_cons_zero, probed, mul_assoc (msk ..)]; apply Sp.kinds (h := (3449, 1280))
  case' B => apply Sp.kinds (h := (1725, 660))
  --> ⊢ ∀ k < nP, typ k = t → Tr (1725, 660) (∑ u, (if rng (2 * nV) u ∧ kind (typ k) ↑u.1 ↑u.2 = k then 1 else 0) * ∑ i, 1 * (XX t)ᵀ i u ^ 2) fun x => Mac.pair x (Mac.Xap x 1 (fun a i k s => if kind (typ k) a i = k then Mac.xpw x s (slot (typ k) a i) else 0) nP) (Mac.Xap x 1 (fun a i k s => if kind (typ k) a i = k then Mac.xpw x s (slot (typ k) a i) else 0) nP) (2 * nV) k
  all_goals
    try with_reducible rintro k hk rfl
    apply @Sp.mono; apply Sp.congr (f := fun _ => rfl)
    repeat' with_reducible first | exact h1 k hk | apply Sp.sub | apply total_ok ht | apply Vec.fwd | apply Vec.Xap | vec 2 * nV
    case e => hts
    nums
  --> k : ℕ;  hk : k < nP;  ht : typ k < 3
  --> ⊢ ∑ u, … * ∑ i, 1 * (XX (typ k))ᵀ i u ^ 2 = (((XX (typ k) (if k < nP then 1 else 2))ᵀ * P k)ᵀ * ((XX (typ k) (if k < nP then 1 else 2))ᵀ * P k)).trace
  · rw [← trace_probe (h2 k hk)]; /-> ⊢ (((XX (typ k))ᵀ * P k)ᵀ * ((diagonal fun i => 1) * ((XX (typ k))ᵀ * P k))).trace = … -/ simp [hk]
  --> k : ℕ;  hk : k < nP;  ht : typ k < 3  ⊢ (long)
  · refine .trans ?_ ((trace_probe (h2 k hk) (XX (typ k) * diagonal (sgX (typ k / 2)) * (XX (typ k))ᵀ) fun u => wP k u.1 u.2).symm.trans ?_); swap
    · simp only [if_pos hk, Matrix.mul_assoc]; rfl
    --> ⊢ ∑ u, … * (sgX (typ k) u * ∑ i, (2 - msk (typ k) i) * sgX (typ k) i * (XX (typ k) * diagonal (sgX (typ k / 2)) * (XX (typ k))ᵀ) i u ^ 2) = ∑ j, (if rng (2 * nV) j ∧ kind (typ k) ↑j.1 ↑j.2 = k then 1 else 0) * ∑ i, wP k ↑i.1 ↑i.2 * (XX (typ k) * diagonal (sgX (typ k / 2)) * (XX (typ k))ᵀ) i j ^ 2
    congr! 1 with u; split_ifs with e
    swap; /-> u : I × I;  a✝ : u ∈ Finset.univ;  e : ¬(rng (2 * nV) u ∧ kind (typ k) ↑u.1 ↑u.2 = k)  ⊢ 0 * … = 0 * ∑ i, wP k ↑i.1 ↑i.2 * … i u ^ 2 -/ simp
    --> u : I × I;  a✝ : u ∈ Finset.univ;  e : rng (2 * nV) u ∧ kind (typ k) ↑u.1 ↑u.2 = k
    --> ⊢ 1 * … = 1 * ∑ i, wP k ↑i.1 ↑i.2 * … i u ^ 2
    simp only [wP, ((hF.out.probes u.1 e.1.1 u.2 e.1.2 k hk).neg_resolve_left e.2).2.2]; /-> ⊢ … = 1 * ∑ x, sgT (typ k) ↑u.1 ↑u.2 * ((1 + 1 + -1 * mask (typ k) ↑x.1 ↑x.2) * sgT (typ k) ↑x.1 ↑x.2) * … x u ^ 2 -/ tn [sgX, msk]
  --> ⊢ qC 2 t = fr (side 0 t * net.cor wT * (side 1 t)ᵀ) ^ 2 - ((side 0 t * (net.k * (mt (midM t) * dg (lo nB))))ᵀ * (id (XX (typ (nP + t)) (if nP + t < nP then 1 else 2)) * (side 1 (nP + t - nP) * (net.k * dg (lo nB))))).trace
  have e : typ (nP + t) = t := by simp [typ]
  have r (A B : Mxx) : fr (A - B) ^ 2 = fr A ^ 2 - (Bᵀ * ((2 : ℝ) • A - B)).trace := by
    simp only [fr_trace]; simp [mul_sub, sub_mul, ← trace_transpose (Aᵀ * B)]; /-> ⊢ (Aᵀ * A).trace - (Bᵀ * A).trace - ((Bᵀ * A).trace - (Bᵀ * B).trace) = (Aᵀ * A).trace - (2 * (Bᵀ * A).trace - (Bᵀ * B).trace) -/ ring
  unfold qC; nums; rw [e, if_neg (by omega), XX, one_smul, mul_sub, sub_mul, r, mt_right _ (by grind [midM]), k_right, ← Matrix.mul_assoc _ᵀ (id _), trace_mul_comm _ (_ * net.k)]
  --> ⊢ … - ((side 0 t * (net.k * mt (midM t) * net.kᵀ) * (side 1 t)ᵀ)ᵀ * (2 • (side 0 t * net.cor wT * (side 1 t)ᵀ) - side 0 t * (net.k * mt (midM t) * net.kᵀ) * (side 1 t)ᵀ)).trace = fr (side 0 t * net.cor wT * (side 1 t)ᵀ) ^ 2 - (side 1 (nP + t - nP) * net.k * ((side 0 t * (net.k * mt (midM t)))ᵀ * id (XX t 2))).trace
  mats [XX, id, add_tsub_cancel_left]

end Mem

end
end

section -- M.Gram


/-! Norms of vertices, from the Gram matrices of their factors. -/
noncomputable section
namespace Mem
open Finset (range mem_range)
open Numerics Matrix
open scoped Kronecker

def fac (v : N4) (E : ℕ → ℕ → ℕ → ℕ) (x : N4) (N L d k a b : ℕ) : ℕ := ev (k + a + b) * (E d (cl L a) (cl L b) *
  if k < N * 2 then v d 0 (k / 2) a * v d 1 (k / 2) b else if a < L ∧ b < L then x d (k - N * 2) a b else 0)

def grm (f : N4) (d i j : ℕ) : ℕ := ∑ u ∈ range (2 * nD1) ×ˢ range (2 * nD1), f d i u.1 u.2 * f d j u.1 u.2

lemma sum_lt {K} [AddCommMonoid K] {L D} (h : L ≤ D) (f : ℕ → K) : ∑ a ∈ range D, (if a < L then f a else 0) = ∑ a ∈ range L, f a := by
  rw [← Finset.sum_filter]; congr; ext; simp; omega

lemma gram_eq {ω : Env} {v E x N L d i j} (hL : L % 2 = 1) (hD : L ≤ 2 * nD1) (hi : i < N * 2 + L * L) (hj : j < N * 2 + L * L) :
    (Mac.gram ω v E x N L d i j : ZMod ω.p) = grm (fac v E x N L) d i j := by
  rw [grm, Finset.sum_product]; dsimp only
  --> ⊢ ↑(Mac.gram ω v E x N L d i j) = ↑(∑ x_1 ∈ range (2 * nD1), ∑ y ∈ range (2 * nD1), fac v E x N L d i x_1 y * fac v E x N L d j x_1 y)
  generalize e : Mac.gram ω v E x N L = G; delta Mac.gram at e; extract_lets -merge n m up col low d0 u _ d1 T w _ d2 f at e; subst e; beta_reduce
  --> n m : ℕ;  up : ℕ → ℕ;  col : ℕ → ℕ → ℕ → ℕ → ℕ;  low : ℕ → ℕ → ℕ;  d0 : ℕ → ℕ → ℕ → ℕ
  --> u z7✝ : ℕ → ℕ → ℕ;  d1 : ℕ → ℕ → ℕ → ℕ;  T : ℕ → ℕ → ℕ → ℕ → ℕ;  w : ℕ → ℕ → ℕ → ℕ;  z11✝ : ℕ → ℕ → ℕ
  --> d2 : ℕ → ℕ → ℕ → ℕ;  f : ℕ → ℕ → ℕ → ℕ → ℕ → ℕ
  --> ⊢ ↑(if (i + j) % 2 = 0 then (d0 i (d * n + i) (d * n + j) + if i < N * 2 ∧ j < N * 2 then f d (i % 2) (i / 2) (j / 2) 0 + f d (i % 2) (i / 2) (j / 2) 1 else 0) % ω.p else 0) = …
  replace hi : i < n := hi
  replace hj : j < n := hj
  by_cases p : (i + j) % 2 = 0
  swap; rw [if_neg p, Finset.sum_eq_zero fun a _ => Finset.sum_eq_zero fun b _ =>
    mul_eq_zero.2 (.imp (fun h => mul_eq_zero_of_left (if_neg h) _) (fun h => mul_eq_zero_of_left (if_neg h) _) (by omega))]
  --> p : (i + j) % 2 = 0
  have h0 : (d0 i (d * n + i) (d * n + j) : ZMod ω.p) = ∑ a ∈ range (2 * nD1), ∑ b ∈ range (2 * nD1),
      if a < L then if b < L then ev (i + a + b) * (col d i a b * col d j a b : ZMod ω.p) else 0 else 0 := by
    simp only [d0, pdot_eq, low, grid_div, grid_mod, hi, hj, Nat.cast_ite, Nat.cast_zero, ite_zero_mul_ite_zero, and_self]
    --> ⊢ (∑ x ∈ range (2 * m), ↑(ev (i + x)) * if x < L * L then ↑(col d i (x / L) (x % L)) * ↑(col d j (x / L) (x % L)) else 0) = …
    simp only [mul_ite_zero, sum_lt (show L * L ≤ 2 * m by omega), sum_grid L, Finset.sum_ite_irrel, Finset.sum_const_zero, sum_lt hD]
    --> ⊢ ∑ i_1 ∈ range L, ∑ j_1 ∈ range L, ↑(ev (i + (i_1 * L + j_1))) * (↑(col d i ((i_1 * L + j_1) / L) ((i_1 * L + j_1) % L)) * ↑(col d j ((i_1 * L + j_1) / L) ((i_1 * L + j_1) % L))) = ∑ a ∈ range L, ∑ a_1 ∈ range L, ↑(ev (i + a + a_1)) * (↑(col d i a a_1) * ↑(col d j a a_1))
    simp +contextual (disch := rng) only [grid_div, grid_mod]
    --> ⊢ ∑ x ∈ range L, ∑ x_1 ∈ range L, ↑(ev (i + (x * L + x_1))) * (↑(col d i x x_1) * ↑(col d j x x_1)) = …
    simp [ev, Nat.add_mod, Nat.mul_mod, hL, add_assoc, -Nat.add_mod_mod, -Nat.mod_add_mod]
  have h1 {l e c b} (hl : l < 2) (hc : c < N) (hb : b < N) : (T (d * 2 + l) e c b : ZMod ω.p) =
      ∑ a ∈ range (2 * nD1), if a < L then 0 else ev (e + a) * (v d l c a * v d l b a : ZMod ω.p) := by
    simp +zetaDelta only [pdot_eq, grid_div, grid_mod, hl, hc, hb]; /-> ⊢ ∑ x ∈ range (2 * nD1), ↑(ev (e + x)) * (↑(if x < L then 0 else v d l c x) * ↑(v d l b x)) = … -/ simp
  have h2 {l e c b} (hl : l < 2) (hc : c < N) (hb : b < N) : (d2 e (((d * 2 + l) * N + c) * 2 + i % 2) ((d * 2 + l) * N + b) : ZMod ω.p) =
      ∑ a ∈ range (2 * nD1), if a < L then ev (e + a) * (w (d * 2 + l) a (L + (a + i % 2 + L) % 2) * v d l c a * v d l b a : ZMod ω.p) else 0 := by
    rw [sum_lt hD, ← sum_lt (show L ≤ 2 * ((L + 1) / 2) by omega)]; clear_value w
    --> ⊢ … = ∑ a ∈ range (2 * ((L + 1) / 2)), …
    simp +zetaDelta only [pdot_eq, grid_div, grid_mod, hl, hc, hb, i.mod_lt two_pos]; /-> ⊢ ∑ x ∈ range (2 * ((L + 1) / 2)), ↑(ev (e + x)) * (↑(if x < L then w (d * 2 + l) x (L + (x + i % 2 + L) % 2) * v d l c x else 0) * ↑(v d l b x)) = … -/ simp
  have e (a b) : ev (j + a + b) = ev (i + a + b) := if_congr (by omega) rfl rfl
  rw [if_pos p]; split_ifs with q
  swap
  --> q : ¬(i < N * 2 ∧ j < N * 2)  ⊢ ↑((d0 i (d * n + i) (d * n + j) + 0) % ω.p) = …
  · push_cast [h0, add_zero]; congr! 2 with a _ b
    --> a : ℕ;  a✝¹ : a ∈ range (2 * nD1);  b : ℕ;  a✝ : b ∈ range (2 * nD1)
    --> ⊢ (if a < L then if b < L then ↑(ev (i + a + b)) * (↑(col d i a b) * ↑(col d j a b)) else 0 else 0) = ↑(fac v E x N L d i a b) * ↑(fac v E x N L d j a b)
    by_cases ha : a < L <;> by_cases hb : b < L <;> rcases not_and_or.1 q with q | q <;> simp only [fac, col, cl, e, ha, hb, q, reduceIte] <;> by_cases e : (i + a + b) % 2 = 0 <;> simp [ev, e]
  --> q : i < N * 2 ∧ j < N * 2
  --> ⊢ ↑((d0 i (d * n + i) (d * n + j) + (f d (i % 2) (i / 2) (j / 2) 0 + f d (i % 2) (i / 2) (j / 2) 1)) % ω.p) = …
  have hc : i / 2 < N := by omega
  have hb : j / 2 < N := by omega
  simp only [f, ZMod.natCast_mod, Nat.cast_add, Nat.cast_mul, h0, h1, h2, hc, hb, two_pos, one_lt_two]
  simp only [Finset.mul_sum _ _ (Nat.cast _), ← Finset.sum_add_distrib, Finset.sum_mul_sum, Nat.cast_sum]
  refine Finset.sum_congr rfl fun a _ => Finset.sum_congr rfl fun b _ => ?_
  --> a : ℕ;  x✝¹ : a ∈ range (2 * nD1);  b : ℕ;  x✝ : b ∈ range (2 * nD1)  ⊢ (long)
  simp only [fac, col, w, up, cl, e, q, show L ≠ 0 by omega, reduceIte, grid_div, grid_mod, two_pos, one_lt_two]

  by_cases ha : a < L <;> by_cases hb : b < L <;> simp only [ha, hb, reduceIte] <;> push_cast [zero_mul, mul_zero, zero_add, add_zero] <;>
    rcases a.mod_two_eq_zero_or_one with p | p <;> rcases b.mod_two_eq_zero_or_one with q | q <;> rcases i.mod_two_eq_zero_or_one with r | r <;>
    simp only [ev, Nat.add_mod a, Nat.add_mod b, Nat.add_mod _ a, Nat.add_mod _ b, Nat.add_mod _ L, p, q, r, hL, Nat.reduceAdd, Nat.reduceMod, Nat.reduceEqDiff, reduceIte] <;>
    push_cast <;> ring

def vZ (w : ℕ) : Mxx := of fun u v => eW w 0 (cl cV u.1) (cl cV u.2) * eW w 1 (cl cV v.1) (cl cV v.2) *
  (fW w 0 0 u.1 * fW w 0 1 u.2 * fW w 1 0 v.1 * fW w 1 1 v.2 * (wH - if w < 3 then 0 else wT) u.1 u.2 v.1 v.2 - xW w u.1 u.2 v.1 v.2)
def qV (w : ℕ) : ℝ := fr (if w < 3 then (vZ w)ᵀ * vZ w else vZ w) ^ 2

variable [hF : Fact Facts] {N L w : ℕ}

lemma Sp.univ2 {h} {r : I × I → ℝ} {z : Env → ℕ → ℕ → ℕ} (h0 : ∀ u : I × I, 2 * nD1 ≤ u.1 ∨ 2 * nD1 ≤ u.2 → r u = 0) (H : ∀ u, Dy h (r u) (z · u.1 u.2)) :
    Dy (h + (0, 11) + (0, 11)) (∑ u, r u) fun ω => ∑ a ∈ range (2 * nD1), ∑ b ∈ range (2 * nD1), z ω a b := by
  rw [Fintype.sum_prod_type]; /-> ⊢ Dy (h + (0, 11) + (0, 11)) (∑ x, ∑ y, r (x, y)) fun ω => ∑ a ∈ range (2 * nD1), ∑ b ∈ range (2 * nD1), z ω a b -/ exact .univ 11 (by sz) (by simp +contextual [h0]) fun a _ => .univ 11 (by sz) (by simp +contextual [h0]) fun b _ => H (a, b)

def facW (ω : Env) (N L w : ℕ) := fac (fun d l c a => (if d + l = 0 then (if c < 2 * nN0 then 1 else ω.p - 1) * Mac.ipT ω 1 % ω.p else 1) * Mac.fW_p ω w d l a % ω.p *
  (if c < 2 * nN0 then Mac.nodes ω (Mac.vH_p ω) c a else Mac.nodes ω (Mac.vT_p ω) (c - 2 * nN0) a) % ω.p) (fun d a b => Mac.eW_p ω w d a b)
  (fun d k a b => if d = 0 then if a * L + b = k then ω.p - 1 else 0 else Mac.xW_p ω w (k / L) (k % L) a b) N L
def vZP (ω : Env) (N L w : ℕ) : N4 := fun a b c d => ∑ k ∈ range (N * 2 + L * L), facW ω N L w 0 k a b * facW ω N L w 1 k c d

lemma vZ_dy (hN : N = 2 * nN0 + if w < 3 then 0 else 2 * nN1) (hL : w < 3 → L = cV) (u v) :
    Dy (724, 151) (vZ w u v) fun ω => vZP ω N L w u.1 u.2 v.1 v.2 := by
  obtain ⟨⟨a, _⟩, b, _⟩ := u
  --> a : ℕ;  isLt✝¹ : a < MM;  b : ℕ;  isLt✝ : b < MM
  --> ⊢ Dy (724, 151) (vZ w (⟨a, isLt✝¹⟩, ⟨b, isLt✝⟩) v) fun ω => vZP ω N L w ↑(⟨a, isLt✝¹⟩, ⟨b, isLt✝⟩).1 ↑(⟨a, isLt✝¹⟩, ⟨b, isLt✝⟩).2 ↑v.1 ↑v.2
  obtain ⟨⟨c, _⟩, d, _⟩ := v
  --> c : ℕ;  isLt✝¹ : c < MM;  d : ℕ;  isLt✝ : d < MM
  --> ⊢ Dy (724, 151) (vZ w (⟨a, isLt✝³⟩, ⟨b, isLt✝²⟩) (⟨c, isLt✝¹⟩, ⟨d, isLt✝⟩)) fun ω => vZP ω N L w ↑(⟨a, isLt✝³⟩, ⟨b, isLt✝²⟩).1 ↑(⟨a, isLt✝³⟩, ⟨b, isLt✝²⟩).2 ↑(⟨c, isLt✝¹⟩, ⟨d, isLt✝⟩).1 ↑(⟨c, isLt✝¹⟩, ⟨d, isLt✝⟩).2
  have V {N n h v f} (H : Nodes N n h v f) : Dy h (vtx N v a b c d) fun ω => ev (a + b + (c + d)) * vfP ω N (f ω) a b c d := by
    simp only [vtx, ev, add_assoc, boole_mul]; split_ifs; /-> h✝ : (a + (b + (c + d))) % 2 = 0  ⊢ Dy h (∑ s ∈ range N, (cx v s a * cx v s b * cx v s c * cx v s d).re) fun ω => vfP ω N (f ω) a b c d -/ exacts [H.dy .., .zero]
  refine (((Dy.eW w 0 (cl cV a) (cl cV b)).mul (Dy.eW w 1 (cl cV c) (cl cV d))).mul ((((((Dy.fW w 0 0 a).mul (Dy.fW w 0 1 b)).mul (Dy.fW w 1 0 c)).mul (Dy.fW w 1 1 d)).mul
    ((V .H).sub (.ite (p := w < 3) (.zero (h := 0)) (V .T)))).sub (Dy.xW w a b c d))).congr (by unfold vZ; split_ifs <;> rfl) fun ω => ?_
  --> ω : Env  ⊢ (long)
  have e (d a b) : Mac.eW_p ω w d (cl L a) (cl L b) = Mac.eW_p ω w d (cl cV a) (cl cV b) := ite_congr rfl (by simp +contextual [hL]) fun _ => rfl
  have p (s e a b) : ev (s * 2 + e + a + b) = ev (a + b + e) := if_congr (by omega) rfl rfl
  simp only [vZP, Finset.sum_range_add, sum_grid N]; rw [mul_add, Nat.cast_add, Nat.cast_add]; congr 1
  · simp +contextual (disch := rng) only [facW, fac, e, grid_lt, grid_div, if_true, p]
    simp only [hN, Finset.sum_range_add _ (2 * nN0), Finset.sum_range_succ _ 1, Finset.sum_range_one, add_lt_iff_neg_left, not_lt_zero, if_false, ev_add _ (c + d)]
    simp +contextual (disch := rng) only [if_pos]
    by_cases h : w < 3 <;> simp only [h, reduceIte, vfP] <;> push_cast [mul_add, Finset.mul_sum, add_tsub_cancel_left] <;>
      refine congrArg₂ _ ?_ ?_ <;> first | (sperm 0; ring_nf) | simp
  --> ⊢ ↑(∑ x ∈ range (L * L), facW ω N L w 0 (N * 2 + x) a b * facW ω N L w 1 (N * 2 + x) c d) = ↑(Mac.eW_p ω w 0 (cl cV a) (cl cV b) * Mac.eW_p ω w 1 (cl cV c) (cl cV d) * ((ω.p - 1) * Mac.xW_p ω w a b c d))
  simp only [facW, fac, e, add_lt_iff_neg_left, not_lt_zero, reduceIte, add_tsub_cancel_left, p, one_ne_zero]
  --> ⊢ ↑(∑ x ∈ range (L * L), ev (a + b + x) * (Mac.eW_p ω w 0 (cl cV a) (cl cV b) * if a < L ∧ b < L then if a * L + b = x then ω.p - 1 else 0 else 0) * (ev (c + d + x) * (Mac.eW_p ω w 1 (cl cV c) (cl cV d) * if c < L ∧ d < L then Mac.xW_p ω w (x / L) (x % L) c d else 0))) = …
  have z {a b} (h) : Mac.xW_p ω w a b c d = 0 := if_neg h
  by_cases h : w < 3 ∧ a < L ∧ b < L
  swap; /-> h : ¬(w < 3 ∧ a < L ∧ b < L) -/ · rw [z (by omega)]; by_cases k : w < 3; simp only [if_neg (h ⟨k, ·⟩)]; simp; /-> k : ¬w < 3  ⊢ … = ↑(… * ((ω.p - 1) * 0)) -/ simp [z, k]
  --> h : w < 3 ∧ a < L ∧ b < L
  obtain rfl := hL h.1
  --> hL : w < 3 → cV = cV
  --> e : ∀ (d a b : ℕ), Mac.eW_p ω w d (cl cV a) (cl cV b) = Mac.eW_p ω w d (cl cV a) (cl cV b)
  --> h : w < 3 ∧ a < cV ∧ b < cV
  --> ⊢ ↑(∑ x ∈ range (cV * cV), ev (a + b + x) * (Mac.eW_p ω w 0 (cl cV a) (cl cV b) * if a < cV ∧ b < cV then if a * cV + b = x then ω.p - 1 else 0 else 0) * (ev (c + d + x) * (Mac.eW_p ω w 1 (cl cV c) (cl cV d) * if c < cV ∧ d < cV then Mac.xW_p ω w (x / cV) (x % cV) c d else 0))) = …
  have : a * cV % 2 = a % 2 := by simp [Nat.mul_mod, show cV % 2 = 1 by sz]
  rw [Finset.sum_eq_single_of_mem _ (mem_range.2 (grid_lt h.2.1 h.2.2)) fun k _ h => by simp [h.symm]]
  --> ⊢ ↑(ev (a + b + (a * cV + b)) * (Mac.eW_p ω w 0 (cl cV a) (cl cV b) * if a < cV ∧ b < cV then if a * cV + b = a * cV + b then ω.p - 1 else 0 else 0) * (ev (c + d + (a * cV + b)) * (Mac.eW_p ω w 1 (cl cV c) (cl cV d) * if c < cV ∧ d < cV then Mac.xW_p ω w ((a * cV + b) / cV) ((a * cV + b) % cV) c d else 0))) = …
  simp only [grid_div, grid_mod, h, ev, and_self, if_true]
  --> ⊢ ↑((if (a + b + (a * cV + b)) % 2 = 0 then 1 else 0) * (Mac.eW_p ω w 0 (cl cV a) (cl cV b) * (ω.p - 1)) * ((if (c + d + (a * cV + b)) % 2 = 0 then 1 else 0) * (Mac.eW_p ω w 1 (cl cV c) (cl cV d) * if c < cV ∧ d < cV then Mac.xW_p ω w a b c d else 0))) = …
  split_ifs <;> first | omega | (push_cast; ring1) | simp [z (a := a) (b := b) (by omega)]

lemma Sp.const {h r z} (H : Dy h r z) : Tr h r z :=
  (H.smul (.gen (P := TrG) (h := 0) (t := 2800) (by simp [TrG]))).congr (by simp [TrG]) fun ω => by simp [TrG, ← mul_pow, ω.hx]

lemma vertex_ok (hN : N = 2 * nN0 + if w < 3 then 0 else 2 * nN1) (hL : L = if w < 3 then cV else 1) : Tr (2896, 692) (qV w) fun ω => Mac.vertex ω N L w := by
  have H := vZ_dy (L := L) hN (by simp +contextual [hL])
  --> H : ∀ (u v : I × I), Dy (724, 151) (vZ w u v) fun ω => vZP ω N L w ↑u.1 ↑u.2 ↑v.1 ↑v.2
  have h0 (u v : I × I) (h : (2 * nD1 ≤ u.1 ∨ 2 * nD1 ≤ u.2) ∨ 2 * nD1 ≤ v.1 ∨ 2 * nD1 ≤ v.2) : vZ w u v = 0 := by
    simp only [vZ, of_apply, Pi.sub_apply, ite_apply]; erw [Nodes.H.supp (by omega), Nodes.T.supp (by sz), xW, if_neg (c := _ ∧ _) (by sz)]; /-> ⊢ eW w 0 (cl cV ↑u.1) (cl cV ↑u.2) * eW w 1 (cl cV ↑v.1) (cl cV ↑v.2) * (fW w 0 0 ↑u.1 * fW w 0 1 ↑u.2 * fW w 1 0 ↑v.1 * fW w 1 1 ↑v.2 * (0 - if w < 3 then 0 ↑u.1 ↑u.2 ↑v.1 ↑v.2 else 0) - 0) = 0 -/ simp
  have l : L % 2 = 1 ∧ L ≤ 2 * nD1 := by split_ifs at hL <;> sz
  have e {ω : Env} {v E x n i j} : (Mac.pdot ω (fun i j => if j < n then Mac.gram ω v E x N L 0 i j else 0) (fun i j => if j < n then Mac.gram ω v E x N L 1 i j else 0)
      ((n + 1) / 2) i i j : ZMod ω.p) = ∑ k ∈ range n, (Mac.gram ω v E x N L 0 i k * Mac.gram ω v E x N L 1 j k : ZMod ω.p) := by
    rw [pdot_eq, ← sum_lt (show n ≤ 2 * ((n + 1) / 2) by omega)]; congr! 1 with k
    --> k : ℕ;  a✝ : k ∈ range (2 * ((n + 1) / 2))
    --> ⊢ ↑(ev (i + k)) * (↑(if k < n then Mac.gram ω v E x N L 0 i k else 0) * ↑(if k < n then Mac.gram ω v E x N L 1 j k else 0)) = if k < n then … else 0
    unfold ev; split_ifs with h <;> simp; /-> h : ¬(i + k) % 2 = 0;  h✝ : k < n  ⊢ ↑(Mac.gram ω v E x N L 0 i k) = 0 ∨ ↑(Mac.gram ω v E x N L 1 j k) = 0 -/ exact .inl (by rw [show Mac.gram .. = 0 from if_neg h]; /-> ⊢ ↑0 = 0 -/ simp)
  have o {ω : Env} {v E x n i j} (y : ZMod ω.p) : let z := (∑ k ∈ range n, (Mac.gram ω v E x N L 0 i k * Mac.gram ω v E x N L 1 j k : ZMod ω.p)) * y
      (if (i + j) % 2 = 0 then z else 0) = z := ite_eq_left_iff.2 fun h => (mul_eq_zero_of_left (Finset.sum_eq_zero fun k _ => by
    --> ω : Env;  v : ℕ → ℕ → ℕ → ℕ → ℕ;  E : ℕ → ℕ → ℕ → ℕ;  x : ℕ → ℕ → ℕ → ℕ → ℕ;  n i j : ℕ;  y : ZMod ω.p
    --> h : ¬(i + j) % 2 = 0;  k : ℕ;  x✝ : k ∈ range n
    --> ⊢ ↑(Mac.gram ω v E x N L 0 i k) * ↑(Mac.gram ω v E x N L 1 j k) = 0
    have z {d i} (h : ¬(i + k) % 2 = 0) : Mac.gram ω v E x N L d i k = 0 := if_neg h
    rcases (by omega : ¬(i + k) % 2 = 0 ∨ ¬(j + k) % 2 = 0) with h | h <;> simp [z h]) _).symm
  apply Sp.const
  --> ⊢ Dy (2896, 692) (qV w) fun ω => Mac.vertex ω N L w
  have k {h} {X : Mxx} (z : Env → N4) (H : ∀ u v, Dy h (X u v) (z · u.1 u.2 v.1 v.2)) (h0 : ∀ u v : I × I, (2 * nD1 ≤ u.1 ∨ 2 * nD1 ≤ u.2) ∨ 2 * nD1 ≤ v.1 ∨ 2 * nD1 ≤ v.2 → X u v = 0) :=
    Sp.univ2 (r := fun u => ∑ v, X u v * X u v) (h := h + h + (0, 11) + (0, 11)) (z := fun ω a b => ∑ c ∈ range (2 * nD1), ∑ d ∈ range (2 * nD1), z ω a b c d * z ω a b c d)
      (fun u h => by simp [h0 u _ (.inl h)]) fun u => .univ2 (fun v h => by simp [h0 u v (.inr h)]) fun v => (H u v).mul (H u v)
  --> k : ∀ {h : ℕ × ℕ} {X : Mxx} (z : Env → N4), (∀ (u v : I × I), Dy h (X u v) fun x => z x ↑u.1 ↑u.2 ↑v.1 ↑v.2) → (∀ (u v : I × I), (2 * nD1 ≤ ↑u.1 ∨ 2 * nD1 ≤ ↑u.2) ∨ 2 * nD1 ≤ ↑v.1 ∨ 2 * nD1 ≤ ↑v.2 → X u v = 0) → Dy (h + h + (0, 11) + (0, 11) + (0, 11) + (0, 11)) (∑ u, ∑ v, X u v * X u v) fun ω => ∑ a ∈ range (2 * nD1), ∑ b ∈ range (2 * nD1), ∑ c ∈ range (2 * nD1), ∑ d ∈ range (2 * nD1), z ω a b c d * z ω a b c d
  rw [qV, fr_sq]; by_cases hw : w < 3 <;> simp only [sq, hw, reduceIte]
  --> hw : w < 3
  --> ⊢ Dy (2896, 692) (∑ x, ∑ x_1, ((vZ w)ᵀ * vZ w) x x_1 * ((vZ w)ᵀ * vZ w) x x_1) fun ω => Mac.vertex ω N L w
  on_goal 1 =>
    refine (k (X := (vZ w)ᵀ * vZ w) (fun ω a b c d => ∑ e ∈ range (2 * nD1), ∑ f ∈ range (2 * nD1), vZP ω N L w e f a b * vZP ω N L w e f c d)
      (fun u v => .univ2 (h := (1448, 302)) (fun t h => mul_eq_zero_of_right _ (h0 t v (.inl h))) fun t => by exact (H t u).mul (H t v))
      fun u v h => mul_apply.trans (Finset.sum_eq_zero fun t _ => mul_eq_zero.2 (h.imp (h0 t u ∘ .inr) (h0 t v ∘ .inr)))).congr rfl fun ω => ?_
  on_goal 2 => refine ((k (vZP · N L w) H h0).congr rfl fun ω => ?_).mono
  --> ω : Env
  --> ⊢ ↑(Mac.vertex ω N L w) = ↑(∑ a ∈ range (2 * nD1), ∑ b ∈ range (2 * nD1), ∑ c ∈ range (2 * nD1), ∑ d ∈ range (2 * nD1), (∑ e ∈ range (2 * nD1), ∑ f ∈ range (2 * nD1), vZP ω N L w e f a b * vZP ω N L w e f c d) * ∑ e ∈ range (2 * nD1), ∑ f ∈ range (2 * nD1), vZP ω N L w e f a b * vZP ω N L w e f c d)
  all_goals
    simp only [Mac.vertex, hw, reduceIte]; push_cast [apply_ite Nat.cast, e]
    try simp only [o]
    simp +contextual (disch := rng) only [gram_eq l.1 l.2]; rw [← facW]; unfold vZP grm
    generalize facW ω N L w = f; simp only [← Finset.sum_product' (range (2 * nD1)) (range (2 * nD1))]; generalize range (2 * nD1) ×ˢ range (2 * nD1) = s; push_cast; tn

end Mem

end
end

section -- N.MacRun

noncomputable section
namespace Mem
def Mac.traces (ω : Env) : ℕ :=
  let «q» : ℕ → ℕ := Mac.vertex ω ((2 : ℕ) * Numerics.«nN0») Numerics.«cV»
  let «r» : ℕ → ℕ := Mac.vertex ω ((2 : ℕ) * (Numerics.«nN0» + Numerics.«nN1»)) (1 : ℕ)
  let «norms» : ℕ := Mac.norms ω
  let «fine» : ℕ := Mac.fine ω
  let «coarse» : ℕ := Mac.coarse ω
  let «put» : ℕ → ℕ → ℕ := Mac.put ω
  (((«fine» + «coarse») + «norms») + (∑ «w» ∈ Finset.range (5 : ℕ), («put» ((29 : ℕ) + «w») (if («w» < (3 : ℕ)) then («q» «w») else («r» «w»)))))
end Mem

end
end

section -- M.Qty





noncomputable section
namespace Mem
open Finset (range mem_range)
open Numerics
variable [hF : Fact Facts]

def qty (i : ℕ) : ℝ := [qF 0, qF 1, qF 2, qC 0 0, qC 0 1, qC 0 2, qF 3, qF 4, qC 1 0, qC 1 1, qC 1 2, qC 2 0, qC 2 1, qC 2 2, qC 3 0, qC 3 1, qC 3 2,
  qF 5, qF 6, qF 7, qF 8, qF 9, qF 10].getD i (if i < 29 then fr (poly (i - 23)) ^ 2 else if i < 34 then qV (i - 29) else qF 11)

lemma traces_ok : Sp GrG (3682, 1550) (∑ i ∈ range 35, gq i (qty i)) Mac.traces := by
  refine (((fine_ok.add coarse_ok).add norms_ok).add (.sum (n := 5) (h := (3682, 1540)) (r := fun w => gq (29 + w) (qV w)) 3 (by decide) fun w _ =>
    (Sp.dite (p := w < 3) (fun h => vertex_ok (w := w) (N := 2 * nN0) (by simp [h]) (if_pos h).symm)
      fun h => vertex_ok (w := w) (N := 2 * (nN0 + nN1)) (by simp [h, mul_add]) (if_neg h).symm).put ⟨by decide, by simp⟩)).congr ?_ fun _ => by simp only [Mac.traces]
  --> ⊢ ∑ i ∈ range 35, gq i (qty i) = gq 0 (qF 0) + gq 1 (qF 1) + gq 2 (qF 2) + gq 6 (qF 3) + gq 7 (qF 4) + gq 17 (qF 5) + gq 18 (qF 6) + gq 19 (qF 7) + ∑ t ∈ range 3, (gq (3 + t) (qC 0 t) + gq (8 + t) (qC 1 t) + gq (11 + t) (qC 2 t) + gq (14 + t) (qC 3 t)) + (gq 20 (qF 8) + gq 21 (qF 9) + gq 22 (qF 10) + gq 34 (qF 11) + ∑ t ∈ range 6, gq (23 + t) (fr (poly t) ^ 2)) + ∑ i ∈ range 5, gq (29 + i) (qV i)
  simp only [Finset.sum_range_succ, Finset.sum_range_zero, qty, List.getD_cons_succ, List.getD_nil, Nat.reduceLT]; nums; abel

-- Left out here: 82 repetitive declarations (kern0_fold, kern1_fold, fold, …, traces_eq).
end Mem
namespace Mem
open Finset MeasureTheory Chance
open scoped BigOperators
variable {α β ι : Type} [Fintype α] [Fintype β] [Fintype ι] [DecidableEq ι] {A B : α → Prop} {c e ε : ℝ} {M n m : ℕ}

lemma of_one {p} [Decidable p] (h : (if p then 1 else 0) = 1) : p := by simpa using h

open Classical in def ind (p : Prop) : ℝ := if p then 1 else 0
def Pr (A : α → Prop) : ℝ := 𝔼 a, ind (A a)

lemma ind_nn (p) : 0 ≤ ind p := by unfold ind; positivity
lemma ind_le (p) : ind p ≤ 1 := by simp [ind, ite_le_one]
lemma Pr.nn : 0 ≤ Pr A := expect_nonneg fun _ _ => ind_nn _
lemma Pr.eq [DecidablePred A] : Pr A = #{a | A a} / Fintype.card α := by rw [Pr, expect_eq_sum_div_card, natCast_card_filter]; unfold ind; /-> ⊢ (∑ i, if A i then 1 else 0) / ↑(#univ) = (∑ a, if A a then 1 else 0) / ↑(Fintype.card α) -/ congr!
lemma Pr.card {γ} (s : Finset γ) (f : α → γ) (hf : f.Injective) (h : ∀ a, A a → f a ∈ s) (k : #s ≤ c) : Pr A ≤ c / Fintype.card α := by
  classical grw [Pr.eq, card_le_card_of_injOn f (t := s) (by simpa [Set.MapsTo]) hf.injOn, k]
lemma Pr.mono (h : ∀ a, A a → B a) : Pr A ≤ Pr B := by classical rw [Pr.eq, Pr.eq]; gcongr; /-> a : α;  a✝ : a ∈ univ  ⊢ A a → B a -/ apply h
lemma Pr.none (h : ¬∃ a, A a) : Pr A = 0 := by simp_all [Pr, ind]
lemma Pr.prod (A : α × β → Prop) : Pr A = 𝔼 a, Pr fun b => A (a, b) := expect_product ..
lemma Pr.ex (A : ι → α → Prop) : Pr (∃ j, A j ·) ≤ ∑ j, Pr (A j) := by
  refine (expect_le_expect fun a _ => ?_).trans (expect_sum_comm ..).le
  --> a : α;  x✝ : a ∈ univ  ⊢ ind ((fun x => ∃ j, A j x) a) ≤ ∑ j, ind (A j a)
  by_cases h : ∃ j, A j a <;> simp [ind, h, Finset.Nonempty]

structure Unif (f : Draw → α) : Prop where
  meas : ∀ a, MeasurableSet {d | f d = a}
  eq : ∀ a, law.real {d | f d = a} = 1 / Fintype.card α

lemma Unif.lt {f : Draw → α} (H : Unif f) {P : Draw → Prop} (k : c < law.real {d | P d}) (h : ∀ d, P d → A (f d)) : c < Pr A := by
  classical
  refine k.trans_le ((measureReal_mono (s₂ := ⋃ a ∈ univ.filter A, {d | f d = a}) (by simpa [Set.subset_def]) (by simp)).trans ?_)
  --> ⊢ law.real (⋃ a ∈ filter A univ, {d | f d = a}) ≤ Pr A
  grw [measureReal_biUnion_finset_le]; /-> ⊢ ∑ p with A p, law.real {d | f d = p} ≤ Pr A -/ simp [H.eq, Pr.eq, div_eq_mul_inv]

lemma Unif.sub {f : Draw → α} (H : Unif f) (i) : Unif fun d => f (part d i) :=
  ⟨fun a => measurable_part i (H.meas a), fun a => ((law_part i).measureReal_preimage (H.meas a).nullMeasurableSet).trans (H.eq a)⟩

lemma Unif.prod {f : Draw → α} {g : Draw → β} (H : Unif f) (K : Unif g) : Unif fun d => (f (part d 0), g (part d 1)) := by
  constructor <;> intro a <;> simp only [Prod.ext_iff]
  --> a : α × β  ⊢ MeasurableSet {d | f (part d 0) = a.1 ∧ g (part d 1) = a.2}
  · exact ((H.sub 0).meas _).inter ((K.sub 1).meas _)
  --> a : α × β  ⊢ law.real {d | f (part d 0) = a.1 ∧ g (part d 1) = a.2} = 1 / ↑(Fintype.card (α × β))
  refine (congrArg ENNReal.toReal ((indep_part.indepFun zero_ne_one).measure_inter_preimage_eq_mul _ _ (H.meas a.1) (K.meas a.2))).trans ?_
  --> ⊢ (law ((fun d => part d 0) ⁻¹' {d | f d = a.1}) * law ((fun d => part d 1) ⁻¹' {d | g d = a.2})).toReal = 1 / ↑(Fintype.card (α × β))
  exact ENNReal.toReal_mul.trans ((congrArg₂ _ ((H.sub 0).eq _) ((K.sub 1).eq _)).trans (by simp [mul_comm]))

variable [NeZero M] [Nonempty α] [Nonempty β]

def rnd (M) [NeZero M] (d : Draw) (j : ℕ) : Fin M := ⟨randint d j M, randint_lt _ _ (NeZero.pos M)⟩

lemma Unif.one (M) [NeZero M] (j) : Unif (rnd M · j) := by
  constructor <;> intro a <;> simp only [Fin.ext_iff, Fintype.card_fin]
  --> a : Fin M  ⊢ MeasurableSet {d | ↑(rnd M d j) = ↑a}
  exacts [measurable_randint j M (.singleton _), law_randint j a.2]

lemma Unif.vec (n M) [NeZero M] : Unif fun d (i : Fin n) => rnd M d i := by
  constructor <;> intro a <;> simp only [funext_iff, Set.setOf_forall]
  --> a : Fin n → Fin M  ⊢ MeasurableSet (⋂ i, {x | rnd M x ↑i = a i})
  · exact .iInter fun _ => (Unif.one ..).meas _
  --> a : Fin n → Fin M  ⊢ law.real (⋂ i, {x | rnd M x ↑i = a i}) = 1 / ↑(Fintype.card (Fin n → Fin M))
  rw [Measure.real, (indep_uniform.precomp Fin.val_injective).meas_iInter (s := … (left out)
  --> ⊢ (∏ i, law {d | rnd M d ↑i = a i}).toReal = 1 / ↑(Fintype.card (Fin n → Fin M))
  simp [← measureReal_def, (Unif.one ..).eq]

lemma Pr.le_one : Pr A ≤ 1 := expect_le univ_nonempty fun _ _ => ind_le _

lemma Pr.cases {C : α × β → Prop} (A : α → Prop) (hc : 0 ≤ c) (h : ∀ a, A a → Pr (fun b => C (a, b)) ≤ e) (k : ∀ a, ¬A a → Pr (fun b => C (a, b)) ≤ c) :
    Pr C ≤ Pr A * e + c := by
  rw [Pr.prod, Pr, expect_mul, ← Fintype.expect_const (ι := α) c, ← expect_add_distrib]; gcongr with a
  --> a : α;  a✝ : a ∈ univ  ⊢ (Pr fun b => C (a, b)) ≤ ind (A a) * e + c
  by_cases e : A a <;> simp [ind, e, k]; /-> h : ∀ (a : α), A a → (Pr fun b => C (a, b)) ≤ e✝;  e : A a  ⊢ (Pr fun b => C (a, b)) ≤ e✝ + c -/ linarith [h a e]

lemma resample (j) {f : (ι → α) → ℝ} (h : ∀ v, 𝔼 k, f (Function.update v j k) ≤ c) : 𝔼 v, f v ≤ c := by
  have i : Function.Involutive fun x : (ι → α) × α => (Function.update x.1 j x.2, x.1 j) := by simp [Function.Involutive]
  have := Fintype.expect_bijective _ i.bijective _ (f ·.1) fun _ => rfl
  --> this : 𝔼 i, f (Function.update i.1 j i.2, i.1 j).1 = 𝔼 i, f i.1
  simp only [← univ_product_univ, expect_product, Fintype.expect_const] at this
  --> this : 𝔼 i, 𝔼 i_1, f (Function.update i j i_1) = 𝔼 i, f i
  exact this ▸ expect_le univ_nonempty fun v _ => h v

lemma Pr.root {p : ℕ} [Fact p.Prime] (hM : M ≤ p) (a : ℕ → ZMod p) {i} (hi : i < n) (h : a i ≠ 0) : Pr (fun x : Fin M => ∑ e ∈ range n, a e * (x : ℕ) ^ e = 0) ≤ n / M := by
  let q := ∑ e ∈ range n, Polynomial.monomial e (a e)
  have q0 : q ≠ 0 := fun e => by simpa [q, Polynomial.coeff_monomial, hi, h] using congr(($e).coeff i)
  refine (Pr.card (c := n) q.roots.toFinset (fun x : Fin M => x) (fun x y e => Fin.ext (CharP.natCast_injOn_Iio _ p (x.2.trans_le hM) (y.2.trans_le hM) e))
    (fun x h => ?_) ?_).trans (by simp)
  --> x : Fin M;  h : ∑ e ∈ range n, a e * ↑↑x ^ e = 0  ⊢ ↑↑x ∈ q.roots.toFinset
  · simp [q0]; /-> ⊢ Polynomial.eval (↑↑x) q = 0 -/ simpa [q, Polynomial.eval_finsetSum]
  --> ⊢ ↑(#q.roots.toFinset) ≤ ↑n
  · grw [Multiset.toFinset_card_le, q.card_roots', Polynomial.natDegree_sum_le_of_forall_le _ _ fun e h => (Polynomial.natDegree_monomial_le _).trans (mem_range_le h)]

lemma Pr.root2 {p : ℕ} [Fact p.Prime] (hM : M ≤ p) (a : ℕ → ZMod p) {g i} (hg : g < m) (hi : i < n) (h : a (g * n + i) ≠ 0) :
    Pr (fun x : Fin M × Fin M => ∑ t ∈ range (m * n), a t * ((x.2 : ℕ) ^ (t / n) * (x.1 : ℕ) ^ (t % n)) = 0) ≤ n / M * 1 + m / M := by
  grw [← Pr.root hM (fun i => a (g * n + i)) hi h]
  --> ⊢ … ≤ (Pr fun x => ∑ e ∈ range n, a (g * n + e) * ↑↑x ^ e = 0) * 1 + ↑m / ↑M
  refine Pr.cases _ (by positivity) (fun _ _ => Pr.le_one) fun x k => (Pr.mono fun y e => ?_).trans (Pr.root hM (fun g => ∑ e ∈ range n, a (g * n + e) * x.1 ^ e) hg k)
  --> x : Fin M;  k : ¬∑ e ∈ range n, a (g * n + e) * ↑↑x ^ e = 0;  y : Fin M
  --> e : ∑ t ∈ range (m * n), a t * (↑↑(x, y).2 ^ (t / n) * ↑↑(x, y).1 ^ (t % n)) = 0
  --> ⊢ ∑ e ∈ range m, (∑ e_1 ∈ range n, a (e * n + e_1) * ↑↑x ^ e_1) * ↑↑y ^ e = 0
  rw [← e, sum_grid]; simp only [sum_mul]; congr! 2 with g _ i h; rw [grid_div (mem_range.1 h), grid_mod (mem_range.1 h)]; /-> hg : g✝ < m;  hi : i✝ < n;  h✝ : a (g✝ * n + i✝) ≠ 0;  k : ¬∑ e ∈ range n, a (g✝ * n + e) * ↑↑x ^ e = 0;  a✝ : g ∈ range m;  h : i ∈ range n  ⊢ a (g * n + i) * ↑↑x ^ i * ↑↑y ^ g = a (g * n + i) * (↑↑y ^ g * ↑↑x ^ i) -/ ring

lemma Pr.pick (A : α → Prop) (r : (ι → α) → ι → ℕ) : Pr (fun x : (ι → α) × Fin M => ∃ j, A (x.1 j) ∧ r x.1 j = x.2) ≤ ∑ _ : ι, (Pr A * (1 / M) + 0) := by
  grw [Pr.ex]; gcongr with j
  --> j : ι;  a✝ : j ∈ univ  ⊢ (Pr fun x => A (x.1 j) ∧ r x.1 j = ↑x.2) ≤ Pr A * (1 / ↑M) + 0
  grw [← resample j (f := fun v => ind (A (v j))) (c := Pr A) (by simp [Pr])]
  --> ⊢ (Pr fun x => A (x.1 j) ∧ r x.1 j = ↑x.2) ≤ (𝔼 v, ind (A (v j))) * (1 / ↑M) + 0
  exact Pr.cases _ le_rfl (fun v _ => (Pr.card (c := 1) {r v j} _ Fin.val_injective (by simp +contextual) (by simp)).trans (by simp)) fun v h => (Pr.none (by simp [h])).le

lemma Pr.near (he : e ≠ 0) (h : 0 ≤ ε) : Pr (fun k : Fin M => |k * e + c| ≤ ε) ≤ (2 * (ε / |e|) + 1) / M := by
  have : 0 ≤ ε / |e| := by positivity
  refine (Pr.card (c := 2 * (ε / |e|) + 1) (Icc ⌈-(c / e) - ε / |e|⌉ ⌊-(c / e) + ε / |e|⌋) (fun k : Fin M => k) (Nat.cast_injective.comp Fin.val_injective)
    (fun k hk => ?_) ?_).trans (by simp)
  --> k : Fin M;  hk : |↑↑k * e + c| ≤ ε  ⊢ ↑↑k ∈ Icc ⌈-(c / e) - ε / |e|⌉ ⌊-(c / e) + ε / |e|⌋
  · have : |(k * e + c) / e| ≤ ε / |e| := by grw [abs_div, hk]
    simp [add_div, he, abs_le] at this; simp [Int.ceil_le, Int.le_floor]; /-> this : -(ε / |e|) ≤ ↑↑k + c / e ∧ ↑↑k + c / e ≤ ε / |e|  ⊢ -(c / e) ≤ ↑↑k + ε / |e| ∧ c / e + ↑↑k ≤ ε / |e| -/ constructor <;> linarith
  --> ⊢ ↑(#(Icc ⌈-(c / e) - ε / |e|⌉ ⌊-(c / e) + ε / |e|⌋)) ≤ 2 * (ε / |e|) + 1
  rw [Int.card_Icc, ← Int.cast_natCast, Int.toNat_eq_max]; push_cast; grw [Int.floor_le, ← Int.le_ceil]; /-> ⊢ max (-(c / e) + ε / |e| + 1 - (-(c / e) - ε / |e|)) 0 ≤ 2 * (ε / |e|) + 1 -/ apply max_le <;> linarith

lemma sum_update (v : ι → Fin M) (u : ι → ℝ) (j k) : ∑ i, (Function.update v j k i : ℕ) * u i = (k : ℕ) * u j + ∑ i ∈ {j}ᶜ, (v i : ℕ) * u i := by
  rw [Fintype.sum_eq_add_sum_compl j, Function.update_self]; congr! 4 with i h; /-> i : ι;  h : i ∈ {j}ᶜ  ⊢ ↑(Function.update v j k i) = ↑(v i) -/ rw [Function.update_of_ne (by simpa using h)]

lemma Pr.comb (hM : M = 2 ^ 40) (u : Fin n → ℝ) (h : |c| ≤ ∑ t, |u t|) : Pr (fun v : Fin n → Fin M => |∑ t, (v t : ℕ) * u t| * n ≤ 2 ^ 41) ≤
    3e-10 + ∑ j ∈ range 33, 2 / 2 ^ j * ind (|c| ≤ 4 * 2 ^ j) := by
  set P := Pr (α := Fin n → Fin M) _
  --> ⊢ P ≤ 3e-10 + ∑ j ∈ range 33, 2 / 2 ^ j * ind (|c| ≤ 4 * 2 ^ j)
  have k (j) (e : ¬|c| ≤ 4 * 2 ^ j) : P ≤ 1e-12 + 2 / 2 ^ (j + 1) := by
    replace h := (not_le.1 e).trans_le h
    --> h : 4 * 2 ^ j < ∑ t, |u t|
    have n0 : NeZero n := ⟨by rintro rfl; /-> u : Fin 0 → ℝ  ⊢ False -/ exact h.not_ge (by simp)⟩
    have := n0.pos
    --> this : 0 < n
    obtain ⟨t, -, ht⟩ := exists_lt_of_sum_lt (f := fun _ => (4 * 2 ^ j / n : ℝ)) (h.trans_eq' (by simp; /-> ⊢ 4 * 2 ^ j = ↑n * (4 * 2 ^ j / ↑n) -/ field_simp))
    --> t : Fin n;  ht : 4 * 2 ^ j / ↑n < |u t|
    refine resample t fun v => ?_
    --> v : Fin n → Fin M
    --> ⊢ 𝔼 k, ind ((fun v => |∑ t, ↑↑(v t) * u t| * ↑n ≤ 2 ^ 41) (Function.update v t k)) ≤ 1e-12 + 2 / 2 ^ (j + 1)
    simp only [sum_update, ← le_div_iff₀ (Nat.cast_pos (α := ℝ) |>.2 this)]
    --> ⊢ 𝔼 i, ind (|↑↑i * u t + ∑ i ∈ {t}ᶜ, ↑↑(v i) * u i| ≤ 2 ^ 41 / ↑n) ≤ 1e-12 + 2 / 2 ^ (j + 1)
    refine (Pr.near (abs_pos.1 (ht.trans' (by positivity))) (by positivity)).trans ?_
    --> ⊢ (2 * (2 ^ 41 / ↑n / |u t|) + 1) / ↑M ≤ 1e-12 + 2 / 2 ^ (j + 1)
    grw [← ht, hM]; push_cast; field_simp; ring_nf; gcongr; /-> ⊢ 8 ≤ 2147483648 / 244140625 -/ norm_num
  have this (J) : P ≤ 1e-12 + max (2 / 2 ^ J) (∑ j ∈ range J, 2 / 2 ^ j * ind (|c| ≤ 4 * 2 ^ j)) := by
    induction J with
    --> ⊢ P ≤ 1e-12 + max (2 / 2 ^ 0) (∑ j ∈ range 0, 2 / 2 ^ j * ind (|c| ≤ 4 * 2 ^ j))
    | zero => exact Pr.le_one.trans (by norm_num)
    | succ J ih =>
      --> ih : P ≤ 1e-12 + max (2 / 2 ^ J) (∑ j ∈ range J, 2 / 2 ^ j * ind (|c| ≤ 4 * 2 ^ j))
      --> ⊢ P ≤ 1e-12 + max (2 / 2 ^ (J + 1)) (∑ j ∈ range (J + 1), 2 / 2 ^ j * ind (|c| ≤ 4 * 2 ^ j))
      by_cases e : |c| ≤ 4 * 2 ^ J
      swap; /-> e : ¬|c| ≤ 4 * 2 ^ J -/ grw [k J e, ← le_max_left]
      --> e : |c| ≤ 4 * 2 ^ J
      grw [ih, ← le_max_right (2 / 2 ^ (J + 1) : ℝ)]; simp only [sum_range_succ, ind, e, if_true, mul_one]
      --> ⊢ 1e-12 + max (2 / 2 ^ J) (∑ j ∈ range J, 2 / 2 ^ j * if |c| ≤ 4 * 2 ^ j then 1 else 0) ≤ 1e-12 + ((∑ j ∈ range J, 2 / 2 ^ j * if |c| ≤ 4 * 2 ^ j then 1 else 0) + 2 / 2 ^ J)
      gcongr _ + ?_; /-> ⊢ … ≤ … + 2 / 2 ^ J -/ exact max_le (le_add_of_nonneg_left (by positivity)) (le_add_of_nonneg_right (by positivity))
  grw [this 33, max_le_add_of_nonneg (by positivity) (by unfold ind; positivity)]; /-> ⊢ 1e-12 + (2 / 2 ^ 33 + …) ≤ 3e-10 + ∑ j ∈ range 33, 2 / 2 ^ j * ind (|c| ≤ 4 * 2 ^ j) -/ linarith

lemma Pr.walk (hM : M = 2 ^ 40) {A : (ι → Fin M) × (Fin n → Fin M) → Prop} (u : ι → ℝ) (j) (hu : u j = 1)
    (h : ∀ x : ι → Fin M, (∃ v, A (x, v)) → ∃ w : Fin n → ℝ, |∑ i, (x i : ℕ) * u i + c| ≤ ∑ t, |w t| ∧ ∀ v, A (x, v) → |∑ t, (v t : ℕ) * w t| * n ≤ 2 ^ 41) :
    Pr A ≤ 1 / 10 ^ 9 := by
  have k (x : ι → Fin M) : Pr (fun v => A (x, v)) ≤ 3e-10 + ∑ j ∈ range 33, 2 / 2 ^ j * ind (|∑ i, (x i : ℕ) * u i + c| ≤ 4 * 2 ^ j) := by
    by_cases e : ∃ v, A (x, v)
    --> e : ∃ v, A (x, v)
    · obtain ⟨w, a, b⟩ := h x e; /-> w : Fin n → ℝ;  a : |∑ i, ↑↑(x i) * u i + c| ≤ ∑ t, |w t|;  b : ∀ (v : Fin n → Fin M), A (x, v) → |∑ t, ↑↑(v t) * w t| * ↑n ≤ 2 ^ 41 -/ exact (Pr.mono b).trans (Pr.comb hM w a)
    --> e : ¬∃ v, A (x, v)
    · rw [Pr.none e]; unfold ind; /-> ⊢ 0 ≤ 3e-10 + ∑ j ∈ range 33, 2 / 2 ^ j * if |∑ i, ↑↑(x i) * u i + c| ≤ 4 * 2 ^ j then 1 else 0 -/ positivity
  grw [Pr.prod, expect_le_expect fun x _ => k x]; refine resample j fun v => ?_
  --> v : ι → Fin M
  --> ⊢ 𝔼 k, (3e-10 + ∑ j_1 ∈ range 33, 2 / 2 ^ j_1 * ind (|∑ i, ↑↑(Function.update v j k i) * u i + c| ≤ 4 * 2 ^ j_1)) ≤ 1 / 10 ^ 9
  simp only [sum_update, hu, add_assoc, expect_add_distrib, expect_sum_comm, ← mul_expect, Fintype.expect_const]
  --> ⊢ 3e-10 + ∑ x ∈ range 33, 2 / 2 ^ x * 𝔼 i, ind (|↑↑i * 1 + (∑ i ∈ {j}ᶜ, ↑↑(v i) * u i + c)| ≤ 4 * 2 ^ x) ≤ 1 / 10 ^ 9
  trans 3e-10 + ∑ j ∈ range 33, 2 / 2 ^ j * ((2 * (4 * 2 ^ j / |1|) + 1) / M : ℝ)
  --> ⊢ … ≤ 3e-10 + ∑ j ∈ range 33, 2 / 2 ^ j * ((2 * (4 * 2 ^ j / |1|) + 1) / ↑M)
  · gcongr; /-> x : ℕ;  a✝ : x ∈ range 33  ⊢ 𝔼 i, ind (|↑↑i * 1 + (∑ i ∈ {j}ᶜ, ↑↑(v i) * u i + c)| ≤ 4 * 2 ^ x) ≤ (2 * (4 * 2 ^ x / |1|) + 1) / ↑M -/ exact Pr.near one_ne_zero (by positivity)
  --> ⊢ 3e-10 + ∑ j ∈ range 33, 2 / 2 ^ j * ((2 * (4 * 2 ^ j / |1|) + 1) / ↑M) ≤ 1 / 10 ^ 9
  norm_num [sum_range_succ, hM]

end Mem

end
end

section -- M.Sound





/-! The claimed values of the groups are right. -/
noncomputable section
namespace Mem
open Finset (range mem_range)
open Numerics

def claim (t : ℕ) : ℤ := ∑ l ∈ range 87, ((min (adv (t / 5600) (t % 5600) l) (2 * 1152921504606846976) : ℕ) - 1152921504606846976) * 2 ^ (60 * l)

lemma claim_le (t) : |claim t| ≤ 87 * (2 ^ 60 * 2 ^ (60 * 86)) := by
  grw [claim, Finset.abs_sum_le_sum_abs, Finset.sum_le_card_nsmul _ _ (2 ^ 60 * 2 ^ (60 * 86)) fun l h => ?_]; /-> ⊢ (range 87).card • (2 ^ 60 * 2 ^ (60 * 86)) ≤ 87 * (2 ^ 60 * 2 ^ (60 * 86)) -/ decide +kernel
  --> l : ℕ;  h : l ∈ range 87
  --> ⊢ |(↑(min (adv (t / 5600) (t % 5600) l) (2 * 1152921504606846976)) - 1152921504606846976) * 2 ^ (60 * l)| ≤ 2 ^ 60 * 2 ^ (60 * 86)
  rw [mem_range] at h; rw [abs_mul, abs_pow, abs_two]; gcongr ?_ * 2 ^ (60 * ?_); rw [abs_le]; /-> h : l < 87  ⊢ -2 ^ 60 ≤ … - 1152921504606846976 ∧ ↑(min (adv (t / 5600) (t % 5600) l) (2 * 1152921504606846976)) - 1152921504606846976 ≤ 2 ^ 60 -/ all_goals omega

lemma few_primes {D : ℤ} (h0 : D ≠ 0) (h : |D| < 420000000 ^ 183) : (D.natAbs.primeFactors.filter (420000000 ≤ ·)).card ≤ 182 := by
  refine Nat.le_of_lt_succ ((Nat.pow_lt_pow_iff_right (a := 420000000) (by decide)).1 ?_)
  --> ⊢ 420000000 ^ {x ∈ D.natAbs.primeFactors | 420000000 ≤ x}.card < 420000000 ^ Nat.succ 182
  grw [Finset.pow_card_le_prod _ (·) _ (by simp), Nat.le_of_dvd (Int.natAbs_pos.2 h0)
    ((Finset.prod_dvd_prod_of_subset _ _ _ (Finset.filter_subset ..)).trans (Nat.prod_primeFactors_dvd _))]
  --> ⊢ D.natAbs < 420000000 ^ Nat.succ 182
  zify; /-> ⊢ |D| < 420000000 ^ Nat.succ 182 -/ exact h

lemma fp_eq {p m} (h : m ≤ 8589934592 * p) (w c) : (fp p w m c : ZMod p) = ((min w (2 * m) : ℕ) - m) * c := by
  rw [fp, mul_comm p]; push_cast [h]; /-> ⊢ (↑(min w (2 * m)) + (8589934592 * ↑p - ↑m)) * ↑c = (↑(min w (2 * m)) - ↑m) * ↑c -/ simp [sub_eq_add_neg]

lemma claimed_eq {p} (hp : 420000000 < p) (x y) : (claimed p x y : ZMod p) = ∑ t ∈ range (16 * 5600), claim t * (y ^ (t / 5600) * x ^ (t % 5600) : ZMod p) := by
  unfold claimed claim; generalize range (16 * 5600) = s, range 87 = t
  --> s t : Finset ℕ
  --> ⊢ ↑(have pw := fun l => pwm p 2 (60 * l); ∑ t_1 ∈ s, (∑ l ∈ t, fp p (adv (t_1 / 5600) (t_1 % 5600) l) 1152921504606846976 (pw l)) % p * (pwm p y (t_1 / 5600) * pwm p x (t_1 % 5600) % p) % p) = ∑ t_1 ∈ s, ↑(∑ l ∈ t, (↑(min (adv (t_1 / 5600) (t_1 % 5600) l) (2 * 1152921504606846976)) - 1152921504606846976) * 2 ^ (60 * l)) * (↑y ^ (t_1 / 5600) * ↑x ^ (t_1 % 5600))
  simp [fp_eq (show 1152921504606846976 ≤ 8589934592 * p by omega), -Nat.cast_min]

lemma agrees_env {p x y} (hp : 420000000 < p ∧ p < 840000000) (h : agrees p x y = 1) :
    ∃ ω : Env, ω.p = p ∧ ω.xp = x ∧ ω.yy = y ∧ (Mac.traces ω * (2 ^ 3682 * x ^ 2800) : ZMod ω.p) = claimed p x y := by
  unfold agrees at h; obtain ⟨a, b, c, e⟩ := of_one h
  --> h : (have io := root p 300; have xm := pwm p x (p - 2); if (∀ k < 29000, p % (k + 2) ≠ 0) ∧ (io * io + 1) % p = 0 ∧ x * xm % p = 1 ∧ traces p io x xm y % p * (pwm p 2 3682 * pwm p x 2800 % p) % p = claimed p x y % p then 1 else 0) = 1
  --> a : ∀ k < 29000, p % (k + 2) ≠ 0;  b : (root p 300 * root p 300 + 1) % p = 0
  --> c : x * pwm p x (p - 2) % p = 1
  --> e : traces p (root p 300) x (pwm p x (p - 2)) y % p * (pwm p 2 3682 * pwm p x 2800 % p) % p = claimed p x y % p
  have P : p.Prime := Nat.prime_def_le_sqrt.2 ⟨by omega, fun k h l e => a (k - 2) (by have := (Nat.sqrt_lt (m := p) (n := 29000)).2 (by omega); /-> k : ℕ;  h : 2 ≤ k;  l : k ≤ p.sqrt;  e : k ∣ p;  this : p.sqrt < 29000  ⊢ k - 2 < 29000 -/ omega)
    (by rw [Nat.sub_add_cancel h, Nat.mod_eq_zero_of_dvd e])⟩
  apply_fun (Nat.cast : ℕ → ZMod p) at b c e; push_cast at b c e
  --> b : ↑(root p 300) * ↑(root p 300) + 1 = 0;  c : ↑x * ↑x ^ (p - 2) = 1
  --> e : ↑(traces p (root p 300) x (pwm p x (p - 2)) y) * (2 ^ 3682 * ↑x ^ 2800) = ↑(claimed p x y)
  exact ⟨⟨p, _, x, pwm p x (p - 2), y, P, by omega, (sq _).trans (eq_neg_of_add_eq_zero_left b), by rwa [pwm_eq]⟩, rfl, rfl, rfl, by rwa [← traces_eq]⟩

lemma agrees_root {m : ℕ → ℤ} {s : Finset ℕ} {i j E} (ω : Env) {z : ZMod ω.p}
    (H : z = ∑ t ∈ s, (m t * 2⁻¹ ^ i : ZMod ω.p) * (ω.yy ^ (t / E) * (ω.xp ^ (t % E) * ω.xm ^ j) : ℕ)) :
    z * (2 ^ i * ω.xp ^ j) = ∑ t ∈ s, m t * (ω.yy ^ (t / E) * ω.xp ^ (t % E) : ZMod ω.p) := by
  have := ω.two_ne; have := left_ne_zero_of_mul_eq_one ω.hx
  --> this✝ : 2 ≠ 0;  this : ↑ω.xp ≠ 0
  push_cast [H, Finset.sum_mul, eq_inv_of_mul_eq_one_right ω.hx, inv_pow]; sperm 0; /-> x✝ : x✝¹ ∈ s  ⊢ ↑(m x✝¹) * (2 ^ i)⁻¹ * (↑ω.yy ^ (x✝¹ / E) * (↑ω.xp ^ (x✝¹ % E) * (↑ω.xp ^ j)⁻¹)) * (2 ^ i * ↑ω.xp ^ j) = ↑(m x✝¹) * (↑ω.yy ^ (x✝¹ / E) * ↑ω.xp ^ (x✝¹ % E)) -/ field_simp

attribute [local irreducible] likely agrees locate

@[irreducible] def cnd {n M} [NeZero n] (c : Fin n → Fin M) (j : ℕ) : ℕ := 420000001 + 4 * c (.ofNat n j)
def Won {n M R X} [NeZero n] (x : ((Fin n → Fin M) × Fin R) × Fin X × Fin X) : Prop :=
  ∃ j < n, likely (cnd x.1.1 j) = 1 ∧ Nat.count (fun i => likely (cnd x.1.1 i) = 1) j = x.1.2 ∧ agrees (cnd x.1.1 j) x.2.1 x.2.2 = 1

lemma won_le {n M R X} [NeZero n] [NeZero M] [NeZero R] [NeZero X] (hM : M ≤ 105000000 ∧ X ≤ 420000000) {D : ℕ → ℤ} {G E g e} (hg : g < G) (he : e < E)
    (h0 : D (g * E + e) ≠ 0) (h1 : |D (g * E + e)| < 420000000 ^ 183) (H : ∀ {p x y}, 420000000 < p ∧ p < 840000000 → agrees p x y = 1 →
      p.Prime ∧ ∑ t ∈ range (G * E), (D t : ZMod p) * (y ^ (t / E) * x ^ (t % E)) = 0) :
    Pr (@Won n M R X _) ≤ n * (182 / M * (1 / R)) + (E / X * 1 + G / X) := by
  let s := (D (g * E + e)).natAbs.primeFactors.filter (420000000 ≤ ·)
  grw [Pr.cases (c := E / X * 1 + G / X) _ (by positivity) fun _ _ => Pr.le_one, Pr.pick (fun k : Fin M => 420000001 + 4 * k.val ∈ s)
    fun c (j : Fin n) => Nat.count (fun i => likely (cnd c i) = 1) j, Pr.card s (fun k : Fin M => 420000001 + 4 * k.val) (fun _ _ => by dsimp; /-> x✝² : Fin n;  a✝ : x✝² ∈ Finset.univ;  x✝¹ x✝ : Fin M  ⊢ 420000001 + 4 * ↑x✝¹ = 420000001 + 4 * ↑x✝ → x✝¹ = x✝ -/ omega)
    (fun _ => id) (Nat.cast_le.2 (few_primes h0 h1))]; /-> ⊢ (∑ x, (↑182 / ↑(Fintype.card (Fin M)) * (1 / ↑R) + 0)) * 1 + (↑E / ↑X * 1 + ↑G / ↑X) ≤ … -/ simp
  --> ⊢ ∀ (a : (Fin n → Fin M) × Fin R), (¬∃ j, 420000001 + 4 * ↑(a.1 j) ∈ s ∧ Nat.count (fun i => likely (cnd a.1 i) = 1) ↑j = ↑a.2) → (Pr fun b => Won (a, b)) ≤ ↑E / ↑X * 1 + ↑G / ↑X
  rintro ⟨c, r⟩ h
  --> c : Fin n → Fin M;  r : Fin R
  --> h : ¬∃ j, 420000001 + 4 * ↑((c, r).1 j) ∈ s ∧ Nat.count (fun i => likely (cnd (c, r).1 i) = 1) ↑j = ↑(c, r).2
  --> ⊢ (Pr fun b => Won ((c, r), b)) ≤ ↑E / ↑X * 1 + ↑G / ↑X
  by_cases k : ∃ x : Fin X × Fin X, Won ((c, r), x)
  swap; rw [Pr.none k]; /-> k : ¬∃ x, Won ((c, r), x)  ⊢ 0 ≤ ↑E / ↑X * 1 + ↑G / ↑X -/ positivity
  --> k : ∃ x, Won ((c, r), x)
  obtain ⟨x, j, hj, a, b, k⟩ := k
  --> x : Fin X × Fin X;  j : ℕ;  hj : j < n;  a : likely (cnd ((c, r), x).1.1 j) = 1
  --> b : Nat.count (fun i => likely (cnd ((c, r), x).1.1 i) = 1) j = ↑((c, r), x).1.2
  --> k : agrees (cnd ((c, r), x).1.1 j) ↑((c, r), x).2.1 ↑((c, r), x).2.2 = 1
  have hp : 420000000 < cnd c j ∧ cnd c j < 840000000 := by unfold cnd; /-> ⊢ 420000000 < 420000001 + 4 * ↑(c (Fin.ofNat n j)) ∧ 420000001 + 4 * ↑(c (Fin.ofNat n j)) < 840000000 -/ omega
  have P := Fact.mk (H hp k).1
  --> P : Fact (Nat.Prime (cnd c j))
  refine (Pr.mono ?_).trans (Pr.root2 (p := cnd c j) (by omega) (D ·) hg he fun e => h ⟨.ofNat n j, Finset.mem_filter.2 ⟨P.1.mem_primeFactors
    (Int.natCast_dvd.1 ((ZMod.intCast_zmod_eq_zero_iff_dvd ..).1 e)) (by simpa), hp.1.le⟩ |> fun h : cnd c j ∈ s => by rwa [cnd] at h, by simpa [Nat.mod_eq_of_lt hj]⟩)
  --> ⊢ ∀ (a : Fin X × Fin X), Won ((c, r), a) → ∑ t ∈ range (G * E), ↑(D t) * (↑↑a.2 ^ (t / E) * ↑↑a.1 ^ (t % E)) = 0
  rintro x ⟨i, -, a', b', k⟩
  --> a : likely (cnd ((c, r), x✝).1.1 j) = 1
  --> b : Nat.count (fun i => likely (cnd ((c, r), x✝).1.1 i) = 1) j = ↑((c, r), x✝).1.2
  --> k✝ : agrees (cnd ((c, r), x✝).1.1 j) ↑((c, r), x✝).2.1 ↑((c, r), x✝).2.2 = 1;  i : ℕ
  --> a' : likely (cnd ((c, r), x).1.1 i) = 1
  --> b' : Nat.count (fun i => likely (cnd ((c, r), x).1.1 i) = 1) i = ↑((c, r), x).1.2
  --> k : agrees (cnd ((c, r), x).1.1 i) ↑((c, r), x).2.1 ↑((c, r), x).2.2 = 1
  --> ⊢ ∑ t ∈ range (G * E), ↑(D t) * (↑↑x.2 ^ (t / E) * ↑↑x.1 ^ (t % E)) = 0
  exact (H hp (Nat.count_injective (p := fun i => likely (cnd c i) = 1) a' a (b'.trans b.symm) ▸ k)).2

lemma gval_eq [hF : Fact Facts] {g} (hg : g < 16) : gval g = ∑ i ∈ range 35, if g = grp i % 16 then wQ i * qty i else 0 := by
  obtain ⟨m, h1, h2, h3⟩ := traces_ok
  --> m : ℕ → ℤ;  h1 : ∀ (t : ℕ), |m t| ≤ 2 ^ ((3682, 1550).1 + (3682, 1550).2)
  --> h2 : ∑ i ∈ range 35, gq i (qty i) = ∑ t ∈ range GrG.n, (↑(m t) * 2⁻¹ ^ (3682, 1550).1) • GrG.r t
  --> h3 : ∀ (ω : Env), ↑(Mac.traces ω) = ∑ t ∈ range GrG.n, ↑(m t) * 2⁻¹ ^ (3682, 1550).1 * ↑(GrG.z t ω)
  suffices e : m (g * 5600 + 2800) = claim (g * 5600 + 2800) by
    --> e : m (g * 5600 + 2800) = claim (g * 5600 + 2800)
    replace h2 := congrFun h2 g
    --> h2 : (∑ i ∈ range 35, gq i (qty i)) g = (∑ t ∈ range GrG.n, (↑(m t) * 2⁻¹ ^ (3682, 1550).1) • GrG.r t) g
    simp only [Finset.sum_apply, gq, GrG, TrG, Pi.smul_apply, Pi.single_apply] at h2
    --> h2 : (∑ x ∈ range 35, if g = grp x % 16 then wQ x * qty x else 0) = ∑ x ∈ range (16 * 5600), (↑(m x) * 2⁻¹ ^ 3682) • if g = x / 5600 then if x % 5600 = 2800 then 1 else 0 else 0
    have l : 2800 < 5600 := by decide
    rw [h2, Finset.sum_eq_single_of_mem _ (mem_range.2 (grid_lt hg l)) fun t _ h => by split_ifs <;> first | omega | apply smul_zero, e]
    --> ⊢ gval g = (↑(claim (g * 5600 + 2800)) * 2⁻¹ ^ 3682) • if g = (g * 5600 + 2800) / 5600 then if (g * 5600 + 2800) % 5600 = 2800 then 1 else 0 else 0
    simp only [claim, gval, fx, ip2, grid_div l, grid_mod l, if_true]; generalize 3682 = i; push_cast [one_div]; /-> i : ℕ  ⊢ ∑ x ∈ range 87, (min (↑(adv g 2800 x)) 2305843009213693952 - 1152921504606846976) * 2⁻¹ ^ i * 2 ^ (60 * x) = ((∑ x ∈ range 87, (min (↑(adv g 2800 x)) 2305843009213693952 - 1152921504606846976) * 2 ^ (60 * x)) * 2⁻¹ ^ i) • 1 -/ tn
  by_contra e
  --> e : ¬m (g * 5600 + 2800) = claim (g * 5600 + 2800)  ⊢ False
  have U := ((Unif.vec 200000 105000000).prod (.one 19200 0)).prod ((Unif.one 420000000 0).prod (.one 420000000 0))
  --> U : Unif fun d => ((fun i => rnd 105000000 (Chance.part (Chance.part d 0) 0) ↑i, rnd 19200 (Chance.part (Chance.part d 0) 1) 0), rnd 420000000 (Chance.part (Chance.part d 1) 0) 0, rnd 420000000 (Chance.part (Chance.part d 1) 1) 0)
  have k {α} [Fintype α] [Nonempty α] {f} (U : Unif f) (A : α → Prop) (h : ∀ d, trial d = 1 → A (f d)) (k : Pr A ≤ 3.15e-5) : False := by
    have := (U.prod U).lt (A := fun x => A x.1 ∧ A x.2) hF.out.chance fun d p => p.trials.imp (h _) (h _)
    --> this : 1 / 10 ^ 9 < Pr fun x => A x.1 ∧ A x.2
    grw [Pr.cases A le_rfl (fun _ _ => Pr.mono (B := A) fun _ => And.right) fun a h => (Pr.none (by simp [h])).le] at this
    --> this : 1 / 10 ^ 9 < Pr A * Pr A + 0
    nlinarith [Pr.nn (A := A)]
  refine k U Won (fun d h => ?_) ((won_le (by decide) (D := fun t => m t - claim t) (e := 2800) hg (by decide) (sub_ne_zero.2 e) ?_ fun hp h => ?_).trans (by norm_num))
  --> d : Chance.Draw;  h : trial d = 1
  --> ⊢ Won ((fun i => rnd 105000000 (Chance.part (Chance.part d 0) 0) ↑i, rnd 19200 (Chance.part (Chance.part d 0) 1) 0), rnd 420000000 (Chance.part (Chance.part d 1) 0) 0, rnd 420000000 (Chance.part (Chance.part d 1) 1) 0)
  · simp only [trial, cand] at h; simp only [Won, cnd, rnd, Fin.val_ofNat, Nat.count_eq_card_filter_range, Finset.card_filter]; exact ⟨_, of_one h⟩
  --> ⊢ |m (g * 5600 + 2800) - claim (g * 5600 + 2800)| < 420000000 ^ 183
  · grw [abs_sub, h1, claim_le]; /-> ⊢ 2 ^ ((3682, 1550).1 + (3682, 1550).2) + 87 * (2 ^ 60 * 2 ^ (60 * 86)) < 420000000 ^ 183 -/ decide +kernel
  --> hp : 420000000 < p✝ ∧ p✝ < 840000000;  h : agrees p✝ x✝ y✝ = 1
  --> ⊢ Nat.Prime p✝ ∧ ∑ t ∈ range (16 * 5600), ↑(m t - claim t) * (↑y✝ ^ (t / 5600) * ↑x✝ ^ (t % 5600)) = 0
  obtain ⟨ω, rfl, rfl, rfl, h⟩ := agrees_env hp h
  --> ω : Env;  hp : 420000000 < ω.p ∧ ω.p < 840000000;  h✝ : agrees ω.p ω.xp ω.yy = 1
  --> h : ↑(Mac.traces ω) * (2 ^ 3682 * ↑ω.xp ^ 2800) = ↑(claimed ω.p ω.xp ω.yy)
  --> ⊢ Nat.Prime ω.p ∧ ∑ t ∈ range (16 * 5600), ↑(m t - claim t) * (↑ω.yy ^ (t / 5600) * ↑ω.xp ^ (t % 5600)) = 0
  specialize h3 ω; dsimp only [GrG, TrG] at h3; rw [agrees_root ω h3, claimed_eq hp.1] at h
  --> h3 : ↑(Mac.traces ω) = ∑ t ∈ range (16 * 5600), ↑(m t) * 2⁻¹ ^ 3682 * ↑(ω.yy ^ (t / 5600) * (ω.xp ^ (t % 5600) * ω.xm ^ 2800))
  --> h : ∑ t ∈ range (16 * 5600), ↑(m t) * (↑ω.yy ^ (t / 5600) * ↑ω.xp ^ (t % 5600)) = ∑ t ∈ range (16 * 5600), ↑(claim t) * (↑ω.yy ^ (t / 5600) * ↑ω.xp ^ (t % 5600))
  exact ⟨ω.prime, by simpa only [Int.cast_sub, sub_mul, Finset.sum_sub_distrib, sub_eq_zero]⟩

end Mem

end
end

section -- O.Pool



/-! Chains of sparse stages, and what the exact pass computes. -/
noncomputable section
namespace Mem
open Finset (range mem_range)
open Numerics Matrix

macro "inr!" : tactic => `(tactic| with_reducible first | assumption | apply mem_range.1; assumption)

def site (k j d i c : ℕ) : ℕ := (i / sp k j / md (sm k j) d * md (sm k j) (1 - d) + c) * sp k j + i % sp k j
def stage (k j d : ℕ) (x : ℕ → ℝ) (i : ℕ) : ℝ :=
  ∑ c ∈ range (if i < ssz k j d then md (sm k j) (1 - d) else 0), ent (sm k j) d (i / sp k j % md (sm k j) d) c * x (site k j d i c)
def sparse (k j d s : ℕ) (x : ℕ → ℝ) (i : ℕ) : ℝ := let r := i / sp k j % md (sm k j) d
  ∑ e ∈ range (if i % 2 = s ∧ i < ssz k j d then plen (sm k j) d r else 0), pval (pat (sm k j) d r + e) * x (site k j d i (pcol (pat (sm k j) d r + e)))
def run (k : ℕ) (x : ℕ → ℝ) : ℕ → ℕ → ℝ
  | 0 => x
  | j + 1 => stage k j 0 (run k x j)
def bil (g h : ℕ) (x y : ℕ → ℝ) : ℝ := ∑ i ∈ range (oN g), x i * (dw (g * 2 + h) i * y i) +
  ∑ c ∈ range 2, let k := (g * 2 + h) * 2 + c; ∑ i ∈ range (ssz k 4 0), run k x 5 i * (cw k i * run k y 5 i)
def pad {n} (x : Fin n → ℝ) (i : ℕ) : ℝ := ∑ a, x a * if a = i then 1 else 0
def Kmat (g h : ℕ) : Matrix (Fin (oN g)) (Fin (oN g)) ℝ := of fun a b => bil g h (if a = · then 1 else 0) (if b = · then 1 else 0)

variable {k j d m r c s g h n : ℕ} {x y : ℕ → ℝ}

lemma stage_at {a b} (ha : a < spre k j) (hr : r < md (sm k j) d) (hb : b < sp k j) : stage k j d x ((a * md (sm k j) d + r) * sp k j + b) =
    ∑ c ∈ range (md (sm k j) (1 - d)), ent (sm k j) d r c * x ((a * md (sm k j) (1 - d) + c) * sp k j + b) := by
  simp only [stage, site, ssz, grid_lt (grid_lt ha hr) hb, grid_div, grid_mod, hr, hb, if_true]

lemma run_pad (x : Fin n → ℝ) (i) : run k (pad x) j i = ∑ a, x a * run k (if a = · then 1 else 0) j i := by
  induction j generalizing i with
  --> ⊢ run k (pad x) 0 i = ∑ a, x a * run k (fun x => if ↑a = x then 1 else 0) 0 i
  | zero => rfl
  --> ih : ∀ (i : ℕ), run k (pad x) j i = ∑ a, x a * run k (fun x => if ↑a = x then 1 else 0) j i
  --> ⊢ run k (pad x) (j + 1) i = ∑ a, x a * run k (fun x => if ↑a = x then 1 else 0) (j + 1) i
  | succ j ih => tn [run, stage, ih]

lemma pad_eq (h : ∀ i, ¬i < n → x i = 0) : (pad fun i : Fin n => x i) = x := by
  ext i; rw [pad, ← Finset.sum_range fun a => x a * if a = i then 1 else 0]; simp; /-> i : ℕ  ⊢ n ≤ i → 0 = x i -/ grind

lemma bil_comm : bil g h x y = bil g h y x := by simp only [bil]; refine congrArg₂ _ ?_ ?_ <;> tn
lemma bil_pad (y : Fin n → ℝ) : bil g h x (pad y) = ∑ a : Fin n, bil g h x (if a = · then 1 else 0) * y a := by
  simp only [bil, run_pad, pad, add_mul _ _ (y _), Finset.sum_add_distrib]; refine congrArg₂ _ ?_ ?_ <;> tn
lemma Kmat_symm : (Kmat g h).IsHermitian := ext fun _ _ => bil_comm
lemma Kmat_quad (x) : x ⬝ᵥ Kmat g h *ᵥ x = bil g h (pad x) (pad x) := by
  rw [bil_pad]; simp only [bil_comm (x := pad x), bil_pad]; /-> ⊢ x ⬝ᵥ Kmat g h *ᵥ x = ∑ x_1, (∑ a, (bil g h (fun x => if ↑x_1 = x then 1 else 0) fun x => if ↑a = x then 1 else 0) * x a) * x x_1 -/ tn [Kmat]

variable [hF : Fact Facts]

lemma listed_ok (hm : m < nMat) (hd : d < 2) (hr : r < md m d) {e} (he : e < plen m d r) : let c := pcol (pat m d r + e)
    c < md m (1 - d) ∧ c % 2 = r % 2 ∧ seek m d r c = e ∧ ent m (1 - d) c r = pval (pat m d r + e) :=
  by_contra fun h => zero_ne_one ((if_neg h).symm.trans ((hF.out.pool m hm d hd).2 r hr e he))

lemma ent_symm (hm : m < nMat) (hr : r < md m 0) (hc : c < md m 1) : ent m 1 c r = ent m 0 r c := by
  have k {d r c} (hd : d < 2) (hr : r < md m d) (h : ent m d r c ≠ 0) : ent m (1 - d) c r = ent m d r c := by
    obtain ⟨h, -⟩ := ite_ne_right_iff.1 h
    --> h : seek m d r c < plen m d r ∧ pcol (pat m d r + seek m d r c) = c
    exact (congrArg (ent m _ · r) h.2).symm.trans ((listed_ok hm hd hr h.1).2.2.2.trans (if_pos h).symm)
  have := k (c := c) two_pos hr; have := k (c := r) one_lt_two hc; /-> this✝ : ent m 0 r c ≠ 0 → ent m (1 - 0) c r = ent m 0 r c;  this : ent m 1 c r ≠ 0 → ent m (1 - 1) r c = ent m 1 c r -/ grind only

lemma stage_adj (hk : k < nG * 4) (hj : j < 5) : ∑ i ∈ range (ssz k j 1), x i * stage k j 1 y i = ∑ i ∈ range (ssz k j 0), stage k j 0 x i * y i := by
  have := (hF.out.chains k hk j hj).1
  --> this : sm k j < nMat
  simp +contextual (disch := inr!) only [ssz, sum_grid, stage_at, Nat.sub_zero, Nat.sub_self, ent_symm]; tn

lemma sparse_odd (i) (h : i % 2 ≠ s) : sparse k j d s x i = 0 := by simp [sparse, h]

lemma sparse_eq (hk : k < nG * 4) (hj : j < 5) (hd : d < 2) (hx : ∀ i, i % 2 ≠ s → x i = 0) : sparse k j d s x = stage k j d x := by
  obtain ⟨hm, hb, -⟩ := hF.out.chains k hk j hj
  --> hm : sm k j < nMat;  hb : sp k j % 2 = 1
  have o (d hd) := (hF.out.pool _ hm d hd).1
  --> o : ∀ d < 2, md (sm k j) d % 2 = 1
  ext i
  --> i : ℕ  ⊢ sparse k j d s x i = stage k j d x i
  have L {e} := listed_ok (e := e) hm hd ((i / sp k j).mod_lt (by have := o d hd; /-> e : ℕ;  this : md (sm k j) d % 2 = 1  ⊢ 0 < md (sm k j) d -/ omega))
  --> L : ∀ {e : ℕ}, e < plen (sm k j) d (i / sp k j % md (sm k j) d) → have c := pcol (pat (sm k j) d (i / sp k j % md (sm k j) d) + e); c < md (sm k j) (1 - d) ∧ c % 2 = i / sp k j % md (sm k j) d % 2 ∧ seek (sm k j) d (i / sp k j % md (sm k j) d) c = e ∧ ent (sm k j) (1 - d) c (i / sp k j % md (sm k j) d) = pval (pat (sm k j) d (i / sp k j % md (sm k j) d) + e)
  unfold sparse stage; extract_lets r
  --> r : ℕ
  --> ⊢ ∑ e ∈ range (if i % 2 = s ∧ i < ssz k j d then plen (sm k j) d r else 0), pval (pat (sm k j) d r + e) * x (site k j d i (pcol (pat (sm k j) d r + e))) = ∑ c ∈ range (if i < ssz k j d then md (sm k j) (1 - d) else 0), ent (sm k j) d (i / sp k j % md (sm k j) d) c * x (site k j d i c)
  by_cases hi : i < ssz k j d <;> simp only [hi, and_true, and_false, reduceIte]; swap; /-> hi : ¬i < ssz k j d  ⊢ ∑ x_1 ∈ range 0, pval (pat (sm k j) d r + x_1) * x (site k j d i (pcol (pat (sm k j) d r + x_1))) = ∑ x_1 ∈ range 0, ent (sm k j) d (i / sp k j % md (sm k j) d) x_1 * x (site k j d i x_1) -/ rfl
  --> hi : i < ssz k j d
  --> ⊢ ∑ x_1 ∈ range (if i % 2 = s then plen (sm k j) d r else 0), pval (pat (sm k j) d r + x_1) * x (site k j d i (pcol (pat (sm k j) d r + x_1))) = ∑ x_1 ∈ range (md (sm k j) (1 - d)), ent (sm k j) d (i / sp k j % md (sm k j) d) x_1 * x (site k j d i x_1)
  trans ∑ e ∈ range (plen (sm k j) d r), pval (pat (sm k j) d r + e) * x (site k j d i (pcol (pat (sm k j) d r + e)))
  --> ⊢ … = ∑ e ∈ range (plen (sm k j) d r), pval (pat (sm k j) d r + e) * x (site k j d i (pcol (pat (sm k j) d r + e)))
  · split_ifs with p; /-> p : i % 2 = s  ⊢ ∑ x_1 ∈ range (plen (sm k j) d r), … = ∑ x_1 ∈ range (plen (sm k j) d r), pval (pat (sm k j) d r + x_1) * x (site k j d i (pcol (pat (sm k j) d r + x_1))) -/ rfl
    --> p : ¬i % 2 = s
    --> ⊢ ∑ x_1 ∈ range 0, … = ∑ x_1 ∈ range (plen (sm k j) d r), pval (pat (sm k j) d r + x_1) * x (site k j d i (pcol (pat (sm k j) d r + x_1)))
    refine (Finset.sum_eq_zero fun e he => mul_eq_zero_of_right _ (hx _ (Eq.trans_ne ?_ p))).symm
    --> e : ℕ;  he : e ∈ range (plen (sm k j) d r)  ⊢ site k j d i (pcol (pat (sm k j) d r + e)) % 2 = i % 2
    refine ((Nat.ModEq.mul_left _ ((o _ (by omega)).trans (o d hd).symm)).add (L (mem_range.1 he)).2.1 |>.mul_right _ |>.add_right _).trans ?_
    --> ⊢ (i / sp k j / md (sm k j) d * md (sm k j) d + i / sp k j % md (sm k j) d) * sp k j + i % sp k j ≡ i [MOD 2]
    rw [Nat.div_add_mod', Nat.div_add_mod']
  --> ⊢ ∑ e ∈ range (plen (sm k j) d r), pval (pat (sm k j) d r + e) * x (site k j d i (pcol (pat (sm k j) d r + e))) = …
  refine Finset.sum_of_injOn (fun e => pcol (pat (sm k j) d r + e)) (fun a ha b hb e => ?_) (fun a ha => mem_range.2 (L (mem_range.1 ha)).1)
    (fun c _ h => mul_eq_zero_of_left (if_neg fun e => h ⟨_, mem_range.2 e.1, e.2⟩) _) fun e he => ?_
  --> a : ℕ;  ha : a ∈ ↑(range (plen (sm k j) d r));  b : ℕ;  hb : b ∈ ↑(range (plen (sm k j) d r))
  --> e : (fun e => pcol (pat (sm k j) d r + e)) a = (fun e => pcol (pat (sm k j) d r + e)) b  ⊢ a = b
  · exact (L (mem_range.1 ha)).2.2.1.symm.trans ((congrArg _ e).trans (L (mem_range.1 hb)).2.2.1)
  --> e : ℕ;  he : e ∈ range (plen (sm k j) d r)
  --> ⊢ … = ent (sm k j) d (i / sp k j % md (sm k j) d) (pcol (pat (sm k j) d r + e)) * x (site k j d i (pcol (pat (sm k j) d r + e)))
  · simp only [ent, r, (L (mem_range.1 he)).2.2.1, and_true, if_pos (mem_range.1 he)]

lemma pass_ok {up dn : ℕ → ℕ → ℕ → ℝ} (hg : g < nG) (h) (hh : h < 2) (hx : ∀ i, ¬(i % 2 = s ∧ i < oN g) → x i = 0)
    (hu : ∀ c j i, up c j i = if j = 0 then x i else sparse ((g * 2 + h) * 2 + c) (j - 1) 0 s (up c (j - 1)) i)
    (hd : ∀ c j i, dn c j i = let k := (g * 2 + h) * 2 + c
      if j = 0 then (if i < ssz k 4 0 then cw k i else 0) * up c 5 i else sparse k (4 - (j - 1)) 1 s (dn c (j - 1)) i)
    (hy : ∀ i, y i = if i < oN g then dw (g * 2 + h) i * x i + (dn 0 5 i + dn 1 5 i) else 0) :
    (∀ i, ¬(i % 2 = s ∧ i < oN g) → y i = 0) ∧ (fun i : Fin _ => y i) = Kmat g h *ᵥ fun i => x i := by
  have u0 (c j i) (h : i % 2 ≠ s) : up c j i = 0 := by rw [hu, sparse_odd i h, hx i (h ·.1), ite_self]
  have d0 (c j i) (h : i % 2 ≠ s) : dn c j i = 0 := by rw [hd]; /-> ⊢ (let k := (g * 2 + h✝) * 2 + c; if j = 0 then (if i < ssz k 4 0 then cw k i else 0) * up c 5 i else sparse k (4 - (j - 1)) 1 s (dn c (j - 1)) i) = 0 -/ simp [sparse_odd i h, u0 c 5 i h]
  have H (c) (hc : c < 2) (k) (e : (g * 2 + h) * 2 + c = k) (z : ℕ → ℝ) :
      ∑ i ∈ range (ssz k 4 0), run k z 5 i * (cw k i * run k x 5 i) = ∑ i ∈ range (oN g), z i * dn c 5 i := by
    have hk : k < nG * 4 := by omega
    have U (j) (hj : j < 5) : up c (j + 1) = stage k j 0 (up c j) := by rw [← sparse_eq hk hj two_pos (u0 c j), ← e]; /-> ⊢ up c (j + 1) = sparse ((g * 2 + h) * 2 + c) j 0 s (up c j) -/ exact funext (hu c _)
    have D (j) (hj : j ≤ 5) : ∑ i ∈ range (ssz k 4 0), run k z 5 i * (cw k i * run k x 5 i) =
        ∑ i ∈ range (if j = 0 then oN (k / 4) else ssz k (j - 1) 0), run k z j i * dn c (5 - j) i := by
      induction hj using Nat.decreasingInduction with
      --> ⊢ … = ∑ i ∈ range (if 5 = 0 then oN (k / 4) else ssz k (5 - 1) 0), run k z 5 i * dn c (5 - 5) i
      | self => exact Finset.sum_congr rfl fun i hi => by simp [hd c 0, e, show i < ssz k 4 0 from mem_range.1 hi, U, show up c 0 = x from funext (hu c 0), run]
      | of_succ j hj ih =>
        --> hj : j < 5
        --> ih : ∑ i ∈ range (ssz k 4 0), run k z 5 i * (cw k i * run k x 5 i) = ∑ i ∈ range (if j + 1 = 0 then oN (k / 4) else ssz k (j + 1 - 1) 0), run k z (j + 1) i * dn c (5 - (j + 1)) i
        rw [ih, ← (hF.out.chains k hk j hj).2.2]; refine (stage_adj hk hj).symm.trans ?_; sperm 0
        --> x✝ : x✝¹ ∈ range (ssz k j 1)
        --> ⊢ run k z j x✝¹ * stage k j 1 (dn c (5 - (j + 1))) x✝¹ = run k z j x✝¹ * dn c (5 - j) x✝¹
        rw [hd c (5 - j), ← sparse_eq hk hj one_lt_two (d0 c _)]; simp only [e, show 5 - j ≠ 0 by omega, show 4 - (5 - j - 1) = j by omega]; /-> ⊢ run k z j x✝¹ * sparse k j 1 s (dn c (5 - (j + 1))) x✝¹ = run k z j x✝¹ * if False then (if x✝¹ < ssz k 4 0 then cw k x✝¹ else 0) * up c 5 x✝¹ else sparse k j 1 s (dn c (5 - j - 1)) x✝¹ -/ rfl
    rw [D 0 (by decide), show k / 4 = g by omega]; /-> ⊢ ∑ i ∈ range (if 0 = 0 then oN g else ssz k (0 - 1) 0), run k z 0 i * dn c (5 - 0) i = ∑ i ∈ range (oN g), z i * dn c 5 i -/ rfl
  refine ⟨fun i e => ?_, funext fun i => ?_⟩
  --> i : ℕ;  e : ¬(i % 2 = s ∧ i < oN g)  ⊢ y i = 0
  · rw [hy, ite_eq_right_iff]; intro h; /-> hh : h✝ < 2;  hu : ∀ (c j i : ℕ), up c j i = if j = 0 then x i else sparse ((g * 2 + h✝) * 2 + c) (j - 1) 0 s (up c (j - 1)) i;  hd : ∀ (c j i : ℕ), dn c j i = let k := (g * 2 + h✝) * 2 + c; …;  hy : ∀ (i : ℕ), y i = if i < oN g then dw (g * 2 + h✝) i * x i + (dn 0 5 i + dn 1 5 i) else 0;  H : ∀ c < 2, ∀ (k : ℕ), (g * 2 + h✝) * 2 + c = k → …;  h : i < oN g  ⊢ dw (g * 2 + h✝) i * x i + (dn 0 5 i + dn 1 5 i) = 0 -/ simp [hx i e, d0 _ _ i (e ⟨·, h⟩)]
  --> i : Fin (oN g)  ⊢ y ↑i = (Kmat g h *ᵥ fun i => x ↑i) i
  refine .trans ?_ (bil_pad _)
  --> ⊢ y ↑i = bil g h (fun x => if ↑i = x then 1 else 0) (pad fun i => x ↑i)
  rw [pad_eq fun i h => hx i (h ·.2)]
  --> ⊢ y ↑i = bil g h (fun x => if ↑i = x then 1 else 0) x
  simp only [bil, Finset.sum_range_succ _ 1, Finset.sum_range_one, H 0 two_pos _ rfl, H 1 one_lt_two _ rfl]; /-> ⊢ y ↑i = ∑ x_1 ∈ range (oN g), (if ↑i = x_1 then 1 else 0) * (dw (g * 2 + h) x_1 * x x_1) + (∑ i_1 ∈ range (oN g), (if ↑i = i_1 then 1 else 0) * dn 0 5 i_1 + ∑ i_1 ∈ range (oN g), (if ↑i = i_1 then 1 else 0) * dn 1 5 i_1) -/ simp [hy]

end Mem

end
end

section -- O.Psd




/-! If the iteration reaches zero, the form is nonnegative. -/
noncomputable section
namespace Mem
open Finset (range mem_range)
open Numerics Matrix
open scoped MatrixOrder

section
open Lean
/-- Turns the local definitions that use the draw into arguments. -/
def openLets : Expr → Nat → Expr
  | .letE n t v b z, d => if v.hasLooseBVar d then .lam n t (openLets b (d + 1)) .default else .letE n t v (openLets b (d + 1)) z
  | .lam n t b z, d => .lam n t (openLets b (d + 1)) z
  | .mdata _ e, d => openLets e d
  | e, _ => e
elab "oracle%" : term => return (openLets (← getConstInfo ``oracle).value!.bindingBody! 0)
end

def orc : ℕ → ℕ → (ℕ → ℕ) → (ℕ → ℕ) → ℕ := oracle%

lemma psd_iff {n} {K : Matrix (Fin n) (Fin n) ℝ} (h : K.IsHermitian) : K.PosSemidef ↔ ∀ x, 0 ≤ x ⬝ᵥ K *ᵥ x := by
  simp only [posSemidef_iff_dotProduct_mulVec, h, true_and, star_trivial]

lemma neg_eigen {n} {K : Matrix (Fin n) (Fin n) ℝ} (h : K.IsHermitian) (k : ¬K.PosSemidef) : ∃ v ≠ 0, ∃ l < (0 : ℝ), K *ᵥ v = l • v := by
  obtain ⟨i, hi⟩ := not_forall.1 (_root_.mt h.posSemidef_iff_eigenvalues_nonneg.2 k)
  --> i : Fin n;  hi : ¬0 i ≤ h.eigenvalues i
  exact ⟨_, by simpa using h.eigenvectorBasis.orthonormal.ne_zero i, _, not_le.1 hi, h.mulVec_eigenvectorBasis i⟩

lemma left_eigen {n} {K P : Matrix (Fin n) (Fin n) ℝ} (h : K.IsHermitian) (k : ¬K.PosSemidef) (hP : P.PosSemidef) :
    ∃ u j, u j = 1 ∧ (∀ i, |u i| ≤ 1) ∧ ∃ l ≤ (0 : ℝ), ∀ x, u ⬝ᵥ P *ᵥ K *ᵥ x = l * u ⬝ᵥ x := by
  obtain ⟨u, u0, l, hl, e⟩ : ∃ u ≠ 0, ∃ l ≤ (0 : ℝ), K *ᵥ P *ᵥ u = l • u := by
    obtain ⟨B, rfl⟩ := CStarAlgebra.nonneg_iff_eq_star_mul_self.1 hP.nonneg
    --> B : Matrix (Fin n) (Fin n) ℝ;  hP : (star B * B).PosSemidef
    --> ⊢ ∃ u, u ≠ 0 ∧ ∃ l ≤ 0, K *ᵥ (star B * B) *ᵥ u = l • u
    by_cases e : B.det = 0
    --> e : B.det = 0
    · obtain ⟨u, u0, e⟩ := exists_mulVec_eq_zero_iff.2 e; /-> u : Fin n → ℝ;  u0 : u ≠ 0;  e : B *ᵥ u = 0 -/ exact ⟨u, u0, 0, le_rfl, by simp [← mulVec_mulVec, e]⟩
    --> e : ¬B.det = 0
    obtain ⟨v, v0, l, hl, e⟩ := neg_eigen (isHermitian_mul_mul_conjTranspose B h)
      (_root_.mt ((isUnit_iff_isUnit_det B).2 (Ne.isUnit e)).posSemidef_star_right_conjugate_iff.1 k)
    --> v : Fin n → ℝ;  v0 : v ≠ 0;  l : ℝ;  hl : l < 0;  e : (B * K * Bᴴ) *ᵥ v = l • v
    simp only [← mulVec_mulVec] at e ⊢
    --> e : B *ᵥ K *ᵥ Bᴴ *ᵥ v = l • v  ⊢ ∃ u, u ≠ 0 ∧ ∃ l ≤ 0, K *ᵥ star B *ᵥ B *ᵥ u = l • u
    exact ⟨K *ᵥ Bᴴ *ᵥ v, fun h => smul_ne_zero hl.ne v0 (by rw [← e, h, mulVec_zero]), l, hl.le, by simp only [e, mulVec_smul]; /-> ⊢ l • K *ᵥ star B *ᵥ v = l • K *ᵥ Bᴴ *ᵥ v -/ rfl⟩
  obtain ⟨i, hi⟩ := Function.ne_iff.1 u0
  --> i : Fin n;  hi : u i ≠ 0 i
  have := Nonempty.intro i
  --> this : Nonempty (Fin n)
  obtain ⟨j, hj⟩ := Finite.exists_max (|u ·|)
  --> j : Fin n;  hj : ∀ (x : Fin n), |u x| ≤ |u j|
  have p := (abs_pos.2 hi).trans_le (hj i)
  --> p : 0 < |u j|
  refine ⟨(u j)⁻¹ • u, j, by simp [abs_pos.1 p], fun i => by simp [inv_mul_le_one₀ p, hj], l, hl, fun x => ?_⟩
  --> x : Fin n → ℝ  ⊢ (u j)⁻¹ • u ⬝ᵥ P *ᵥ K *ᵥ x = l * (u j)⁻¹ • u ⬝ᵥ x
  simp only [dotProduct_mulVec, ← mulVec_transpose, show Kᵀ = K from h, show Pᵀ = P from hP.1, mulVec_smul, e]; simp; /-> ⊢ (u j)⁻¹ * (l * u ⬝ᵥ x) = l * ((u j)⁻¹ * u ⬝ᵥ x) -/ ring

lemma walk_le {s a γ m : ℕ → ℝ} {T} (H : ∀ t < T, a t ≤ 0 ∧ 0 ≤ γ (t + 1) ∧ 0 ≤ m (t + 1) ∧ 1 + γ (t + 1) * m (t + 1) ≤ m t) (h : s T = 0) :
    |s 0| ≤ ∑ t ∈ range T, |m t * (s (t + 1) - s t - γ t * (s t - s (t - 1)) + a t * s t)| := by
  wlog s0 : 0 ≤ s 0 generalizing s
  --> this : ∀ {s : ℕ → ℝ}, s T = 0 → 0 ≤ s 0 → |s 0| ≤ ∑ t ∈ range T, |m t * (s (t + 1) - s t - γ t * (s t - s (t - 1)) + a t * s t)|
  --> s0 : ¬0 ≤ s 0
  · convert this (s := -s) (by simpa) (by simp; linarith) using 1; /-> ⊢ |s 0| = |(-s) 0| -/ simp
    --> ⊢ … = ∑ t ∈ range T, |m t * ((-s) (t + 1) - (-s) t - γ t * ((-s) t - (-s) (t - 1)) + a t * (-s) t)|
    sperm 0; rw [← abs_neg]; congr 1; simp; /-> x✝ : x✝¹ ∈ range T  ⊢ -(m x✝¹ * (s (x✝¹ + 1) - s x✝¹ - γ x✝¹ * (s x✝¹ - s (x✝¹ - 1)) + a x✝¹ * s x✝¹)) = m x✝¹ * (-s (x✝¹ + 1) + s x✝¹ - γ x✝¹ * (-s x✝¹ + s (x✝¹ - 1)) + -(a x✝¹ * s x✝¹)) -/ ring
  --> s0 : 0 ≤ s 0
  set f := fun t => |m t * (s (t + 1) - s t - γ t * (s t - s (t - 1)) + a t * s t)|
  --> ⊢ |s 0| ≤ (range T).sum f
  rw [abs_of_nonneg s0]; by_contra! k
  --> k : (range T).sum f < s 0  ⊢ False
  have I (t) (ht : t ≤ T) : ∃ n ≥ 0, 0 ≤ m t * n ∧ γ t * (s (t - 1) - s t) ≤ n ∧ s 0 + m t * n ≤ s t + (range t).sum f := by
    induction t with
    --> ht : 0 ≤ T
    --> ⊢ ∃ n ≥ 0, 0 ≤ m 0 * n ∧ γ 0 * (s (0 - 1) - s 0) ≤ n ∧ s 0 + m 0 * n ≤ s 0 + (range 0).sum f
    | zero => exact ⟨0, by simp⟩
    | succ t ih =>
      --> ih : t ≤ T → ∃ n ≥ 0, 0 ≤ m t * n ∧ γ t * (s (t - 1) - s t) ≤ n ∧ s 0 + m t * n ≤ s t + (range t).sum f
      --> ht : t + 1 ≤ T
      --> ⊢ ∃ n ≥ 0, 0 ≤ m (t + 1) * n ∧ γ (t + 1) * (s (t + 1 - 1) - s (t + 1)) ≤ n ∧ s 0 + m (t + 1) * n ≤ s (t + 1) + (range (t + 1)).sum f
      obtain ⟨n, n0, n1, n2, ih⟩ := ih (by omega)
      --> n : ℝ;  n0 : n ≥ 0;  n1 : 0 ≤ m t * n;  n2 : γ t * (s (t - 1) - s t) ≤ n
      --> ih : s 0 + m t * n ≤ s t + (range t).sum f
      obtain ⟨ha, hγ, m0, hm⟩ := H t ht
      --> ha : a t ≤ 0;  hγ : 0 ≤ γ (t + 1);  m0 : 0 ≤ m (t + 1);  hm : 1 + γ (t + 1) * m (t + 1) ≤ m t
      have : (range t).sum f ≤ (range T).sum f := Finset.sum_le_sum_of_subset_of_nonneg (by simp; omega) fun _ _ _ => abs_nonneg _
      have p := mul_nonpos_of_nonpos_of_nonneg ha (show 0 ≤ s t by linarith)
      --> p : a t * s t ≤ 0
      set e := s (t + 1) - s t - γ t * (s t - s (t - 1)) + a t * s t with he
      have d : s t - s (t + 1) ≤ n + |e| := by linarith [neg_abs_le e]
      have q : f t = m t * |e| := (abs_mul ..).trans (by rw [abs_of_nonneg (hm.trans' (by positivity))])
      refine ⟨γ (t + 1) * (n + |e|), by positivity, by positivity, by gcongr; exact d, ?_⟩
      --> ⊢ s 0 + m (t + 1) * (γ (t + 1) * (n + |e|)) ≤ s (t + 1) + (range (t + 1)).sum f
      rw [Finset.sum_range_succ f]; /-> ⊢ s 0 + m (t + 1) * (γ (t + 1) * (n + |e|)) ≤ s (t + 1) + (∑ x ∈ range t, f x + f t) -/ linear_combination ih + d + (n + |e|) * hm - q
  obtain ⟨n, -, _, -, _⟩ := I T le_rfl; /-> n : ℝ;  left✝ : 0 ≤ m T * n;  right✝ : s 0 + m T * n ≤ s T + (range T).sum f -/ linarith

lemma by_parts {s r γ σ : ℕ → ℝ} (h : ∀ t, σ t = r t - γ (t + 1) * r (t + 1)) (T) : ∑ t ∈ range T, r t * (s (t + 1) - s t - γ t * (s t - s (t - 1))) =
    ∑ t ∈ range T, ((if t = 0 then 0 else σ (t - 1)) - σ t) * s t + (if T = 0 then 0 else σ (T - 1)) * s T + γ T * r T * (s T - s (T - 1)) := by
  induction T with
  --> ⊢ ∑ t ∈ range 0, … = ∑ t ∈ range 0, … + (if 0 = 0 then 0 else σ (0 - 1)) * s 0 + γ 0 * r 0 * (s 0 - s (0 - 1))
  | zero => simp
  --> ih : ∑ t ∈ range T, r t * (s (t + 1) - s t - γ t * (s t - s (t - 1))) = ∑ t ∈ range T, ((if t = 0 then 0 else σ (t - 1)) - σ t) * s t + (if T = 0 then 0 else σ (T - 1)) * s T + γ T * r T * (s T - s (T - 1))
  --> ⊢ ∑ t ∈ range (T + 1), … = ∑ t ∈ range (T + 1), … + (if T + 1 = 0 then 0 else σ (T + 1 - 1)) * s (T + 1) + γ (T + 1) * r (T + 1) * (s (T + 1) - s (T + 1 - 1))
  | succ T ih => simp only [Finset.sum_range_succ, ih, T.succ_ne_zero, if_false, Nat.add_sub_cancel, h T]; /-> ⊢ ∑ t ∈ range T, … + (if T = 0 then 0 else σ (T - 1)) * s T + γ T * r T * (s T - s (T - 1)) + r T * (s (T + 1) - s T - γ T * (s T - s (T - 1))) = ∑ t ∈ range T, ((if t = 0 then 0 else σ (t - 1)) - σ t) * s t + ((if T = 0 then 0 else σ (T - 1)) - (r T - γ (T + 1) * r (T + 1))) * s T + (r T - γ (T + 1) * r (T + 1)) * s (T + 1) + γ (T + 1) * r (T + 1) * (s (T + 1) - s T) -/ ring

def extN {n M} (x : Fin n → Fin M) (i : ℕ) : ℕ := if h : i < n then x ⟨i, h⟩ else 0

lemma oracle_psd [hF : Fact Facts] {g} (hg : g < nG) {x} (hx : ∀ i, ¬i < oN g → x i = 0) : 0 ≤ bil g 0 x x := by
  rw [← pad_eq hx, ← Kmat_quad]; apply (psd_iff Kmat_symm).1; by_contra k
  --> k : ¬(Kmat g 0).PosSemidef  ⊢ False
  obtain ⟨u, j, uj, u1, l, hl, e⟩ := left_eigen Kmat_symm k <| (psd_iff (Kmat_symm (h := 1))).2 fun x => by
    --> hx : ∀ (i : ℕ), ¬i < oN g → x✝ i = 0;  x : Fin (oN g) → ℝ  ⊢ 0 ≤ x ⬝ᵥ Kmat g 1 *ᵥ x
    obtain ⟨a, b⟩ := hF.out.precond g hg
    --> a : ∀ i < oN g, 0 ≤ dw (g * 2 + 1) i
    --> b : ∀ c < 2, ∀ i < ssz ((g * 2 + 1) * 2 + c) 4 0, 0 ≤ cw ((g * 2 + 1) * 2 + c) i
    have p {n} {w x : ℕ → ℝ} (h : ∀ i < n, 0 ≤ w i) : 0 ≤ ∑ i ∈ range n, x i * (w i * x i) :=
      Finset.sum_nonneg fun i hi => by linear_combination x i ^ 2 * h i (mem_range.1 hi)
    rw [Kmat_quad]; /-> ⊢ 0 ≤ bil g 1 (pad x) (pad x) -/ exact add_nonneg (p a) (Finset.sum_nonneg fun c hc => p (b c (mem_range.1 hc)))
  --> u : Fin (oN g) → ℝ;  j : Fin (oN g);  uj : u j = 1;  u1 : ∀ (i : Fin (oN g)), |u i| ≤ 1;  l : ℝ
  --> hl : l ≤ 0;  e : ∀ (x : Fin (oN g) → ℝ), u ⬝ᵥ Kmat g 1 *ᵥ Kmat g 0 *ᵥ x = l * u ⬝ᵥ x
  have hs := j.1.mod_lt two_pos
  --> hs : ↑j % 2 < 2
  refine (((((Unif.vec (oN g) 1099511627776).prod (.vec (oT g) 1099511627776)).sub (g * 2 + j % 2)).sub 2).lt
    (A := fun x => orc g (j % 2) (extN x.1) (extN x.2) = 1) hF.out.chance fun d h => ?_).not_ge ?_
  --> d : Chance.Draw;  h : Passes d  ⊢ (long)
  · have := h.oracle _ (grid_lt hg hs); /-> this : oracle (Chance.part (Chance.part d 2) (g * 2 + ↑j % 2)) ((g * 2 + ↑j % 2) / 2) ((g * 2 + ↑j % 2) % 2) = 1  ⊢ (long) -/ rwa [grid_div hs, grid_mod hs] at this
  --> ⊢ (Pr fun x => orc g (↑j % 2) (extN x.1) (extN x.2) = 1) ≤ 1 / 10 ^ 9
  let w (i : Fin (oN g)) := if i.1 % 2 = j % 2 then u i else 0
  refine Pr.walk (c := ∑ i, -549755813888 * w i) (by norm_num) w j (by simpa [w]) fun X => ?_
  --> X : Fin (oN g) → Fin 1099511627776
  --> ⊢ (∃ v, orc g (↑j % 2) (extN (X, v).1) (extN (X, v).2) = 1) → ∃ w_1, |∑ i, ↑↑(X i) * w i + ∑ i, -549755813888 * w i| ≤ ∑ t, |w_1 t| ∧ ∀ (v : Fin (oT g) → Fin 1099511627776), orc g (↑j % 2) (extN (X, v).1) (extN (X, v).2) = 1 → |∑ t, ↑↑(v t) * w_1 t| * ↑(oT g) ≤ 2 ^ 41
  dsimp only; generalize h : orc g (j % 2) = F; delta orc at h
  --> F : (ℕ → ℕ) → (ℕ → ℕ) → ℕ
  --> ⊢ (∃ v, F (extN X) (extN v) = 1) → ∃ w_1, … ∧ ∀ (v : Fin (oT g) → Fin 1099511627776), F (extN X) (extN v) = 1 → …
  replace h := congrFun h (extN X); beta_reduce at h; extract_lets -merge -underBinder at h; rename_i xt al ga mu; rw [← h]; clear h
  --> place✝ : ℕ → ℕ;  xt : ℕ → ℕ → ℝ;  al ga mu : ℕ → ℝ  ⊢ (long)
  rintro ⟨_, H⟩; replace H := (of_one H).1
  --> w✝ : Fin (oT g) → Fin 1099511627776
  --> H : ∀ t < oT g, 0 ≤ al t ∧ 0 ≤ ga (t + 1) ∧ 0 ≤ mu (t + 1) ∧ 1 + ga (t + 1) * mu (t + 1) ≤ mu t
  --> ⊢ (long)
  let y (t i : ℕ) : ℝ := if t = 0 then extN X i - 549755813888 else xt t i
  let s (t) := if t < oT g then ∑ i, w i * y t i else 0
  have sT : s (oT g) = 0 := if_neg (lt_irrefl _)
  have W := walk_le (a := (l * al ·)) (fun t ht => (H t ht).imp_left (mul_nonpos_of_nonpos_of_nonneg hl)) sT
  --> W : |s 0| ≤ ∑ t ∈ range (oT g), |mu t * (s (t + 1) - s t - ga t * (s t - s (t - 1)) + l * al t * s t)|
  --> ⊢ (long)
  rw [Finset.sum_range] at W
  --> W : |s 0| ≤ ∑ i, |mu ↑i * (s (↑i + 1) - s ↑i - ga ↑i * (s ↑i - s (↑i - 1)) + l * al ↑i * s ↑i)|
  --> ⊢ (long)
  refine ⟨_, W.trans_eq' (by simp [s, y, hF.out.steps g hg, extN, sub_eq_add_neg, mul_comm (w _), add_mul, Finset.sum_add_distrib]), fun R h => ?_⟩
  --> R : Fin (oT g) → Fin 1099511627776
  --> ⊢ |∑ t, ↑↑(R t) * (mu ↑t * (s (↑t + 1) - s ↑t - ga ↑t * (s ↑t - s (↑t - 1)) + l * al ↑t * s ↑t))| * ↑(oT g) ≤ 2 ^ 41
  beta_reduce at h; extract_lets -merge sig cf mix v0 out0 v1 out1 at h
  --> sig : ℕ → ℝ;  cf mix : ℕ → ℕ → ℝ;  v0 out0 v1 out1 : ℕ → ℝ
  --> h : (if (∀ t < oT g, 0 ≤ al t ∧ 0 ≤ ga (t + 1) ∧ 0 ≤ mu (t + 1) ∧ 1 + ga (t + 1) * mu (t + 1) ≤ mu t) ∧ (∑ i ∈ range (oN g), |mix 1 i + out1 i|) * ↑(oT g) ≤ 2199023255552 then 1 else 0) = 1
  obtain ⟨a, p0⟩ := pass_ok (s := j % 2) (x := v0) (y := v1) (up := oracle.up0 g _ v0) (dn := oracle.dn0 g _ v0) hg 0 two_pos (fun _ => (if_neg ·))
    (fun _ _ _ => oracle.up0.eq_1 ..) (fun _ _ _ => oracle.dn0.eq_1 ..) fun _ => rfl
  --> a : ∀ (i : ℕ), ¬(i % 2 = ↑j % 2 ∧ i < oN g) → v1 i = 0
  --> p0 : (fun i => v1 ↑i) = Kmat g 0 *ᵥ fun i => v0 ↑i
  obtain ⟨-, p1⟩ := pass_ok (y := out1) (up := oracle.up1 g _ v1) (dn := oracle.dn1 g _ v1) hg 1 one_lt_two a
    (fun _ _ _ => oracle.up1.eq_1 ..) (fun _ _ _ => oracle.dn1.eq_1 ..) fun _ => rfl
  --> p1 : (fun i => out1 ↑i) = Kmat g 1 *ᵥ fun i => v1 ↑i
  have m (k) : ∑ i, u i * mix k i = ∑ t ∈ range (oT g), cf k t * s t := by
    simp +contextual (disch := inr!) only [s, if_pos, Finset.mul_sum]; rw [Finset.sum_comm]; congr! 1 with i
    --> i : Fin (oN g);  a✝ : i ∈ Finset.univ  ⊢ u i * mix k ↑i = ∑ x ∈ range (oT g), cf k x * (w i * y x ↑i)
    by_cases h : i.1 % 2 = j % 2 <;> simp only [mix, w, h, i.2, and_true, reduceIte]; tn [y]; /-> h : ¬↑i % 2 = ↑j % 2  ⊢ u i * 0 = ∑ x ∈ range (oT g), cf k x * (0 * y x ↑i) -/ simp
  specialize e (v0 ·); rw [← p0, ← p1] at e
  --> e : (u ⬝ᵥ fun i => out1 ↑i) = l * u ⬝ᵥ fun x => v0 ↑x
  have b := by_parts (s := s) (r := fun t => extN R t * mu t) (γ := ga) (σ := sig) (fun _ => rfl) (oT g)
  --> b : ∑ t ∈ range (oT g), ↑(extN R t) * mu t * (s (t + 1) - s t - ga t * (s t - s (t - 1))) = ∑ t ∈ range (oT g), ((if t = 0 then 0 else sig (t - 1)) - sig t) * s t + (if oT g = 0 then 0 else sig (oT g - 1)) * s (oT g) + ga (oT g) * (↑(extN R (oT g)) * mu (oT g)) * (s (oT g) - s (oT g - 1))
  rw [sT, show extN R (oT g) = 0 from dif_neg (lt_irrefl _)] at b
  --> b : … = … + … * 0 + ga (oT g) * (↑0 * mu (oT g)) * (0 - s (oT g - 1))
  refine le_trans ?_ ((of_one h).2.trans (by norm_num)); gcongr
  --> ⊢ … ≤ ∑ i ∈ range (oN g), |mix 1 i + out1 i|
  trans |∑ i, u i * (mix 1 i + out1 i)|
  swap; grw [Finset.abs_sum_le_sum_abs, Finset.sum_range]; gcongr ∑ i, ?_ with i; /-> i : Fin (oN g);  a✝ : i ∈ Finset.univ  ⊢ |u i * (mix 1 ↑i + out1 ↑i)| ≤ |mix 1 ↑i + out1 ↑i| -/ grw [abs_mul, u1, one_mul]
  --> ⊢ … ≤ |∑ i, u i * (mix 1 ↑i + out1 ↑i)|
  simp only [dotProduct, v0, m] at e
  --> e : ∑ x, u x * out1 ↑x = l * ∑ t ∈ range (oT g), cf 0 t * s t
  simp only [mul_add (u _), Finset.sum_add_distrib, e, m, cf, one_ne_zero, reduceIte]
  --> ⊢ … ≤ |∑ x ∈ range (oT g), ((if x = 0 then 0 else sig (x - 1)) - sig x) * s x + l * ∑ x ∈ range (oT g), ↑(extN R x) * mu x * al x * s x|
  simp only [mul_zero, zero_mul, Nat.cast_zero, add_zero] at b
  --> b : ∑ t ∈ range (oT g), ↑(extN R t) * mu t * (s (t + 1) - s t - ga t * (s t - s (t - 1))) = ∑ t ∈ range (oT g), ((if t = 0 then 0 else sig (t - 1)) - sig t) * s t
  rw [← b, Finset.mul_sum, ← Finset.sum_add_distrib, Finset.sum_range]; refine (congrArg _ ?_).le; sperm 0; simp [extN]; /-> x✝¹ : Fin (oT g);  x✝ : x✝¹ ∈ Finset.univ  ⊢ ↑↑(R x✝¹) * (mu ↑x✝¹ * (s (↑x✝¹ + 1) - s ↑x✝¹ - ga ↑x✝¹ * (s ↑x✝¹ - s (↑x✝¹ - 1)) + l * al ↑x✝¹ * s ↑x✝¹)) = ↑↑(R x✝¹) * mu ↑x✝¹ * (s (↑x✝¹ + 1) - s ↑x✝¹ - ga ↑x✝¹ * (s ↑x✝¹ - s (↑x✝¹ - 1))) + l * (↑↑(R x✝¹) * mu ↑x✝¹ * al ↑x✝¹ * s ↑x✝¹) -/ ring

end Mem

end
end

section -- Z.Bounds



/-! What the values of the groups say about norms. -/
noncomputable section
namespace Mem
open Finset (range mem_range)
open Numerics Matrix
open scoped Kronecker Matrix.Norms.L2Operator

lemma Sp.abs_le {h r z} (H : Dy h r z) : |r| ≤ 2 ^ h.2 := by
  obtain ⟨m, a, rfl, -⟩ := H; simp; rw [mul_inv_le_iff₀' (by positivity), ← pow_add]; /-> m : ℕ → ℤ;  a : ∀ (t : ℕ), |m t| ≤ 2 ^ (h.1 + h.2)  ⊢ |↑(m 0)| ≤ 2 ^ (h.1 + h.2) -/ exact_mod_cast a 0

lemma op_gram {α} [Fintype α] [DecidableEq α] (A : Matrix α α ℝ) : ‖A‖ = √‖Aᵀ * A‖ := by rw [← conjTranspose_eq_transpose_of_trivial, l2_opNorm_conjTranspose_mul_self]; /-> ⊢ ‖A‖ = √(‖A‖ * ‖A‖) -/ simp

lemma op_sch (A : Mx) {c} (h : sch A ≤ c ^ 2) (hc : 0 ≤ c) : ‖A‖ ≤ √√c := by
  rw [op_gram, op_gram (_ * _)]; /-> ⊢ √√‖(Aᵀ * A)ᵀ * (Aᵀ * A)‖ ≤ √√c -/ grw [op_le_fr, le_of_sq_le_sq h hc]

lemma nv_sum {α ι} [Fintype α] (s : Finset ι) (x : ι → α → ℝ) : nv (∑ i ∈ s, x i) ≤ ∑ i ∈ s, nv (x i) :=
  Finset.le_sum_of_subadditive nv (by simp [nv]) nv_add ..

lemma f4_vtx {N} {v w t : T2} {η} (h0 : 0 ≤ η) (h : ∀ s a, ‖cx v s a‖ ≤ t s a ∧ ‖cx w s a‖ ≤ t s a ∧ ‖cx v s a - cx w s a‖ ≤ η * t s a) :
    f4 (vtx N v - vtx N w) ≤ 4 * η * ∑ s ∈ range N, (∑ a : I, t s a ^ 2) ^ 2 := by
  have m {x y x' y' : ℂ} {t t' η η'} (h : ‖x‖ ≤ t ∧ ‖y‖ ≤ t ∧ ‖x - y‖ ≤ η * t) (k : ‖x'‖ ≤ t' ∧ ‖y'‖ ≤ t' ∧ ‖x' - y'‖ ≤ η' * t') :
      ‖x * x'‖ ≤ t * t' ∧ ‖y * y'‖ ≤ t * t' ∧ ‖x * x' - y * y'‖ ≤ (η + η') * (t * t') :=
    ⟨norm_mul_le_of_le h.1 k.1, norm_mul_le_of_le h.2.1 k.2.1, by
      --> h0 : 0 ≤ η✝
      --> h✝ : ∀ (s a : ℕ), ‖cx v s a‖ ≤ t✝ s a ∧ ‖cx w s a‖ ≤ t✝ s a ∧ ‖cx v s a - cx w s a‖ ≤ η✝ * t✝ s a
      --> x y x' y' : ℂ;  t t' η' : ℝ;  h : ‖x‖ ≤ t ∧ ‖y‖ ≤ t ∧ ‖x - y‖ ≤ η * t
      --> k : ‖x'‖ ≤ t' ∧ ‖y'‖ ≤ t' ∧ ‖x' - y'‖ ≤ η' * t'  ⊢ ‖x * x' - y * y'‖ ≤ (η + η') * (t * t')
      have := norm_add_le_of_le (norm_mul_le_of_le h.2.2 k.1) (norm_mul_le_of_le h.2.1 k.2.2); ring_nf at this ⊢; /-> this : ‖x * x' - y * y'‖ ≤ η * t * t' + t * t' * η'  ⊢ ‖x * x' - y * y'‖ ≤ η * t * t' + t * t' * η' -/ linarith⟩
  refine (nv_mono (c := 4 * η) (y := ∑ s ∈ range N, fun i : I × I × I × I => t s i.1 * t s i.2.1 * t s i.2.2.1 * t s i.2.2.2) (by positivity) fun i => ?_).trans ?_
  --> i : I × I × I × I
  --> ⊢ |(vtx N v - vtx N w) ↑i.1 ↑i.2.1 ↑i.2.2.1 ↑i.2.2.2| ≤ 4 * η * |(∑ s ∈ range N, fun i => t s ↑i.1 * t s ↑i.2.1 * t s ↑i.2.2.1 * t s ↑i.2.2.2) i|
  · simp only [Pi.sub_apply, vtx]; split_ifs; swap; simp; /-> h✝ : ¬(↑i.1 + ↑i.2.1 + ↑i.2.2.1 + ↑i.2.2.2) % 2 = 0  ⊢ 0 ≤ 4 * η * |∑ c ∈ range N, t c ↑i.1 * t c ↑i.2.1 * t c ↑i.2.2.1 * t c ↑i.2.2.2| -/ positivity
    --> h✝ : (↑i.1 + ↑i.2.1 + ↑i.2.2.1 + ↑i.2.2.2) % 2 = 0
    --> ⊢ |∑ s ∈ range N, (cx v s ↑i.1 * cx v s ↑i.2.1 * cx v s ↑i.2.2.1 * cx v s ↑i.2.2.2).re - ∑ s ∈ range N, (cx w s ↑i.1 * cx w s ↑i.2.1 * cx w s ↑i.2.2.1 * cx w s ↑i.2.2.2).re| ≤ …
    conv_lhs => rw [← Finset.sum_sub_distrib]
    --> ⊢ |∑ x ∈ range N, ((cx v x ↑i.1 * cx v x ↑i.2.1 * cx v x ↑i.2.2.1 * cx v x ↑i.2.2.2).re - (cx w x ↑i.1 * cx w x ↑i.2.1 * cx w x ↑i.2.2.1 * cx w x ↑i.2.2.2).re)| ≤ …
    grw [Finset.sum_apply, ← le_abs_self (∑ s ∈ range N, _ * t s _), Finset.mul_sum, Finset.abs_sum_le_sum_abs]; gcongr with s
    --> s : ℕ;  a✝ : s ∈ range N
    --> ⊢ |(cx v s ↑i.1 * cx v s ↑i.2.1 * cx v s ↑i.2.2.1 * cx v s ↑i.2.2.2).re - (cx w s ↑i.1 * cx w s ↑i.2.1 * cx w s ↑i.2.2.1 * cx w s ↑i.2.2.2).re| ≤ 4 * η * (… * t s ↑i.2.2.2)
    grw [← Complex.sub_re, Complex.abs_re_le_norm, (m (m (m (h s i.1) (h s i.2.1)) (h s i.2.2.1)) (h s i.2.2.2)).2.2]; /-> ⊢ (η + η + η + η) * … ≤ 4 * η * (t s ↑i.1 * t s ↑i.2.1 * t s ↑i.2.2.1 * t s ↑i.2.2.2) -/ linarith
  --> ⊢ 4 * η * nv (∑ s ∈ range N, fun i => t s ↑i.1 * t s ↑i.2.1 * t s ↑i.2.2.1 * t s ↑i.2.2.2) ≤ …
  grw [nv_sum]; gcongr with s; refine Real.sqrt_le_iff.2 ⟨by positivity, le_of_eq ?_⟩; /-> s : ℕ;  a✝ : s ∈ range N  ⊢ ∑ i, (fun i => t s ↑i.1 * t s ↑i.2.1 * t s ↑i.2.2.1 * t s ↑i.2.2.2) i ^ 2 = ((∑ a, t s ↑a ^ 2) ^ 2) ^ 2 -/ tn [sq]

lemma vH_near : f4 (vtx nN0 (cut (2 * nD1) vv1) - wH) ≤ epsW ∨ MM < 2 * nD1 := by
  refine (le_or_gt ..).imp_left fun h => (f4_vtx (t := cut (2 * nD1) fun s a => major (2 * s) a + major (2 * s + 1) a) (η := ip2 140)
    (by unfold ip2; positivity) fun s a => ?_).trans_eq ?_
  swap; unfold epsW; congr! 3; /-> h : 2 * nD1 ≤ MM;  x✝ : ℕ;  a✝ : x✝ ∈ range nN0  ⊢ ∑ a, cut (2 * nD1) (fun s a => major (2 * s) a + major (2 * s + 1) a) x✝ ↑a ^ 2 = ∑ a ∈ range (2 * nD1), (major (2 * x✝) a + major (2 * x✝ + 1) a) ^ 2 -/ exact sum_toI h (by simp [cut]; omega) (by simp +contextual [cut])
  --> h : 2 * nD1 ≤ MM;  s a : ℕ
  --> ⊢ ‖cx (cut (2 * nD1) vv1) s a‖ ≤ cut (2 * nD1) (fun s a => major (2 * s) a + major (2 * s + 1) a) s a ∧ ‖cx vH s a‖ ≤ cut (2 * nD1) (fun s a => major (2 * s) a + major (2 * s + 1) a) s a ∧ ‖cx (cut (2 * nD1) vv1) s a - cx vH s a‖ ≤ ip2 140 * cut (2 * nD1) (fun s a => major (2 * s) a + major (2 * s + 1) a) s a
  have k (r) : |vv1 r a| ≤ major r a ∧ |vH r a| ≤ major r a ∧ |vv1 r a - vH r a| ≤ ip2 140 * major r a := by
    have := abs_sub_abs_le_abs_sub (vv1 r a) (vH r a); have := abs_nonneg (vH r a); have := abs_nonneg (vv1 r a - vH r a)
    --> this✝¹ : |vv1 r a| - |vH r a| ≤ |vv1 r a - vH r a|;  this✝ : 0 ≤ |vH r a|
    --> this : 0 ≤ |vv1 r a - vH r a|
    simp only [major, ip2, pw2]; /-> ⊢ |vv1 r a| ≤ |vH r a| + |vv1 r a - vH r a| * 2 ^ 140 ∧ |vH r a| ≤ |vH r a| + |vv1 r a - vH r a| * 2 ^ 140 ∧ |vv1 r a - vH r a| ≤ (1 / 2) ^ 140 * (|vH r a| + |vv1 r a - vH r a| * 2 ^ 140) -/ and_intros <;> linarith
  grw [Complex.norm_le_abs_re_add_abs_im, Complex.norm_le_abs_re_add_abs_im, Complex.norm_le_abs_re_add_abs_im]
  --> ⊢ |(cx (cut (2 * nD1) vv1) s a).re| + |(cx (cut (2 * nD1) vv1) s a).im| ≤ … ∧ |(cx vH s a).re| + |(cx vH s a).im| ≤ … ∧ |(cx (cut (2 * nD1) vv1) s a - cx vH s a).re| + |(cx (cut (2 * nD1) vv1) s a - cx vH s a).im| ≤ …
  by_cases e : a < 2 * nD1 <;> simp only [cx, cut, e, reduceIte, Complex.sub_re, Complex.sub_im, mul_add]
  --> e : a < 2 * nD1
  --> ⊢ |vv1 (2 * s) a| + |vv1 (2 * s + 1) a| ≤ … ∧ |vH (2 * s) a| + |vH (2 * s + 1) a| ≤ … ∧ |vv1 (2 * s) a - vH (2 * s) a| + |vv1 (2 * s + 1) a - vH (2 * s + 1) a| ≤ ip2 140 * major (2 * s) a + ip2 140 * major (2 * s + 1) a
  · and_intros <;> apply add_le_add <;> simp only [k]
  --> e : ¬a < 2 * nD1
  --> ⊢ |0| + |0| ≤ 0 ∧ |vH (2 * s) a| + |vH (2 * s + 1) a| ≤ 0 ∧ |0 - vH (2 * s) a| + |0 - vH (2 * s + 1) a| ≤ ip2 140 * 0
  · simp [vH, e]

variable [hF : Fact Facts] {i t : ℕ}

lemma qty_nn (h : 4 ≤ i) : 0 ≤ qty i := by
  have m (t u) : 0 ≤ msk t u ∧ 0 ≤ 1 - msk t u ∧ 0 ≤ 2 - msk t u := by unfold msk mask; /-> ⊢ (0 ≤ if ↑u.1 < 2 * nV ∧ ↑u.2 < nB ∧ kind t ↑u.1 ↑u.2 < nP ∧ typ (kind t ↑u.1 ↑u.2) = t then 1 else 0) ∧ (0 ≤ 1 - if ↑u.1 < 2 * nV ∧ ↑u.2 < nB ∧ kind t ↑u.1 ↑u.2 < nP ∧ typ (kind t ↑u.1 ↑u.2) = t then 1 else 0) ∧ 0 ≤ 2 - if ↑u.1 < 2 * nV ∧ ↑u.2 < nB ∧ kind t ↑u.1 ↑u.2 < nP ∧ typ (kind t ↑u.1 ↑u.2) = t then 1 else 0 -/ split_ifs <;> norm_num
  have p (t) (Y : Mxx) : 0 ≤ probed 1 (msk t) Y := Finset.sum_nonneg fun j _ => mul_nonneg (by simp [m]) <| Finset.sum_nonneg fun i _ =>
    mul_nonneg (mul_nonneg (m ..).2.2 zero_le_one) (sq_nonneg _)
  have r (t) (Y : Mxx) : 0 ≤ rem (msk t) Y := Finset.sum_nonneg fun j _ => mul_nonneg (m ..).2.1 (by positivity)
  unfold qty; rcases lt_or_ge i 23 with k | k
  --> k : i < 23
  --> ⊢ 0 ≤ [qF 0, qF 1, qF 2, qC 0 0, qC 0 1, qC 0 2, qF 3, qF 4, qC 1 0, qC 1 1, qC 1 2, qC 2 0, qC 2 1, qC 2 2, qC 3 0, qC 3 1, qC 3 2, qF 5, qF 6, qF 7, qF 8, qF 9, qF 10].getD i (if i < 29 then fr (poly (i - 23)) ^ 2 else if i < 34 then qV (i - 29) else qF 11)
  · interval_cases i <;> simp only [qF, qC, sch, show sgX 1 = 1 from rfl, show sgX 2 = 1 from rfl] <;> nums <;> simp only [p, r, sq_nonneg, List.getD_nil]
  --> k : 23 ≤ i
  --> ⊢ 0 ≤ [qF 0, qF 1, qF 2, qC 0 0, qC 0 1, qC 0 2, qF 3, qF 4, qC 1 0, qC 1 1, qC 1 2, qC 2 0, qC 2 1, qC 2 2, qC 3 0, qC 3 1, qC 3 2, qF 5, qF 6, qF 7, qF 8, qF 9, qF 10].getD i (if i < 29 then fr (poly (i - 23)) ^ 2 else if i < 34 then qV (i - 29) else qF 11)
  · rw [List.getD_eq_default _ _ (by exact k)]; /-> ⊢ 0 ≤ if i < 29 then fr (poly (i - 23)) ^ 2 else if i < 34 then qV (i - 29) else qF 11 -/ split_ifs <;> exact sq_nonneg _

lemma sum_le_ub (s : Finset ℕ) (i) (h : i < 35 ∧ 4 ≤ i ∧ ∀ j ∈ s, j < 35 ∧ lead j = lead i := by decide) : ∑ j ∈ s, qty j ≤ ub i := by
  have G := hF.out.groups
  --> G : ∀ i < 35, 0 < wQ i ∧ (min (grp i % 16) 2 = if 4 ≤ i then 2 else if i = 2 then 1 else 0) ∧ grp i = grp (lead i) ∧ wQ i = if i < 4 ∧ i ≠ 1 then 1 else wQ (lead i)
  have a := G i h.1
  --> a : 0 < wQ i ∧ (min (grp i % 16) 2 = if 4 ≤ i then 2 else if i = 2 then 1 else 0) ∧ grp i = grp (lead i) ∧ wQ i = if i < 4 ∧ i ≠ 1 then 1 else wQ (lead i)
  rw [ub, le_div_iff₀' a.1, gval_eq (by omega), Finset.mul_sum]
  --> ⊢ ∑ i_1 ∈ s, wQ i * qty i_1 ≤ ∑ i_1 ∈ range 35, if grp i % 16 = grp i_1 % 16 then wQ i_1 * qty i_1 else 0
  refine le_trans (Finset.sum_le_sum fun j hj => ?_) (Finset.sum_le_sum_of_subset_of_nonneg (fun j hj => mem_range.2 (h.2.2 j hj).1) fun j hj _ => ?_)
  --> j : ℕ;  hj : j ∈ s  ⊢ wQ i * qty j ≤ if grp i % 16 = grp j % 16 then wQ j * qty j else 0
  · obtain ⟨k, e⟩ := h.2.2 j hj
    --> k : j < 35;  e : lead j = lead i
    have : 4 ≤ j := by clear G a; grind [lead]
    rw [(G j k).2.2.1, (G j k).2.2.2, a.2.2.1, a.2.2.2]; /-> ⊢ (if i < 4 ∧ i ≠ 1 then 1 else wQ (lead i)) * qty j ≤ if grp (lead i) % 16 = grp (lead j) % 16 then (if j < 4 ∧ j ≠ 1 then 1 else wQ (lead j)) * qty j else 0 -/ simp [e, this.not_gt, h.2.1.not_gt]
  --> j : ℕ;  hj : j ∈ range 35;  x✝ : j ∉ s  ⊢ 0 ≤ if grp i % 16 = grp j % 16 then wQ j * qty j else 0
  have b := G j (mem_range.1 hj)
  --> b : 0 < wQ j ∧ (min (grp j % 16) 2 = if 4 ≤ j then 2 else if j = 2 then 1 else 0) ∧ grp j = grp (lead j) ∧ wQ j = if j < 4 ∧ j ≠ 1 then 1 else wQ (lead j)
  split_ifs; exact mul_nonneg b.1.le (qty_nn (by replace a := a.2.1; replace b := b.2.1; clear G; grind only)); /-> h✝ : ¬grp i % 16 = grp j % 16  ⊢ 0 ≤ 0 -/ rfl

lemma le_ub (i) (h : i < 35 ∧ 4 ≤ i := by omega) : qty i ≤ ub i := by simpa using sum_le_ub {i} i (by simp [h])
lemma rt_nn (i) : 0 ≤ rt i := Real.sqrt_nonneg _
lemma le_rt_sq (i) (h : i < 35 ∧ 4 ≤ i := by omega) : qty i ≤ rt i ^ 2 := by grw [le_ub i h]; /-> ⊢ ub i ≤ rt i ^ 2 -/ simp [rt, le_abs_self]
lemma le_rt (i) {x} (e : qty i = x ^ 2) (h : i < 35 ∧ 4 ≤ i := by omega) : x ≤ rt i := le_of_sq_le_sq (e ▸ le_rt_sq i h) (rt_nn i)
lemma qty_hi (i) : qty (23 + i) = if 23 + i < 29 then fr (poly i) ^ 2 else if 23 + i < 34 then qV (23 + i - 29) else qF 11 := by
  rw [qty, List.getD_eq_default _ _ (by simp), Nat.add_sub_cancel_left]

lemma opD_le (ht : t < 6) (x) : ∑ i, (opD t *ᵥ x) i ^ 2 + (if t = 5 then 1 else 0) * ∑ i, (mt 22 *ᵥ x) i ^ 2 ≤ ∑ i, x i ^ 2 := by
  have s : (opH t)ᵀ = opH t := by simp only [opH, transpose_add, transpose_smul, transpose_mul, transpose_transpose]
  have h : (1 - opH t).IsHermitian := isHermitian_one.sub s
  suffices k : (1 - opH t).PosSemidef by
    --> k : PosSemidef (1 - opH t)
    have := (psd_iff h).1 k x
    --> this : 0 ≤ x ⬝ᵥ (1 - opH t) *ᵥ x
    simp only [opH, sub_mulVec, add_mulVec, smul_mulVec, one_mulVec, dotProduct_sub, dotProduct_add, dotProduct_smul, ← mulVec_mulVec, dotProduct_mulVec x, vecMul_transpose] at this
    --> this : 0 ≤ x ⬝ᵥ x - (opD t *ᵥ x ⬝ᵥ opD t *ᵥ x + (if t = 5 then 1 else 0) • (mt 22 *ᵥ x ⬝ᵥ mt 22 *ᵥ x))
    simpa only [sq] using! sub_nonneg.1 this
  by_contra k
  --> k : ¬PosSemidef (1 - opH t)  ⊢ False
  obtain ⟨v, v0, l, hl, e⟩ := neg_eigen h k
  --> v : Fin MM → ℝ;  v0 : v ≠ 0;  l : ℝ;  hl : l < 0;  e : (1 - opH t) *ᵥ v = l • v
  replace e : opH t *ᵥ v = (1 - l) • v := by simp [sub_smul, ← e, sub_mulVec]
  have p : dg (lo nB) * opH t = opH t := by
    have : stF * ((mt (innM t))ᵀ * dg (lo nB)) = stF * (mt (innM t))ᵀ := by
      unfold innM; split_ifs; rw [(Ent.mt 20).tr.right]; rw [(Ent.mt 16).tr.right]; /-> h✝¹ : ¬t = 5;  h✝ : ¬t % 2 = 1  ⊢ stF * ((mt 0)ᵀ * dg (lo nB)) = stF * (mt 0)ᵀ -/ simp [mt_low, Op.F.right]
    have : opD t * dg (lo nB) = opD t := by rw [opD, Matrix.mul_assoc, dg_lo, ← Matrix.mul_assoc]; congr 1; /-> ⊢ (diagonal fun u => wO t ↑u.1 ↑u.2) * (kroneckerMap (fun x1 x2 => x1 * x2) 1 (mt (outM t)) * stF * (mt (innM t))ᵀ - stX t) * dg (lo nB) = (diagonal fun u => wO t ↑u.1 ↑u.2) * (kroneckerMap (fun x1 x2 => x1 * x2) 1 (mt (outM t)) * stF * (mt (innM t))ᵀ - stX t) -/ mats [this, (Op.xF t).right]
    apply transpose_injective; rw [transpose_mul, s]; /-> ⊢ opH t * (dg (lo nB))ᵀ = opH t -/ mats [opH, this, mt_right 22 (by decide)]
  let Q (X : Mx) := ∃ c : ℝ, 1 ≤ c ∧ X *ᵥ v = c • v
  have q0 : Q (dg (lo nB)) := ⟨1, le_rfl, smul_right_injective _ (show 1 - l ≠ 0 by linarith) (by simp only [← mulVec_smul, one_smul, ← e, mulVec_mulVec, p])⟩
  have q {X} (n) (h : Q X) (hn : n < 4 := by decide) : Q (stg t n X) := by
    obtain ⟨c, hc, h⟩ := h
    --> c : ℝ;  hc : 1 ≤ c;  h : X *ᵥ v = c • v
    refine ⟨c + wA t n * -l * c, ?_, by simp only [stg, add_mulVec, sub_mulVec, smul_mulVec, ← mulVec_mulVec, h, mulVec_smul, e]; /-> ⊢ c • v + wA t n • (c • (1 - l) • v - c • v) = (c + wA t n * -l * c) • v -/ module⟩
    --> ⊢ 1 ≤ c + wA t n * -l * c
    have := hF.out.slopes t ht n hn; have := neg_pos.2 hl; /-> this✝ : 0 ≤ wA t n;  this : 0 < -l -/ exact le_add_of_le_of_nonneg hc (by positivity)
  obtain ⟨c, hc, h⟩ : Q (poly t) := by have := q 2 (q 1 (q 0 q0)); unfold poly; split_ifs; /-> this : Q (stg t 2 (stg t 1 (stg t 0 (dg (lo nB)))));  h✝ : t < 5  ⊢ Q (stg t 3 (stg t 2 (stg t 1 (stg t 0 (dg (lo nB)))))) -/ exacts [q 3 this, this]
  have a := (le_ub (23 + t)).trans (hF.out.norms.1 t (by omega)); rw [qty_hi, if_pos (by omega)] at a
  --> a : fr (poly t) ^ 2 ≤ 0.99
  have b := nv_mulVec (poly t) v
  --> b : nv (poly t *ᵥ v) ≤ ‖poly t‖ * nv v
  grw [h, nv_smul, op_le_fr, ← le_abs_self, ← hc] at b
  --> b : 1 * nv v ≤ fr (poly t) * nv v
  nlinarith [le_of_mul_le_mul_right b ((nv_nonneg v).lt_of_ne' (nv_eq_zero.not.2 v0))]

lemma W_near : f4 (net.W - wH) ≤ epsW := vH_near.resolve_right (by sz)

lemma vZ_le (w) (h : w = 3 ∨ w = 4) {p : ℕ → ℝ} (e : ∀ d, fW w d 0 = p) : fr (net.cor fun a b c d => p a * (wH - wT) a b c d * p d) ≤ rt (29 + w) * rt 20 := by
  have k : ¬w < 3 := by omega
  grw [net.cor_le fun a => (weights a).2.1]; refine mul_le_mul (le_rt _ ?_) (le_rt 20 rfl) (fr_nonneg _) (rt_nn _)
  --> ⊢ qty (29 + w) = (f4 fun a b c d => wL 2 b * wL 2 c * (p a * (wH - wT) a b c d * p d)) ^ 2
  rw [show qty (29 + w) = qV w by rcases h with rfl | rfl <;> rfl, qV, if_neg k, fr_sq, f4, nv_sq]
  --> ⊢ ∑ i, ∑ j, vZ w i j ^ 2 = ∑ i, (wL 2 ↑i.2.1 * wL 2 ↑i.2.2.1 * (p ↑i.1 * (wH - wT) ↑i.1 ↑i.2.1 ↑i.2.2.1 ↑i.2.2.2 * p ↑i.2.2.2)) ^ 2
  simp only [Fintype.sum_prod_type]; sperm 0 1 3 2
  --> x✝⁷ : I;  x✝⁶ : x✝⁷ ∈ Finset.univ;  x✝⁵ : I;  x✝⁴ : x✝⁵ ∈ Finset.univ;  x✝³ : I
  --> x✝² : x✝³ ∈ Finset.univ;  x✝¹ : I;  x✝ : x✝¹ ∈ Finset.univ
  --> ⊢ vZ w (x✝⁷, x✝⁵) (x✝¹, x✝³) ^ 2 = (wL 2 ↑x✝⁵ * wL 2 ↑x✝³ * (p ↑x✝⁷ * (wH - wT) ↑x✝⁷ ↑x✝⁵ ↑x✝³ ↑x✝¹ * p ↑x✝¹)) ^ 2
  simp only [vZ, of_apply, e]; simp [eW, fW, xW, k]; rw [vtx_3, vtx_3 nN1]; /-> ⊢ (p ↑x✝⁷ * wL 2 ↑x✝⁵ * p ↑x✝¹ * wL 2 ↑x✝³ * (wH ↑x✝⁷ ↑x✝⁵ ↑x✝³ ↑x✝¹ - wT ↑x✝⁷ ↑x✝⁵ ↑x✝³ ↑x✝¹)) ^ 2 = (wL 2 ↑x✝⁵ * wL 2 ↑x✝³ * (p ↑x✝⁷ * (wH ↑x✝⁷ ↑x✝⁵ ↑x✝³ ↑x✝¹ - wT ↑x✝⁷ ↑x✝⁵ ↑x✝³ ↑x✝¹) * p ↑x✝¹)) ^ 2 -/ ring

lemma crude_ok : net.Crude wH wT (2 * nV) eps dall dlow crude where
  F a h := tF_zero (by sz)
  supp _ _ _ _ _ := Nodes.T.supp (by omega)
  symm := vtx_rev _ _
  hε := by
    --> ⊢ fr (net.cor net.W - net.cor wH) ≤ eps
    grw [← net.cor_sub, net.cor_le (Λ := 1) (Λ' := wL 3) (by simp [weights])]
    --> ⊢ (f4 fun a b c d => 1 b * 1 c * (net.W - wH) a b c d) * fr (kroneckerMap (fun x1 x2 => x1 * x2) (dg (wL 3)) (dg (wL 3)) * net.fcf) ≤ eps
    simpa only [Pi.one_apply, one_mul] using! mul_le_mul W_near (le_rt 20 rfl) (fr_nonneg _) ((nv_nonneg _).trans W_near)
  hd := add_le_add (by simpa only [← net.cor_sub, one_mul, mul_one] using! vZ_le 4 (p := fun _ => 1) (.inr rfl) fun _ => rfl) le_rfl
  he := add_le_add (by rw [← net.cor_sub, net.cor_lg]; exact vZ_le 3 (.inl rfl) fun _ => by ext; simp [fW, lo]) le_rfl
  hB := le_max_of_le_left (add_le_add (le_rt 14 (by unfold qty qC; nums; simp [side, bw, wS, sideM, mt_low])) le_rfl)
  k := le_max_of_le_right (le_max_of_le_left (le_rt 18 rfl))
  C := le_max_of_le_right (le_max_of_le_right (le_rt 19 rfl))

end Mem

end
end

section -- Z.Unc


/-! Every tensor of the network is close to its nominal value. -/
noncomputable section
namespace Mem
open Finset (range mem_range)
open Numerics Matrix
open scoped Kronecker Matrix.Norms.L2Operator

structure Box (X x : T4) (wo wi : T2) (A B C E : ℕ) : Prop where
  lo : ∀ a b c e, A - 1 < a ∨ B - 1 < b ∨ C - 1 < c ∨ E - 1 < e → x a b c e = 0
  le : ‖(of fun u v => wo (cl A u.1) (cl B u.2) * wi (cl C v.1) (cl E v.2) * (X u.1 u.2 v.1 v.2 - x u.1 u.2 v.1 v.2) : Mxx)‖ ≤ 1

variable {X x : T4} {wo wi eo ei : T2} {A B C E n t : ℕ}

lemma Box.tr (h : Box X x wo wi A B C E) : Box (fun a b c e => X c e a b) (fun a b c e => x c e a b) wi wo C E A B :=
  ⟨fun _ _ _ _ _ => h.lo _ _ _ _ (by omega), h.le.trans_eq' (by rw [← op_tr]; refine congrArg _ ?_; ext; /-> i✝ j✝ : I × I  ⊢ (of fun u v => wo (cl A ↑u.1) (cl B ↑u.2) * wi (cl C ↑v.1) (cl E ↑v.2) * (X ↑u.1 ↑u.2 ↑v.1 ↑v.2 - x ↑u.1 ↑u.2 ↑v.1 ↑v.2))ᵀ i✝ j✝ = of (fun u v => wi (cl C ↑u.1) (cl E ↑u.2) * wo (cl A ↑v.1) (cl B ↑v.2) * (X ↑v.1 ↑v.2 ↑u.1 ↑u.2 - x ↑v.1 ↑v.2 ↑u.1 ↑u.2)) i✝ j✝ -/ simp [mul_comm (wi ..)])⟩

lemma Box.sw (h : Box X x wo wi (either n A B) (either n B A) C E) :
    Box (fun a b => X (either n a b) (either n b a)) (fun a b => x (either n a b) (either n b a)) (fun a b => wo (either n a b) (either n b a)) wi A B C E := by
  by_cases e : n = 0 <;> simp only [either, e, reduceIte] at h ⊢; /-> e : n = 0;  h : Box X x wo wi A B C E  ⊢ Box (fun a b => X a b) (fun a b => x a b) (fun a b => wo a b) wi A B C E -/ exact h
  --> e : ¬n = 0;  h : Box X x wo wi B A C E
  --> ⊢ Box (fun a b => X b a) (fun a b => x b a) (fun a b => wo b a) wi A B C E
  exact ⟨fun _ _ _ _ _ => h.lo _ _ _ _ (by omega), ((op_sub _ (.prodComm I I) (.refl _)).trans h.le :)⟩

lemma Box.unc {s t} (h : Box X x wo wi A B C E) (hs : Sgn s) (ht : Sgn t) (le : A + C + E + B + 2 ≤ MM)
    (ho : ∀ a b, a < dim A → b < dim B → 1 ≤ eo a b * wo a b) (hi : ∀ a b, a < dim C → b < dim E → 1 ≤ ei a b * wi a b) :
    Unc (sgn s t (tx fun u d l r => X u r d l)) ⟨A, C, E, B, fun u d l r => x u r d l * s d * t r, eo, ei⟩ := by
  have o (a b) := ho _ _ (cl_lt A a) (cl_lt B b)
  --> o : ∀ (a b : ℕ), 1 ≤ eo (cl A a) (cl B b) * wo (cl A a) (cl B b)
  have i (a b) := hi _ _ (cl_lt C a) (cl_lt E b)
  --> i : ∀ (a b : ℕ), 1 ≤ ei (cl C a) (cl E b) * wi (cl C a) (cl E b)
  have k {s w : I × I → ℝ} (hs : Sgn s) (h : ∀ u, 1 ≤ w u) : ‖diagonal (s / w)‖ ≤ 1 := op_diag zero_le_one fun u => by
    --> hs✝ : Sgn s✝;  s w : I × I → ℝ;  h : ∀ (u : I × I), 1 ≤ w u;  u : I × I  ⊢ |(s / w) u| ≤ 1
    simp only [Pi.div_apply, abs_div, hs.abs]; /-> ⊢ 1 / |w u| ≤ 1 -/ exact div_le_one_of_le₀ ((h u).trans (le_abs_self _)) (abs_nonneg _)
  refine ⟨le, fun u d l r e => by dsimp at e ⊢; simp [h.lo u r d l (by omega)], _, (norm_mul_le_of_le (norm_mul_le_of_le
    (k (fun u => ht u.2) fun u => o u.1 u.2) h.le) (k (fun u => hs u.1) fun u => i u.1 u.2)).trans (by simp), fun u d l r => ?_⟩
  --> u d l r : I  ⊢ (long)
  obtain ⟨_, _⟩ := mul_ne_zero_iff.1 (one_pos.trans_le (o u r)).ne'
  --> left✝ : eo (cl A ↑u) (cl B ↑r) ≠ 0;  right✝ : wo (cl A ↑u) (cl B ↑r) ≠ 0  ⊢ (long)
  obtain ⟨_, _⟩ := mul_ne_zero_iff.1 (one_pos.trans_le (i d l)).ne'
  --> left✝ : ei (cl C ↑d) (cl E ↑l) ≠ 0;  right✝ : wi (cl C ↑d) (cl E ↑l) ≠ 0  ⊢ (long)
  simp [sgn, tx, mx]; field_simp; /-> ⊢ X ↑u ↑r ↑d ↑l * s ↑d * t ↑r = s ↑d * t ↑r * (x ↑u ↑r ↑d ↑l + (X ↑u ↑r ↑d ↑l - x ↑u ↑r ↑d ↑l)) -/ ring

lemma cls_cl (h : A ≤ B) (a) : cls A (cl B a) = cls A a := by unfold cls cl; /-> ⊢ (if (if a < B then a else if B = 0 then 0 else B + (a + B) % 2) < A then if a < B then a else if B = 0 then 0 else B + (a + B) % 2 else if A = 0 then 0 else A + ((if a < B then a else if B = 0 then 0 else B + (a + B) % 2) + A) % 2) = if a < A then a else if A = 0 then 0 else A + (a + A) % 2 -/ split_ifs <;> omega
lemma cl_lt' (a) : cl A a < A + 2 := (cl_lt ..).trans_le (dim_le A).2.2

lemma opD_eq (u j) : opD t u j = wO t u.1 u.2 * ((mt (outM t) * mx (tF u.1) * (mt (innM t))ᵀ) u.2 j - xF t u.1 u.2 j) * wI t j := by
  rw [opD, dg, mul_diagonal, diagonal_mul, ← diagonal_one, stF, kron_stack, stack_mul]; simp only [one_smul]; /-> ⊢ wO t ↑u.1 ↑u.2 * ((stack fun a => mt (outM t) * mx (tF ↑a) * (mt (innM t))ᵀ) - stX t) u j * wI t ↑j = … -/ rfl

variable [hF : Fact Facts]

def BX (t : ℕ) : T4 := fun a b c e => if t < 4 then (mt (outM t) * mx (tF a) * (mt (innM t))ᵀ) (toI b) (toI c) * dl e else
  if t < 7 then fW (t - 4) 0 0 a * fW (t - 4) 1 0 c * net.W a b c e else if t = 7 then tC a c * dl (b + e) else if t = 8 then tC a b * dl (c + e) else dl (a + b + c + e)

lemma box_F (ht : t < 4) : Box (BX t) (bx t) (bwt t 0) (bwt t 1) cV cH cH 0 := by
  constructor <;> simp only [BX, bx, bwt, ht, if_true, one_ne_zero, if_false]
  --> ⊢ ∀ (a b c e : ℕ), cV - 1 < a ∨ cH - 1 < b ∨ cH - 1 < c ∨ 0 - 1 < e → (if e = 0 then xF t a b c else 0) = 0
  · exact fun _ _ _ _ _ => ite_eq_right_iff.2 fun _ => if_neg (by sz)
  --> ⊢ ‖of fun u v => wO t (cl cV ↑u.1) (cl cH ↑u.2) * wI t (cl cH ↑v.1) * ((mt (outM t) * mx (tF ↑u.1) * (mt (innM t))ᵀ) (toI ↑u.2) (toI ↑v.1) * dl ↑v.2 - if ↑v.2 = 0 then xF t ↑u.1 ↑u.2 ↑v.1 else 0)‖ ≤ 1
  have k (a i) := hF.out.classes (cl _ a) (cl_lt' a) _ (grid_lt (cl_lt' i) ht)
  --> k : ∀ (a i : ℕ), wO ((cl nB i * 4 + t) % 4) (cl (2 * nV) a) ((cl nB i * 4 + t) / 4) = wO ((cl nB i * 4 + t) % 4) (cls cV (cl (2 * nV) a)) (cls cH ((cl nB i * 4 + t) / 4)) ∧ (0 < cl (2 * nV) a ∨ wI ((cl nB i * 4 + t) % 4) ((cl nB i * 4 + t) / 4) = wI ((cl nB i * 4 + t) % 4) (cls cH ((cl nB i * 4 + t) / 4)))
  simp only [grid_div ht, grid_mod ht, cls_cl (show cV ≤ 2 * nV by sz), cls_cl (show cH ≤ nB by sz)] at k
  --> k : ∀ (a i : ℕ), wO t (cl (2 * nV) a) (cl nB i) = wO t (cls cV a) (cls cH i) ∧ (0 < cl (2 * nV) a ∨ wI t (cl nB i) = wI t (cls cH i))
  have o (a i) : wO t (cl cV a) (cl cH i) = wO t a i := (k a i).1.symm.trans (by simp only [wO, cls_cl le_rfl])
  have i (i) : wI t (cl cH i) = wI t i := ((k 0 i).2.resolve_left (by simp [cl, show 0 < nV by sz])).symm.trans (by simp only [wI, cls_cl le_rfl])
  refine (op_le_iff zero_le_one).2 fun y => le_trans (le_of_eq ?_) ((opD_le (t := t) (by omega) fun j => y (j, 0)).trans ?_)
  --> y : I × I → ℝ
  --> ⊢ ∑ i, ((of …) *ᵥ y) i ^ 2 = ∑ i, (opD t *ᵥ fun j => y (j, 0)) i ^ 2 + (if t = 5 then 1 else 0) * ∑ i, (mt 22 *ᵥ fun j => y (j, 0)) i ^ 2
  · rw [if_neg (by omega), zero_mul, add_zero]; sperm 0; refine congrArg (· ^ 2) ((Fintype.sum_prod_type _).trans (Finset.sum_congr rfl fun j _ => ?_))
    --> x✝² : I × I;  x✝¹ : x✝² ∈ Finset.univ;  j : I;  x✝ : j ∈ Finset.univ
    --> ⊢ ∑ y_1, (fun j => of (fun u v => …) x✝² j) (j, y_1) * y (j, y_1) = (fun j => opD t x✝² j) j * (fun j => y (j, 0)) j
    rw [Fintype.sum_eq_single 0 (by simp +contextual [dl])]; simp [dl, o, i, opD_eq]; left; /-> ⊢ wO t ↑x✝².1 ↑x✝².2 * wI t ↑j * ((mt (outM t) * mx (tF ↑x✝².1) * (mt (innM t))ᵀ) x✝².2 j - xF t ↑x✝².1 ↑x✝².2 ↑j) = wO t ↑x✝².1 ↑x✝².2 * ((mt (outM t) * mx (tF ↑x✝².1) * (mt (innM t))ᵀ) x✝².2 j - xF t ↑x✝².1 ↑x✝².2 ↑j) * wI t ↑j -/ ring
  --> y : I × I → ℝ  ⊢ ∑ i, y (i, 0) ^ 2 ≤ 1 ^ 2 * ∑ i, y i ^ 2
  rw [one_pow, one_mul, Fintype.sum_prod_type]; gcongr with j; /-> j : I;  a✝ : j ∈ Finset.univ  ⊢ y (j, 0) ^ 2 ≤ ∑ y_1, y (j, y_1) ^ 2 -/ exact Finset.single_le_sum (f := fun e => y (j, e) ^ 2) (fun _ _ => sq_nonneg _) (by simp)

lemma box_W (ht : t < 3) : Box (BX (t + 4)) (bx (t + 4)) (bwt (t + 4) 0) (bwt (t + 4) 1) cV cV cV cV := by
  constructor <;> simp only [BX, bx, bwt, show ¬t + 4 < 4 by omega, show t + 4 < 7 by omega, if_true, if_false, Nat.add_sub_cancel]
  --> ⊢ ∀ (a b c e : ℕ), cV - 1 < a ∨ cV - 1 < b ∨ cV - 1 < c ∨ cV - 1 < e → xW t a b c e = 0
  · exact fun _ _ _ _ _ => if_neg (by sz)
  --> ⊢ ‖of fun u v => eW t 0 (cl cV ↑u.1) (cl cV ↑u.2) * eW t 1 (cl cV ↑v.1) (cl cV ↑v.2) * (fW t 0 0 ↑u.1 * fW t 1 0 ↑v.1 * net.W ↑u.1 ↑u.2 ↑v.1 ↑v.2 - xW t ↑u.1 ↑u.2 ↑v.1 ↑v.2)‖ ≤ 1
  have a := (le_ub (23 + (6 + t))).trans (hF.out.norms.1 _ (by omega))
  --> a : qty (23 + (6 + t)) ≤ 0.99
  rw [qty_hi, if_neg (by omega), if_pos (by omega), show 23 + (6 + t) - 29 = t by omega, qV, if_pos ht] at a
  --> a : fr ((vZ t)ᵀ * vZ t) ^ 2 ≤ 0.99
  have b : ‖vZ t‖ ≤ 0.999 := by rw [op_gram, Real.sqrt_le_left (by norm_num)]; grw [op_le_fr]; /-> ⊢ fr ((vZ t)ᵀ * vZ t) ≤ 0.999 ^ 2 -/ nlinarith
  grw [norm_le_insert' _ (vZ t), b, op_le_fr]
  --> ⊢ 0.999 + fr ((of …) - vZ t) ≤ 1
  trans 0.999 + 2 ^ 76 * f4 (net.W - wH); swap; grw [W_near, hF.out.norms.2.1]; /-> ⊢ 0.999 + 2 ^ 76 * 1e-30 ≤ 1 -/ norm_num
  --> ⊢ … ≤ 0.999 + 2 ^ 76 * f4 (net.W - wH)
  gcongr _ + ?_; rw [fr_eq, f4, nv_le_iff (by positivity)]; simp only [Fintype.sum_prod_type, Finset.mul_sum]; gcongr with a _ b _ c _ d
  --> a : I;  a✝³ : a ∈ Finset.univ;  b : I;  a✝² : b ∈ Finset.univ;  c : I;  a✝¹ : c ∈ Finset.univ;  d : I
  --> a✝ : d ∈ Finset.univ  ⊢ … (a, b) (c, d) ^ 2 ≤ (2 ^ 76) ^ 2 * (net.W - wH) ↑a ↑b ↑c ↑d ^ 2
  have : _ ≤ (2 : ℝ) ^ 76 := (((Dy.eW t 0 (cl cV a) (cl cV b)).mul (Dy.eW t 1 (cl cV c) (cl cV d))).mul ((Dy.fW t 0 0 a).mul (Dy.fW t 1 0 c))).abs_le
  --> this : |eW t 0 (cl cV ↑a) (cl cV ↑b) * eW t 1 (cl cV ↑c) (cl cV ↑d) * (fW t 0 0 ↑a * fW t 1 0 ↑c)| ≤ 2 ^ 76
  grw [← this, sq_abs]; apply le_of_eq
  --> ⊢ … = (eW t 0 (cl cV ↑a) (cl cV ↑b) * eW t 1 (cl cV ↑c) (cl cV ↑d) * (fW t 0 0 ↑a * fW t 1 0 ↑c)) ^ 2 * (net.W - wH) ↑a ↑b ↑c ↑d ^ 2
  simp [vZ, ht, show ∀ d a, fW t d 1 a = 1 by simp [fW, ht]]; /-> ⊢ (… * (fW t 0 0 ↑a * fW t 1 0 ↑c * vtx nN0 (cut (2 * nD1) vv1) ↑a ↑b ↑c ↑d - xW t ↑a ↑b ↑c ↑d) - eW t 0 (cl cV ↑a) (cl cV ↑b) * eW t 1 (cl cV ↑c) (cl cV ↑d) * (fW t 0 0 ↑a * fW t 1 0 ↑c * wH ↑a ↑b ↑c ↑d - xW t ↑a ↑b ↑c ↑d)) ^ 2 = (eW t 0 (cl cV ↑a) (cl cV ↑b) * eW t 1 (cl cV ↑c) (cl cV ↑d) * (fW t 0 0 ↑a * fW t 1 0 ↑c)) ^ 2 * (vtx nN0 (cut (2 * nD1) vv1) ↑a ↑b ↑c ↑d - wH ↑a ↑b ↑c ↑d) ^ 2 -/ ring

lemma box_C (ht : t = 7 ∨ t = 8) : Box (BX t) (bx t) (bwt t 0) (bwt t 1) (bcut t 0 0) (bcut t 0 1) (bcut t 1 0) (bcut t 1 1) := by
  have z {i j} (h : nB ≤ i ∨ nB ≤ j) : tC i j = 0 := if_neg (by grind [inB])
  have k : ∑ i : I, ∑ j : I, (prm 4 * prm 4 * (tC i j - if i < cH ∧ j < cH then tC i j else 0)) ^ 2 ≤ 1 := by
    refine hF.out.corner.trans_eq' ?_; simp only [Finset.mul_sum]
    --> ⊢ (∑ x ∈ range nB, ∑ i ∈ range nB, prm 4 ^ 4 * if x < cH ∧ i < cH then 0 else tC x i ^ 2) = …
    exact (sum_toI (by sz) (by simp +contextual [z]) fun _ _ => sum_toI (by sz) (by simp +contextual [z]) fun _ _ => by split_ifs <;> ring).symm
  refine ⟨?_, (op_le_fr _).trans (Real.sqrt_le_one.2 (k.trans_eq' ?_))⟩
  on_goal 2 =>
    --> ⊢ ∑ i, ∑ j, (prm 4 * prm 4 * (tC ↑i ↑j - if ↑i < cH ∧ ↑j < cH then tC ↑i ↑j else 0)) ^ 2 = ∑ i, ∑ j, of (fun u v => bwt t 0 (cl (bcut t 0 0) ↑u.1) (cl (bcut t 0 1) ↑u.2) * bwt t 1 (cl (bcut t 1 0) ↑v.1) (cl (bcut t 1 1) ↑v.2) * (BX t ↑u.1 ↑u.2 ↑v.1 ↑v.2 - bx t ↑u.1 ↑u.2 ↑v.1 ↑v.2)) i j ^ 2
    rw [← Fintype.sum_prod_type', ← Fintype.sum_prod_type']
    --> ⊢ ∑ x, (prm 4 * prm 4 * (tC ↑x.1 ↑x.2 - if ↑x.1 < cH ∧ ↑x.2 < cH then tC ↑x.1 ↑x.2 else 0)) ^ 2 = ∑ x, of … x.1 x.2 ^ 2
    apply Fintype.sum_of_injective fun u : I × I => if t = 7 then ((u.1, 0), u.2, (0 : I)) else (u, 0, 0)
  --> ⊢ ∀ (a b c e : ℕ), bcut t 0 0 - 1 < a ∨ bcut t 0 1 - 1 < b ∨ bcut t 1 0 - 1 < c ∨ bcut t 1 1 - 1 < e → bx t a b c e = 0
  all_goals clear z k; rcases ht with rfl | rfl <;> simp [BX, bx, bwt, bcut, dl, Function.Injective] <;> grind

lemma box_of {s} (ht : t < 10) (hs : s < 2) {a b} (h : fits t s a A B = 1) (k : fits t (1 - s) b C E = 1) :
    Box (fun a b c e => BX t (either s a c) (either s b e) (either s c a) (either s e b)) (ox t s) (bwt t s) (bwt t (1 - s))
      (either a A B) (either a B A) (either b C E) (either b E C) := by
  suffices H : ∀ {A B C E}, t = 9 ∨ A = bcut t 0 0 ∧ B = bcut t 0 1 → t = 9 ∨ C = bcut t 1 0 ∧ E = bcut t 1 1 → Box (BX t) (bx t) (bwt t 0) (bwt t 1) A B C E by
    --> H : ∀ {A B C E : ℕ}, t = 9 ∨ A = bcut t 0 0 ∧ B = bcut t 0 1 → t = 9 ∨ C = bcut t 1 0 ∧ E = bcut t 1 1 → Box (BX t) (bx t) (bwt t 0) (bwt t 1) A B C E
    interval_cases s; /-> hs : 0 < 2;  h : fits t 0 a A B = 1;  k : fits t (1 - 0) b C E = 1  ⊢ Box (fun a b c e => BX t (either 0 a c) (either 0 b e) (either 0 c a) (either 0 e b)) (ox t 0) (bwt t 0) (bwt t (1 - 0)) (either a A B) (either a B A) (either b C E) (either b E C) -/ exacts [H (of_one h) (of_one k), (H (of_one k) (of_one h)).tr]
  clear h k; intro A B C E h k
  --> h : t = 9 ∨ A = bcut t 0 0 ∧ B = bcut t 0 1;  k : t = 9 ∨ C = bcut t 1 0 ∧ E = bcut t 1 1
  obtain rfl | ⟨⟨rfl, rfl⟩, rfl, rfl⟩ := or_and_left.2 ⟨h, k⟩
  --> ht : 9 < 10;  h : 9 = 9 ∨ A = bcut 9 0 0 ∧ B = bcut 9 0 1
  --> k : 9 = 9 ∨ C = bcut 9 1 0 ∧ E = bcut 9 1 1  ⊢ Box (BX 9) (bx 9) (bwt 9 0) (bwt 9 1) A B C E
  · exact ⟨by simp [bx]; omega, (op_le_fr _).trans (by simp [fr, BX, bx, dl])⟩
  --> h : t = 9 ∨ bcut t 0 0 = bcut t 0 0 ∧ bcut t 0 1 = bcut t 0 1
  --> k : t = 9 ∨ bcut t 1 0 = bcut t 1 0 ∧ bcut t 1 1 = bcut t 1 1
  --> ⊢ Box (BX t) (bx t) (bwt t 0) (bwt t 1) (bcut t 0 0) (bcut t 0 1) (bcut t 1 0) (bcut t 1 1)
  interval_cases t
  --> ht : 0 < 10;  h : 0 = 9 ∨ bcut 0 0 0 = bcut 0 0 0 ∧ bcut 0 0 1 = bcut 0 0 1
  --> k : 0 = 9 ∨ bcut 0 1 0 = bcut 0 1 0 ∧ bcut 0 1 1 = bcut 0 1 1
  --> ⊢ Box (BX 0) (bx 0) (bwt 0 0) (bwt 0 1) (bcut 0 0 0) (bcut 0 0 1) (bcut 0 1 0) (bcut 0 1 1)
  iterate 4 exact box_F (by decide)
  --> ht : 4 < 10;  h : 4 = 9 ∨ bcut 4 0 0 = bcut 4 0 0 ∧ bcut 4 0 1 = bcut 4 0 1
  --> k : 4 = 9 ∨ bcut 4 1 0 = bcut 4 1 0 ∧ bcut 4 1 1 = bcut 4 1 1
  --> ⊢ Box (BX 4) (bx 4) (bwt 4 0) (bwt 4 1) (bcut 4 0 0) (bcut 4 0 1) (bcut 4 1 0) (bcut 4 1 1)
  iterate 3 exact box_W (by decide)
  --> ht : 7 < 10;  h : 7 = 9 ∨ bcut 7 0 0 = bcut 7 0 0 ∧ bcut 7 0 1 = bcut 7 0 1
  --> k : 7 = 9 ∨ bcut 7 1 0 = bcut 7 1 0 ∧ bcut 7 1 1 = bcut 7 1 1
  --> ⊢ Box (BX 7) (bx 7) (bwt 7 0) (bwt 7 1) (bcut 7 0 0) (bcut 7 0 1) (bcut 7 1 0) (bcut 7 1 1)
  iterate 2 exact box_C (by decide)
  --> ht : 9 < 10;  h : 9 = 9 ∨ bcut 9 0 0 = bcut 9 0 0 ∧ bcut 9 0 1 = bcut 9 0 1
  --> k : 9 = 9 ∨ bcut 9 1 0 = bcut 9 1 0 ∧ bcut 9 1 1 = bcut 9 1 1
  --> ⊢ Box (BX 9) (bx 9) (bwt 9 0) (bwt 9 1) (bcut 9 0 0) (bcut 9 0 1) (bcut 9 1 0) (bcut 9 1 1)
  exact ⟨by simp [bx]; omega, (op_le_fr _).trans (by simp [fr, BX, bx, dl])⟩

def rowT (v w p q : ℕ) : Ten := sgn (net.sg q) (net.sg p) (wt (net.wm (w / 2 == 1) q) (net.wm (w % 2 == 1) q) (tx (net.low (v == 1) (v == 2) p q)))

lemma wt_apply (A B X u d l r) : wt A B X u d l r = (A * flp X l r * Bᵀ) u d := by tn [wt, flp]
lemma wt_one (X) : wt 1 1 X = X := by ext; /-> x✝¹ x✝ i✝ j✝ : I  ⊢ wt 1 1 X x✝¹ x✝ i✝ j✝ = X x✝¹ x✝ i✝ j✝ -/ simp [wt_apply, flp]

lemma rowT_eq {v w p q} (h : v < 3 ∧ p < 3 ∧ w < 4 ∧ (w = 0 ∨ v = 0 ∧ p = 1)) (hq : q < 3) : rowT v w p q = sgn (sgP q) (sgP p) (tx fun u d l r =>
    (fun s a b c e => BX (bid v w p q) (either s a c) (either s b e) (either s c a) (either s e b)) (btr w p q)
      (either (2 - (p + q)) u r) (either (2 - (p + q)) r u) (either (p + q - 2) d l) (either (p + q - 2) l d)) := by
  simp only [rowT, show net.sg = sgP by ext; apply ite_apply]; refine congrArg _ ?_; ext u d l r
  --> u d l r : I  ⊢ (long)
  have e (a b) : dl (a + b) = dl a * dl b := by grind [dl]
  have W (N v) : vtx N v u r d l = vtx N v u d l r ∧ vtx N v d l u r = vtx N v u d l r := by constructor; rw [vtx_2, vtx_3]; /-> ⊢ vtx N v ↑d ↑l ↑u ↑r = vtx N v ↑u ↑d ↑l ↑r -/ rw [vtx_2, vtx_1]
  have F (a) : tF a r l = tF a l r ∧ tF a d u = tF a u d := ⟨net.F1 .., net.F1 ..⟩
  have C : tC d l = tC l d ∧ tC u l = tC l u ∧ tC r d = tC d r := ⟨net.C1 .., net.C1 .., net.C1 ..⟩
  obtain ⟨hv, hp, hw, rfl | ⟨rfl, rfl⟩⟩ := h
  --> hv : v < 3;  hp : p < 3;  hw : 0 < 4  ⊢ (long)
  · erw [wt_one]; interval_cases v <;> interval_cases p <;> interval_cases q <;>
      simp only [tx, mx, of_apply, Net.low, bid, btr, either] <;> simp [BX, outM, innM, mt_low, mx, fW, e, W, F, C, -mul_eq_mul_right_iff] <;> ring
  --> hw : w < 4;  hv : 0 < 3;  hp : 1 < 3  ⊢ (long)
  have T (A B : Mx) (a) : (B * mx (tF a) * Aᵀ) d u = (A * mx (tF a) * Bᵀ) u d := by
    rw [← transpose_apply (B * _ * _)]; /-> ⊢ (B * mx (tF a) * Aᵀ)ᵀ u d = (A * mx (tF a) * Bᵀ) u d -/ mats [show (mx (tF a))ᵀ = mx (tF a) from net.F_tr a]
  have t1 := T 1 (mx tA) l; have t2 := T (mx tA) 1 l; simp at t1 t2
  --> t1 : (mx tA * mx (tF ↑l)) d u = (mx (tF ↑l) * (mx tA)ᵀ) u d
  --> t2 : (mx (tF ↑l) * (mx tA)ᵀ) d u = (mx tA * mx (tF ↑l)) u d  ⊢ (long)
  have L : flp (tx (net.low false false 1 q)) l r = if q = 0 then dl l • mx (tF r) else if q = 1 then mx (net.W · · l r) else dl r • mx (tF l) := by
    interval_cases q <;> rfl
  erw [wt_apply, L]; simp only [tx, show ∀ f : T2, mx f l r = f l r from fun _ => rfl]
  interval_cases w <;> interval_cases q <;> simp only [bid, btr, either] <;>
    simp [BX, outM, innM, mt_low, fW, W, T, t1, t2, -mul_eq_mul_right_iff, -mul_eq_mul_left_iff, Net.wm, dg, show mt 16 = mx tA from rfl, mul_comm (dl _)] <;>
    simp only [mx, of_apply, F, mul_comm, mul_left_comm, mul_assoc]

end Mem

end
end

section -- O.Gate


/-! A gate, from the quadratic form of its two chains. -/
noncomputable section
namespace Mem
open Finset (range mem_range)
open Numerics

def ent3 (m n k c : ℕ) : ℝ := ∑ a ∈ range n, ∑ b ∈ range n, ent (m + 2) 0 k a * ent (m + 1) 0 a b * ent (m + 0) 0 b c
def IsQ (m mo b mi : ℕ) (Q : T4) : Prop := ∀ k < mo * b * mi, ∀ j < mo, ∀ s < b, ∀ i < mi, Q k j s i = ent3 m (mo * b * mi) k ((j * b + s) * mi + i)

lemma run_at {k j A n m B x a r b} (h : shape k j A n m B = 1) (ha : a < A) (hr : r < n) (hb : b < B) :
    run k x (j + 1) ((a * n + r) * B + b) = ∑ c ∈ range m, ent (sm k j) 0 r c * run k x j ((a * m + c) * B + b) := by
  obtain ⟨rfl, rfl, rfl, rfl⟩ := of_one h; /-> ha : a < spre k j;  hr : r < md (sm k j) 0;  hb : b < sp k j;  h : shape k j (spre k j) (md (sm k j) 0) (md (sm k j) 1) (sp k j) = 1  ⊢ run k x (j + 1) ((a * md (sm k j) 0 + r) * sp k j + b) = ∑ c ∈ range (md (sm k j) 1), ent (sm k j) 0 r c * run k x j ((a * md (sm k j) 1 + c) * sp k j + b) -/ exact stage_at ha hr hb

lemma IsQ.qf {k m mo d mi Q A B x a b y} (H : IsQ m mo d mi Q) (h : ∀ j < 3, shape k (2 + j) A (mo * d * mi) (mo * d * mi) B = 1 ∧ sm k (2 + j) = m + j)
    (ha : a < A) (hb : b < B) (c) (hy : ∀ j < mo, ∀ s < d, ∀ i < mi, c * run k x 2 ((a * (mo * d * mi) + ((j * d + s) * mi + i)) * B + b) = (y : T3) j s i) :
    qf mo d mi Q y = ∑ r ∈ range (mo * d * mi), (c * run k x 5 ((a * (mo * d * mi) + r) * B + b)) ^ 2 := by
  have e (j hj) {r} (hr) := (h j hj).2 ▸ run_at (x := x) (r := r) (h j hj).1 ha hr hb
  --> e : ∀ j < 3, ∀ {r : ℕ}, r < mo * d * mi → run k x (2 + j + 1) ((a * (mo * d * mi) + r) * B + b) = ∑ c ∈ range (mo * d * mi), ent (m + j) 0 r c * run k x (2 + j) ((a * (mo * d * mi) + c) * B + b)
  refine Finset.sum_congr rfl fun r hr => congrArg (· ^ 2) ?_
  --> r : ℕ;  hr : r ∈ range (mo * d * mi)
  --> ⊢ ∑ j ∈ range mo, ∑ s ∈ range d, ∑ i ∈ range mi, Q r j s i * y j s i = c * …
  unfold IsQ at H
  --> H : ∀ k < mo * d * mi, ∀ j < mo, ∀ s < d, ∀ i < mi, Q k j s i = ent3 m (mo * d * mi) k ((j * d + s) * mi + i)
  simp +contextual (disch := inr!) only [e 2 (by decide), e 1 (by decide), e 0 (by decide), H, ← hy]
  --> ⊢ ∑ x_1 ∈ range mo, ∑ x_2 ∈ range d, ∑ x_3 ∈ range mi, ent3 m (mo * d * mi) r ((x_1 * d + x_2) * mi + x_3) * (c * run k x 2 ((a * (mo * d * mi) + ((x_1 * d + x_2) * mi + x_3)) * B + b)) = c * ∑ x_1 ∈ range (mo * d * mi), ent (m + 2) 0 r x_1 * ∑ x_2 ∈ range (mo * d * mi), ent (m + 1) 0 x_1 x_2 * ∑ c ∈ range (mo * d * mi), ent (m + 0) 0 x_2 c * run k x (2 + 0) ((a * (mo * d * mi) + c) * B + b)
  rw [← sum_grid mo d fun t => ∑ i ∈ range mi, ent3 m _ r (t * mi + i) * (c * run k x 2 ((a * _ + (t * mi + i)) * B + b)),
    ← sum_grid _ mi fun t => ent3 m _ r t * (c * run k x 2 ((a * _ + t) * B + b))]; /-> ⊢ ∑ c_1 ∈ range (mo * d * mi), ent3 m (mo * d * mi) r c_1 * (c * run k x 2 ((a * (mo * d * mi) + c_1) * B + b)) = … -/ tn [ent3]

lemma gate_of [Fact Facts] {S : Sm} {g mo mp mi mj no ni U D L R n qo qi : ℕ} {Uo Ui Q Q' : T4} {a b : ℕ → ℝ} {c}
    (hQ : IsQ qi mo L mi Q) (hQ' : IsQ qo mp R mj Q') (e : dim S.u = U ∧ dim S.d = D ∧ dim S.l = L ∧ dim S.r = R) (hn : n = L * D + 1 + U * R)
    (eo : ∀ u r, S.eo u r = ent (sm (g * 4) 0) 0 (u * R + r) (L * D + 1 + (u * R + r))) (ei : ∀ d l, S.ei d l = gei g (l * D + d))
    (H : g < nG ∧ shape (g * 4) 0 mo (U * R) n mj = 1 ∧ shape (g * 4) 1 1 (no * mp) (mo * U) (R * mj) = 1 ∧
      shape (g * 4 + 1) 0 mo (L * D) n mj = 1 ∧ shape (g * 4 + 1) 1 (mo * L) (mi * ni) (D * mj) 1 = 1 ∧
      (∀ j < 3, (shape (g * 4) (2 + j) no (mp * R * mj) (mp * R * mj) 1 = 1 ∧ sm (g * 4) (2 + j) = qo + j) ∧
        shape (g * 4 + 1) (2 + j) 1 (mo * L * mi) (mo * L * mi) ni = 1 ∧ sm (g * 4 + 1) (2 + j) = qi + j) ∧
      (∀ k < U * R, ∀ j < n, ent (sm (g * 4) 0) 0 k j = (if j < L * D then S.x (k / R) (j % D) (j / D) (k % R) else 0) ∨ j = L * D + 1 + k) ∧
      (∀ k < L * D, ∀ j < n, ent (sm (g * 4 + 1) 0) 0 k j = if j = k then 1 else 0) ∧
      (∀ k < no * mp, ∀ j < mo * U, ent (sm (g * 4) 1) 0 k j = Uo (k / mp) (j % U) (j / U) (k % mp)) ∧
      (∀ k < mi * ni, ∀ j < D * mj, ent (sm (g * 4 + 1) 1) 0 k j = Ui (k % ni) (j / mj) (j % mj) (k / ni)) ∧
      (∀ k < no * (mp * R * mj), cw (g * 4) k ≤ -a (k / (mp * R * mj)) ^ 2) ∧ (∀ k < mo * L * mi * ni, cw (g * 4 + 1) k ≤ (c * b (k % ni)) ^ 2) ∧
      ∀ k < mo * n * mj, dw (g * 2) k ≤ zeta g (k / mj / n) (k % mj) ^ 2 * if k / mj % n < L * D then -gei g (k / mj % n) ^ 2 else 1) :
    Gate S mo mp mi mj no ni (fun o s j k => a o * Uo o s j k) (fun o s j k => b o * Ui o s j k) Q Q' c := by
  obtain ⟨hg, s0, s1, t0, t1, sq, hX, hI, hU, hV, w0, w1, w2⟩ := H
  --> hg : g < nG;  s0 : shape (g * 4) 0 mo (U * R) n mj = 1
  --> s1 : shape (g * 4) 1 1 (no * mp) (mo * U) (R * mj) = 1;  t0 : shape (g * 4 + 1) 0 mo (L * D) n mj = 1
  --> t1 : shape (g * 4 + 1) 1 (mo * L) (mi * ni) (D * mj) 1 = 1
  --> sq : ∀ j < 3, (shape (g * 4) (2 + j) no (mp * R * mj) (mp * R * mj) 1 = 1 ∧ sm (g * 4) (2 + j) = qo + j) ∧ shape (g * 4 + 1) (2 + j) 1 (mo * L * mi) (mo * L * mi) ni = 1 ∧ sm (g * 4 + 1) (2 + j) = qi + j
  --> hX : ∀ k < U * R, ∀ j < n, (ent (sm (g * 4) 0) 0 k j = if j < L * D then S.x (k / R) (j % D) (j / D) (k % R) else 0) ∨ j = L * D + 1 + k
  --> hI : ∀ k < L * D, ∀ j < n, ent (sm (g * 4 + 1) 0) 0 k j = if j = k then 1 else 0
  --> hU : ∀ k < no * mp, ∀ j < mo * U, ent (sm (g * 4) 1) 0 k j = Uo (k / mp) (j % U) (j / U) (k % mp)
  --> hV : ∀ k < mi * ni, ∀ j < D * mj, ent (sm (g * 4 + 1) 1) 0 k j = Ui (k % ni) (j / mj) (j % mj) (k / ni)
  --> w0 : ∀ k < no * (mp * R * mj), cw (g * 4) k ≤ -a (k / (mp * R * mj)) ^ 2
  --> w1 : ∀ k < mo * L * mi * ni, cw (g * 4 + 1) k ≤ (c * b (k % ni)) ^ 2
  --> w2 : ∀ k < mo * n * mj, dw (g * 2) k ≤ zeta g (k / mj / n) (k % mj) ^ 2 * if k / mj % n < L * D then -gei g (k / mj % n) ^ 2 else 1
  refine ⟨zeta g, fun y z => ?_⟩
  --> y z : T4  ⊢ (long)
  simp only [e]; clear e
  let f (j t i) := if t < L * D then y j i (t % D) (t / D) else if t = L * D then 0 else z j i ((t - (L * D + 1)) / R) ((t - (L * D + 1)) % R)
  obtain ⟨x, x0, hx⟩ : ∃ x : ℕ → ℝ, (∀ k, ¬k < mo * n * mj → x k = 0) ∧ ∀ j < mo, ∀ t < n, ∀ i < mj, x ((j * n + t) * mj + i) = f j t i :=
    ⟨fun k => if k < mo * n * mj then f (k / mj / n) (k / mj % n) (k % mj) else 0, fun _ => (if_neg ·), fun j a t b i c => by
      --> w0 : ∀ k < no * (mp * R * mj), cw (g * 4) k ≤ -a✝ (k / (mp * R * mj)) ^ 2
      --> w1 : ∀ k < mo * L * mi * ni, cw (g * 4 + 1) k ≤ (c✝ * b✝ (k % ni)) ^ 2;  j : ℕ;  a : j < mo;  t : ℕ
      --> b : t < n;  i : ℕ;  c : i < mj
      --> ⊢ (fun k => if k < mo * n * mj then f (k / mj / n) (k / mj % n) (k % mj) else 0) ((j * n + t) * mj + i) = f j t i
      simp only [if_pos (grid_lt (grid_lt a b) c), grid_div, grid_mod, b, c]⟩
  have hf (j i) (F : ℕ → ℝ → ℝ) : ∑ t ∈ range n, F t (f j t i) * f j t i = ∑ d ∈ range D, ∑ l ∈ range L, F (l * D + d) (y j i d l) * y j i d l +
      ∑ t ∈ range (U * R), F (L * D + 1 + t) (z j i (t / R) (t % R)) * z j i (t / R) (t % R) := by
    rw [hn, Finset.sum_range_add, Finset.sum_range_succ, sum_grid L, Finset.sum_comm]
    --> ⊢ ∑ y ∈ range D, ∑ x ∈ range L, F (x * D + y) (f j (x * D + y) i) * f j (x * D + y) i + F (L * D) (f j (L * D) i) * f j (L * D) i + ∑ x ∈ range (U * R), F (L * D + 1 + x) (f j (L * D + 1 + x) i) * f j (L * D + 1 + x) i = …
    simp +contextual (disch := inr!) only [f, grid_lt, grid_div, grid_mod, if_true, Nat.add_sub_cancel_left]; simp [add_assoc]
  have z {k j A n m B} (h : shape k j A n m B = 1) : ssz k j 0 = A * n * B ∧ ssz k j 1 = A * m * B := by simp only [ssz, of_one h, and_self]
  have N : oN g = mo * n * mj := by rw [← (z s0).2, (Facts.chains Fact.out _ (by omega) 0 (by decide)).2.2]; /-> ⊢ oN g = if 0 = 0 then oN (g * 4 / 4) else ssz (g * 4) (0 - 1) 0 -/ simp
  have P := oracle_psd hg (N ▸ x0)
  --> P : 0 ≤ bil g 0 x x  ⊢ (long)
  simp only [bil, Finset.sum_range_succ _ 1, Finset.sum_range_one, add_zero, mul_one, one_mul, mul_assoc g, Nat.reduceMul, N, z (sq 2 (by decide)).1.1, z (sq 2 (by decide)).2.1] at P
  --> P : 0 ≤ ∑ x_1 ∈ range (mo * n * mj), x x_1 * (dw (g * 2) x_1 * x x_1) + (∑ x_1 ∈ range (no * (mp * R * mj)), run (g * 4) x 5 x_1 * (cw (g * 4) x_1 * run (g * 4) x 5 x_1) + ∑ x_1 ∈ range (mo * L * mi * ni), run (g * 4 + 1) x 5 x_1 * (cw (g * 4 + 1) x_1 * run (g * 4 + 1) x 5 x_1))
  --> ⊢ (long)
  have m {n} {x v w : ℕ → ℝ} (h : ∀ k < n, v k ≤ w k) : ∑ k ∈ range n, x k * (v k * x k) ≤ ∑ k ∈ range n, w k * x k * x k :=
    Finset.sum_le_sum fun k hk => by linear_combination x k ^ 2 * h k (mem_range.1 hk)
  have l {A B C A' B' C' : ℝ} (h : 0 ≤ C' + (A' + B')) : A' = -1 * A → B' = B → C' = C → A ≤ B + C := by intros; /-> a✝² : A' = -1 * A;  a✝¹ : B' = B;  a✝ : C' = C -/ linarith
  replace P := P.trans (add_le_add (m w2) (add_le_add (m w0) (m w1)))
  --> P : 0 ≤ ∑ k ∈ range (mo * n * mj), (zeta g (k / mj / n) (k % mj) ^ 2 * if k / mj % n < L * D then -gei g (k / mj % n) ^ 2 else 1) * x k * x k + (∑ k ∈ range (no * (mp * R * mj)), -a (k / (mp * R * mj)) ^ 2 * run (g * 4) x 5 k * run (g * 4) x 5 k + ∑ k ∈ range (mo * L * mi * ni), (c * b (k % ni)) ^ 2 * run (g * 4 + 1) x 5 k * run (g * 4 + 1) x 5 k)
  --> ⊢ (long)
  apply l P <;> clear P m l z w0 w1 w2 <;> rw [sum_grid]
  --> z : T4
  --> hf : ∀ (j i : ℕ) (F : ℕ → ℝ → ℝ), … = … + ∑ t ∈ range (U * R), F (L * D + 1 + t) (z j i (t / R) (t % R)) * z j i (t / R) (t % R)
  --> ⊢ ∑ i ∈ range no, ∑ j ∈ range (mp * R * mj), -a ((i * (mp * R * mj) + j) / (mp * R * mj)) ^ 2 * run (g * 4) x 5 (i * (mp * R * mj) + j) * run (g * 4) x 5 (i * (mp * R * mj) + j) = -1 * ∑ x ∈ range no, qf mp R mj Q' fun j' r i => ∑ x_1 ∈ range mo, ∑ x_2 ∈ range U, a x * Uo x x_2 x_1 j' * (∑ x ∈ range D, ∑ x_3 ∈ range L, S.x x_2 x x_3 r * y x_1 i x x_3 + S.eo x_2 r * z x_1 i x_2 r)
  · rw [Finset.mul_sum]; refine Finset.sum_congr rfl fun o ho => ?_; rw [mem_range] at ho
    --> o : ℕ;  ho : o < no
    --> ⊢ ∑ j ∈ range (mp * R * mj), -a ((o * (mp * R * mj) + j) / (mp * R * mj)) ^ 2 * run (g * 4) x 5 (o * (mp * R * mj) + j) * run (g * 4) x 5 (o * (mp * R * mj) + j) = -1 * qf mp R mj Q' fun j' r i => ∑ x ∈ range mo, ∑ x_1 ∈ range U, a o * Uo o x_1 x j' * (∑ x_2 ∈ range D, ∑ x_3 ∈ range L, S.x x_1 x_2 x_3 r * y x i x_2 x_3 + S.eo x_1 r * z x i x_1 r)
    rw [hQ'.qf (x := x) (fun j h => (sq j h).1) ho one_pos (a o) fun k hk r hr i hi => ?_]
    --> ⊢ … = -1 * ∑ r ∈ range (mp * R * mj), (a o * run (g * 4) x 5 ((o * (mp * R * mj) + r) * 1 + 0)) ^ 2
    · simp +contextual (disch := inr!) only [grid_div]; simp only [Finset.mul_sum, mul_one, add_zero]; sperm 0; /-> x✝ : x✝¹ ∈ range (mp * R * mj)  ⊢ -a o ^ 2 * run (g * 4) x 5 (o * (mp * R * mj) + x✝¹) * run (g * 4) x 5 (o * (mp * R * mj) + x✝¹) = -1 * (a o * run (g * 4) x 5 (o * (mp * R * mj) + x✝¹)) ^ 2 -/ ring
    --> k : ℕ;  hk : k < mp;  r : ℕ;  hr : r < R;  i : ℕ;  hi : i < mj
    --> ⊢ a o * run (g * 4) x 2 ((o * (mp * R * mj) + ((k * R + r) * mj + i)) * 1 + 0) = ∑ x ∈ range mo, ∑ x_1 ∈ range U, a o * Uo o x_1 x k * …
    rw [show (o * (mp * R * mj) + ((k * R + r) * mj + i)) * 1 + 0 = (0 * (no * mp) + (o * mp + k)) * (R * mj) + (r * mj + i) by ring,
      run_at s1 one_pos (grid_lt ho hk) (grid_lt hr hi), Finset.mul_sum, sum_grid]
    --> ⊢ ∑ i_1 ∈ range mo, ∑ j ∈ range U, a o * (ent (sm (g * 4) 1) 0 (o * mp + k) (i_1 * U + j) * run (g * 4) x 1 ((0 * (mo * U) + (i_1 * U + j)) * (R * mj) + (r * mj + i))) = …
    refine Finset.sum_congr rfl fun j hj => Finset.sum_congr rfl fun u hu => ?_; rw [mem_range] at hj hu
    --> j : ℕ;  hj : j < mo;  u : ℕ;  hu : u < U
    --> ⊢ a o * (ent (sm (g * 4) 1) 0 (o * mp + k) (j * U + u) * run (g * 4) x 1 ((0 * (mo * U) + (j * U + u)) * (R * mj) + (r * mj + i))) = a o * Uo o u j k * (∑ x ∈ range D, ∑ x_1 ∈ range L, S.x u x x_1 r * y j i x x_1 + S.eo u r * z j i u r)
    have ur := grid_lt hu hr
    --> ur : u * R + r < U * R
    rw [show (0 * (mo * U) + (j * U + u)) * (R * mj) + (r * mj + i) = (j * (U * R) + (u * R + r)) * mj + i by ring, run_at s0 hj ur hi,
      hU _ (grid_lt ho hk) _ (grid_lt hj hu)]
    --> ⊢ a o * (Uo ((o * mp + k) / mp) ((j * U + u) % U) ((j * U + u) / U) ((o * mp + k) % mp) * ∑ c ∈ range n, ent (sm (g * 4) 0) 0 (u * R + r) c * run (g * 4) x 0 ((j * n + c) * mj + i)) = …
    simp +contextual (disch := inr!) only [grid_div, grid_mod, run, hx]
    --> ⊢ a o * (Uo o u j k * ∑ x ∈ range n, ent (sm (g * 4) 0) 0 (u * R + r) x * f j x i) = …
    rw [hf j i fun t _ => ent _ 0 _ t, Finset.sum_eq_single_of_mem _ (mem_range.2 ur) fun t h e => ?_, grid_div hr, grid_mod hr, eo]
    --> ⊢ a o * (Uo o u j k * (∑ d ∈ range D, ∑ l ∈ range L, ent (sm (g * 4) 0) 0 (u * R + r) (l * D + d) * y j i d l + ent (sm (g * 4) 0) 0 (u * R + r) (L * D + 1 + (u * R + r)) * z j i u r)) = a o * Uo o u j k * (… + ent (sm (g * 4) 0) 0 (u * R + r) (L * D + 1 + (u * R + r)) * z j i u r)
    · rw [← mul_assoc]; congr 2; refine Finset.sum_congr rfl fun d hd => Finset.sum_congr rfl fun l hl => ?_; rw [mem_range] at hd hl; have := grid_lt hl hd
      --> d : ℕ;  hd : d < D;  l : ℕ;  hl : l < L;  this : l * D + d < L * D
      --> ⊢ ent (sm (g * 4) 0) 0 (u * R + r) (l * D + d) * y j i d l = S.x u d l r * y j i d l
      rw [(hX _ ur _ (by omega)).resolve_right (by omega)]; /-> ⊢ (if l * D + d < L * D then S.x ((u * R + r) / R) ((l * D + d) % D) ((l * D + d) / D) ((u * R + r) % R) else 0) * y j i d l = S.x u d l r * y j i d l -/ simp only [grid_div, grid_mod, hd, hr, if_pos this]
    --> t : ℕ;  h : t ∈ range (U * R);  e : t ≠ u * R + r
    --> ⊢ ent (sm (g * 4) 0) 0 (u * R + r) (L * D + 1 + t) * z j i (t / R) (t % R) = 0
    · rw [mem_range] at h; /-> h : t < U * R -/ rw [(hX _ ur _ (by omega)).resolve_right (by omega), if_neg (by omega), zero_mul]
  --> z : T4
  --> hf : ∀ (j i : ℕ) (F : ℕ → ℝ → ℝ), … = … + ∑ t ∈ range (U * R), F (L * D + 1 + t) (z j i (t / R) (t % R)) * z j i (t / R) (t % R)
  --> ⊢ ∑ i ∈ range (mo * L * mi), ∑ j ∈ range ni, (c * b ((i * ni + j) % ni)) ^ 2 * run (g * 4 + 1) x 5 (i * ni + j) * run (g * 4 + 1) x 5 (i * ni + j) = c ^ 2 * ∑ x ∈ range ni, qf mo L mi Q fun j l i' => ∑ x_1 ∈ range mj, ∑ x_2 ∈ range D, b x * Ui x x_2 x_1 i' * y j x_1 x_2 l
  · rw [Finset.mul_sum, Finset.sum_comm]; refine Finset.sum_congr rfl fun o ho => ?_; rw [mem_range] at ho
    --> o : ℕ;  ho : o < ni
    --> ⊢ ∑ x_1 ∈ range (mo * L * mi), (c * b ((x_1 * ni + o) % ni)) ^ 2 * run (g * 4 + 1) x 5 (x_1 * ni + o) * run (g * 4 + 1) x 5 (x_1 * ni + o) = c ^ 2 * qf mo L mi Q fun j l i' => ∑ x ∈ range mj, ∑ x_1 ∈ range D, b o * Ui o x_1 x i' * y j x x_1 l
    rw [hQ.qf (x := x) (fun j h => (sq j h).2) one_pos ho (b o) fun j hj l hl k hk => ?_]
    --> ⊢ … = c ^ 2 * ∑ r ∈ range (mo * L * mi), (b o * run (g * 4 + 1) x 5 ((0 * (mo * L * mi) + r) * ni + o)) ^ 2
    · simp only [Finset.mul_sum, grid_mod ho, zero_mul, zero_add]; sperm 0; /-> x✝ : x✝¹ ∈ range (mo * L * mi)  ⊢ (c * b o) ^ 2 * run (g * 4 + 1) x 5 (x✝¹ * ni + o) * run (g * 4 + 1) x 5 (x✝¹ * ni + o) = c ^ 2 * (b o * run (g * 4 + 1) x 5 (x✝¹ * ni + o)) ^ 2 -/ ring
    --> j : ℕ;  hj : j < mo;  l : ℕ;  hl : l < L;  k : ℕ;  hk : k < mi
    --> ⊢ b o * run (g * 4 + 1) x 2 ((0 * (mo * L * mi) + ((j * L + l) * mi + k)) * ni + o) = ∑ x ∈ range mj, ∑ x_1 ∈ range D, b o * Ui o x_1 x k * y j x x_1 l
    rw [show (0 * (mo * L * mi) + ((j * L + l) * mi + k)) * ni + o = ((j * L + l) * (mi * ni) + (k * ni + o)) * 1 + 0 by ring,
      run_at t1 (grid_lt hj hl) (grid_lt hk ho) one_pos, Finset.mul_sum, sum_grid, Finset.sum_comm (s := range mj)]
    --> ⊢ ∑ i ∈ range D, ∑ j_1 ∈ range mj, b o * (ent (sm (g * 4 + 1) 1) 0 (k * ni + o) (i * mj + j_1) * run (g * 4 + 1) x 1 (((j * L + l) * (D * mj) + (i * mj + j_1)) * 1 + 0)) = ∑ y_1 ∈ range D, ∑ x ∈ range mj, b o * Ui o y_1 x k * y j x y_1 l
    refine Finset.sum_congr rfl fun d hd => Finset.sum_congr rfl fun i hi => ?_; rw [mem_range] at hd hi
    --> d : ℕ;  hd : d < D;  i : ℕ;  hi : i < mj
    --> ⊢ b o * (ent (sm (g * 4 + 1) 1) 0 (k * ni + o) (d * mj + i) * run (g * 4 + 1) x 1 (((j * L + l) * (D * mj) + (d * mj + i)) * 1 + 0)) = b o * Ui o d i k * y j i d l
    have ld := grid_lt hl hd
    --> ld : l * D + d < L * D
    rw [show ((j * L + l) * (D * mj) + (d * mj + i)) * 1 + 0 = (j * (L * D) + (l * D + d)) * mj + i by ring, run_at t0 hj ld hi, hV _ (grid_lt hk ho) _ (grid_lt hd hi)]
    --> ⊢ b o * (Ui ((k * ni + o) % ni) ((d * mj + i) / mj) ((d * mj + i) % mj) ((k * ni + o) / ni) * ∑ c ∈ range n, ent (sm (g * 4 + 1) 0) 0 (l * D + d) c * run (g * 4 + 1) x 0 ((j * n + c) * mj + i)) = b o * Ui o d i k * y j i d l
    simp +contextual (disch := inr!) only [grid_div, grid_mod, run, hx, hI]
    --> ⊢ b o * (Ui o d i k * ∑ x ∈ range n, (if x = l * D + d then 1 else 0) * f j x i) = b o * Ui o d i k * y j i d l
    simp only [boole_mul, Finset.sum_ite_eq', mem_range, show l * D + d < n by omega, f, ld, if_true, grid_div hd, grid_mod hd, mul_assoc]
  --> z : T4
  --> hf : ∀ (j i : ℕ) (F : ℕ → ℝ → ℝ), … = … + ∑ t ∈ range (U * R), F (L * D + 1 + t) (z j i (t / R) (t % R)) * z j i (t / R) (t % R)
  --> ⊢ ∑ i ∈ range (mo * n), ∑ j ∈ range mj, (zeta g ((i * mj + j) / mj / n) ((i * mj + j) % mj) ^ 2 * if (i * mj + j) / mj % n < L * D then -gei g ((i * mj + j) / mj % n) ^ 2 else 1) * x (i * mj + j) * x (i * mj + j) = ∑ x ∈ range mo, ∑ x_1 ∈ range mj, zeta g x x_1 ^ 2 * (∑ x_2 ∈ range U, ∑ x_3 ∈ range R, z x x_1 x_2 x_3 ^ 2 - ∑ x_2 ∈ range D, ∑ x_3 ∈ range L, (S.ei x_2 x_3 * y x x_1 x_2 x_3) ^ 2)
  rw [sum_grid]; refine Finset.sum_congr rfl fun j hj => Finset.sum_comm.trans (Finset.sum_congr rfl fun i hi => ?_)
  --> j : ℕ;  hj : j ∈ range mo;  i : ℕ;  hi : i ∈ range mj
  --> ⊢ ∑ x_1 ∈ range n, (zeta g (((j * n + x_1) * mj + i) / mj / n) (((j * n + x_1) * mj + i) % mj) ^ 2 * if ((j * n + x_1) * mj + i) / mj % n < L * D then -gei g (((j * n + x_1) * mj + i) / mj % n) ^ 2 else 1) * x ((j * n + x_1) * mj + i) * x ((j * n + x_1) * mj + i) = zeta g j i ^ 2 * (∑ x ∈ range U, ∑ x_1 ∈ range R, z j i x x_1 ^ 2 - ∑ x ∈ range D, ∑ x_1 ∈ range L, (S.ei x x_1 * y j i x x_1) ^ 2)
  simp +contextual (disch := inr!) only [grid_div, grid_mod, hx]
  --> ⊢ ∑ x ∈ range n, (zeta g j i ^ 2 * if x < L * D then -gei g x ^ 2 else 1) * f j x i * f j x i = …
  rw [hf j i fun t v => (zeta g j i ^ 2 * if t < L * D then -gei g t ^ 2 else 1) * v, sum_grid]
  --> ⊢ ∑ d ∈ range D, ∑ l ∈ range L, (zeta g j i ^ 2 * if l * D + d < L * D then -gei g (l * D + d) ^ 2 else 1) * y j i d l * y j i d l + ∑ i_1 ∈ range U, ∑ j_1 ∈ range R, (zeta g j i ^ 2 * if L * D + 1 + (i_1 * R + j_1) < L * D then -gei g (L * D + 1 + (i_1 * R + j_1)) ^ 2 else 1) * z j i ((i_1 * R + j_1) / R) ((i_1 * R + j_1) % R) * z j i ((i_1 * R + j_1) / R) ((i_1 * R + j_1) % R) = …
  simp +contextual (disch := inr!) only [grid_div, grid_mod, grid_lt, add_assoc, add_lt_iff_neg_left, not_lt_zero, reduceIte, ei]
  --> ⊢ ∑ x ∈ range D, ∑ x_1 ∈ range L, zeta g j i ^ 2 * -gei g (x_1 * D + x) ^ 2 * y j i x x_1 * y j i x x_1 + ∑ x ∈ range U, ∑ x_1 ∈ range R, zeta g j i ^ 2 * 1 * z j i x x_1 * z j i x x_1 = zeta g j i ^ 2 * (… - ∑ x ∈ range D, ∑ x_1 ∈ range L, (gei g (x_1 * D + x) * y j i x x_1) ^ 2)
  rw [sub_eq_neg_add, mul_add, ← neg_one_mul]; /-> ⊢ … = zeta g j i ^ 2 * (-1 * …) + zeta g j i ^ 2 * ∑ x ∈ range U, ∑ x_1 ∈ range R, z j i x x_1 ^ 2 -/ refine congrArg₂ _ ?_ ?_ <;> simp only [Finset.mul_sum] <;> sperm 0 0 <;> ring

end Mem

end
end

section -- B.Stair


/-! Sequences and arrays whose minors are small. -/
noncomputable section
namespace Mem
open Real Matrix Filter Topology

lemma near_log {x x' y y' a t : ℝ} (h : |x * x' - y * y'| ≤ t * exp a) (hy : y ≠ 0) (hy' : y' ≠ 0) (ht : t ≤ 0.01)
    (ha : a ≤ log y + log y') : x ≠ 0 ∧ |log x + log x' - log y - log y'| ≤ 1.02 * t := by
  have t0 := nonneg_of_mul_nonneg_left ((abs_nonneg _).trans h) (exp_pos _)
  --> t0 : 0 ≤ t
  have hp := abs_pos.2 (mul_ne_zero hy hy')
  --> hp : 0 < |y * y'|
  grw [ha, ← log_mul hy hy', exp_log_eq_abs (abs_pos.1 hp), ← div_le_iff₀ hp, ← abs_div, sub_div,
    div_self (abs_pos.1 hp), abs_le] at h
  --> h : -t ≤ x * x' / (y * y') - 1 ∧ x * x' / (y * y') - 1 ≤ t
  have h0 : 0 < x * x' / (y * y') := by linarith
  obtain ⟨hx, hx'⟩ := mul_ne_zero_iff.1 (div_ne_zero_iff.1 h0.ne').1
  --> hx : x ≠ 0;  hx' : x' ≠ 0
  rw [sub_sub, ← log_mul hy hy', ← log_mul hx hx', ← log_div (mul_ne_zero hx hx') (abs_pos.1 hp)]
  --> ⊢ x ≠ 0 ∧ |log (x * x' / (y * y'))| ≤ 1.02 * t
  generalize x * x' / (y * y') = q at *
  --> q : ℝ;  h : -t ≤ q - 1 ∧ q - 1 ≤ t;  h0 : 0 < q  ⊢ x ≠ 0 ∧ |log q| ≤ 1.02 * t
  have : q⁻¹ ≤ 1 + 1.02 * t := by rw [inv_le_iff_one_le_mul₀ h0]; /-> ⊢ 1 ≤ (1 + 1.02 * t) * q -/ nlinarith
  exact ⟨hx, abs_le.2 ⟨by linarith [one_sub_inv_le_log_of_pos h0], by linarith [log_le_sub_one_of_pos h0]⟩⟩

def mnr (z : ℕ → ℝ) (k : ℕ) : ℝ := z (k + 2) * z k - z (k + 1) * z (k + 1)
def mixed (Z : ℕ → ℕ → ℝ) (k : ℕ) : ℝ := log (Z (k + 1) (k + 1)) + log (Z k k) - log (Z (k + 1) k) - log (Z k (k + 1))

/-- Closes a conjunction of hypotheses and linear inequalities with absolute values. -/
macro "lin" : tactic => `(tactic| focus ((try simp only [abs_le, Nat.cast_add, Nat.cast_one] at *); (try and_intros) <;> first | with_reducible assumption | linarith))

lemma stair {Z e : ℕ → ℕ → ℝ} {N} (hN : N ≤ 1000) (sym : ∀ k n, Z k n = Z n k) (hz : 1e-4 ≤ log (Z 1 1))
    (h1 : Z 2 1 ≠ 0 ∧ Z 2 2 ≠ 0 ∧ |log (Z 2 1) - log (Z 1 1)| ≤ 1e-10 ∧ |mixed Z 1| ≤ 1e-16)
    (he : ∀ k < N, ∀ j < 3, |mnr (Z · (k + 1 + j)) (k + 1)| ≤ e k j ∧ e k j ≤ 1e-17) (k) (hk : k ≤ N) :
    (∀ i < 2, ∀ j < 2, |log (Z (k + 1 + i) (k + 1 + j)) - log (Z 1 1)| ≤ 1e-6) ∧
      |mixed Z (k + 1) - mixed Z 1| ≤ 1.02 * ∑ j ∈ .range k, (e j 0 + e j 2) := by
  suffices h : Z (k + 2) (k + 1) ≠ 0 ∧ Z (k + 2) (k + 2) ≠ 0 ∧ |log (Z (k + 1) (k + 1)) - log (Z 1 1)| ≤ k * 7e-10 ∧
      |log (Z (k + 2) (k + 1)) - log (Z (k + 1) (k + 1))| ≤ 1e-10 + k * 2e-13 ∧ |mixed Z (k + 1)| ≤ (k + 1) * 1e-16 ∧
      |mixed Z (k + 1) - mixed Z 1| ≤ 1.02 * ∑ j ∈ .range k, (e j 0 + e j 2) by
    --> h : Z (k + 2) (k + 1) ≠ 0 ∧ Z (k + 2) (k + 2) ≠ 0 ∧ |log (Z (k + 1) (k + 1)) - log (Z 1 1)| ≤ ↑k * 7e-10 ∧ |log (Z (k + 2) (k + 1)) - log (Z (k + 1) (k + 1))| ≤ 1e-10 + ↑k * 2e-13 ∧ |mixed Z (k + 1)| ≤ (↑k + 1) * 1e-16 ∧ |mixed Z (k + 1) - mixed Z 1| ≤ 1.02 * ∑ j ∈ Finset.range k, (e j 0 + e j 2)
    refine ⟨fun i hi j hj => ?_, h.2.2.2.2.2⟩
    --> i : ℕ;  hi : i < 2;  j : ℕ;  hj : j < 2  ⊢ |log (Z (k + 1 + i) (k + 1 + j)) - log (Z 1 1)| ≤ 1e-6
    have : (k : ℝ) ≤ 1000 := mod_cast hk.trans hN
    have := congrArg log (sym (k + 1) (k + 2))
    --> this : log (Z (k + 1) (k + 2)) = log (Z (k + 2) (k + 1))
    unfold mixed at h
    --> h : Z (k + 2) (k + 1) ≠ 0 ∧ Z (k + 2) (k + 2) ≠ 0 ∧ … ∧ … ∧ |log (Z (k + 1 + 1) (k + 1 + 1)) + log (Z (k + 1) (k + 1)) - log (Z (k + 1 + 1) (k + 1)) - log (Z (k + 1) (k + 1 + 1))| ≤ (↑k + 1) * 1e-16 ∧ |log (Z (k + 1 + 1) (k + 1 + 1)) + log (Z (k + 1) (k + 1)) - log (Z (k + 1 + 1) (k + 1)) - log (Z (k + 1) (k + 1 + 1)) - (log (Z (1 + 1) (1 + 1)) + log (Z 1 1) - log (Z (1 + 1) 1) - log (Z 1 (1 + 1)))| ≤ …
    interval_cases i <;> interval_cases j <;> lin
  induction k with
  --> hk : 0 ≤ N
  --> ⊢ Z (0 + 2) (0 + 1) ≠ 0 ∧ Z (0 + 2) (0 + 2) ≠ 0 ∧ |log (Z (0 + 1) (0 + 1)) - log (Z 1 1)| ≤ ↑0 * 7e-10 ∧ |log (Z (0 + 2) (0 + 1)) - log (Z (0 + 1) (0 + 1))| ≤ 1e-10 + ↑0 * 2e-13 ∧ |mixed Z (0 + 1)| ≤ (↑0 + 1) * 1e-16 ∧ |mixed Z (0 + 1) - mixed Z 1| ≤ 1.02 * ∑ j ∈ Finset.range 0, (e j 0 + e j 2)
  | zero => simpa using h1
  | succ k ih =>
    --> ih : k ≤ N → Z (k + 2) (k + 1) ≠ 0 ∧ Z (k + 2) (k + 2) ≠ 0 ∧ |log (Z (k + 1) (k + 1)) - log (Z 1 1)| ≤ ↑k * 7e-10 ∧ |log (Z (k + 2) (k + 1)) - log (Z (k + 1) (k + 1))| ≤ 1e-10 + ↑k * 2e-13 ∧ |mixed Z (k + 1)| ≤ (↑k + 1) * 1e-16 ∧ |mixed Z (k + 1) - mixed Z 1| ≤ 1.02 * ∑ j ∈ Finset.range k, (e j 0 + e j 2)
    --> hk : k + 1 ≤ N
    --> ⊢ Z (k + 1 + 2) (k + 1 + 1) ≠ 0 ∧ Z (k + 1 + 2) (k + 1 + 2) ≠ 0 ∧ |log (Z (k + 1 + 1) (k + 1 + 1)) - log (Z 1 1)| ≤ ↑(k + 1) * 7e-10 ∧ |log (Z (k + 1 + 2) (k + 1 + 1)) - log (Z (k + 1 + 1) (k + 1 + 1))| ≤ 1e-10 + ↑(k + 1) * 2e-13 ∧ |mixed Z (k + 1 + 1)| ≤ (↑(k + 1) + 1) * 1e-16 ∧ |mixed Z (k + 1 + 1) - mixed Z 1| ≤ 1.02 * ∑ j ∈ Finset.range (k + 1), (e j 0 + e j 2)
    have : (k + 1 : ℝ) ≤ 1000 := mod_cast hk.trans hN
    obtain ⟨n1, n2, ih⟩ := ih (by omega)
    --> n1 : Z (k + 2) (k + 1) ≠ 0;  n2 : Z (k + 2) (k + 2) ≠ 0
    --> ih : |log (Z (k + 1) (k + 1)) - log (Z 1 1)| ≤ ↑k * 7e-10 ∧ |log (Z (k + 2) (k + 1)) - log (Z (k + 1) (k + 1))| ≤ 1e-10 + ↑k * 2e-13 ∧ |mixed Z (k + 1)| ≤ (↑k + 1) * 1e-16 ∧ |mixed Z (k + 1) - mixed Z 1| ≤ 1.02 * ∑ j ∈ Finset.range k, (e j 0 + e j 2)
    have H (j hj a b) := near_log (a := 0) (t := e k j) ((he k hk j hj).1.trans (by simp)) a b (by linarith only [he k hk j hj])
    have b0 := (he k hk 0 (by simp)).2
    --> b0 : e k 0 ≤ 1e-17
    have b1 := (he k hk 1 (by simp)).2
    --> b1 : e k 1 ≤ 1e-17
    have b2 := (he k hk 2 (by simp)).2
    --> b2 : e k 2 ≤ 1e-17
    have H0 := H 0 (by simp)
    have H1 := H 1 (by simp)
    have H2 := H 2 (by simp)
    clear H he h1
    simp only [mixed, Nat.add_assoc, Nat.reduceAdd, sym (k + 1) (k + 2), sym (k + 1) (k + 3), sym (k + 2) (k + 3),
      Finset.sum_range_succ, Nat.cast_succ, abs_le] at ih H0 H1 H2 ⊢
    --> H0 : Z (k + 2) (k + 1) ≠ 0 → Z (k + 2) (k + 1) ≠ 0 → 0 ≤ log (Z (k + 2) (k + 1)) + log (Z (k + 2) (k + 1)) → Z (k + 3) (k + 1) ≠ 0 ∧ -(1.02 * e k 0) ≤ log (Z (k + 3) (k + 1)) + log (Z (k + 1) (k + 1)) - log (Z (k + 2) (k + 1)) - log (Z (k + 2) (k + 1)) ∧ log (Z (k + 3) (k + 1)) + log (Z (k + 1) (k + 1)) - log (Z (k + 2) (k + 1)) - log (Z (k + 2) (k + 1)) ≤ 1.02 * e k 0
    --> H1 : Z (k + 2) (k + 2) ≠ 0 → Z (k + 2) (k + 2) ≠ 0 → 0 ≤ log (Z (k + 2) (k + 2)) + log (Z (k + 2) (k + 2)) → Z (k + 3) (k + 2) ≠ 0 ∧ -(1.02 * e k 1) ≤ log (Z (k + 3) (k + 2)) + log (Z (k + 2) (k + 1)) - log (Z (k + 2) (k + 2)) - log (Z (k + 2) (k + 2)) ∧ log (Z (k + 3) (k + 2)) + log (Z (k + 2) (k + 1)) - log (Z (k + 2) (k + 2)) - log (Z (k + 2) (k + 2)) ≤ 1.02 * e k 1
    --> H2 : Z (k + 3) (k + 2) ≠ 0 → Z (k + 3) (k + 2) ≠ 0 → 0 ≤ log (Z (k + 3) (k + 2)) + log (Z (k + 3) (k + 2)) → Z (k + 3) (k + 3) ≠ 0 ∧ -(1.02 * e k 2) ≤ log (Z (k + 3) (k + 3)) + log (Z (k + 3) (k + 1)) - log (Z (k + 3) (k + 2)) - log (Z (k + 3) (k + 2)) ∧ log (Z (k + 3) (k + 3)) + log (Z (k + 3) (k + 1)) - log (Z (k + 3) (k + 2)) - log (Z (k + 3) (k + 2)) ≤ 1.02 * e k 2
    --> ⊢ (long)
    obtain ⟨-, H0⟩ := H0 n1 n1 (by linarith)
    --> H0 : -(1.02 * e k 0) ≤ log (Z (k + 3) (k + 1)) + log (Z (k + 1) (k + 1)) - log (Z (k + 2) (k + 1)) - log (Z (k + 2) (k + 1)) ∧ log (Z (k + 3) (k + 1)) + log (Z (k + 1) (k + 1)) - log (Z (k + 2) (k + 1)) - log (Z (k + 2) (k + 1)) ≤ 1.02 * e k 0
    --> ⊢ (long)
    obtain ⟨n3, H1⟩ := H1 n2 n2 (by linarith)
    --> n3 : Z (k + 3) (k + 2) ≠ 0
    --> H1 : -(1.02 * e k 1) ≤ log (Z (k + 3) (k + 2)) + log (Z (k + 2) (k + 1)) - log (Z (k + 2) (k + 2)) - log (Z (k + 2) (k + 2)) ∧ log (Z (k + 3) (k + 2)) + log (Z (k + 2) (k + 1)) - log (Z (k + 2) (k + 2)) - log (Z (k + 2) (k + 2)) ≤ 1.02 * e k 1
    --> ⊢ (long)
    obtain ⟨n4, H2⟩ := H2 n3 n3 (by linarith)
    --> n4 : Z (k + 3) (k + 3) ≠ 0
    --> H2 : -(1.02 * e k 2) ≤ log (Z (k + 3) (k + 3)) + log (Z (k + 3) (k + 1)) - log (Z (k + 3) (k + 2)) - log (Z (k + 3) (k + 2)) ∧ log (Z (k + 3) (k + 3)) + log (Z (k + 3) (k + 1)) - log (Z (k + 3) (k + 2)) - log (Z (k + 3) (k + 2)) ≤ 1.02 * e k 2
    --> ⊢ (long)
    lin

lemma stair_start {x y z d σ f : ℝ} (hz : 1.001 ≤ z ∧ z ≤ 1.05) (hd : |y - z| ≤ d) (hσ : |x - 2 * y + (1 - f) * z| ≤ σ)
    (he : 1.05 * σ + (d + 2 * |f|) ^ 2 ≤ 1e-17) (hf : |f| ≤ 5e-17) (d1 : d ≤ 9e-11) : (1e-4 ≤ log z ∧ log z ≤ 0.05) ∧ y ≠ 0 ∧ x ≠ 0 ∧
    |log y - log z| ≤ 1e-10 ∧ |log x + log z - log y - log y - f| ≤ 1.02 * (1.05 * σ + (d + 2 * |f|) ^ 2) := by
  have z0 : 0 < z := by linarith
  have l0 : 1e-4 ≤ log z := by grw [← one_sub_inv_le_log_of_pos z0, ← hz.1]; /-> ⊢ 1e-4 ≤ 1 - 1.001⁻¹ -/ norm_num
  have l1 := log_le_sub_one_of_pos z0
  --> l1 : log z ≤ z - 1
  obtain ⟨y0, h⟩ := near_log (x := y) (x' := 1) (a := 0) (t := d) (by simpa) z0.ne' one_ne_zero (by linarith) (by simp; /-> ⊢ 0 ≤ log z -/ linarith)
  --> y0 : y ≠ 0;  h : |log y + log 1 - log z - log 1| ≤ 1.02 * d
  rw [log_one, abs_le] at h
  --> h : -(1.02 * d) ≤ log y + 0 - log z - 0 ∧ log y + 0 - log z - 0 ≤ 1.02 * d
  have d0 := (abs_nonneg _).trans hd
  --> d0 : 0 ≤ d
  have := (abs_nonneg _).trans hσ
  --> this : 0 ≤ σ
  obtain ⟨x0, k⟩ := near_log (x := x) (x' := z) (a := 0) (t := 1.05 * σ + (d + 2 * |f|) ^ 2) (by
    --> ⊢ |x * z - y * (y * rexp f)| ≤ (1.05 * σ + (d + 2 * |f|) ^ 2) * rexp 0
    grw [show x * z - y * (y * exp f) = z * (x - 2 * y + (1 - f) * z) - (y - z) * (y - z) - f * (y + z) * (y - z) -
      y * y * (exp f - 1 - f) by ring, abs_sub]
    --> ⊢ |z * (x - 2 * y + (1 - f) * z) - (y - z) * (y - z) - f * (y + z) * (y - z)| + |y * y * (rexp f - 1 - f)| ≤ …
    grw [abs_sub (_ * _ - _), abs_sub (z * _)]
    --> ⊢ |z * (x - 2 * y + (1 - f) * z)| + |(y - z) * (y - z)| + |f * (y + z) * (y - z)| + |y * y * (rexp f - 1 - f)| ≤ …
    simp only [abs_mul, exp_zero, ← sq, abs_pow]
    --> ⊢ |z| * |x - 2 * y + (1 - f) * z| + |y - z| ^ 2 + |f| * |y + z| * |y - z| + |y| ^ 2 * |rexp f - 1 - f| ≤ (1.05 * σ + (d + 2 * |f|) ^ 2) * 1
    grw [hσ, hd, abs_add_le, abs_exp_sub_one_sub_id_le (by linarith), show |z| ≤ 1.05 by lin, show |y| ≤ 2 by lin, ← sq_abs f]
    --> ⊢ 1.05 * σ + d ^ 2 + |f| * (2 + 1.05) * d + 2 ^ 2 * |f| ^ 2 ≤ (1.05 * σ + (d + 2 * |f|) ^ 2) * 1
    linarith only [mul_nonneg (abs_nonneg f) d0]) y0 (mul_ne_zero y0 (exp_ne_zero f)) (by linarith) (by simp [log_mul, y0]; /-> ⊢ 0 ≤ log y + (log y + f) -/ lin)
  --> x0 : x ≠ 0;  k : |log x + log z - log y - log (y * rexp f)| ≤ 1.02 * (1.05 * σ + (d + 2 * |f|) ^ 2)
  simp only [log_mul y0 (exp_ne_zero f), log_exp] at k
  --> k : |log x + log z - log y - (log y + f)| ≤ 1.02 * (1.05 * σ + (d + 2 * |f|) ^ 2)
  lin

lemma stair_mixed {Z p : ℕ → ℕ → ℝ} {t : ℕ → ℝ} {k₀ N : ℕ} {a b z : ℝ} (hz : 1e-4 ≤ z) (hb : |b| ≤ 0.3)
    (hZ : ∀ k, k₀ ≤ k → k ≤ N → ∀ i < 2, ∀ j < 2, |log (Z (k + i) (k + j)) - z| ≤ 1e-6)
    (ht : ∀ k, k₀ ≤ k → k ≤ N → (0 ≤ t k ∧ t k ≤ 0.01) ∧ |mnr (p (k + 1)) k| ≤ t k * exp (2 * (a + k * b) - 1) ∧
      ∀ j < 2, |p (k + 1) (k + j) * Z k (k + j) - p k (k + j) * Z (k + 1) (k + j)| ≤ t k * exp (a + k * b - 1))
    (h0 : p k₀ k₀ ≠ 0 ∧ p k₀ (k₀ + 1) ≠ 0 ∧ a + k₀ * b ≤ log (p k₀ k₀) ∧
      b + ∑ k ∈ .Ico k₀ (N + 1), (4 * t k + 4e-6) ≤ log (p k₀ (k₀ + 1)) - log (p k₀ k₀)) (hN : k₀ ≤ N) :
    (∀ i < 2, p (N + i) N ≠ 0 ∧ p (N + i) (N + 1) ≠ 0 ∧ a + N * b - 0.1 ≤ log (p (N + i) N) ∧
      b ≤ log (p (N + i) (N + 1)) - log (p (N + i) N)) ∧ |mixed p N - mixed Z N| ≤ 3 * t N := by
  induction hN using Nat.decreasingInduction
  case' self => generalize e : N = k at *
  case' of_succ k hk ih => have := hk.le
  --> k : ℕ;  hk : k < N
  --> hZ : ∀ (k_1 : ℕ), k ≤ k_1 → k_1 ≤ N → ∀ i < 2, ∀ j < 2, |log (Z (k_1 + i) (k_1 + j)) - z| ≤ 1e-6
  --> ht : ∀ (k_1 : ℕ), k ≤ k_1 → k_1 ≤ N → (0 ≤ t k_1 ∧ t k_1 ≤ 1e-2) ∧ |mnr (p (k_1 + 1)) k_1| ≤ t k_1 * rexp (2 * (a + ↑k_1 * b) - 1) ∧ ∀ j < 2, |p (k_1 + 1) (k_1 + j) * Z k_1 (k_1 + j) - p k_1 (k_1 + j) * Z (k_1 + 1) (k_1 + j)| ≤ t k_1 * rexp (a + ↑k_1 * b - 1)
  --> h0 : p k k ≠ 0 ∧ p k (k + 1) ≠ 0 ∧ a + ↑k * b ≤ log (p k k) ∧ b + ∑ k ∈ Finset.Ico k (N + 1), (4 * t k + 4e-6) ≤ log (p k (k + 1)) - log (p k k)
  --> this : k ≤ N
  all_goals
    obtain ⟨n0, n1, h0⟩ := h0
    rw [Finset.sum_eq_sum_Ico_succ_bot (by omega)] at h0
    generalize hs : ∑ j ∈ .Ico (k + 1) _, (4 * t j + 4e-6) = s at *
    have s0 : 0 ≤ s := hs ▸ Finset.sum_nonneg fun j hj => by rw [Finset.mem_Ico] at hj; linarith only [(ht j (by omega) (by omega)).1]
    obtain ⟨t0, hh, hv⟩ := ht k le_rfl (by omega)
    have z1 := hZ k le_rfl (by omega)
    simp only [Nat.forall_lt_succ_right, Nat.not_lt_zero, false_implies, implies_true, true_and, add_zero, abs_le] at z1 hb
    have nz {x} (h : 0 < log x) := (log_ne_zero.1 h.ne').1
    obtain ⟨n2, H0⟩ := near_log (hv 0 two_pos) n0 (nz (by linarith!)) t0.2 (by linarith!)
    obtain ⟨n3, H1⟩ := near_log (hv 1 one_lt_two) n1 (nz (by linarith)) t0.2 (by linarith)
    rw [add_zero] at n2 H0
    clear hv
  case self => simp only [Nat.forall_lt_succ_right, Nat.not_lt_zero, false_implies, implies_true, true_and, add_zero, mixed]; lin
  --> n0 : p k k ≠ 0;  n1 : p k (k + 1) ≠ 0;  s : ℝ
  --> hs : ∑ j ∈ Finset.Ico (k + 1) (N + 1), (4 * t j + 4e-6) = s
  --> h0 : a + ↑k * b ≤ log (p k k) ∧ b + (4 * t k + 4e-6 + s) ≤ log (p k (k + 1)) - log (p k k)
  --> s0 : 0 ≤ s;  t0 : 0 ≤ t k ∧ t k ≤ 1e-2;  hh : |mnr (p (k + 1)) k| ≤ t k * rexp (2 * (a + ↑k * b) - 1)
  --> z1 : ((-1e-6 ≤ log (Z k k) - z ∧ log (Z k k) - z ≤ 1e-6) ∧ -1e-6 ≤ log (Z k (k + 1)) - z ∧ log (Z k (k + 1)) - z ≤ 1e-6) ∧ (-1e-6 ≤ log (Z (k + 1) k) - z ∧ log (Z (k + 1) k) - z ≤ 1e-6) ∧ -1e-6 ≤ log (Z (k + 1) (k + 1)) - z ∧ log (Z (k + 1) (k + 1)) - z ≤ 1e-6
  --> hb : -0.3 ≤ b ∧ b ≤ 0.3;  nz : ∀ {x : ℝ}, 0 < log x → x ≠ 0;  n2 : p (k + 1) k ≠ 0
  --> H0 : |log (p (k + 1) k) + log (Z k k) - log (p k k) - log (Z (k + 1) k)| ≤ 1.02 * t k
  --> n3 : p (k + 1) (k + 1) ≠ 0
  --> H1 : |log (p (k + 1) (k + 1)) + log (Z k (k + 1)) - log (p k (k + 1)) - log (Z (k + 1) (k + 1))| ≤ 1.02 * t k
  obtain ⟨n4, H2⟩ := near_log hh n3 n3 t0.2 (by lin)
  --> n4 : p (k + 1) (k + 2) ≠ 0
  --> H2 : |log (p (k + 1) (k + 2)) + log (p (k + 1) k) - log (p (k + 1) (k + 1)) - log (p (k + 1) (k + 1))| ≤ 1.02 * t k
  exact ih (fun j h => hZ j (by omega)) (fun j h => ht j (by omega)) (by lin)

lemma ratio_limit {z : ℕ → ℝ} {a b t : ℝ} (h0 : z 0 ≠ 0 ∧ z 1 ≠ 0 ∧ a ≤ log (z 0) ∧ b + 1e-3 ≤ log (z 1) - log (z 0))
    (t0 : 0 ≤ t) (t1 : t ≤ 1e-6) (h : ∀ k, |mnr z k| ≤ t * 0.99 ^ k * exp (2 * (a + (k + 1) * b))) :
    (∀ k, z k ≠ 0 ∧ a + k * b ≤ log (z k)) ∧
      ∃ l y, |log (z 1) - log (z 0) - l| ≤ 102 * t ∧ Tendsto (fun k => log (z k) - k * l) atTop (𝓝 y) := by
  have e (k : ℕ) : 0 ≤ t * 0.99 ^ k ∧ t * 0.99 ^ k ≤ t :=
    ⟨by positivity, mul_le_of_le_one_right t0 (pow_le_one₀ (by norm_num) (by norm_num))⟩
  have H (k n) := near_log (h k) n n (by linarith [e k])
  --> H : ∀ (k : ℕ), z (k + 1) ≠ 0 → 2 * (a + (↑k + 1) * b) ≤ log (z (k + 1)) + log (z (k + 1)) → z (k + 2) ≠ 0 ∧ |log (z (k + 2)) + log (z k) - log (z (k + 1)) - log (z (k + 1))| ≤ 1.02 * (t * 0.99 ^ k)
  have inv (k) : z k ≠ 0 ∧ z (k + 1) ≠ 0 ∧ a + k * b ≤ log (z k) ∧ b + 102 * (t * 0.99 ^ k) ≤ log (z (k + 1)) - log (z k) := by
    induction k with
    --> ⊢ z 0 ≠ 0 ∧ z (0 + 1) ≠ 0 ∧ a + ↑0 * b ≤ log (z 0) ∧ b + 102 * (t * 0.99 ^ 0) ≤ log (z (0 + 1)) - log (z 0)
    | zero => simp [h0]; /-> ⊢ b + 102 * t ≤ log (z 1) - log (z 0) -/ linarith
    | succ k ih =>
      --> ih : z k ≠ 0 ∧ z (k + 1) ≠ 0 ∧ a + ↑k * b ≤ log (z k) ∧ b + 102 * (t * 0.99 ^ k) ≤ log (z (k + 1)) - log (z k)
      --> ⊢ z (k + 1) ≠ 0 ∧ z (k + 1 + 1) ≠ 0 ∧ a + ↑(k + 1) * b ≤ log (z (k + 1)) ∧ b + 102 * (t * 0.99 ^ (k + 1)) ≤ log (z (k + 1 + 1)) - log (z (k + 1))
      obtain ⟨-, n, ih⟩ := ih
      --> n : z (k + 1) ≠ 0
      --> ih : a + ↑k * b ≤ log (z k) ∧ b + 102 * (t * 0.99 ^ k) ≤ log (z (k + 1)) - log (z k)
      have := e k
      --> this : 0 ≤ t * 0.99 ^ k ∧ t * 0.99 ^ k ≤ t
      obtain ⟨n', H⟩ := H k n (by linarith)
      --> n' : z (k + 2) ≠ 0
      --> H : |log (z (k + 2)) + log (z k) - log (z (k + 1)) - log (z (k + 1))| ≤ 1.02 * (t * 0.99 ^ k)
      push_cast [pow_succ]; /-> ⊢ z (k + 1) ≠ 0 ∧ z (k + 1 + 1) ≠ 0 ∧ a + (↑k + 1) * b ≤ log (z (k + 1)) ∧ b + 102 * (t * (0.99 ^ k * 0.99)) ≤ … -/ lin
  have g (k) : dist (log (z (k + 1)) - log (z k)) (log (z (k + 2)) - log (z (k + 1))) ≤ 1.02 * t * 0.99 ^ k := by
    have := (H k (inv k).2.1 (by linarith [inv k, e k])).2
    --> this : |log (z (k + 2)) + log (z k) - log (z (k + 1)) - log (z (k + 1))| ≤ 1.02 * (t * 0.99 ^ k)
    rw [Real.dist_eq]; /-> ⊢ |log (z (k + 1)) - log (z k) - (log (z (k + 2)) - log (z (k + 1)))| ≤ 1.02 * t * 0.99 ^ k -/ lin
  obtain ⟨l, hl⟩ := cauchySeq_tendsto_of_complete (cauchySeq_of_le_geometric _ _ (by norm_num) g)
  --> l : ℝ;  hl : Tendsto (fun n => log (z (n + 1)) - log (z n)) atTop (𝓝 l)
  have d := dist_le_of_le_geometric_of_tendsto _ _ (by norm_num) g hl
  --> d : ∀ (n : ℕ), dist (log (z (n + 1)) - log (z n)) l ≤ 1.02 * t * 0.99 ^ n / (1 - 0.99)
  simp only [Real.dist_eq] at d
  --> d : ∀ (n : ℕ), |log (z (n + 1)) - log (z n) - l| ≤ 1.02 * t * 0.99 ^ n / (1 - 0.99)
  obtain ⟨y, hy⟩ := cauchySeq_tendsto_of_complete (cauchySeq_of_le_geometric (f := fun k => log (z k) - k * l) 0.99 (102 * t)
    (by norm_num) fun k => by have := d k; norm_num [Real.dist_eq] at this ⊢; /-> k : ℕ;  this : |log (z (k + 1)) - log (z k) - l| ≤ 51 / 50 * t * (99 / 100) ^ k / (1 / 100)  ⊢ |log (z k) - ↑k * l + (↑k + 1) * l - log (z (k + 1))| ≤ 102 * t * (99 / 100) ^ k -/ lin)
  --> y : ℝ;  hy : Tendsto (fun k => log (z k) - ↑k * l) atTop (𝓝 y)
  exact ⟨fun k => ⟨(inv k).1, (inv k).2.2.1⟩, l, y, (d 0).trans (by norm_num; linarith), hy⟩

lemma trace_limit {α} [Fintype α] [DecidableEq α] {T : Matrix α α ℝ} {f x : α → ℝ} {z : ℕ → ℝ} {l y P}
    (hz : ∀ k, f ⬝ᵥ T ^ k *ᵥ x = z k) (h0 : ∀ᶠ k in atTop, z k ≠ 0) (hl : Tendsto (fun k => log (z k) - k * l) atTop (𝓝 y))
    (h : Tendsto (fun k => (z k)⁻¹ • T ^ k) atTop (𝓝 P)) : Tendsto (fun k : ℕ => log (T ^ k).trace / k) atTop (𝓝 l) := by
  have c : Continuous fun A : Matrix α α ℝ => f ⬝ᵥ A *ᵥ x := by fun_prop
  have d : Tendsto (fun k : ℕ => k + k) atTop atTop := tendsto_atTop_mono (by simp) tendsto_id
  have h1 : f ⬝ᵥ P *ᵥ x = 1 := tendsto_nhds_unique_of_eventuallyEq ((c.tendsto _).comp h) tendsto_const_nhds
    (h0.mono fun k hk => by simp [smul_mulVec, hz, hk])
  have h2 := (c.tendsto _).comp (h.mul h)
  --> h2 : Tendsto ((fun A => f ⬝ᵥ A *ᵥ x) ∘ fun x => (z x)⁻¹ • T ^ x * (z x)⁻¹ • T ^ x) atTop (𝓝 (f ⬝ᵥ (P * P) *ᵥ x))
  generalize f ⬝ᵥ (P * P) *ᵥ x = κ at h2
  --> κ : ℝ;  h2 : Tendsto ((fun A => f ⬝ᵥ A *ᵥ x) ∘ fun x => (z x)⁻¹ • T ^ x * (z x)⁻¹ • T ^ x) atTop (𝓝 κ)
  simp only [Function.comp_def, smul_mul_smul, ← pow_add, smul_mulVec, dotProduct_smul, hz, smul_eq_mul] at h2
  --> h2 : Tendsto (fun x => (z x)⁻¹ * (z x)⁻¹ * z (x + x)) atTop (𝓝 κ)
  have h3 : |κ| = exp (y - y - y) := tendsto_nhds_unique_of_eventuallyEq h2.abs (((hl.comp d).sub hl).sub hl).rexp
    ((h0.and (d.eventually h0)).mono fun k hk => by
      --> k : ℕ;  hk : z k ≠ 0 ∧ z (k + k) ≠ 0
      --> ⊢ (fun x => |(z x)⁻¹ * (z x)⁻¹ * z (x + x)|) k = (fun x => rexp (((fun k => log (z k) - ↑k * l) ∘ fun k => k + k) x - (log (z x) - ↑x * l) - (log (z x) - ↑x * l))) k
      dsimp; rw [← exp_log_eq_abs (by simp [hk])]; simp [log_mul, hk]; /-> ⊢ -log (z k) + -log (z k) + log (z (k + k)) = log (z (k + k)) - (↑k + ↑k) * l - (log (z k) - ↑k * l) - (log (z k) - ↑k * l) -/ ring)
  have h4 : P * P = κ • P := tendsto_nhds_unique_of_eventuallyEq (h.mul h) (h2.smul (h.comp d))
    ((d.eventually h0).mono fun k hk => by simp [smul_smul, pow_add, hk])
  have k0 : κ ≠ 0 := abs_pos.1 (h3 ▸ exp_pos _)
  have h5 : P.trace ≠ 0 := fun e => by
    --> e : P.trace = 0  ⊢ False
    have i : IsIdempotentElem (κ⁻¹ • P) := by simp [IsIdempotentElem, h4, k0]
    have := LinearMap.IsIdempotentElem.eq_zero_of_trace_eq_zero (i.map toLinAlgEquiv')
      ((trace_toLin'_eq _).trans (by simp [e]))
    --> this : toLinAlgEquiv' (κ⁻¹ • P) = 0
    simp_all
  have := ((((((continuous_id.matrix_trace.tendsto _).comp h).log h5).add hl).div_atTop tendsto_natCast_atTop_atTop).add_const l)
  --> this : Tendsto (fun x => (log (((fun x => (id x).trace) ∘ fun k => (z k)⁻¹ • T ^ k) x) + (log (z x) - ↑x * l)) / ↑x + l) atTop (𝓝 (0 + l))
  rw [zero_add] at this
  --> this : Tendsto … atTop (𝓝 l)
  refine this.congr' ?_
  --> ⊢ (fun x => (log (((fun x => (id x).trace) ∘ fun k => (z k)⁻¹ • T ^ k) x) + (log (z x) - ↑x * l)) / ↑x + l) =ᶠ[atTop] fun k => log (T ^ k).trace / ↑k
  filter_upwards [((continuous_id.matrix_trace.tendsto _).comp h).eventually_ne h5, eventually_ne_atTop 0] with k h1 h2
  --> k : ℕ;  h1 : ((fun x => (id x).trace) ∘ fun k => (z k)⁻¹ • T ^ k) k ≠ 0;  h2 : k ≠ 0
  --> ⊢ (log (… k) + (log (z k) - ↑k * l)) / ↑k + l = log (T ^ k).trace / ↑k
  simp at h1
  --> h1 : ¬z k = 0 ∧ ¬(T ^ k).trace = 0
  simp [log_mul, h1]; field_simp; /-> ⊢ -log (z k) + log (T ^ k).trace + (log (z k) - ↑k * l) + ↑k * l = log (T ^ k).trace -/ ring

end Mem

end
end

section -- B.Gap



/-! Consequences of a gap. -/
noncomputable section
namespace Mem
open Matrix Real Filter Topology

variable {n p : ℕ} {A B : Frame} {T : Tm n} {x y f f' : Ix n → ℝ} {g a b c d K : ℝ}

structure Gap (A : Frame) (g : ℝ) (T : Tm n) (K : ℝ) : Prop where
  ok : A.Ok
  hg : 0 ≤ g ∧ g ≤ 1
  dom : Dom A (A.sc g) T K
  par : ∀ {p x}, Par p x → Par p (T *ᵥ x)

def Ket (A : Frame) (x : Ix n → ℝ) (a : ℝ) : Prop := Par 0 x ∧ Nb A x a
def amp (T : Tm n) (f x : Ix n → ℝ) (k : ℕ) : ℝ := f ⬝ᵥ T ^ k *ᵥ x

lemma amp_left (k) : amp T (f ᵥ* T) x k = amp T f x (k + 1) := by simp [amp, pow_succ', ← dotProduct_mulVec]
lemma amp_right (k) : amp T f (T *ᵥ x) k = amp T f x (k + 1) := by simp [amp, pow_succ]
lemma amp_sub_left (k) : amp T (f - f') x k = amp T f x k - amp T f' x k := sub_dotProduct ..
lemma amp_sub_right (k) : amp T f (x - y) k = amp T f x k - amp T f y k := by simp [amp, mulVec_sub]

namespace Gap
variable (G : Gap A g T K)
include G

lemma pow (h : Par p x) (k) : Par p (T ^ k *ᵥ x) := by induction k <;> simp [pow_succ', ← mulVec_mulVec, G.par, *]
lemma ket (h : Ket (A.sc g) x a) : Ket (A.sc g) (T *ᵥ x) (K * a) := ⟨G.par h.1, (G.dom.nb h.2).sc G.hg⟩
lemma bra (h : Db (A.sc g) f a) : Db (A.sc g) (f ᵥ* T) (a * K) := G.dom.db (h.sc G.hg)

lemma amp_le (hf : Db (A.sc g) f a) (hx : Nb (A.sc g) x c) (k) : |amp T f x k| ≤ a * c * K ^ k := by
  induction k generalizing f a with
  --> ⊢ |amp T f x 0| ≤ a * c * K ^ 0
  | zero => simpa [amp] using hf.le hx
  --> ih : ∀ {f : Ix n → ℝ} {a : ℝ}, Db (A.sc g) f a → |amp T f x k| ≤ a * c * K ^ k
  --> ⊢ |amp T f x (k + 1)| ≤ a * c * K ^ (k + 1)
  | succ k ih => grw [← amp_left, ih (G.bra hf)]; apply le_of_eq; /-> ⊢ a * K * c * K ^ k = a * c * K ^ (k + 1) -/ ring

lemma amp_odd (hf : Db (A.sc g) f a) (hx : Nb (A.sc g) x c) (h : Par 1 x) (k) : |amp T f x k| ≤ a * c * (g * K) ^ k := by
  induction k generalizing x c with
  --> ⊢ |amp T f x 0| ≤ a * c * (g * K) ^ 0
  | zero => simpa [amp] using hf.le hx
  --> ih : ∀ {x : Ix n → ℝ} {c : ℝ}, Nb (A.sc g) x c → Par 1 x → |amp T f x k| ≤ a * c * (g * K) ^ k
  --> ⊢ |amp T f x (k + 1)| ≤ a * c * (g * K) ^ (k + 1)
  | succ k ih => grw [← amp_right, ih ((G.dom.nb hx).odd G.hg G.ok (G.par h)) (G.par h)]; apply le_of_eq; /-> ⊢ a * (g * (K * c)) * (g * K) ^ k = a * c * (g * K) ^ (k + 1) -/ ring

lemma ab {e} (hx : Par 0 x) (hy : Par 0 y) (h : Ab (A.sc g) x y e) (k) : Ab (A.sc g) (T ^ k *ᵥ x) (T ^ k *ᵥ y) (e * (g * K) ^ (2 * k)) := by
  induction k generalizing x y e with
  --> ⊢ Ab (A.sc g) (T ^ 0 *ᵥ x) (T ^ 0 *ᵥ y) (e * (g * K) ^ (2 * 0))
  | zero => simpa
  | succ k ih =>
    --> ih : ∀ {x y : Ix n → ℝ} {e : ℝ}, Par 0 x → Par 0 y → Ab (A.sc g) x y e → Ab (A.sc g) (T ^ k *ᵥ x) (T ^ k *ᵥ y) (e * (g * K) ^ (2 * k))
    --> ⊢ Ab (A.sc g) (T ^ (k + 1) *ᵥ x) (T ^ (k + 1) *ᵥ y) (e * (g * K) ^ (2 * (k + 1)))
    simp only [pow_succ, ← mulVec_mulVec]
    --> ⊢ Ab (A.sc g) (T ^ k *ᵥ T *ᵥ x) (T ^ k *ᵥ T *ᵥ y) (e * (g * K) ^ (2 * (k + 1)))
    convert ih (G.par hx) (G.par hy) ((G.dom.ab h).sc G.hg G.ok (G.par hx) (G.par hy)) using 1; /-> ⊢ e * (g * K) ^ (2 * (k + 1)) = g ^ 2 * (K ^ 2 * e) * (g * K) ^ (2 * k) -/ ring

lemma minor (hf : Db (A.sc g) f a) (hf' : Db (A.sc g) f' b) (hx : Ket (A.sc g) x c) (hy : Ket (A.sc g) y d) (k) :
    |amp T f x k * amp T f' y k - amp T f y k * amp T f' x k| ≤ a * b * (c * d) * (g * K) ^ (2 * k) :=
  (hf.minor hf' (G.ab hx.1 hy.1 (hx.2.ab hy.2) k)).trans (mul_assoc ..).ge

lemma mnr_le (hf : Db (A.sc g) f a) (hx : Ket (A.sc g) x c) (k) : |mnr (amp T f x) k| ≤ (a * c * K) ^ 2 * (g * K) ^ (2 * k) := by
  have := G.minor (G.bra hf) hf (G.ket hx) hx k
  --> this : |amp T (f ᵥ* T) (T *ᵥ x) k * amp T f x k - amp T (f ᵥ* T) x k * amp T f (T *ᵥ x) k| ≤ a * K * a * (K * c * c) * (g * K) ^ (2 * k)
  simp only [amp_left, amp_right] at this
  --> this : |amp T f x (k + 1 + 1) * amp T f x k - amp T f x (k + 1) * amp T f x (k + 1)| ≤ …
  exact this.trans_eq (by ring)

lemma cross (hf : Db (A.sc g) f a) (hf' : Db (A.sc g) f' b) (hx : Ket (A.sc g) x c) (hy : Ket (A.sc g) y d) (k) :
    |amp T f x (k + 1) * amp T f' y k - amp T f x k * amp T f' y (k + 1)| ≤ 2 * K * (a * b * (c * d)) * (g * K) ^ (2 * k) := by
  have h1 := G.minor hf hf' (G.ket hx) hy k
  --> h1 : |amp T f (T *ᵥ x) k * amp T f' y k - amp T f y k * amp T f' (T *ᵥ x) k| ≤ a * b * (K * c * d) * (g * K) ^ (2 * k)
  have h2 := G.minor hf (G.bra hf') hx hy k
  --> h2 : |amp T f x k * amp T (f' ᵥ* T) y k - amp T f y k * amp T (f' ᵥ* T) x k| ≤ a * (b * K) * (c * d) * (g * K) ^ (2 * k)
  simp only [amp_left, amp_right] at h1 h2
  --> h1 : |amp T f x (k + 1) * amp T f' y k - amp T f y k * amp T f' x (k + 1)| ≤ …
  --> h2 : |amp T f x k * amp T f' y (k + 1) - amp T f y k * amp T f' x (k + 1)| ≤ …
  lin

end Gap

/-- The constant in front of the squared residual, from the norms of the numbered maps. -/
def coef (g : ℝ) (κ : ℕ → ℝ) (k : ℕ) : ℝ :=
  if k = 0 then κ 3 * κ 2 * κ 0 * κ 9 + (κ 3 * κ 12) ^ 2 else
  κ 3 * κ 2 * κ 0 ^ 2 * if k = 1 then κ 10 * κ 11 else κ 12 * κ 13 * (κ 14 * κ 0) ^ 2 * (g * κ 0) ^ (2 * (k - 2))

lemma Frame.sc_sc (A : Frame) (g0 : 0 < g) (h : g ≤ a) : (0 ≤ g / a ∧ g / a ≤ 1) ∧ (A.sc a).sc (g / a) = A.sc g := by
  have := g0.trans_le h
  --> this : 0 < a
  exact ⟨⟨by positivity, by bound⟩, by simp [sc, ← mul_assoc, ← mul_pow, this.ne']⟩

lemma Gap.small {κ s : ℕ → ℝ} (G : Gap A g T (κ 0)) (hf : Db (A.sc g) f (κ 3)) (hx : Ket (A.sc g) x (κ 2))
    (g0 : 0 < g) (hs : ∀ i < 3, g ≤ s i ∧ s i ≤ 1) (hκ : κ 14 = g / s 1 * s 2)
    (ey : y = T *ᵥ x - x) (ef : f' = f ᵥ* T - f) (h1 : |amp T f' y 1| ≤ c * (κ 9 * c))
    (h2 : Nb (A.sc (s 0)) (T *ᵥ y) (κ 10 * c)) (h3 : Db (A.sc (s 0)) (f' ᵥ* T) (c * κ 11))
    (h4 : Nb (A.sc (s 1)) (T *ᵥ y) (κ 12 * c)) (h5 : Db (A.sc (s 2)) (f' ᵥ* T) (c * κ 13)) :
    Nb (A.sc g) (T *ᵥ y) (κ 12 * c) ∧ ∀ k, |mnr (amp T f x) (k + 1)| ≤ coef g κ k * c ^ 2 := by
  have S (i) (h : i < 3 := by simp) := A.sc_sc g0 (hs i h).1
  --> S : ∀ (i : ℕ), autoParam (i < 3) small._auto_1_1 → (0 ≤ g / s i ∧ g / s i ≤ 1) ∧ (A.sc (s i)).sc (g / s i) = A.sc g
  have S' (i) (h : i < 3 := by simp) := (hs i h).imp_left g0.le.trans
  --> S' : ∀ (i : ℕ), autoParam (i < 3) small._auto_1_3 → 0 ≤ s i ∧ s i ≤ 1
  have hy := (S 1).2 ▸ h4.sc (S 1).1
  --> hy : Nb (A.sc g) (T *ᵥ y) (κ 12 * c)
  refine ⟨hy, fun k => ?_⟩
  --> k : ℕ
  have := hf.1; have := hx.2.nn; have := G.dom.1
  --> this✝¹ : 0 ≤ κ 3;  this✝ : 0 ≤ κ 2;  this : 0 ≤ κ 0
  rw [show mnr (amp T f x) (k + 1) = amp T f x (k + 1) * amp T f' y (k + 1) - amp T f y (k + 1) * amp T f' x (k + 1) by
    simp only [ey, ef, amp_sub_left, amp_sub_right, amp_left, amp_right, mnr]; /-> ⊢ amp T f x (k + 1 + 2) * amp T f x (k + 1) - amp T f x (k + 1 + 1) * amp T f x (k + 1 + 1) = amp T f x (k + 1) * (amp T f x (k + 1 + 1 + 1) - amp T f x (k + 1 + 1) - (amp T f x (k + 1 + 1) - amp T f x (k + 1))) - (amp T f x (k + 1 + 1) - amp T f x (k + 1)) * (amp T f x (k + 1 + 1) - amp T f x (k + 1)) -/ ring]
  --> ⊢ |amp T f x (k + 1) * amp T f' y (k + 1) - amp T f y (k + 1) * amp T f' x (k + 1)| ≤ coef g κ k * c ^ 2
  rcases k with _ | k
  --> ⊢ |amp T f x (0 + 1) * amp T f' y (0 + 1) - amp T f y (0 + 1) * amp T f' x (0 + 1)| ≤ coef g κ 0 * c ^ 2
  · grw [show amp T f' x (0 + 1) = amp T f y (0 + 1) by simp only [ey, ef, amp_sub_left, amp_sub_right, amp_left, amp_right],
      abs_sub, abs_mul, ← sq, abs_pow, G.amp_le hf hx.2, h1, ← amp_right, G.amp_le hf hy]
    --> ⊢ κ 3 * κ 2 * κ 0 ^ (0 + 1) * (c * (κ 9 * c)) + (κ 3 * (κ 12 * c) * κ 0 ^ 0) ^ 2 ≤ coef g κ 0 * c ^ 2
    simp [coef]; /-> ⊢ κ 3 * κ 2 * κ 0 * (c * (κ 9 * c)) + (κ 3 * (κ 12 * c)) ^ 2 ≤ (κ 3 * κ 2 * κ 0 * κ 9 + (κ 3 * κ 12) ^ 2) * c ^ 2 -/ linarith
  --> ⊢ |amp T f x (k + 1 + 1) * amp T f' y (k + 1 + 1) - amp T f y (k + 1 + 1) * amp T f' x (k + 1 + 1)| ≤ coef g κ (k + 1) * c ^ 2
  have e (f x : Ix n → ℝ) : amp T f x (k + 1 + 1) = f ᵥ* T ⬝ᵥ T ^ k *ᵥ T *ᵥ x := by rw [← amp_left, ← amp_right, amp]
  have F (i) (hi : i < 3) : Db (A.sc (s i)) (f ᵥ* T) (κ 3 * κ 0) := .sc (S i hi).1 (by rw [(S i hi).2]; /-> i : ℕ;  hi : i < 3  ⊢ Db (A.sc g) (f ᵥ* T) (κ 3 * κ 0) -/ exact G.bra hf)
  simp only [e]
  --> ⊢ |f ᵥ* T ⬝ᵥ T ^ k *ᵥ T *ᵥ x * f' ᵥ* T ⬝ᵥ T ^ k *ᵥ T *ᵥ y - f ᵥ* T ⬝ᵥ T ^ k *ᵥ T *ᵥ y * f' ᵥ* T ⬝ᵥ T ^ k *ᵥ T *ᵥ x| ≤ coef g κ (k + 1) * c ^ 2
  rcases k with _ | k
  --> e : ∀ (f x : Ix n → ℝ), amp T f x (0 + 1 + 1) = f ᵥ* T ⬝ᵥ T ^ 0 *ᵥ T *ᵥ x
  --> ⊢ |f ᵥ* T ⬝ᵥ T ^ 0 *ᵥ T *ᵥ x * f' ᵥ* T ⬝ᵥ T ^ 0 *ᵥ T *ᵥ y - f ᵥ* T ⬝ᵥ T ^ 0 *ᵥ T *ᵥ y * f' ᵥ* T ⬝ᵥ T ^ 0 *ᵥ T *ᵥ x| ≤ coef g κ (0 + 1) * c ^ 2
  · grw [pow_zero, one_mulVec, one_mulVec, (F 0 (by simp)).minor h3 (((G.dom.nb hx.2).sc (S' 0)).ab h2)]; simp [coef]; /-> ⊢ κ 3 * κ 0 * (c * κ 11) * (κ 0 * κ 2 * (κ 10 * c)) ≤ κ 3 * κ 2 * κ 0 ^ 2 * (κ 10 * κ 11) * c ^ 2 -/ linarith
  --> e : ∀ (f x : Ix n → ℝ), amp T f x (k + 1 + 1 + 1) = f ᵥ* T ⬝ᵥ T ^ (k + 1) *ᵥ T *ᵥ x
  --> ⊢ |f ᵥ* T ⬝ᵥ T ^ (k + 1) *ᵥ T *ᵥ x * f' ᵥ* T ⬝ᵥ T ^ (k + 1) *ᵥ T *ᵥ y - f ᵥ* T ⬝ᵥ T ^ (k + 1) *ᵥ T *ᵥ y * f' ᵥ* T ⬝ᵥ T ^ (k + 1) *ᵥ T *ᵥ x| ≤ coef g κ (k + 1 + 1) * c ^ 2
  have px := G.par hx.1
  --> px : Par 0 (T *ᵥ x)
  have py := G.par (x := y) (p := 0) fun u h => by simp [ey, hx.1 u h, px u h]
  --> py : Par 0 (T *ᵥ y)
  simp only [pow_succ' T, ← mulVec_mulVec]
  --> ⊢ |f ᵥ* T ⬝ᵥ T *ᵥ T ^ k *ᵥ T *ᵥ x * f' ᵥ* T ⬝ᵥ T *ᵥ T ^ k *ᵥ T *ᵥ y - f ᵥ* T ⬝ᵥ T *ᵥ T ^ k *ᵥ T *ᵥ y * f' ᵥ* T ⬝ᵥ T *ᵥ T ^ k *ᵥ T *ᵥ x| ≤ coef g κ (k + 1 + 1) * c ^ 2
  have h6 := (((G.dom.nb hx.2).sc (S' 1)).ab h4).sc (A := A.sc (s 1)) (S 1).1 (fun _ _ _ _ _ h => mul_eq_zero_of_right _ (G.ok _ _ _ _ _ h)) px py
  --> h6 : Ab ((A.sc (s 1)).sc (g / s 1)) (T *ᵥ x) (T *ᵥ y) ((g / s 1) ^ 2 * (κ 0 * κ 2 * (κ 12 * c)))
  rw [(S 1).2] at h6
  --> h6 : Ab (A.sc g) (T *ᵥ x) (T *ᵥ y) ((g / s 1) ^ 2 * (κ 0 * κ 2 * (κ 12 * c)))
  grw [(F 2 (by simp)).minor h5 ((G.dom.ab (G.ab px py h6 k)).sc (S' 2) G.ok (G.par (G.pow px k)) (G.par (G.pow py k)))]
  --> ⊢ κ 3 * κ 0 * (c * κ 13) * (s 2 ^ 2 * (κ 0 ^ 2 * ((g / s 1) ^ 2 * (κ 0 * κ 2 * (κ 12 * c)) * (g * κ 0) ^ (2 * k)))) ≤ coef g κ (k + 1 + 1) * c ^ 2
  simp [coef, hκ, add_assoc]; /-> ⊢ … ≤ κ 3 * κ 2 * κ 0 ^ 2 * (κ 12 * κ 13 * (g / s 1 * s 2 * κ 0) ^ 2 * (g * κ 0) ^ (2 * k)) * c ^ 2 -/ linarith

lemma Gap.limit (G : Gap A g T K) (hf : Db (A.sc g) f c) (hx : Ket (A.sc g) x d) {K'} (D : Dom B (A.sc g) T K') (hB : B.IsId)
    {N : ℕ} {t} (h0 : amp T f x N ≠ 0 ∧ amp T f x (N + 1) ≠ 0 ∧ a ≤ log (amp T f x N) ∧
      b + 1e-3 ≤ log (amp T f x (N + 1)) - log (amp T f x N)) (t1 : t ≤ 1e-6) (hK : g * K ≤ 0.99 * exp b)
    (ht : (c * d * K) ^ 2 * (g * K) ^ (2 * N) ≤ t * exp (2 * (a + b))) :
    ∃ l, |log (amp T f x (N + 1)) - log (amp T f x N) - l| ≤ 102 * t ∧
      Tendsto (fun k : ℕ => log (T ^ k).trace / k) atTop (𝓝 l) := by
  have g0 := mul_nonneg G.hg.1 G.dom.1
  --> g0 : 0 ≤ g * K
  have t0 := nonneg_of_mul_nonneg_left (le_trans (by positivity) ht) (exp_pos _)
  --> t0 : 0 ≤ t
  set z := amp T f x
  --> ⊢ ∃ l, |log (z (N + 1)) - log (z N) - l| ≤ 102 * t ∧ Tendsto (fun k => log (trace (T ^ k)) / ↑k) atTop (𝓝 l)
  obtain ⟨hz, l, y, h1, h2⟩ := ratio_limit (z := fun k => z (N + k)) h0 t0 t1 fun k => (G.mnr_le hf hx (N + k)).trans <| by
    --> k : ℕ  ⊢ (c * d * K) ^ 2 * (g * K) ^ (2 * (N + k)) ≤ t * 0.99 ^ k * rexp (2 * (a + (↑k + 1) * b))
    grw [mul_add 2 N, pow_add, ← mul_assoc, ht, hK, mul_pow, mul_mul_mul_comm, ← exp_nat_mul, ← exp_add, pow_mul]
    --> ⊢ t * (0.99 ^ 2) ^ k * rexp (2 * (a + b) + ↑(2 * k) * b) ≤ t * 0.99 ^ k * rexp (2 * (a + (↑k + 1) * b))
    gcongr t * ?_ ^ k * exp ?_ <;> push_cast <;> linarith
  --> hz : ∀ (k : ℕ), z (N + k) ≠ 0 ∧ a + ↑k * b ≤ log (z (N + k));  l y : ℝ
  --> h1 : |log (z (N + 1)) - log (z (N + 0)) - l| ≤ 102 * t
  --> h2 : Tendsto (fun k => log (z (N + k)) - ↑k * l) atTop (𝓝 y)
  have key (u : ℕ → ℝ) (C e) (he : 1 ≤ e) (h : ∀ k, |u k| ≤ C * (g * K) ^ (e * k)) (hz' : ℕ → ℝ) (a')
      (h' : ∀ k : ℕ, exp (a' + (e * k : ℕ) * b) ≤ |hz' k|) : Summable fun k => u (N + k) / hz' k := by
    have : 0 ≤ C := by simpa using (abs_nonneg _).trans (h 0)
    refine ((summable_geometric_of_lt_one (r := 0.99 ^ e) (by positivity) (pow_lt_one₀ (by norm_num) (by norm_num)
      (by omega))).mul_left (C * (g * K) ^ (e * N) / exp a')).of_norm_bounded fun k => ?_
    --> k : ℕ  ⊢ ‖u (N + k) / hz' k‖ ≤ C * (g * K) ^ (e * N) / rexp a' * (0.99 ^ e) ^ k
    grw [norm_eq_abs, abs_div, ← h', h, mul_add, pow_add, pow_le_pow_left₀ g0 hK (e * k), exp_add, exp_nat_mul, mul_pow 0.99, ← pow_mul]
    --> ⊢ C * ((g * K) ^ (e * N) * (0.99 ^ (e * k) * rexp b ^ (e * k))) / (rexp a' * rexp b ^ (e * k)) ≤ C * (g * K) ^ (e * N) / rexp a' * 0.99 ^ (e * k)
    apply le_of_eq; /-> ⊢ C * ((g * K) ^ (e * N) * (0.99 ^ (e * k) * rexp b ^ (e * k))) / (rexp a' * rexp b ^ (e * k)) = C * (g * K) ^ (e * N) / rexp a' * 0.99 ^ (e * k) -/ field_simp
  have lo (k : ℕ) : exp (a + k * b) ≤ |z (N + k)| := by grw [(hz k).2, exp_log_eq_abs (hz k).1]
  have H (i j) : ∃ P, Tendsto (fun k => (z k)⁻¹ * (T ^ k) i j) atTop (𝓝 P) := by
    have hi := D.db (hB.db (Pi.single i 1))
    --> hi : Db (A.sc g) (Pi.single i 1 ᵥ* T) (nv (Pi.single i 1) * K')
    obtain ⟨C, hj⟩ : ∃ C, Nb (A.sc g) (Pi.single j 1) C := ⟨_, Bool.rec (le_max_left ..) (le_max_right ..)⟩
    generalize _ * K' = C' at hi
    --> C' : ℝ;  hi : Db (A.sc g) (Pi.single i 1 ᵥ* T) C'
    suffices h : CauchySeq fun k => amp T (Pi.single i 1 ᵥ* T) (Pi.single j 1) (N + k) / z (N + k + 1) by
      --> h : CauchySeq fun k => amp T (Pi.single i 1 ᵥ* T) (Pi.single j 1) (N + k) / z (N + k + 1)
      refine (cauchySeq_tendsto_of_complete h).imp fun P h => (tendsto_add_atTop_iff_nat (N + 1)).1 (h.congr fun k => ?_)
      --> P : ℝ
      --> h : Tendsto (fun k => amp T (Pi.single i 1 ᵥ* T) (Pi.single j 1) (N + k) / z (N + k + 1)) atTop (𝓝 P)
      --> k : ℕ
      --> ⊢ amp T (Pi.single i 1 ᵥ* T) (Pi.single j 1) (N + k) / z (N + k + 1) = (z (k + (N + 1)))⁻¹ * (T ^ (k + (N + 1))) i j
      rw [amp_left, show k + (N + 1) = N + k + 1 by omega]; /-> ⊢ amp T (Pi.single i 1) (Pi.single j 1) (N + k + 1) / z (N + k + 1) = (z (N + k + 1))⁻¹ * (T ^ (N + k + 1)) i j -/ simp [amp, div_eq_inv_mul]
    by_cases e : (∑ i, (j i).val) % 2 = 1
    --> e : (∑ i, ↑(j i)) % 2 = 1
    · exact (key _ (C' * C) 1 le_rfl (fun k => by rw [one_mul]; exact G.amp_odd hi hj (fun u h => Pi.single_eq_of_ne (by rintro rfl; omega) _) k) _ (a + b)
        fun k => le_of_eq_of_le (by push_cast; ring_nf) (lo (k + 1))).tendsto_atTop_zero.cauchySeq
    --> e : ¬(∑ i, ↑(j i)) % 2 = 1
    refine cauchySeq_of_summable_dist ((key _ _ 2 (by simp) (G.cross hi hf ⟨fun u h => Pi.single_eq_of_ne (by rintro rfl; omega) _, hj⟩ (G.ket hx))
      (fun k => z (N + (k + 2)) * z (N + (k + 1))) (2 * a + 3 * b) fun k => ?_).abs.congr fun k => ?_)
    --> k : ℕ  ⊢ rexp (2 * a + 3 * b + ↑(2 * k) * b) ≤ |z (N + (k + 2)) * z (N + (k + 1))|
    · grw [abs_mul, ← lo, ← lo, ← exp_add]; push_cast; ring_nf; /-> ⊢ rexp (a * 2 + b * 3 + b * ↑k * 2) ≤ rexp (a * 2 + b * 3 + b * ↑k * 2) -/ rfl
    --> k : ℕ
    --> ⊢ |(amp T (Pi.single i 1 ᵥ* T) (Pi.single j 1) (N + k + 1) * amp T f (T *ᵥ x) (N + k) - … * amp T f (T *ᵥ x) (N + k + 1)) / (z (N + (k + 2)) * z (N + (k + 1)))| = dist (amp T (Pi.single i 1 ᵥ* T) (Pi.single j 1) (N + k) / z (N + k + 1)) (amp T (Pi.single i 1 ᵥ* T) (Pi.single j 1) (N + k.succ) / z (N + k.succ + 1))
    · rw [dist_comm, Real.dist_eq, div_sub_div _ _ (by exact (hz (k + 2)).1) (by exact (hz (k + 1)).1), amp_right, amp_right, mul_comm _ (amp T f x (_ + 1 + 1))]; /-> ⊢ |(… * amp T f x (N + k + 1) - amp T f x (N + k + 1 + 1) * …) / (z (N + (k + 2)) * z (N + (k + 1)))| = |(… * z (N + k + 1) - z (N + k.succ + 1) * amp T (Pi.single i 1 ᵥ* T) (Pi.single j 1) (N + k)) / (z (N + k.succ + 1) * z (N + k + 1))| -/ rfl
  choose P hP using H
  --> P : Ix n → Ix n → ℝ;  hP : ∀ (i j : Ix n), Tendsto (fun k => (z k)⁻¹ * (T ^ k) i j) atTop (𝓝 (P i j))
  refine ⟨l, h1, trace_limit (f := f) (x := x) (z := z) (y := y - N * l) (P := P) (fun _ => rfl) ?_ ?_
    (tendsto_pi_nhds.2 fun i => tendsto_pi_nhds.2 (hP i))⟩
  --> ⊢ ∀ᶠ (k : ℕ) in atTop, z k ≠ 0
  · exact (eventually_ge_atTop N).mono fun k hk => Nat.add_sub_cancel' hk ▸ (hz _).1
  --> ⊢ Tendsto (fun k => log (z k) - ↑k * l) atTop (𝓝 (y - ↑N * l))
  · exact (tendsto_add_atTop_iff_nat N).1 ((h2.sub_const _).congr fun k => by push_cast; /-> k : ℕ  ⊢ log (z (N + k)) - ↑k * l - ↑N * l = log (z (k + N)) - (↑k + ↑N) * l -/ ring_nf)

end Mem

end
end

section -- B.Climb



/-! From the norms of fourteen maps to the free energies of two cylinders. -/
noncomputable section
namespace Mem
open Matrix Real Filter Topology

def frameOut (i : ℕ) : ℕ := [0, 1, 5, 2, 5, 2, 6, 2, 4, 3, 7, 3, 8, 3].getD i 0
def frameIn (i : ℕ) : ℕ := [5, 6, 2, 5, 2, 5, 2, 6, 6, 3, 3, 7, 3, 9].getD i 0

structure Budget (g : ℝ) (κ : T2) (s : ℕ → ℝ) (a₀ ω Φ σ f err : ℝ) (N : ℕ) where
  k₀ : ℕ
  (a b A₁ A₂ τ : ℝ)
  t : ℕ → ℝ
  hN : 1 ≤ k₀ ∧ k₀ ≤ N ∧ N ≤ 1000
  nn : 0 ≤ Φ ∧ 0 ≤ A₁ ∧ 0 ≤ A₂ ∧ 0 ≤ τ ∧ |b| ≤ 0.3 ∧ |f| ≤ 4e-17 ∧ err ≤ 1e-17 ∧ κ 1 3 * (κ 1 12 * Φ) ≤ 9e-11
  he : 1.02 * ((A₁ + A₂) * Φ ^ 2 + 2000 * τ + 1.05 * σ + (κ 1 3 * (κ 1 12 * Φ) + 2 * |f|) ^ 2) + 207 * t N ≤ err
  hA : ∀ k < N, ∀ j < 3, ∀ c, c = κ (k + 1 + j) →
    coef g c k ≤ (if j = 0 then A₁ else A₂) ∨ (c 3 * c 2 * c 0) ^ 2 * (g * c 0) ^ (2 * (k + 1)) ≤ τ
  ht : ∀ k < N + 1, k₀ ≤ k → (0 ≤ t k ∧ t k ≤ 0.01) ∧ ∀ j < 2, ∀ c, c = κ (k + j) →
    (c 7 * c 6 * c 1) ^ 2 * (g * c 1) ^ (2 * k) ≤ t k * exp (2 * (a + k * b) - 1) ∧
    2 * c 0 * (c 5 * c 3 * (c 4 * c 2)) * (g * c 0) ^ (2 * k) ≤ t k * exp (a + k * b - 1) ∧ g * c 1 ≤ 0.99 * exp (b - 1e-3)
  hs : ∀ j < 2, ∀ n c ε, n = k₀ + j → c = κ n → ε = Φ * (a₀ / ω ^ n + c 5 * c 12 * ∑ i ∈ .range (k₀ - 1), c 0 ^ i) →
    0 < s n ∧ c 5 * c 3 * (c 4 * c 2) * (g * c 0) ^ (2 * k₀) + ε * (ε + 2 * s n) ≤ 0.001 * s n ^ 2
  ha : a + k₀ * b + 0.06 ≤ 2 * log (s k₀)
  hb : b + ∑ k ∈ .range (N + 1 - k₀), (4 * t (k₀ + k) + 4e-6) + 0.003 ≤ 2 * (log (s (k₀ + 1)) - log (s k₀))

namespace Net
variable (R : Net)

def rowOf : ℕ → ℕ → Ten
  | 0 => R.ten false false 1 | 1 => R.ten false true 1 | 2 => R.ten false false 2 | 3 => R.ten false false 0
  | 4 => R.ten true false 2 | 5 => R.ten true false 0 | 6 => R.ten false true 2 | 7 => R.ten false true 0
  | 8 => R.ten false true 1 | 9 => R.wrow true true | 10 => R.wrow false true | 11 => R.wrow true false
  | 12 => R.wrow false true | _ => R.wrow true false

structure Doms (g : ℝ) (κ : T2) where
  Fr : ℕ → Frame
  s : ℕ → ℝ
  hg : 0 < g ∧ g ≤ 1
  hs : ∀ i < 3, g ≤ s i ∧ s i ≤ 1
  hκ : ∀ n, κ n 14 = g / s 1 * s 2
  ok : ∀ i < 2, (Fr i).Ok
  id : ∀ i < 3, (Fr (i + 2)).IsId
  sc : ∀ i < 2, (Fr i).sc g = Fr (i + 5)
  sc' : ∀ i < 3, (Fr 0).sc (s i) = Fr (i + 7)
  dom : ∀ n, ∀ i : Fin 14, Dom (Fr (frameOut i)) (Fr (frameIn i)) (mpo (R.rowOf i) n) (κ n i)

namespace Doms
variable {R} {g κ} (D : R.Doms g κ) {n : ℕ}

lemma gap (h : Bool) (n) : Gap (D.Fr h.toNat) g (R.T h n) (κ n h.toNat) :=
  ⟨D.ok _ h.toNat_lt, D.hg.imp_left le_of_lt, by rw [D.sc _ h.toNat_lt]; cases h; exacts [D.dom n 0, D.dom n 1], fun h => h.mpo (R.ten_ev _ _ _)⟩

lemma ends (v h : Bool) (n) (e : (v && h) = false := by rfl) :
    Db ((D.Fr h.toNat).sc g) (R.bra v h n) (κ n (cond v 5 (cond h 7 3))) ∧
      Ket ((D.Fr h.toNat).sc g) (R.ket v h n) (κ n (cond v 4 (cond h 6 2))) := by
  rw [D.sc _ h.toNat_lt]
  --> ⊢ Db (D.Fr (h.toNat + 5)) (R.bra v h n) … ∧ Ket (D.Fr (h.toNat + 5)) (R.ket v h n) …
  refine ⟨Dom.bra ?_ (D.id 0 three_pos), R.ket_par _ _ _, Dom.ket ?_ (D.id 0 three_pos)⟩ <;> cases v <;> cases h <;> cases e
  --> ⊢ Dom (D.Fr (0 + 2)) (D.Fr (false.toNat + 5)) (mpo (R.ten false false 0) n) (κ n (bif false then 5 else bif false then 7 else 3))
  exacts [D.dom n 3, D.dom n 7, D.dom n 5, D.dom n 2, D.dom n 6, D.dom n 4]

include D

lemma residual {ξ} (h : R.T false n *ᵥ R.ket false false n - R.ket false false n = R.G n * ξ ᵥ* kr (R.wm true) n) :
    Nb ((D.Fr 0).sc g) (R.T false n *ᵥ (R.G n * ξ ᵥ* kr (R.wm true) n)) (κ n 12 * nv ξ) ∧
      ∀ k, |mnr (R.box false false · n) (k + 1)| ≤ coef g (κ n) k * nv ξ ^ 2 := by
  have gg (x) : R.G n * (R.G n * x) = x := by ext; /-> x✝ : Ix n  ⊢ (R.G n * (R.G n * x)) x✝ = x x✝ -/ simp [← mul_assoc, R.hG _ _]
  have k1 : kr (R.wm false) n = 1 := kr_one
  have hx : Nb (D.Fr 3) (R.G n * ξ) (nv ξ) := by simpa [nv, mul_pow, (R.hG n).sq] using (D.id 1 (by simp)).nb (R.G n * ξ)
  have hf := (D.id 1 (by simp)).db ξ
  --> hf : Db (D.Fr (1 + 2)) ξ (nv ξ)
  have e1 := R.wrow_eq false true ξ
  --> e1 : mpo (R.wrow false true) n *ᵥ (R.G n * ξ) = kr (R.wm false) n *ᵥ R.T false n *ᵥ (R.G n * ξ ᵥ* kr (R.wm true) n)
  rw [k1, one_mulVec] at e1
  --> e1 : mpo (R.wrow false true) n *ᵥ (R.G n * ξ) = R.T false n *ᵥ (R.G n * ξ ᵥ* kr (R.wm true) n)
  have e2 : (ξ ᵥ* kr (R.wm true) n) ᵥ* R.T false n = ξ ᵥ* mpo (R.wrow true false) n := dotProduct_eq _ _ fun x => by
    --> x : Ix n → ℝ  ⊢ ξ ᵥ* kr (R.wm true) n ᵥ* R.T false n ⬝ᵥ x = ξ ᵥ* mpo (R.wrow true false) n ⬝ᵥ x
    have := R.wrow_eq true false (R.G n * x)
    --> this : mpo (R.wrow true false) n *ᵥ (R.G n * (R.G n * x)) = kr (R.wm true) n *ᵥ R.T false n *ᵥ (R.G n * (R.G n * x) ᵥ* kr (R.wm false) n)
    simp only [k1, vecMul_one, gg] at this
    --> this : mpo (R.wrow true false) n *ᵥ x = kr (R.wm true) n *ᵥ R.T false n *ᵥ x
    simp only [← dotProduct_mulVec, this]
  refine (D.gap false n).small (f' := ξ ᵥ* kr (R.wm true) n) (D.ends false false n).1 (D.ends false false n).2 D.hg.1 D.hs (D.hκ n) h.symm
    (by rw [bra_eq, T_symm, ← mul_sub, h, gg]) ?_ ?_ ?_ ?_ ?_
  --> ⊢ |amp (R.T false n) (ξ ᵥ* kr (R.wm true) n) (R.G n * ξ ᵥ* kr (R.wm true) n) 1| ≤ nv ξ * (κ n 9 * nv ξ)
  · rw [amp, pow_one, ← dotProduct_mulVec, ← wrow_eq]; /-> ⊢ |ξ ⬝ᵥ mpo (R.wrow true true) n *ᵥ (R.G n * ξ)| ≤ nv ξ * (κ n 9 * nv ξ) -/ exact hf.le ((D.dom n 9).nb hx)
  --> ⊢ Nb ((D.Fr false.toNat).sc (D.s 0)) (R.T false n *ᵥ (R.G n * ξ ᵥ* kr (R.wm true) n)) (κ n 10 * nv ξ)
  all_goals rw [Bool.toNat_false, D.sc' _ (by simp)]
  --> ⊢ Nb (D.Fr (0 + 7)) (R.T false n *ᵥ (R.G n * ξ ᵥ* kr (R.wm true) n)) (κ n 10 * nv ξ)
  exacts [e1 ▸ (D.dom n 10).nb hx, e2 ▸ (D.dom n 11).db hf, e1 ▸ (D.dom n 12).nb hx, e2 ▸ (D.dom n 13).db hf]

lemma overlap {ξ} (h : R.T false n *ᵥ R.ket false false n - R.ket false false n = R.G n * ξ ᵥ* kr (R.wm true) n) (k) :
    |amp (R.T false n) (R.bra true false n) (R.ket false false n) (k + 1) - R.ket false false n 0| ≤
      nv ξ * ((∑ u : I, R.A u 0 ^ 2) / R.Ω 0 ^ n + κ n 5 * κ n 12 * ∑ i ∈ .range k, κ n 0 ^ i) := by
  induction k with
  | zero =>
    --> ⊢ |amp (R.T false n) (R.bra true false n) (R.ket false false n) (0 + 1) - R.ket false false n 0| ≤ nv ξ * ((∑ u, R.A (↑u) 0 ^ 2) / R.Ω 0 ^ n + κ n 5 * κ n 12 * ∑ i ∈ Finset.range 0, κ n 0 ^ i)
    have e : R.bra true false n = Pi.single 0 1 := by ext; /-> x✝ : Fin (n + 2) → I  ⊢ R.bra true false n x✝ = Pi.single 0 1 x✝ -/ simp [bra, wall_row, Pi.single_apply]
    rw [amp, e, zero_add, pow_one, single_one_dotProduct, ← Pi.sub_apply, h, Pi.mul_apply, G0, one_mul]
    --> ⊢ |(ξ ᵥ* kr (R.wm true) n) 0| ≤ …
    refine (abs_dot_le ..).trans_eq (congrArg _ ?_)
    --> ⊢ (nv fun i => kr (R.wm true) n i 0) = (∑ u, R.A (↑u) 0 ^ 2) / R.Ω 0 ^ n + …
    have := R.hΩ 0
    --> this : 0 < R.Ω 0
    rw [Finset.sum_range_zero, mul_zero, add_zero, sqrt_eq_iff_eq_sq (by positivity) (by positivity)]
    --> ⊢ ∑ i, (fun i => kr (R.wm true) n i 0) i ^ 2 = ((∑ u, R.A (↑u) 0 ^ 2) / R.Ω 0 ^ n) ^ 2
    simp only [kr, of_apply, ← Finset.prod_pow, Pi.zero_apply]
    --> ⊢ ∑ x, ∏ x_1, R.wm true (pos x_1) (x x_1) 0 ^ 2 = ((∑ u, R.A (↑u) 0 ^ 2) / R.Ω 0 ^ n) ^ 2
    rw [← Fintype.prod_sum fun i u => R.wm true (pos i) u 0 ^ 2, prod_tri]
    --> ⊢ ((∑ j, R.wm true (pos 0) j 0 ^ 2) * ∏ i, ∑ j, R.wm true (pos i.castSucc.succ) j 0 ^ 2) * ∑ j, R.wm true (pos (Fin.last (n + 1))) j 0 ^ 2 = …
    simp [wm, mx, dg, diagonal_apply]; /-> ⊢ (∑ x, R.A (↑x) 0 ^ 2) * ((R.Ω 0 ^ 2) ^ n)⁻¹ * ∑ x, R.A (↑x) 0 ^ 2 = ((∑ x, R.A (↑x) 0 ^ 2) / R.Ω 0 ^ n) ^ 2 -/ ring
  | succ k ih =>
    --> ih : |amp (R.T false n) (R.bra true false n) (R.ket false false n) (k + 1) - R.ket false false n 0| ≤ nv ξ * ((∑ u, R.A (↑u) 0 ^ 2) / R.Ω 0 ^ n + κ n 5 * κ n 12 * ∑ i ∈ Finset.range k, κ n 0 ^ i)
    --> ⊢ |amp (R.T false n) (R.bra true false n) (R.ket false false n) (k + 1 + 1) - R.ket false false n 0| ≤ nv ξ * ((∑ u, R.A (↑u) 0 ^ 2) / R.Ω 0 ^ n + κ n 5 * κ n 12 * ∑ i ∈ Finset.range (k + 1), κ n 0 ^ i)
    have := (D.gap false n).amp_le (D.ends true false n).1 (D.residual h).1 k
    --> this : |amp (R.T false n) (R.bra true false n) (R.T false n *ᵥ (R.G n * ξ ᵥ* kr (R.wm true) n)) k| ≤ κ n (bif true then 5 else bif false then 7 else 3) * (κ n 12 * nv ξ) * κ n false.toNat ^ k
    rw [amp_right, ← h, amp_sub_right, amp_right] at this
    --> this : |amp (R.T false n) (R.bra true false n) (R.ket false false n) (k + 1 + 1) - amp (R.T false n) (R.bra true false n) (R.ket false false n) (k + 1)| ≤ …
    grw [abs_sub_le, this, ih, Finset.sum_range_succ]; dsimp; /-> ⊢ κ n 5 * (κ n 12 * nv ξ) * κ n 0 ^ k + nv ξ * ((∑ u, R.A (↑u) 0 ^ 2) / R.Ω 0 ^ n + κ n 5 * κ n 12 * ∑ i ∈ Finset.range k, κ n 0 ^ i) ≤ nv ξ * ((∑ u, R.A (↑u) 0 ^ 2) / R.Ω 0 ^ n + κ n 5 * κ n 12 * (∑ x ∈ Finset.range k, κ n 0 ^ x + κ n 0 ^ k)) -/ linarith

theorem climb {Φ σ f err N} (B : Budget g κ (R.ket false false · 0) (∑ u : I, R.A u 0 ^ 2) (R.Ω 0) Φ σ f err N)
    (hF : R.Fock Φ) (hz : 1.001 ≤ R.box false false 1 1 ∧ R.box false false 1 1 ≤ 1.05)
    (hσ : |R.box false false 2 2 - 2 * R.box false false 2 1 + (1 - f) * R.box false false 1 1| ≤ σ) :
    ∃ l₀ l₁, |l₁ - l₀ - f| ≤ err ∧ Tendsto (fun k : ℕ => log (R.T true N ^ k).trace / k) atTop (𝓝 l₀) ∧
      Tendsto (fun k : ℕ => log (R.T true (N + 1) ^ k).trace / k) atTop (𝓝 l₁) := by
  obtain ⟨k₀, a, b, A₁, A₂, τ, t, hN, ⟨Φ0, A1, A2, τ0, hb, hf, e1, d1⟩, he, hA, ht, hs, ha, hb'⟩ := B
  --> k₀ : ℕ;  a b A₁ A₂ τ : ℝ;  t : ℕ → ℝ;  hN : 1 ≤ k₀ ∧ k₀ ≤ N ∧ N ≤ 1000
  --> he : 1.02 * ((A₁ + A₂) * Φ ^ 2 + 2000 * τ + 1.05 * σ + (κ 1 3 * (κ 1 12 * Φ) + 2 * |f|) ^ 2) + 207 * t N ≤ err
  --> hA : ∀ k < N, ∀ j < 3, ∀ (c : ℕ → ℝ), c = κ (k + 1 + j) → (coef g c k ≤ if j = 0 then A₁ else A₂) ∨ (c 3 * c 2 * c 0) ^ 2 * (g * c 0) ^ (2 * (k + 1)) ≤ τ
  --> ht : ∀ k < N + 1, k₀ ≤ k → (0 ≤ t k ∧ t k ≤ 1e-2) ∧ ∀ j < 2, ∀ (c : ℕ → ℝ), c = κ (k + j) → (c 7 * c 6 * c 1) ^ 2 * (g * c 1) ^ (2 * k) ≤ t k * rexp (2 * (a + ↑k * b) - 1) ∧ 2 * c 0 * (c 5 * c 3 * (c 4 * c 2)) * (g * c 0) ^ (2 * k) ≤ t k * rexp (a + ↑k * b - 1) ∧ g * c 1 ≤ 0.99 * rexp (b - 1e-3)
  --> hs : ∀ j < 2, ∀ (n : ℕ) (c : ℕ → ℝ) (ε : ℝ), n = k₀ + j → c = κ n → ε = Φ * ((∑ u, R.A (↑u) 0 ^ 2) / R.Ω 0 ^ n + c 5 * c 12 * ∑ i ∈ Finset.range (k₀ - 1), c 0 ^ i) → 0 < R.ket false false n 0 ∧ c 5 * c 3 * (c 4 * c 2) * (g * c 0) ^ (2 * k₀) + ε * (ε + 2 * R.ket false false n 0) ≤ 1e-3 * R.ket false false n 0 ^ 2
  --> ha : a + ↑k₀ * b + 6e-2 ≤ 2 * log (R.ket false false k₀ 0)
  --> hb' : b + ∑ k ∈ Finset.range (N + 1 - k₀), (4 * t (k₀ + k) + 4e-6) + 3e-3 ≤ 2 * (log (R.ket false false (k₀ + 1) 0) - log (R.ket false false k₀ 0))
  --> Φ0 : 0 ≤ Φ;  A1 : 0 ≤ A₁;  A2 : 0 ≤ A₂;  τ0 : 0 ≤ τ;  hb : |b| ≤ 0.3;  hf : |f| ≤ 4e-17
  --> e1 : err ≤ 1e-17;  d1 : κ 1 3 * (κ 1 12 * Φ) ≤ 9e-11
  obtain ⟨ξ, hΦ, hξ⟩ := hF
  --> ξ : (n : ℕ) → Ix n → ℝ;  hΦ : ∀ (N : ℕ), ∑ n ∈ Finset.range N, nv (ξ n) ^ 2 ≤ Φ ^ 2
  --> hξ : ∀ (n : ℕ), R.T false n *ᵥ R.ket false false n - R.ket false false n = R.G n * ξ n ᵥ* kr (R.wm true) n
  have sξ (j k) : ∑ i ∈ .range k, nv (ξ (i + j)) ^ 2 ≤ Φ ^ 2 := by
    grw [← hΦ (j + k), Finset.sum_range_add]
    --> ⊢ … ≤ ∑ x ∈ Finset.range j, nv (ξ x) ^ 2 + ∑ x ∈ Finset.range k, nv (ξ (j + x)) ^ 2
    exact le_add_of_nonneg_of_le (by positivity) (Finset.sum_le_sum fun i _ => by rw [add_comm i j])
  have lξ (n) : nv (ξ n) ≤ Φ := le_of_sq_le_sq ((Finset.single_le_sum (fun i _ => sq_nonneg (nv (ξ i)))
    (Finset.self_mem_range_succ n)).trans (hΦ _)) Φ0
  have κ0 (n) (i : Fin 14) := (D.dom n i).1
  --> κ0 : ∀ (n : ℕ) (i : Fin 14), 0 ≤ κ n ↑i
  have G := D.gap false
  --> G : ∀ (n : ℕ), Gap (D.Fr false.toNat) g (R.T false n) (κ n false.toNat)
  have E (n) := D.ends false false n
  --> E : ∀ (n : ℕ), Db ((D.Fr false.toNat).sc g) (R.bra false false n) (κ n (bif false then 5 else bif false then 7 else 3)) ∧ Ket ((D.Fr false.toNat).sc g) (R.ket false false n) (κ n (bif false then 4 else bif false then 6 else 2))
  have E' (n) := D.ends true false n
  --> E' : ∀ (n : ℕ), Db ((D.Fr false.toNat).sc g) (R.bra true false n) (κ n (bif true then 5 else bif false then 7 else 3)) ∧ Ket ((D.Fr false.toNat).sc g) (R.ket true false n) (κ n (bif true then 4 else bif false then 6 else 2))
  have tN := ht N (by simp) hN.2.1
  --> tN : (0 ≤ t N ∧ t N ≤ 1e-2) ∧ ∀ j < 2, ∀ (c : ℕ → ℝ), c = κ (N + j) → (c 7 * c 6 * c 1) ^ 2 * (g * c 1) ^ (2 * N) ≤ t N * rexp (2 * (a + ↑N * b) - 1) ∧ 2 * c 0 * (c 5 * c 3 * (c 4 * c 2)) * (g * c 0) ^ (2 * N) ≤ t N * rexp (a + ↑N * b - 1) ∧ g * c 1 ≤ 0.99 * rexp (b - 1e-3)
  have σ0 := (abs_nonneg _).trans hσ
  --> σ0 : 0 ≤ σ
  have p1 := mul_nonneg A1 (sq_nonneg Φ)
  --> p1 : 0 ≤ A₁ * Φ ^ 2
  have p2 := mul_nonneg A2 (sq_nonneg Φ)
  --> p2 : 0 ≤ A₂ * Φ ^ 2
  have p3 := sq_nonneg (κ 1 3 * (κ 1 12 * Φ) + 2 * |f|)
  --> p3 : 0 ≤ (κ 1 3 * (κ 1 12 * Φ) + 2 * |f|) ^ 2
  obtain ⟨z1, n1, n2, z2, z3⟩ := stair_start hz (by
    --> ⊢ |R.box false false 2 1 - R.box false false 1 1| ≤ κ 1 3 * (κ 1 12 * Φ)
    have := (G 1).amp_le (E 1).1 (D.residual (hξ 1)).1 0
    --> this : |amp (R.T false 1) (R.bra false false 1) (R.T false 1 *ᵥ (R.G 1 * ξ 1 ᵥ* kr (R.wm true) 1)) 0| ≤ κ 1 (bif false then 5 else bif false then 7 else 3) * (κ 1 12 * nv (ξ 1)) * κ 1 false.toNat ^ 0
    rw [amp_right, ← hξ, amp_sub_right, amp_right, pow_zero, mul_one] at this
    --> this : |amp (R.T false 1) (R.bra false false 1) (R.ket false false 1) (0 + 1 + 1) - amp (R.T false 1) (R.bra false false 1) (R.ket false false 1) (0 + 1)| ≤ …
    exact this.trans (mul_le_mul_of_nonneg_left (mul_le_mul_of_nonneg_left (lξ 1) (κ0 1 12)) (κ0 1 3))) hσ (by linarith) (by linarith) d1
  --> z1 : 1e-4 ≤ log (R.box false false 1 1) ∧ log (R.box false false 1 1) ≤ 5e-2
  --> n1 : R.box false false 2 1 ≠ 0;  n2 : R.box false false 2 2 ≠ 0
  --> z2 : |log (R.box false false 2 1) - log (R.box false false 1 1)| ≤ 1e-10
  --> z3 : |log (R.box false false 2 2) + log (R.box false false 1 1) - log (R.box false false 2 1) - log (R.box false false 2 1) - f| ≤ 1.02 * (1.05 * σ + (κ 1 3 * (κ 1 12 * Φ) + 2 * |f|) ^ 2)
  replace z3 : |mixed (R.box false false) 1 - f| ≤ _ := le_of_eq_of_le (by rw [mixed, R.box_comm _ _ 1 2]) z3
  --> z3 : |mixed (R.box false false) 1 - f| ≤ 1.02 * (1.05 * σ + (κ 1 3 * (κ 1 12 * Φ) + 2 * |f|) ^ 2)
  obtain ⟨N, rfl⟩ : ∃ M, N = M + 1 := ⟨N - 1, by omega⟩
  --> ⊢ ∃ l₀ l₁, |l₁ - l₀ - f| ≤ err ∧ Tendsto … atTop (𝓝 l₀) ∧ Tendsto (fun k => log (trace (R.T true (N + 1 + 1) ^ k)) / ↑k) atTop (𝓝 l₁)
  have St := stair (Z := R.box false false) (e := fun k j => (if j = 0 then A₁ else A₂) * nv (ξ (k + 1 + j)) ^ 2 + τ) hN.2.2
    (R.box_comm _ _) z1.1 ⟨n1, n2, z2, by lin⟩ fun k hk j hj => by
      --> k : ℕ;  hk : k < N + 1;  j : ℕ;  hj : j < 3
      --> ⊢ |mnr (fun x => R.box false false x (k + 1 + j)) (k + 1)| ≤ (if j = 0 then A₁ else A₂) * nv (ξ (k + 1 + j)) ^ 2 + τ ∧ (if j = 0 then A₁ else A₂) * nv (ξ (k + 1 + j)) ^ 2 + τ ≤ 1e-17
      have : 0 ≤ if j = 0 then A₁ else A₂ := by positivity
      refine ⟨(hA k hk j hj _ rfl).elim (fun h => ?_) fun h => le_add_of_nonneg_of_le (by positivity)
        (((G _).mnr_le (E _).1 (E _).2 _).trans h), ?_⟩
      --> h : coef g (κ (k + 1 + j)) k ≤ if j = 0 then A₁ else A₂
      --> ⊢ |mnr (fun x => R.box false false x (k + 1 + j)) (k + 1)| ≤ (if j = 0 then A₁ else A₂) * nv (ξ (k + 1 + j)) ^ 2 + τ
      · grw [(D.residual (hξ _)).2, h]; /-> ⊢ (if j = 0 then A₁ else A₂) * nv (ξ (k + 1 + j)) ^ 2 ≤ (if j = 0 then A₁ else A₂) * nv (ξ (k + 1 + j)) ^ 2 + τ -/ linarith
      --> ⊢ (if j = 0 then A₁ else A₂) * nv (ξ (k + 1 + j)) ^ 2 + τ ≤ 1e-17
      · grw [lξ]; /-> ⊢ (if j = 0 then A₁ else A₂) * Φ ^ 2 + τ ≤ 1e-17 -/ split_ifs <;> linarith
  --> St : ∀ k ≤ N + 1, (∀ i < 2, ∀ j < 2, |log (R.box false false (k + 1 + i) (k + 1 + j)) - log (R.box false false 1 1)| ≤ 1e-6) ∧ |mixed (R.box false false) (k + 1) - mixed (R.box false false) 1| ≤ 1.02 * ∑ j ∈ Finset.range k, ((if 0 = 0 then A₁ else A₂) * nv (ξ (j + 1 + 0)) ^ 2 + τ + ((if 2 = 0 then A₁ else A₂) * nv (ξ (j + 1 + 2)) ^ 2 + τ))
  have St' (k) (h : k₀ ≤ k) (h' : k ≤ N + 1) := Nat.sub_add_cancel (hN.1.trans h) ▸ (St (k - 1) (by omega)).1
  --> St' : ∀ (k : ℕ), k₀ ≤ k → k ≤ N + 1 → ∀ i < 2, ∀ j < 2, |log (R.box false false (k + i) (k + j)) - log (R.box false false 1 1)| ≤ 1e-6
  have H (j) (hj : j < 2) : R.box true false k₀ (k₀ + j) ≠ 0 ∧ |log (R.box true false k₀ (k₀ + j)) + log (R.box false false k₀ (k₀ + j)) -
      log (R.ket false false (k₀ + j) 0) - log (R.ket false false (k₀ + j) 0)| ≤ 1.02 * 0.001 := by
    obtain ⟨s0, hs⟩ := hs j hj _ _ _ rfl rfl rfl
    --> s0 : 0 < R.ket false false (k₀ + j) 0
    generalize k₀ + j = n at *
    --> n : ℕ;  s0 : 0 < R.ket false false n 0
    --> hs : κ n 5 * κ n 3 * (κ n 4 * κ n 2) * (g * κ n 0) ^ (2 * k₀) + Φ * ((∑ u, R.A (↑u) 0 ^ 2) / R.Ω 0 ^ n + κ n 5 * κ n 12 * ∑ i ∈ Finset.range (k₀ - 1), κ n 0 ^ i) * (Φ * ((∑ u, R.A (↑u) 0 ^ 2) / R.Ω 0 ^ n + κ n 5 * κ n 12 * ∑ i ∈ Finset.range (k₀ - 1), κ n 0 ^ i) + 2 * R.ket false false n 0) ≤ 1e-3 * R.ket false false n 0 ^ 2
    --> ⊢ R.box true false k₀ n ≠ 0 ∧ |log (R.box true false k₀ n) + log (R.box false false k₀ n) - log (R.ket false false n 0) - log (R.ket false false n 0)| ≤ 1.02 * 1e-3
    refine near_log ?_ s0.ne' s0.ne' (by norm_num) le_rfl
    --> ⊢ |R.box true false k₀ n * R.box false false k₀ n - R.ket false false n 0 * R.ket false false n 0| ≤ 1e-3 * rexp (log (R.ket false false n 0) + log (R.ket false false n 0))
    have h1 := (G n).minor (E' n).1 (E n).1 (E' n).2 (E n).2 k₀
    have := R.hΩ 0
    --> this : 0 < R.Ω 0
    have h2 := (D.overlap (hξ n) (k₀ - 1)).trans (mul_le_mul_of_nonneg_right (lξ n) (add_nonneg (by positivity)
      (mul_nonneg (mul_nonneg (κ0 n 5) (κ0 n 12)) (Finset.sum_nonneg fun _ _ => pow_nonneg (κ0 n 0) _))))
    --> h2 : |amp (R.T false n) (R.bra true false n) (R.ket false false n) (k₀ - 1 + 1) - R.ket false false n 0| ≤ Φ * ((∑ u, R.A (↑u) 0 ^ 2) / R.Ω 0 ^ n + κ n 5 * κ n 12 * ∑ i ∈ Finset.range (k₀ - 1), κ n 0 ^ i)
    rw [Nat.sub_add_cancel hN.1] at h2
    --> h2 : |amp (R.T false n) (R.bra true false n) (R.ket false false n) k₀ - R.ket false false n 0| ≤ …
    rw [show amp _ (R.bra false false n) (R.ket true false n) k₀ = amp (R.T false n) (R.bra true false n) (R.ket false false n) k₀ by
      rw [bra_eq, bra_eq]; apply pow_symm] at h1
    have l {y x s m ε : ℝ} (h1 : |y - x * x| ≤ m) (h2 : |x - s| ≤ ε) (s0 : 0 < s) : |y - s ^ 2| ≤ m + ε * (ε + 2 * s) := by
      rw [abs_le] at h1 h2 ⊢; /-> h1 : -m ≤ y - x * x ∧ y - x * x ≤ m;  h2 : -ε ≤ x - s ∧ x - s ≤ ε  ⊢ -(m + ε * (ε + 2 * s)) ≤ y - s ^ 2 ∧ y - s ^ 2 ≤ m + ε * (ε + 2 * s) -/ constructor <;> nlinarith only [h1, h2, s0]
    rw [exp_add, exp_log s0, ← sq]
    --> ⊢ |… - R.ket false false n 0 ^ 2| ≤ 1e-3 * R.ket false false n 0 ^ 2
    exact (l h1 h2 s0).trans hs
  obtain ⟨P, Pm⟩ := stair_mixed (p := R.box true false) (t := t) (a := a) z1.1 hb St' (fun k h h' => by
    --> k : ℕ;  h : k₀ ≤ k;  h' : k ≤ N + 1
    --> ⊢ (0 ≤ t k ∧ t k ≤ 1e-2) ∧ |mnr (R.box true false (k + 1)) k| ≤ t k * rexp (2 * (a + ↑k * b) - 1) ∧ ∀ j < 2, |R.box true false (k + 1) (k + j) * R.box false false k (k + j) - R.box true false k (k + j) * R.box false false (k + 1) (k + j)| ≤ t k * rexp (a + ↑k * b - 1)
    obtain ⟨t0, ht⟩ := ht k (by omega) h
    --> t0 : 0 ≤ t k ∧ t k ≤ 1e-2
    --> ht : ∀ j < 2, ∀ (c : ℕ → ℝ), c = κ (k + j) → (c 7 * c 6 * c 1) ^ 2 * (g * c 1) ^ (2 * k) ≤ t k * rexp (2 * (a + ↑k * b) - 1) ∧ 2 * c 0 * (c 5 * c 3 * (c 4 * c 2)) * (g * c 0) ^ (2 * k) ≤ t k * rexp (a + ↑k * b - 1) ∧ g * c 1 ≤ 0.99 * rexp (b - 1e-3)
    refine ⟨t0, ?_, fun j hj => ((G _).cross (E' _).1 (E _).1 (E' _).2 (E _).2 k).trans (ht j hj _ rfl).2.1⟩
    --> ⊢ |mnr (R.box true false (k + 1)) k| ≤ t k * rexp (2 * (a + ↑k * b) - 1)
    rw [funext (R.box_comm true false _)]
    --> ⊢ |mnr (fun x => R.box false true x (k + 1)) k| ≤ t k * rexp (2 * (a + ↑k * b) - 1)
    exact ((D.gap true _).mnr_le (D.ends false true _).1 (D.ends false true _).2 k).trans (ht 1 one_lt_two _ rfl).1) (by
    --> ⊢ R.box true false k₀ k₀ ≠ 0 ∧ R.box true false k₀ (k₀ + 1) ≠ 0 ∧ a + ↑k₀ * b ≤ log (R.box true false k₀ k₀) ∧ b + ∑ k ∈ Finset.Ico k₀ (N + 1 + 1), (4 * t k + 4e-6) ≤ log (R.box true false k₀ (k₀ + 1)) - log (R.box true false k₀ k₀)
    obtain ⟨m0, H0⟩ := H 0 two_pos
    --> m0 : R.box true false k₀ (k₀ + 0) ≠ 0
    --> H0 : |log (R.box true false k₀ (k₀ + 0)) + log (R.box false false k₀ (k₀ + 0)) - log (R.ket false false (k₀ + 0) 0) - log (R.ket false false (k₀ + 0) 0)| ≤ 1.02 * 1e-3
    obtain ⟨m1, H1⟩ := H 1 one_lt_two
    --> m1 : R.box true false k₀ (k₀ + 1) ≠ 0
    --> H1 : |log (R.box true false k₀ (k₀ + 1)) + log (R.box false false k₀ (k₀ + 1)) - log (R.ket false false (k₀ + 1) 0) - log (R.ket false false (k₀ + 1) 0)| ≤ 1.02 * 1e-3
    have S0 := St' k₀ le_rfl hN.2.1 0 two_pos 0 two_pos
    --> S0 : |log (R.box false false (k₀ + 0) (k₀ + 0)) - log (R.box false false 1 1)| ≤ 1e-6
    have S1 := St' k₀ le_rfl hN.2.1 0 two_pos 1 one_lt_two
    --> S1 : |log (R.box false false (k₀ + 0) (k₀ + 1)) - log (R.box false false 1 1)| ≤ 1e-6
    simp only [Nat.add_zero, Finset.sum_Ico_eq_sum_range] at m0 H0 S0 S1 ⊢
    --> m0 : R.box true false k₀ k₀ ≠ 0
    --> H0 : |log (R.box true false k₀ k₀) + log (R.box false false k₀ k₀) - log (R.ket false false k₀ 0) - log (R.ket false false k₀ 0)| ≤ 1.02 * 1e-3
    --> S0 : |log (R.box false false k₀ k₀) - log (R.box false false 1 1)| ≤ 1e-6
    --> S1 : |log (R.box false false k₀ (k₀ + 1)) - log (R.box false false 1 1)| ≤ 1e-6
    --> ⊢ R.box true false k₀ k₀ ≠ 0 ∧ R.box true false k₀ (k₀ + 1) ≠ 0 ∧ … ∧ b + ∑ k ∈ Finset.range (N + 1 + 1 - k₀), (4 * t (k₀ + k) + 4e-6) ≤ …
    lin) hN.2.1
  --> P : ∀ i < 2, R.box true false (N + 1 + i) (N + 1) ≠ 0 ∧ R.box true false (N + 1 + i) (N + 1 + 1) ≠ 0 ∧ a + ↑(N + 1) * b - 0.1 ≤ log (R.box true false (N + 1 + i) (N + 1)) ∧ b ≤ log (R.box true false (N + 1 + i) (N + 1 + 1)) - log (R.box true false (N + 1 + i) (N + 1))
  --> Pm : |mixed (R.box true false) (N + 1) - mixed (R.box false false) (N + 1)| ≤ 3 * t (N + 1)
  simp only [mixed, R.box_comm true false] at P Pm
  --> P : ∀ i < 2, R.box false true (N + 1) (N + 1 + i) ≠ 0 ∧ R.box false true (N + 1 + 1) (N + 1 + i) ≠ 0 ∧ a + ↑(N + 1) * b - 0.1 ≤ log (R.box false true (N + 1) (N + 1 + i)) ∧ b ≤ log (R.box false true (N + 1 + 1) (N + 1 + i)) - log (R.box false true (N + 1) (N + 1 + i))
  --> Pm : |log (R.box false true (N + 1 + 1) (N + 1 + 1)) + log (R.box false true (N + 1) (N + 1)) - log (R.box false true (N + 1) (N + 1 + 1)) - log (R.box false true (N + 1 + 1) (N + 1)) - (log (R.box false false (N + 1 + 1) (N + 1 + 1)) + log (R.box false false (N + 1) (N + 1)) - log (R.box false false (N + 1 + 1) (N + 1)) - log (R.box false false (N + 1) (N + 1 + 1)))| ≤ 3 * t (N + 1)
  have L (i hi) := (D.gap true (N + 1 + i)).limit (b := b - 1e-3) (t := t (N + 1)) (D.ends false true _).1 (D.ends false true _).2
    (D.sc 1 one_lt_two ▸ D.dom _ 8) (D.id 2 (by simp)) (by rw [sub_add_cancel]; exact P i hi) (by linarith) (tN.2 i hi _ rfl).2.2
    ((tN.2 i hi _ rfl).1.trans (mul_le_mul_of_nonneg_left (exp_le_exp.2 (by linarith only [abs_le.1 hb])) tN.1.1))
  --> L : ∀ i < 2, ∃ l, |log (amp (R.T true (N + 1 + i)) (R.bra false true (N + 1 + i)) (R.ket false true (N + 1 + i)) (N + 1 + 1)) - log (amp (R.T true (N + 1 + i)) (R.bra false true (N + 1 + i)) (R.ket false true (N + 1 + i)) (N + 1)) - l| ≤ 102 * t (N + 1) ∧ Tendsto (fun k => log (trace (R.T true (N + 1 + i) ^ k)) / ↑k) atTop (𝓝 l)
  obtain ⟨l₀, h0, L0⟩ := L 0 two_pos
  --> l₀ : ℝ
  --> h0 : |log (amp (R.T true (N + 1 + 0)) (R.bra false true (N + 1 + 0)) (R.ket false true (N + 1 + 0)) (N + 1 + 1)) - log (amp (R.T true (N + 1 + 0)) (R.bra false true (N + 1 + 0)) (R.ket false true (N + 1 + 0)) (N + 1)) - l₀| ≤ 102 * t (N + 1)
  --> L0 : Tendsto (fun k => log (trace (R.T true (N + 1 + 0) ^ k)) / ↑k) atTop (𝓝 l₀)
  obtain ⟨l₁, h1, L1⟩ := L 1 one_lt_two
  --> l₁ : ℝ
  --> h1 : |log (amp (R.T true (N + 1 + 1)) (R.bra false true (N + 1 + 1)) (R.ket false true (N + 1 + 1)) (N + 1 + 1)) - log (amp (R.T true (N + 1 + 1)) (R.bra false true (N + 1 + 1)) (R.ket false true (N + 1 + 1)) (N + 1)) - l₁| ≤ 102 * t (N + 1)
  --> L1 : Tendsto (fun k => log (trace (R.T true (N + 1 + 1) ^ k)) / ↑k) atTop (𝓝 l₁)
  refine ⟨l₀, l₁, ?_, L0, L1⟩
  --> ⊢ |l₁ - l₀ - f| ≤ err
  have S : |_| ≤ 1.02 * (A₁ * Φ ^ 2 + 1000 * τ + (A₂ * Φ ^ 2 + 1000 * τ)) := (St N (by simp)).2.trans <| by
    --> ⊢ 1.02 * ∑ j ∈ Finset.range N, ((if 0 = 0 then A₁ else A₂) * nv (ξ (j + 1 + 0)) ^ 2 + τ + ((if 2 = 0 then A₁ else A₂) * nv (ξ (j + 1 + 2)) ^ 2 + τ)) ≤ 1.02 * (A₁ * Φ ^ 2 + 1000 * τ + (A₂ * Φ ^ 2 + 1000 * τ))
    have : (N : ℝ) ≤ 1000 := by norm_cast; /-> ⊢ N ≤ 1000 -/ omega
    simp only [Finset.sum_add_distrib, ← Finset.mul_sum, Finset.sum_const, Finset.card_range, nsmul_eq_mul, if_true, two_ne_zero, if_false]
    --> ⊢ 1.02 * (A₁ * ∑ i ∈ Finset.range N, nv (ξ (i + 1 + 0)) ^ 2 + ↑N * τ + (A₂ * ∑ i ∈ Finset.range N, nv (ξ (i + 1 + 2)) ^ 2 + ↑N * τ)) ≤ …
    gcongr 1.02 * (_ * ?_ + ?_ * _ + (_ * ?_ + ?_ * _))
    --> ⊢ ∑ i ∈ Finset.range N, nv (ξ (i + 1 + 0)) ^ 2 ≤ Φ ^ 2
    exacts [sξ 1 N, sξ 3 N]
  --> S : |mixed (R.box false false) (N + 1) - mixed (R.box false false) 1| ≤ 1.02 * (A₁ * Φ ^ 2 + 1000 * τ + (A₂ * Φ ^ 2 + 1000 * τ))
  have e (n k) : amp (R.T true n) (R.bra false true n) (R.ket false true n) k = R.box false true k n := rfl
  simp only [e, mixed, Nat.add_zero] at h0 h1 S z3
  --> z3 : |log (R.box false false (1 + 1) (1 + 1)) + log (R.box false false 1 1) - log (R.box false false (1 + 1) 1) - log (R.box false false 1 (1 + 1)) - f| ≤ …
  --> S : |log (R.box false false (N + 1 + 1) (N + 1 + 1)) + log (R.box false false (N + 1) (N + 1)) - log (R.box false false (N + 1 + 1) (N + 1)) - log (R.box false false (N + 1) (N + 1 + 1)) - (log (R.box false false (1 + 1) (1 + 1)) + log (R.box false false 1 1) - log (R.box false false (1 + 1) 1) - log (R.box false false 1 (1 + 1)))| ≤ …
  --> h0 : |log (R.box false true (N + 1 + 1) (N + 1)) - log (R.box false true (N + 1) (N + 1)) - l₀| ≤ 102 * t (N + 1)
  --> h1 : |log (R.box false true (N + 1 + 1) (N + 1 + 1)) - log (R.box false true (N + 1) (N + 1 + 1)) - l₁| ≤ 102 * t (N + 1)
  lin

end Doms
end Net
end Mem

end
end

section -- B.Mid



/-! The enlarged half row as a row of two sites. -/
noncomputable section
namespace Mem
open Matrix
open Finset (range)
open scoped Kronecker

def Link (A B : Frame) (X : Ten) (p b b' : ℕ) (Q : T4) (ω : ℕ → ℝ) (c : ℝ) : Prop := ∃ S, Unc X S ∧
  (S.u = A.ℓ p ∧ S.d = B.ℓ (2 - p) ∧ S.l = (if p = 0 then 0 else b) ∧ S.r = if p = 2 then b' else b) ∧
  Gate S (lft p A.m) (rgt p A.m) (lft p B.m) (rgt p B.m) (A.n p) (B.n (2 - p)) (A.U p) (B.U (2 - p))
    (if p = 0 then dQ fun _ => 1 else Q) (if p = 2 then dQ ω else Q) c

lemma sl_mul (ℓ t) (e : ℕ → ℝ) (y : I → ℝ) (s) : sl ℓ t (fun a => e (cl ℓ a) * y a) s = e s * sl ℓ t y s := by
  simp only [sl, Finset.mul_sum]; sperm 0; /-> x✝ : x✝¹ ∈ {a | tag ℓ a = t ∧ cl ℓ ↑a = s}  ⊢ e (cl ℓ ↑x✝¹) * y x✝¹ = e s * y x✝¹ -/ simp_all

namespace Frame
variable (A B : Frame)

def Copy : Prop := A.m = dim (A.ℓ 0) ∧ A.n 0 = 1 ∧ ∀ s j, A.U 0 0 s 0 j = if s = j then 1 else 0
def Twin : Prop := A.ℓ 0 = B.ℓ 2 ∧ A.ℓ 2 = B.ℓ 0 ∧ A.n 2 = B.n 2 ∧ ∀ o s j, A.U 2 o s j 0 = B.U 2 o j s 0
def Flat : Prop := A.n 2 = dim (A.ℓ 0) * dim (A.ℓ 2) ∧ ∀ o s j, A.U 2 o s j 0 = if s = o / dim (A.ℓ 0) ∧ j = o % dim (A.ℓ 0) then 1 else 0

def form (y : I × I → ℝ) : ℝ := ∑ t, ∑ o ∈ range (A.n 2),
  (∑ j ∈ range (dim (A.ℓ 0)), ∑ s ∈ range (dim (A.ℓ 2)), A.U 2 o s j 0 * sl2 (A.ℓ 0) (A.ℓ 2) t y j s) ^ 2

lemma form_nn (y) : 0 ≤ A.form y := by unfold form; /-> ⊢ 0 ≤ ∑ t, ∑ o ∈ range (A.n 2), (∑ j ∈ range (dim (A.ℓ 0)), ∑ s ∈ range (dim (A.ℓ 2)), A.U 2 o s j 0 * sl2 (A.ℓ 0) (A.ℓ 2) t y j s) ^ 2 -/ positivity
lemma form_smul (c : ℝ) (y) : A.form (c • y) = c ^ 2 * A.form y := by
  simp only [form, Finset.mul_sum _ _ (c ^ 2), ← mul_pow]; congr! 3; /-> x✝¹ : I × I;  a✝¹ : x✝¹ ∈ Finset.univ;  x✝ : ℕ;  a✝ : x✝ ∈ range (A.n 2)  ⊢ ∑ j ∈ range (dim (A.ℓ 0)), ∑ s ∈ range (dim (A.ℓ 2)), A.U 2 x✝ s j 0 * sl2 (A.ℓ 0) (A.ℓ 2) x✝¹ (c • y) j s = c * ∑ j ∈ range (dim (A.ℓ 0)), ∑ s ∈ range (dim (A.ℓ 2)), A.U 2 x✝ s j 0 * sl2 (A.ℓ 0) (A.ℓ 2) x✝¹ y j s -/ tn [sl2, sl]

variable {A B}

lemma Twin.form (h : A.Twin B) (y) : A.form y = B.form fun a => y (a.2, a.1) := by
  simp only [Frame.form, Fintype.sum_prod_type, h.1, h.2.1, h.2.2.1, h.2.2.2]; sperm 1 0 2; congr 1; /-> x✝⁵ : I;  x✝⁴ : x✝⁵ ∈ Finset.univ;  x✝³ : I;  x✝² : x✝³ ∈ Finset.univ;  x✝¹ : ℕ;  x✝ : x✝¹ ∈ range (B.n 2)  ⊢ ∑ x ∈ range (dim (B.ℓ 2)), ∑ x_1 ∈ range (dim (B.ℓ 0)), B.U 2 x✝¹ x x_1 0 * sl2 (B.ℓ 2) (B.ℓ 0) (x✝³, x✝⁵) y x x_1 = ∑ j ∈ range (dim (B.ℓ 0)), ∑ s ∈ range (dim (B.ℓ 2)), B.U 2 x✝¹ s j 0 * sl2 (B.ℓ 0) (B.ℓ 2) (x✝⁵, x✝³) (fun a => y (a.2, a.1)) j s -/ tn [sl2, sl]

lemma Flat.form (h : A.Flat) (y) : A.form y = ∑ a, y a ^ 2 := by
  simp only [Frame.form, ← sl2_sq (ℓ := A.ℓ 0) (ℓ' := A.ℓ 2) y, h.1.trans (mul_comm _ _), h.2, sum_grid]
  --> ⊢ ∑ x, ∑ i ∈ range (dim (A.ℓ 2)), ∑ j ∈ range (dim (A.ℓ 0)), (∑ x_1 ∈ range (dim (A.ℓ 0)), ∑ x_2 ∈ range (dim (A.ℓ 2)), (if x_2 = (i * dim (A.ℓ 0) + j) / dim (A.ℓ 0) ∧ x_1 = (i * dim (A.ℓ 0) + j) % dim (A.ℓ 0) then 1 else 0) * sl2 (A.ℓ 0) (A.ℓ 2) x y x_1 x_2) ^ 2 = ∑ t, ∑ s ∈ range (dim (A.ℓ 0)), ∑ s' ∈ range (dim (A.ℓ 2)), sl2 (A.ℓ 0) (A.ℓ 2) t y s s' ^ 2
  congr! 1 with t; rw [Finset.sum_comm]; congr! 3 with j hj s hs
  --> t : I × I;  a✝ : t ∈ Finset.univ;  j : ℕ;  hj : j ∈ range (dim (A.ℓ 0));  s : ℕ
  --> hs : s ∈ range (dim (A.ℓ 2))
  --> ⊢ ∑ x ∈ range (dim (A.ℓ 0)), ∑ x_1 ∈ range (dim (A.ℓ 2)), (if x_1 = (s * dim (A.ℓ 0) + j) / dim (A.ℓ 0) ∧ x = (s * dim (A.ℓ 0) + j) % dim (A.ℓ 0) then 1 else 0) * sl2 (A.ℓ 0) (A.ℓ 2) t y x x_1 = sl2 (A.ℓ 0) (A.ℓ 2) t y j s
  simp [grid_div (Finset.mem_range.1 hj), Nat.mod_eq_of_lt (Finset.mem_range.1 hj), ite_and, hj, hs]

lemma Copy.step (hA : A.Copy) (hB : B.Copy) {F W b b' Q ω c c'} (hF : Link A B F 0 b b' Q ω c) (hW : Link A B W 2 b b' Q ω c') (y) :
    ∑ a : I, ω (cl b' a) ^ 2 * A.form (fun u => ∑ d : I × I, ∑ m, W u.2 d.1 m a * F u.1 d.2 0 m * y d) ≤ (c * c') ^ 2 * B.form y := by
  obtain ⟨S, hF, eF, kF⟩ := hF
  --> S : Sm;  hF : Unc F S
  --> eF : S.u = A.ℓ 0 ∧ S.d = B.ℓ (2 - 0) ∧ (S.l = if 0 = 0 then 0 else b) ∧ S.r = if 0 = 2 then b' else b
  --> kF : Gate S (lft 0 A.m) (rgt 0 A.m) (lft 0 B.m) (rgt 0 B.m) (A.n 0) (B.n (2 - 0)) (A.U 0) (B.U (2 - 0)) (if 0 = 0 then dQ fun x => 1 else Q) (if 0 = 2 then dQ ω else Q) c
  obtain ⟨S', hW, eW, kW⟩ := hW
  --> S' : Sm;  hW : Unc W S'
  --> eW : S'.u = A.ℓ 2 ∧ S'.d = B.ℓ (2 - 2) ∧ (S'.l = if 2 = 0 then 0 else b) ∧ S'.r = if 2 = 2 then b' else b
  --> kW : Gate S' (lft 2 A.m) (rgt 2 A.m) (lft 2 B.m) (rgt 2 B.m) (A.n 2) (B.n (2 - 2)) (A.U 2) (B.U (2 - 2)) (if 2 = 0 then dQ fun x => 1 else Q) (if 2 = 2 then dQ ω else Q) c'
  have h1 := Finset.sum_le_sum (s := .univ) fun t _ => hF.lift kF (fun _ => by unfold qf; positivity) (by simp [qf])
    fun _ i a => sl (B.ℓ 0) t (fun b => y (b, a.1)) i * dl a.2
  have h2 := Finset.sum_le_sum (s := .univ) fun t _ => hW.lift kW (fun _ => by unfold qf; positivity) (by simp [qf])
    fun j _ a => sl (A.ℓ 0) t (fun u => ∑ d, F u d 0 a.2 * y (a.1, d)) j
  simp only [lft, rgt, eF, eW, hA.1, hA.2, hB.1, hB.2, Nat.reduceSub, Nat.reduceEqDiff, ↓reduceIte, qf_dQ, Finset.sum_range_one,
    ← Finset.mul_sum _ _ (_ ^ 2)] at h1 h2
  have e (b) (ω : ℕ → ℝ) (A : Frame) (z : I → _) : ∑ a : I, ω (cl b a) ^ 2 * A.form (z a) = ∑ t, ∑ t' : I × I, ∑ o ∈ range (A.n 2), ∑ r ∈ range (dim b),
      (ω r * ∑ j ∈ range (dim (A.ℓ 0)), ∑ s ∈ range (dim (A.ℓ 2)), A.U 2 o s j 0 * sl2 (A.ℓ 2) b t' (fun a => sl (A.ℓ 0) t (fun u => z a.2 (u, a.1)) j) s r) ^ 2 := by
    trans ∑ t, ∑ o ∈ range (A.n 2), ∑ a : I, (ω (cl b a) * ∑ j ∈ range (dim (A.ℓ 0)), ∑ s ∈ range (dim (A.ℓ 2)), A.U 2 o s j 0 * sl2 (A.ℓ 0) (A.ℓ 2) t (z a) j s) ^ 2
    --> ⊢ ∑ a, ω (cl b ↑a) ^ 2 * A.form (z a) = ∑ t, ∑ o ∈ range (A.n 2), ∑ a, (ω (cl b ↑a) * ∑ j ∈ range (dim (A.ℓ 0)), ∑ s ∈ range (dim (A.ℓ 2)), A.U 2 o s j 0 * sl2 (A.ℓ 0) (A.ℓ 2) t (z a) j s) ^ 2
    · simp only [form, Finset.mul_sum _ _ (_ ^ 2), mul_pow]; sperm 1 2 0; /-> x✝⁵ : I × I;  x✝⁴ : x✝⁵ ∈ Finset.univ;  x✝² : x✝³ ∈ range (A.n 2);  x✝¹ : I;  x✝ : x✝¹ ∈ Finset.univ  ⊢ ω (cl b ↑x✝¹) ^ 2 * (∑ j ∈ range (dim (A.ℓ 0)), ∑ s ∈ range (dim (A.ℓ 2)), A.U 2 x✝³ s j 0 * sl2 (A.ℓ 0) (A.ℓ 2) x✝⁵ (z x✝¹) j s) ^ 2 = ω (cl b ↑x✝¹) ^ 2 * (∑ j ∈ range (dim (A.ℓ 0)), ∑ s ∈ range (dim (A.ℓ 2)), A.U 2 x✝³ s j 0 * sl2 (A.ℓ 0) (A.ℓ 2) x✝⁵ (z x✝¹) j s) ^ 2 -/ rfl
    --> ⊢ ∑ t, ∑ o ∈ range (A.n 2), ∑ a, (ω (cl b ↑a) * ∑ j ∈ range (dim (A.ℓ 0)), ∑ s ∈ range (dim (A.ℓ 2)), A.U 2 o s j 0 * sl2 (A.ℓ 0) (A.ℓ 2) t (z a) j s) ^ 2 = …
    simp only [← sl_sq (ℓ := b), Fintype.sum_prod_type, sl_mul]; sperm 0 1 3 2 4; congr 2; tn [sl2, sl]
  rw [mul_comm c, mul_pow, mul_assoc, e, show B.form y = ∑ a : I, 1 ^ 2 * B.form (dl a • y) by simp only [form_smul]; simp [dl], e 0 fun _ => 1]
  refine le_of_eq_of_le ?_ (h2.trans (mul_le_mul_of_nonneg_left (le_of_eq_of_le ?_ (h1.trans_eq ?_)) (sq_nonneg _)))
  · congr! 11; /-> x✝⁶ : I;  a✝⁵ : x✝⁶ ∈ Finset.univ;  x✝⁵ : I × I;  a✝⁴ : x✝⁵ ∈ Finset.univ;  a✝³ : x✝⁴ ∈ range (A.n 2);  a✝² : x✝³ ∈ range (dim b');  a✝¹ : x✝² ∈ range (dim (A.ℓ 0));  a✝ : x✝¹ ∈ range (dim (A.ℓ 2));  x✝ : I × I  ⊢ sl (A.ℓ 0) x✝⁶ (fun u => ∑ d, ∑ m, W (u, x✝.1).2 d.1 m x✝.2 * F (u, x✝.1).1 d.2 0 m * y d) x✝² = (mat W *ᵥ fun a => sl (A.ℓ 0) x✝⁶ (fun u => ∑ d, F u d 0 a.2 * y (a.1, d)) x✝²) x✝ -/ tn [sl, mat]
  · simp only [Fintype.sum_prod_type, qf]; sperm 1 0 2 3; congr! 5 with j hj s _ i hi
    --> x✝⁷ : I;  x✝⁶ : x✝⁷ ∈ Finset.univ;  x✝⁵ : I;  x✝⁴ : x✝⁵ ∈ Finset.univ;  x✝³ : I
    --> x✝² : x✝³ ∈ Finset.univ;  x✝ : x✝¹ ∈ range (dim (A.ℓ 0) * dim b * dim (B.ℓ 0));  j : ℕ
    --> hj : j ∈ range (dim (A.ℓ 0));  s : ℕ;  a✝ : s ∈ range (dim b);  i : ℕ;  hi : i ∈ range (dim (B.ℓ 0))
    --> ⊢ ∑ x ∈ range (dim (B.ℓ 0)), (if x = i then 1 else 0) * sl2 (B.ℓ 0) b (x✝⁷, x✝³) (fun a => sl (A.ℓ 0) x✝⁵ (fun u => ∑ d, F u d 0 a.2 * y (a.1, d)) j) x s = ∑ x ∈ range (dim (A.ℓ 0)), (if x = j then 1 else 0) * sl2 (A.ℓ 0) b (x✝⁵, x✝³) (mat F *ᵥ fun a => sl (B.ℓ 0) x✝⁷ (fun b => y (b, a.1)) i * dl ↑a.2) x s
    simp [hj, hi, sl2, mulVec, dotProduct, Fintype.sum_prod_type, dl]; /-> ⊢ sl (B.ℓ 0) x✝⁷ (fun a => sl b x✝³ (fun b => sl (A.ℓ 0) x✝⁵ (fun u => ∑ x, F u x 0 b * y (a, x)) j) s) i = sl (A.ℓ 0) x✝⁵ (fun a => sl b x✝³ (fun b => ∑ x, mat F (a, b) (x, 0) * sl (B.ℓ 0) x✝⁷ (fun b => y (b, x)) i) s) j -/ tn [sl, mat]
  · congr! 12; /-> x✝⁶ : I;  a✝⁵ : x✝⁶ ∈ Finset.univ;  x✝⁵ : I × I;  a✝⁴ : x✝⁵ ∈ Finset.univ;  a✝³ : x✝⁴ ∈ range (B.n 2);  a✝² : x✝³ ∈ range (dim 0);  a✝¹ : x✝² ∈ range (dim (B.ℓ 0));  a✝ : x✝¹ ∈ range (dim (B.ℓ 2));  x✝ : I × I  ⊢ sl (B.ℓ 0) x✝⁶ (fun b => y (b, x✝.1)) x✝² * dl ↑x✝.2 = sl (B.ℓ 0) x✝⁶ (fun u => (dl ↑x✝.2 • y) (u, x✝.1)) x✝² -/ tn [sl]
end Frame

lemma chain_two {β : Type} [Fintype β] [DecidableEq β] {G : β → ℝ} (hG : Sgn G) {X : I → Matrix β β ℝ} {B : Bool → Matrix β β ℝ}
    {q : Bool → (β → ℝ) → ℝ} {κ : Bool → Bool → ℝ} {m N} (B0 : B false = 1) (q0 : ∀ j y, 0 ≤ q j y) (m0 : 0 ≤ m)
    (h : ∀ j k y, ∑ a, q j (B j *ᵥ X a *ᵥ (B k)ᵀ *ᵥ diagonal G *ᵥ y) ≤ κ j k * q k y) (hm : m * κ false false + κ true false ≤ m) (y) :
    wsum N (fun w => if w = [] then 0 else q true (B true *ᵥ diagonal G *ᵥ chain G X w *ᵥ diagonal G *ᵥ (B true)ᵀ *ᵥ diagonal G *ᵥ y)) ≤
      (m * κ false true + κ true true) * q true y := by
  have gg (y) : diagonal G *ᵥ diagonal G *ᵥ y = y := by rw [mulVec_mulVec, hG.diag, one_mulVec]
  let z (w) := diagonal G *ᵥ chain G X w *ᵥ diagonal G *ᵥ (B true)ᵀ *ᵥ diagonal G *ᵥ y
  have k (k y) := add_le_add (mul_le_mul_of_nonneg_left (h false k y) m0) (h true k y)
  --> k : ∀ (k : Bool) (y : β → ℝ), m * ∑ a, q false (B false *ᵥ X a *ᵥ (B k)ᵀ *ᵥ diagonal G *ᵥ y) + ∑ a, q true (B true *ᵥ X a *ᵥ (B k)ᵀ *ᵥ diagonal G *ᵥ y) ≤ m * (κ false k * q k y) + κ true k * q k y
  simp only [B0, one_mulVec, Finset.mul_sum, ← Finset.sum_add_distrib, ← mul_assoc, ← add_mul] at k
  --> k : ∀ (k : Bool) (y : β → ℝ), ∑ x, (m * q false (X x *ᵥ (B k)ᵀ *ᵥ diagonal G *ᵥ y) + q true (B true *ᵥ X x *ᵥ (B k)ᵀ *ᵥ diagonal G *ᵥ y)) ≤ (m * κ false k + κ true k) * q k y
  have p (x y) := add_nonneg (mul_nonneg m0 (q0 false x)) (q0 true y)
  --> p : ∀ (x y : β → ℝ), 0 ≤ m * q false x + q true y
  refine (wsum_tele (q := fun w => if w = [] then (m * κ false true + κ true true) * q true y else m * q false (z w) + q true (B true *ᵥ z w)) (z := 0)
    (fun w => ite_nonneg ((Finset.sum_nonneg fun _ _ => p ..).trans (k ..)) (p ..)) fun w => ?_).trans (by simp [wsum, ws])
  --> w : List I
  --> ⊢ ((∑ a, if a :: w = [] then … else m * q false (z (a :: w)) + q true (B true *ᵥ z (a :: w))) + if w = [] then 0 else q true (B true *ᵥ diagonal G *ᵥ chain G X w *ᵥ diagonal G *ᵥ (B true)ᵀ *ᵥ diagonal G *ᵥ y)) ≤ (if w = [] then (m * κ false true + κ true true) * q true y else m * q false (z w) + q true (B true *ᵥ z w)) + 0 w
  by_cases e : w = [] <;> simp only [e, z, chain, ← mulVec_mulVec, gg, if_true, if_false, List.cons_ne_nil, Pi.zero_apply, add_zero, k]
  --> e : ¬w = []
  --> ⊢ ∑ x, (m * q false (X x *ᵥ …) + q true (B true *ᵥ X x *ᵥ chain G X w *ᵥ diagonal G *ᵥ (B true)ᵀ *ᵥ diagonal G *ᵥ y)) + q true (B true *ᵥ diagonal G *ᵥ chain G X w *ᵥ diagonal G *ᵥ (B true)ᵀ *ᵥ diagonal G *ᵥ y) ≤ m * q false (diagonal G *ᵥ chain G X w *ᵥ diagonal G *ᵥ (B true)ᵀ *ᵥ diagonal G *ᵥ y) + q true (B true *ᵥ diagonal G *ᵥ chain G X w *ᵥ diagonal G *ᵥ (B true)ᵀ *ᵥ diagonal G *ᵥ y)
  have := k false (z w)
  --> this : ∑ x, (m * q false (X x *ᵥ (B false)ᵀ *ᵥ diagonal G *ᵥ z w) + q true (B true *ᵥ X x *ᵥ (B false)ᵀ *ᵥ diagonal G *ᵥ z w)) ≤ (m * κ false false + κ true false) * q false (z w)
  simp only [B0, transpose_one, one_mulVec, z, gg] at this
  --> this : ∑ x, (m * q false (X x *ᵥ chain G X w *ᵥ diagonal G *ᵥ (B true)ᵀ *ᵥ diagonal G *ᵥ y) + q true (B true *ᵥ X x *ᵥ chain G X w *ᵥ diagonal G *ᵥ (B true)ᵀ *ᵥ diagonal G *ᵥ y)) ≤ (m * κ false false + κ true false) * q false (diagonal G *ᵥ chain G X w *ᵥ diagonal G *ᵥ (B true)ᵀ *ᵥ diagonal G *ᵥ y)
  grw [this, hm]; /-> ⊢ 0 ≤ q false (diagonal G *ᵥ chain G X w *ᵥ diagonal G *ᵥ (B true)ᵀ *ᵥ diagonal G *ᵥ y) -/ apply q0

namespace Net
variable (R : Net)

theorem mid_big {A B : Bool → Frame} {b' Ω m k} {ω : I → ℝ} {c c' : Bool → Bool → ℝ} (hA : ∀ j, (A j).Copy ∧ (B j).Copy ∧ (A j).Twin (B j))
    (hB : (B true).Flat) (h : ∀ j k, ∃ b Q, Link (A j) (B k) (R.wrow j k 0) 0 b b' Q Ω (c j k) ∧ Link (A j) (B k) (R.wrow j k 1) 2 b b' Q Ω (c' j k))
    (hΩ : ∀ a, R.Ω a ≤ Ω (cl b' a)) (m0 : 0 ≤ m) (k0 : 0 < k) (hω : ∀ a : I, k * R.Ω a ≤ ω a)
    (hm : ∀ j, m * (c false j * c' false j) ^ 2 + (c true j * c' true j) ^ 2 ≤ cond j (k ^ 4) m) : ∃ ω', (∀ a, 1 ≤ ω a * ω' a) ∧ ∀ N y,
    wsum N (fun w => ∑ i, ((if w = [] then 0 else mps R.G' R.Xf' (R.smooth ω') (R.smooth ω') w) *ᵥ y) i ^ 2) ≤ 1 * ∑ i, y i ^ 2 := by
  refine ⟨k⁻¹ • fun a : I => (R.Ω a)⁻¹, fun a => by have := R.hΩ a; dsimp; grw [← hω]; apply le_of_eq; field_simp, fun N y => ?_⟩
  --> N : ℕ;  y : I × I → ℝ
  --> ⊢ (wsum N fun w => ∑ i, ((if w = [] then 0 else mps R.G' R.Xf' (R.smooth (k⁻¹ • fun a => (R.Ω ↑a)⁻¹)) (R.smooth (k⁻¹ • fun a => (R.Ω ↑a)⁻¹)) w) *ᵥ y) i ^ 2) ≤ 1 * ∑ i, y i ^ 2
  refine le_of_eq_of_le ?_ ((chain_two (N := N) (X := R.Xf') (B := fun j => R.wm j 1 ⊗ₖ R.wm j 0) (κ := fun j k => (c j k * c' j k) ^ 2)
    R.hG' one_kronecker_one (fun j => (B j).form_nn) m0 (fun j k y => ?_) (hm false) ((k⁻¹ * k⁻¹) • diagonal R.G' *ᵥ y)).trans ?_)
  --> ⊢ … = wsum N fun w => if w = [] then 0 else (B true).form (kroneckerMap (fun x1 x2 => x1 * x2) (R.wm true 1) (R.wm true 0) *ᵥ diagonal R.G' *ᵥ chain R.G' R.Xf' w *ᵥ diagonal R.G' *ᵥ (kroneckerMap (fun x1 x2 => x1 * x2) (R.wm true 1) (R.wm true 0))ᵀ *ᵥ diagonal R.G' *ᵥ (k⁻¹ * k⁻¹) • diagonal R.G' *ᵥ y)
  · congr! 2 with w; split_ifs; /-> w : List I;  h✝ : w = []  ⊢ ∑ x, (0 *ᵥ y) x ^ 2 = 0 -/ simp
    --> w : List I;  h✝ : ¬w = []  ⊢ ∑ x, (… *ᵥ y) x ^ 2 = …
    rw [hB.form]; congr! 2; refine congrFun ?_ _
    --> x✝ : I × I;  a✝ : x✝ ∈ Finset.univ  ⊢ … *ᵥ y = … *ᵥ …
    simp only [mps, smooth, diagonal_smul, smul_kronecker, Matrix.smul_mul, Matrix.mul_smul, transpose_smul, mulVec_smul, smul_mulVec, smul_smul,
      mulVec_mulVec, R.hG'.diag, mul_one, transpose_mul, diagonal_transpose, mul_assoc]; /-> ⊢ (k⁻¹ * k⁻¹) • (kroneckerMap (fun x1 x2 => x1 * x2) (diagonal fun a => (R.Ω ↑a)⁻¹) (mx R.A) * (diagonal R.G' * (chain R.G' R.Xf' w * (diagonal R.G' * (kroneckerMap (fun x1 x2 => x1 * x2) (diagonal fun a => (R.Ω ↑a)⁻¹) (mx R.A))ᵀ)))) *ᵥ y = (k⁻¹ * k⁻¹) • (… * (diagonal R.G' * (chain R.G' R.Xf' w * (diagonal R.G' * …)))) *ᵥ y -/ rfl
  swap
  --> ⊢ (m * (c false true * c' false true) ^ 2 + (c true true * c' true true) ^ 2) * (B true).form ((k⁻¹ * k⁻¹) • diagonal R.G' *ᵥ y) ≤ 1 * ∑ i, y i ^ 2
  · refine (mul_le_mul_of_nonneg_right (hm true) (Frame.form_nn ..)).trans_eq ?_
    --> ⊢ (bif true then k ^ 4 else m) * (B true).form ((k⁻¹ * k⁻¹) • diagonal R.G' *ᵥ y) = 1 * ∑ i, y i ^ 2
    rw [Frame.form_smul, hB.form]; simp [mulVec_diagonal, mul_pow, R.hG'.sq]; /-> ⊢ k ^ 4 * ((k ^ 2)⁻¹ * (k ^ 2)⁻¹ * ∑ x, y x ^ 2) = ∑ i, y i ^ 2 -/ field_simp
  --> k0 : 0 < k✝;  hω : ∀ (a : I), k✝ * R.Ω ↑a ≤ ω a
  --> hm : ∀ (j : Bool), m * (c false j * c' false j) ^ 2 + (c true j * c' true j) ^ 2 ≤ bif j then k✝ ^ 4 else m
  --> j k : Bool
  --> ⊢ ∑ a, (B j).form (kroneckerMap (fun x1 x2 => x1 * x2) (R.wm j 1) (R.wm j 0) *ᵥ R.Xf' a *ᵥ (kroneckerMap (fun x1 x2 => x1 * x2) (R.wm k 1) (R.wm k 0))ᵀ *ᵥ diagonal R.G' *ᵥ y) ≤ (c j k * c' j k) ^ 2 * (B k).form y
  obtain ⟨b, Q, h1, h2⟩ := h j k
  --> b : ℕ;  Q : T4;  h1 : Link (A j) (B k) (R.wrow j k 0) 0 b b' Q Ω (c j k)
  --> h2 : Link (A j) (B k) (R.wrow j k 1) 2 b b' Q Ω (c' j k)
  refine le_trans (Finset.sum_le_sum fun a _ => ?_) ((hA j).1.step (hA k).2.1 h1 h2 y)
  --> a : I;  x✝ : a ∈ Finset.univ
  --> ⊢ … ≤ Ω (cl b' ↑a) ^ 2 * (A j).form fun u => ∑ d, ∑ m, R.wrow j k 1 u.2 d.1 m a * R.wrow j k 0 u.1 d.2 0 m * y d
  have := (R.hΩ a).le
  --> this : 0 ≤ R.Ω ↑a
  refine le_of_eq_of_le ?_ (mul_le_mul_of_nonneg_right (pow_le_pow_left₀ this (hΩ a) 2) (Frame.form_nn ..))
  --> ⊢ … = R.Ω ↑a ^ 2 * …
  rw [(hA j).2.2.form, ← one_mul (Frame.form ..), ← R.hS.sq a, ← Frame.form_smul, ← Frame.form_smul]
  --> ⊢ (B j).form (R.S ↑a • … *ᵥ …) = (B j).form (R.Ω ↑a • fun a_1 => ∑ d, ∑ m, R.wrow j k 1 (a_1.2, a_1.1).2 d.1 m a * R.wrow j k 0 (a_1.2, a_1.1).1 d.2 0 m * y d)
  have e (A B : Mx) (X : Ten) (u d l r) : wt A B X u d l r = (A * flp X l r * Bᵀ) u d := by tn [wt, flp]
  simp only [mulVec_mulVec, ← mul_assoc, Xf', R.F'_eq, Matrix.mul_smul, Matrix.smul_mul, Matrix.mul_sum, Matrix.sum_mul, ← kroneckerMap_transpose, ← mul_kronecker_mul]
  --> ⊢ (B j).form (R.S ↑a • (R.Ω ↑a • ∑ x, R.S ↑x • (kroneckerMap (fun x1 x2 => x1 * x2) (R.wm j 1 * mx (R.W ↑a ↑x) * (R.wm k 1)ᵀ) (R.wm j 0 * mx (R.F ↑x) * (R.wm k 0)ᵀ) * diagonal R.G')) *ᵥ y) = (B j).form (R.Ω ↑a • fun a_1 => ∑ x, ∑ x_1, R.wrow j k 1 a_1.1 x.1 x_1 a * R.wrow j k 0 a_1.2 x.2 0 x_1 * y x)
  congr 1; ext u
  --> u : I × I
  --> ⊢ (R.S ↑a • (R.Ω ↑a • ∑ x, R.S ↑x • (kroneckerMap (fun x1 x2 => x1 * x2) (R.wm j 1 * mx (R.W ↑a ↑x) * (R.wm k 1)ᵀ) (R.wm j 0 * mx (R.F ↑x) * (R.wm k 0)ᵀ) * diagonal R.G')) *ᵥ y) u = (R.Ω ↑a • fun a_1 => ∑ x, ∑ x_1, R.wrow j k 1 a_1.1 x.1 x_1 a * R.wrow j k 0 a_1.2 x.2 0 x_1 * y x) u
  have e1 (m : I) : flp (tx (R.low false false 1 1)) m a = mx (R.W a m) := ext fun _ _ => (R.W2 ..).trans (R.W1 ..)
  have e2 (m : I) : flp (tx (R.low false false 1 0)) 0 m = mx (R.F m) := ext fun _ _ => one_mul _
  simp only [mulVec, dotProduct, Matrix.smul_apply, Matrix.sum_apply, mul_diagonal, kroneckerMap_apply, wrow, sgn, of_apply, e, e1, e2,
    Pi.smul_apply, smul_eq_mul, Finset.mul_sum, Finset.sum_mul]
  --> ⊢ ∑ x, ∑ i, R.S ↑a * (R.Ω ↑a * (R.S ↑i * ((R.wm j 1 * mx (R.W ↑a ↑i) * (R.wm k 1)ᵀ) u.1 x.1 * (R.wm j 0 * mx (R.F ↑i) * (R.wm k 0)ᵀ) u.2 x.2 * R.G' x)) * y x) = ∑ x, ∑ i, R.Ω ↑a * ((R.wm j 1 * mx (R.W ↑a ↑i) * (R.wm k 1)ᵀ) u.1 x.1 * R.sg 1 ↑x.1 * R.sg 1 ↑a * ((R.wm j 0 * mx (R.F ↑i) * (R.wm k 0)ᵀ) u.2 x.2 * R.sg 0 ↑x.2 * R.sg 1 ↑i) * y x)
  sperm 0 1; simp [sg, G']; /-> x✝² : x✝³ ∈ Finset.univ;  x✝ : x✝¹ ∈ Finset.univ  ⊢ R.S ↑a * (R.Ω ↑a * (R.S ↑x✝¹ * ((R.wm j 1 * mx (R.W ↑a ↑x✝¹) * (R.wm k 1)ᵀ) u.1 x✝³.1 * (R.wm j 0 * mx (R.F ↑x✝¹) * (R.wm k 0)ᵀ) u.2 x✝³.2 * (R.S ↑x✝³.1 * R.J ↑x✝³.2))) * y x✝³) = R.Ω ↑a * ((R.wm j 1 * mx (R.W ↑a ↑x✝¹) * (R.wm k 1)ᵀ) u.1 x✝³.1 * R.S ↑x✝³.1 * R.S ↑a * ((R.wm j 0 * mx (R.F ↑x✝¹) * (R.wm k 0)ᵀ) u.2 x✝³.2 * R.J ↑x✝³.2 * R.S ↑x✝¹) * y x✝³) -/ ring

theorem mid_small {wo : I × I → ℝ} {wi : I → ℝ} {m K} (h : ∀ x, ∑ i, (wo i * (stack (fun a => mx (R.F a)) *ᵥ (wi * x)) i) ^ 2 ≤ ∑ i, x i ^ 2)
    (m0 : 0 ≤ m) (hw : ∀ a i, 0 < wi i ∧ 1 + m / wi i ^ 2 ≤ K ^ 2 ∧ (1 + m / wi i ^ 2) * R.Ω (a : I) ^ 2 ≤ m * wo (a, i) ^ 2) (N y) :
    wsum N (fun w => ∑ i, (chain (fun i : I => R.J i) R.Xf w *ᵥ y) i ^ 2) ≤ K ^ 2 * ∑ i, y i ^ 2 := by
  refine (chain_le (o := fun y => ∑ i, y i ^ 2) (q := fun y => ∑ i, (1 + m / wi i ^ 2) * y i ^ 2) (fun _ => by positivity) (fun y => ?_) y).trans ?_
  --> ⊢ ∑ a, ∑ i, (1 + m / wi i ^ 2) * ((diagonal fun i => R.J ↑i) *ᵥ R.Xf a *ᵥ y) i ^ 2 + ∑ i, y i ^ 2 ≤ ∑ i, (1 + m / wi i ^ 2) * y i ^ 2
  all_goals simp only [mulVec_diagonal, mul_pow, R.hJ.sq, one_mul]
  swap; rw [Finset.mul_sum]; gcongr; /-> x : I;  a✝ : x ∈ Finset.univ  ⊢ 1 + m / wi x ^ 2 ≤ K ^ 2 -/ exact (hw 0 _).2.1
  --> ⊢ ∑ x, ∑ x_1, (1 + m / wi x_1 ^ 2) * (R.Xf x *ᵥ y) x_1 ^ 2 + ∑ i, y i ^ 2 ≤ ∑ i, (1 + m / wi i ^ 2) * y i ^ 2
  have := mul_le_mul_of_nonneg_left (h (y / wi)) m0
  --> this : m * ∑ i, (wo i * ((stack fun a => mx (R.F ↑a)) *ᵥ (wi * (y / wi))) i) ^ 2 ≤ m * ∑ i, (y / wi) i ^ 2
  rw [show wi * (y / wi) = y from funext fun i => mul_div_cancel₀ _ (hw 0 i).1.ne'] at this
  --> this : m * ∑ i, (wo i * ((stack fun a => mx (R.F ↑a)) *ᵥ y) i) ^ 2 ≤ m * ∑ i, (y / wi) i ^ 2
  refine (add_le_add_left (le_trans ?_ this) _).trans_eq ?_ <;> simp only [Finset.mul_sum, ← Finset.sum_add_distrib, Fintype.sum_prod_type]
  --> ⊢ … ≤ ∑ x, ∑ i, m * (wo (x, i) * ((stack fun a => mx (R.F ↑a)) *ᵥ y) (x, i)) ^ 2
  · gcongr ∑ a, ∑ i, ?_ with a _ i; grw [mul_pow, ← mul_assoc, ← (hw a i).2.2, mul_assoc, ← mul_pow, Xf, smul_mulVec]; /-> a : I;  a✝¹ : a ∈ Finset.univ;  i : I;  a✝ : i ∈ Finset.univ  ⊢ (1 + m / wi i ^ 2) * (R.Ω ↑a • mx (R.F ↑a) *ᵥ y) i ^ 2 ≤ (1 + m / wi i ^ 2) * (R.Ω ↑a * ((stack fun a => mx (R.F ↑a)) *ᵥ y) (a, i)) ^ 2 -/ rfl
  --> ⊢ ∑ x, (m * (y / wi) x ^ 2 + y x ^ 2) = ∑ i, (1 + m / wi i ^ 2) * y i ^ 2
  · sperm 0; simp; /-> x✝¹ : I;  x✝ : x✝¹ ∈ Finset.univ  ⊢ m * (y x✝¹ / wi x✝¹) ^ 2 + y x✝¹ ^ 2 = (1 + m / wi x✝¹ ^ 2) * y x✝¹ ^ 2 -/ ring

end Net
end Mem

end
end

section -- Z.Rows





/-! The frames, and the norms of the eighteen rows. -/
noncomputable section
namespace Mem
open Numerics
variable [hF : Fact Facts] {i q : ℕ}

lemma cuts : cV ≤ 63 ∧ cH ≤ 63 := ⟨by sz, hF.out.gates.1⟩
lemma fcut_le (f p) : fcut f p ≤ 63 := by have := cuts; unfold fcut; /-> this : cV ≤ 63 ∧ cH ≤ 63  ⊢ (if f = 2 then 0 else if f < 10 then if p = 1 then cV else if f % 3 = 0 then cH else 1 else if f < 12 then if p = 0 then cH else cV else if p = 0 then cV else cH) ≤ 63 -/ split_ifs <;> omega
lemma bondcut_le (i e) : bondcut i e ≤ 63 := by have := cuts; unfold bondcut; /-> this : cV ≤ 63 ∧ cH ≤ 63  ⊢ (if e = 1 then if rowP i = 1 then cV else if rowV i = 1 then 0 else cH else if e = 2 ∧ 14 ≤ i then cV else 0) ≤ 63 -/ split_ifs <;> omega
lemma dms_le (h : i ≤ 63) : dms i ≤ 65 := by unfold dms; /-> ⊢ (if i = 0 then 1 else i + 2) ≤ 65 -/ split_ifs <;> omega

def Fr0 (f : ℕ) : Frame := ⟨fmem f, fcut f, fnum f, fU f, by have := dms_le (fcut_le f 0); unfold fmem; split_ifs <;> sz, fun p => by
  --> ⊢ fnum f p ≤ MM
  have := dms_le (fcut_le f p); have := Nat.mul_le_mul (dms_le cuts.1) (dms_le cuts.2); unfold fnum; /-> this✝ : dms (fcut f p) ≤ 65;  this : dms cV * dms cH ≤ 65 * 65  ⊢ (if f < 2 then min (fnw f p) 9999 else if f < 10 then dms (fcut f p) else if p = 0 then 1 else dms cV * dms cH) ≤ MM -/ split_ifs <;> sz⟩
def Fr (f : ℕ) : Frame := (Fr0 (fbase f)).sc (fscale f)
def rowQ (i : ℕ) : T4 := fun k j s l =>
  ent3 (qid i 1) ((Fr (fout i)).m * dim (bondcut i 1) * (Fr (finp i)).m) k ((j * dim (bondcut i 1) + s) * (Fr (finp i)).m + l)

lemma Fr_eq (f) (h : f < 5 ∨ 10 ≤ f := by omega) : Fr f = Fr0 f := by simp [Fr, fbase, fscale, h, Frame.sc]

lemma isQ_border (hi : i < 18) (e) (he : e < 3 ∧ e ≠ 1 := by decide) : IsQ (qid i e) 1 (dms (bondcut i e)) 1 (dQ (border i e)) := by
  have H := (hF.out.borders i hi e he.1).resolve_left he.2
  --> H : ∀ j < 3, ∀ r < dms (bondcut i e), ∀ c < dms (bondcut i e), ent (qid i e + j) 0 r c = if r = c then if j = 0 then border i e r else 1 else 0
  simp +contextual (disch := inr!) only [IsQ, ent3, one_mul, mul_one, Nat.lt_one_iff, zero_mul, zero_add, add_zero (M := ℕ) (a := _), H 1 (by decide), H 2 (by decide),
    show ∀ r < _, ∀ c < _, ent (qid i e) 0 r c = _ from H 0 (by decide)]
  --> ⊢ ∀ k < dms (bondcut i e), ∀ (j : ℕ), j = 0 → ∀ s < dms (bondcut i e), ∀ (i_1 : ℕ), i_1 = 0 → dQ (border i e) k 0 s 0 = ∑ x ∈ Finset.range (dms (bondcut i e)), ∑ x_1 ∈ Finset.range (dms (bondcut i e)), ((if k = x then if 2 = 0 then border i e x else 1 else 0) * if x = x_1 then if 1 = 0 then border i e x_1 else 1 else 0) * if x_1 = s then if True then border i e s else 1 else 0
  simp +contextual [dQ]

lemma gate_fact (hi : i < 18) (hq : q < 3) (h : ¬(14 ≤ i ∧ q = 1)) : 0 ≤ gc i q ∧ gate i q = 1 := by
  simpa only [grid_div hq, grid_mod hq, h, false_or] using hF.out.gates.2 _ (grid_lt hi hq)

lemma link (i q) (hi : i < 18 := by omega) (hq : q < 3 := by omega) (h : ¬(14 ≤ i ∧ q = 1) := by omega) :
    Link (Fr (fout i)) (Fr (finp i)) (rowT (rowV i) (rowW i) (rowP i) (if i < 14 then q else q / 2)) q (bondcut i 1) (bondcut i 2) (rowQ i) (border i 2) (gc i q) := by
  replace h : gate i q = 1 := (gate_fact hi hq h).2
  delta gate at h; extract_lets -merge g A B mo mp mi mj no ni cu cd cl cr U D L R n p z t s a b at h
  --> g A B mo mp mi mj no ni cu cd cl cr U D L R n p z t s a b : ℕ
  obtain ⟨f1, f2, ho, hin, H⟩ := of_one h
  --> f1 : fits t s a cu cr = 1;  f2 : fits t (1 - s) b cd cl = 1
  --> ho : ∀ k < U * R, 1 ≤ ent (sm (g * 4) 0) 0 k (L * D + 1 + k) * bwt t s (either a (k / R) (k % R)) (either a (k % R) (k / R))
  --> hin : ∀ k < L * D, 1 ≤ gei g k * bwt t (1 - s) (either b (k % D) (k / D)) (either b (k / D) (k % D))
  have k : (rowV i < 3 ∧ p < 3 ∧ rowW i < 4 ∧ (rowW i = 0 ∨ rowV i = 0 ∧ p = 1)) ∧ z < 3 ∧ t < 10 ∧ s < 2 := by
    unfold t s z p; clear * - hi hq; revert hq; revert q; revert i; /-> ⊢ ∀ i < 18, ∀ q < 3, (rowV i < 3 ∧ rowP i < 3 ∧ rowW i < 4 ∧ (rowW i = 0 ∨ rowV i = 0 ∧ rowP i = 1)) ∧ (if i < 14 then q else q / 2) < 3 ∧ bid (rowV i) (rowW i) (rowP i) (if i < 14 then q else q / 2) < 10 ∧ btr (rowW i) (rowP i) (if i < 14 then q else q / 2) < 2 -/ decide +kernel
  have S (p) : Sgn (sgP p) := fun a => by unfold sgP; split_ifs; /-> f1 : fits t s a✝ cu cr = 1;  ho : ∀ k < U * R, 1 ≤ … * bwt t s (either a✝ (k / R) (k % R)) (either a✝ (k % R) (k / R));  k : (rowV i < 3 ∧ p✝ < 3 ∧ rowW i < 4 ∧ (rowW i = 0 ∨ rowV i = 0 ∧ p✝ = 1)) ∧ z < 3 ∧ t < 10 ∧ s < 2;  h✝ : p = 1  ⊢ sgS a * sgS a = 1 -/ exacts [net.hS a, net.hJ a]
  rw [rowT_eq k.1 k.2.1]
  --> ⊢ Link (Fr (fout i)) (Fr (finp i)) (sgn (sgP z) (sgP p) (tx fun u d l r => (fun s a b c e => BX (bid (rowV i) (rowW i) p z) (either s a c) (either s b e) (either s c a) (either s e b)) (btr (rowW i) p z) (either (2 - (p + z)) u r) (either (2 - (p + z)) r u) (either (p + z - 2) d l) (either (p + z - 2) l d))) q (bondcut i 1) (bondcut i 2) (rowQ i) (border i 2) (gc i q)
  refine ⟨_, (box_of k.2.2.1 k.2.2.2 f1 f2).sw.tr.sw.tr.unc (eo := fun u r => ent (sm (g * 4) 0) 0 (u * R + r) (L * D + 1 + (u * R + r)))
    (ei := fun d l => gei g (l * D + d)) (S _) (S _) ?_ (fun u r hu (hr : r < R) => ?_) fun d l (hd : d < D) hl => ?_, ?_,
    gate_of (a := fpow (fout i)) (b := fpow (finp i)) ?_ ?_ (by exact ⟨rfl, rfl, rfl, rfl⟩) rfl (fun _ _ => rfl) (fun _ _ => rfl) H⟩
  --> ⊢ cu + cd + cl + cr + 2 ≤ MM
  · unfold cu cd cl cr; grw [fcut_le, fcut_le, bondcut_le, bondcut_le]; /-> ⊢ 63 + 63 + 63 + 63 + 2 ≤ MM -/ linarith [MM_ge]
  --> u r : ℕ;  hu : u < dim cu;  hr : r < R
  --> ⊢ 1 ≤ ent (sm (g * 4) 0) 0 (u * R + r) (L * D + 1 + (u * R + r)) * bwt t s (either a u r) (either a r u)
  · simpa only [grid_div hr, grid_mod hr] using ho _ (grid_lt hu hr)
  --> d l : ℕ;  hd : d < D;  hl : l < dim cl
  --> ⊢ 1 ≤ gei g (l * D + d) * bwt t (1 - s) (either b d l) (either b l d)
  · simpa only [grid_div hd, grid_mod hd] using hin _ (grid_lt hl hd)
  all_goals clear h H ho hin f1 f2 k; obtain rfl | rfl | rfl : q = 0 ∨ q = 1 ∨ q = 2 := by omega
  --> hq : 0 < 3  ⊢ (long)
  iterate 3 exact ⟨rfl, rfl, rfl, rfl⟩
  --> hq : 0 < 3
  --> ⊢ IsQ (qid i (min 0 1)) (lft 0 (Fr (fout i)).m) L (lft 0 (Fr (finp i)).m) (if 0 = 0 then dQ fun x => 1 else rowQ i)
  exact isQ_border hi 0
  --> hq : 1 < 3
  --> ⊢ IsQ (qid i (min 1 1)) (lft 1 (Fr (fout i)).m) L (lft 1 (Fr (finp i)).m) (if 1 = 0 then dQ fun x => 1 else rowQ i)
  iterate 4 exact fun _ _ _ _ _ _ _ _ => rfl
  --> hq : 2 < 3
  --> ⊢ IsQ (qid i (max 2 1)) (rgt 2 (Fr (fout i)).m) R (rgt 2 (Fr (finp i)).m) (if 2 = 2 then dQ (border i 2) else rowQ i)
  exact isQ_border hi 2

def doms : net.Doms (prm 0) kap where
  Fr := Fr
  s i := prm (i + 1)
  hg := hF.out.scalars.2.2.2.1
  hs := hF.out.scalars.2.2.2.2.1
  hκ _ := rfl
  ok i h := Fr_eq i ▸ fun _ _ _ _ _ e => (if_pos h).trans (if_pos e)
  id i h := by rw [Fr_eq _]; /-> ⊢ (Fr0 (i + 2)).IsId -/ interval_cases i <;> exact ⟨rfl, fun _ _ => ⟨rfl, rfl⟩⟩
  sc i h := by rw [Fr_eq i]; /-> ⊢ (Fr0 i).sc (prm 0) = Fr (i + 5) -/ interval_cases i <;> rfl
  sc' i h := by rw [Fr_eq 0]; /-> ⊢ (Fr0 0).sc (prm (i + 1)) = Fr (i + 7) -/ interval_cases i <;> rfl
  dom n := fun ⟨i, h⟩ => by
    --> ⊢ Dom (Fr (frameOut ↑⟨i, h⟩)) (Fr (frameIn ↑⟨i, h⟩)) (mpo (net.rowOf ↑⟨i, h⟩) n) (kap n ↑⟨i, h⟩)
    have e : frameOut i = fout i ∧ frameIn i = finp i := by revert i; /-> ⊢ ∀ i < 14, frameOut i = fout i ∧ frameIn i = finp i -/ decide +kernel
    have r : net.rowOf i = rowT (rowV i) (rowW i) (rowP i) := by
      have z (v p) : net.ten (v == 1) (v == 2) p = rowT v 0 p := by ext1; erw [rowT, wt_one]; /-> ⊢ net.ten (v == 1) (v == 2) p x✝ = sgn (net.sg x✝) (net.sg p) (tx (net.low (v == 1) (v == 2) p x✝)) -/ rfl
      interval_cases i <;> first | rfl | (conv_rhs => arg 2; change 0); rw [← z]; rfl
    have m : Mirror (net.rowOf i) := by unfold Net.rowOf; split <;> simp only [net.ten_mirror, net.wrow_mirror]
    simp only [kap, if_pos h, e]
    --> ⊢ Dom (Fr (fout i)) (Fr (finp i)) (mpo (net.rowOf i) n) (gc i 0 * gc i 1 ^ n * gc i 2)
    refine dom (b := bondcut i 1) (Q := rowQ i) (c := fun q => gc i (q % 3)) m (fun q => (gate_fact (by omega) (by omega) (by omega)).1) (fun q hq => ?_) n
    --> hq : q < 3  ⊢ (long)
    have := link i q
    --> this : Link (Fr (fout i)) (Fr (finp i)) (rowT (rowV i) (rowW i) (rowP i) (if i < 14 then q else q / 2)) q (bondcut i 1) (bondcut i 2) (rowQ i) (border i 2) (gc i q)
    --> ⊢ (long)
    rw [if_pos h, show bondcut i 2 = 0 by simp [bondcut, h.not_ge], show border i 2 = fun _ => 1 by ext; simp [border, h.not_ge]] at this
    --> this : Link (Fr (fout i)) (Fr (finp i)) (rowT (rowV i) (rowW i) (rowP i) q) q (bondcut i 1) 0 (rowQ i) (fun x => 1) (gc i q)
    --> ⊢ (long)
    rwa [r, Nat.mod_eq_of_lt hq]

lemma weighted_ok (a i) : let x := wI 4 i; let y := wO 5 a i; let z := wz a i
    0 < x ∧ x ^ 2 + prm 5 ≤ (prm 6 * x) ^ 2 ∧ x ^ 2 + prm 5 ≤ prm 5 * (wO 4 a i * x * wL 0 a) ^ 2 ∧ wI 5 i = 1 ∧
    0 < y ∧ y ^ 2 + z ^ 2 ≤ (y * z * wL 0 a) ^ 2 ∧ |z| ≤ prm 7 ∧ (cl (2 * nV) a < 2 * nV ∨ |z| ≤ prm 8) ∧
    (0 < cl nB i ∨ |wL 1 a| ≤ prm 9 ∧ prm 10 ≤ wL 1 a * wL 0 a ∧ 1 ≤ omB (cls cV a) * wL 0 a) := by
  have m (n a) : min (cl n a) n = min a n := by unfold cl; /-> ⊢ min (if a < n then a else if n = 0 then 0 else n + (a + n) % 2) n = min a n -/ split_ifs <;> omega
  simpa only [wz, wI, wO, wZ, wL, tier, m, cls_cl le_rfl, cls_cl (show cV ≤ 2 * nV by sz)] using of_one (hF.out.zipper _ (cl_lt' a) _ (cl_lt' i))

lemma letter_ok (a) : |wL 1 a| ≤ prm 9 ∧ prm 10 ≤ wL 1 a * wL 0 a ∧ 1 ≤ omB (cl cV a) * wL 0 a :=
  (weighted_ok a 0).2.2.2.2.2.2.2.2.resolve_left (by simp [cl, show 0 < nB by sz])

lemma mid_ok : net.Mid (fun a => wL 1 a.val) (prm 6) := by
  obtain ⟨m0, k0, m1, -, -, hm⟩ := hF.out.scalars
  --> m0 : 0 ≤ prm 5;  k0 : 0 < prm 10;  m1 : 0 ≤ prm 11
  --> hm : ∀ j < 2, prm 11 * (gc (14 + j) 0 * gc (14 + j) 2) ^ 2 + (gc (16 + j) 0 * gc (16 + j) 2) ^ 2 ≤ if j = 0 then prm 11 else prm 10 ^ 4
  have p (a) := (weights a).1
  --> p : ∀ (a : ℕ), 0 < wL 0 a
  constructor
  --> ⊢ ∃ ω', (∀ (a : I), 1 ≤ wL 1 ↑a * ω' a) ∧ ∀ (N : ℕ) (y : I × I → ℝ), (wsum N fun w => ∑ i, (if w = [] then 0 else mps net.G' net.Xf' (net.smooth ω') (net.smooth ω') w).mulVec y i ^ 2) ≤ 1 * ∑ i, y i ^ 2
  · refine net.mid_big (A := fun j => Fr0 (10 + j.toNat)) (B := fun j => Fr0 (12 + j.toNat)) (b' := cV) (Ω := omB)
      (c := fun j k => gc (14 + 2 * j.toNat + k.toNat) 0) (c' := fun j k => gc (14 + 2 * j.toNat + k.toNat) 2) ?_
      ⟨rfl, fun _ _ _ => (Nat.cast_ite ..).trans (if_congr .rfl Nat.cast_one Nat.cast_zero)⟩ (fun j k => ?_)
      (fun a => (inv_le_iff_one_le_mul₀ (p a)).2 (letter_ok a).2.2) m1 k0 (fun a => (mul_inv_le_iff₀ (p a)).2 (letter_ok a).2.1) (Bool.rec (hm 0 two_pos) (hm 1 one_lt_two))
    --> ⊢ ∀ (j : Bool), (Fr0 (10 + j.toNat)).Copy ∧ (Fr0 (12 + j.toNat)).Copy ∧ (Fr0 (10 + j.toNat)).Twin (Fr0 (12 + j.toNat))
    · rintro (_ | _) <;> exact ⟨⟨rfl, rfl, fun _ _ => rfl⟩, ⟨rfl, rfl, fun _ _ => rfl⟩, rfl, rfl, rfl, fun _ _ _ => rfl⟩
    --> j k : Bool
    --> ⊢ ∃ b Q, Link (Fr0 (10 + j.toNat)) (Fr0 (12 + k.toNat)) (net.wrow j k 0) 0 b cV Q omB (gc (14 + 2 * j.toNat + k.toNat) 0) ∧ Link (Fr0 (10 + j.toNat)) (Fr0 (12 + k.toNat)) (net.wrow j k 1) 2 b cV Q omB (gc (14 + 2 * j.toNat + k.toNat) 2)
    have := j.toNat_lt; have := k.toNat_lt
    --> this✝ : j.toNat < 2;  this : k.toNat < 2
    have a := link (14 + 2 * j.toNat + k.toNat) 0; have b := link (14 + 2 * j.toNat + k.toNat) 2
    rw [← Fr_eq _, ← Fr_eq _]; /-> ⊢ ∃ b Q, Link (Fr (10 + j.toNat)) (Fr (12 + k.toNat)) (net.wrow j k 0) 0 b cV Q omB (gc (14 + 2 * j.toNat + k.toNat) 0) ∧ Link (Fr (10 + j.toNat)) (Fr (12 + k.toNat)) (net.wrow j k 1) 2 b cV Q omB (gc (14 + 2 * j.toNat + k.toNat) 2) -/ cases j <;> cases k <;> exact ⟨_, _, a, b⟩
  --> ⊢ ∀ (N : ℕ) (y : I → ℝ), (wsum N fun w => ∑ i, (chain (fun i => net.J ↑i) net.Xf w).mulVec y i ^ 2) ≤ prm 6 ^ 2 * ∑ i, y i ^ 2
  refine net.mid_small (wo := fun u => wO 4 u.1 u.2) (wi := (wI 4 ·)) (fun x => (opD_le (t := 4) (by decide) x).trans_eq' ?_) m0 fun a i => ?_
  --> x : I → ℝ
  --> ⊢ ∑ i, (opD 4).mulVec x i ^ 2 + (if 4 = 5 then 1 else 0) * ∑ i, Matrix.mulVec (mt 22) x i ^ 2 = ∑ i, (wO 4 ↑i.1 ↑i.2 * (stack fun a => mx (net.F ↑a)).mulVec ((fun x => wI 4 ↑x) * x) i) ^ 2
  · rw [if_neg (by decide), zero_mul, add_zero]; sperm 0; refine congrArg (fun x : ℝ => x ^ 2) ?_; simp only [Matrix.mulVec, dotProduct, Finset.mul_sum]; sperm 0
    --> x✝³ : I × I;  x✝² : x✝³ ∈ Finset.univ;  x✝¹ : I;  x✝ : x✝¹ ∈ Finset.univ
    --> ⊢ opD 4 x✝³ x✝¹ * x x✝¹ = wO 4 ↑x✝³.1 ↑x✝³.2 * (stack (fun a => mx (net.F ↑a)) x✝³ x✝¹ * ((fun x => wI 4 ↑x) * x) x✝¹)
    simp [opD_eq, outM, innM, mt_low, xF, stack]; /-> ⊢ wO 4 ↑x✝³.1 ↑x✝³.2 * mx (tF ↑x✝³.1) x✝³.2 x✝¹ * wI 4 ↑x✝¹ * x x✝¹ = wO 4 ↑x✝³.1 ↑x✝³.2 * (mx (tF ↑x✝³.1) x✝³.2 x✝¹ * (wI 4 ↑x✝¹ * x x✝¹)) -/ ring
  --> a i : I
  --> ⊢ 0 < wI 4 ↑i ∧ 1 + prm 5 / wI 4 ↑i ^ 2 ≤ prm 6 ^ 2 ∧ (1 + prm 5 / wI 4 ↑i ^ 2) * net.Ω ↑a ^ 2 ≤ prm 5 * wO 4 ↑(a, i).1 ↑(a, i).2 ^ 2
  obtain ⟨x0, h, k, -⟩ := weighted_ok a i
  --> x0 : 0 < wI 4 ↑i;  h : wI 4 ↑i ^ 2 + prm 5 ≤ (prm 6 * wI 4 ↑i) ^ 2
  --> k : wI 4 ↑i ^ 2 + prm 5 ≤ prm 5 * (wO 4 ↑a ↑i * wI 4 ↑i * wL 0 ↑a) ^ 2
  have := p a
  --> this : 0 < wL 0 ↑a
  refine ⟨x0, ?_, ?_⟩ <;> (try rw [net_Ω]) <;> field_simp <;> linarith

end Mem

end
end

section -- D.Quad




/-! The two quadrature rules, from Taylor polynomials expanded again on a grid. -/
noncomputable section
namespace Mem
open Real Numerics
open Finset (range mem_range)
open scoped Nat

def Tay (x f : ℝ) (c : ℕ → ℝ) (B : ℝ) : Prop := |f - ∑ k ∈ range 100, c k * (x ^ 2) ^ k| ≤ B * 1e-45

variable {x f g a B B' : ℝ} {c d : ℕ → ℝ}

lemma tay_even {z : ℂ} (hz : ‖z‖ ≤ 44) (hx : |x| ≤ 1) (ha : a = z ^ 2) (hf : f = (z * x).cosh) :
    Tay x f (fun k => a ^ k / (2 * k)!) 1 := by
  have b (z : ℂ) (hz : ‖z‖ ≤ 44) : ‖z.exp - ∑ m ∈ range (2 * 100), z ^ m / m.factorial‖ ≤ 1e-45 :=
    (Complex.exp_bound' (by grw [hz]; norm_num)).trans (by grw [hz]; /-> hz✝ : ‖z✝‖ ≤ 44;  ha : ↑a = z✝ ^ 2;  hf : ↑f = Complex.cosh (z✝ * ↑x)  ⊢ 44 ^ (2 * 100) / ↑(2 * 100)! * 2 ≤ 1e-45 -/ norm_num [Nat.factorial])
  have e (z : ℂ) (n) : ∑ k ∈ range n, z ^ (2 * k) / (2 * k)! =
      (∑ m ∈ range (2 * n), z ^ m / m ! + ∑ m ∈ range (2 * n), (-z) ^ m / m !) / 2 := by
    induction n with
    --> ⊢ ∑ k ∈ range 0, z ^ (2 * k) / ↑(2 * k)! = (∑ m ∈ range (2 * 0), z ^ m / ↑m ! + ∑ m ∈ range (2 * 0), (-z) ^ m / ↑m !) / 2
    | zero => simp
    --> ih : ∑ k ∈ range n, z ^ (2 * k) / ↑(2 * k)! = (∑ m ∈ range (2 * n), z ^ m / ↑m ! + ∑ m ∈ range (2 * n), (-z) ^ m / ↑m !) / 2
    --> ⊢ ∑ k ∈ range (n + 1), z ^ (2 * k) / ↑(2 * k)! = (∑ m ∈ range (2 * (n + 1)), z ^ m / ↑m ! + ∑ m ∈ range (2 * (n + 1)), (-z) ^ m / ↑m !) / 2
    | succ n ih => simp [Finset.sum_range_succ, mul_add, ih, pow_succ]; /-> ⊢ (∑ m ∈ range (2 * n), z ^ m / ↑m ! + ∑ m ∈ range (2 * n), (-z) ^ m / ↑m !) / 2 + z ^ (2 * n) / ↑(2 * n)! = (∑ m ∈ range (2 * n), z ^ m / ↑m ! + z ^ (2 * n) / ↑(2 * n)! + z ^ (2 * n) * z / ↑(2 * n + 1)! + (∑ m ∈ range (2 * n), (-z) ^ m / ↑m ! + z ^ (2 * n) / ↑(2 * n)! + -(z ^ (2 * n) * z) / ↑(2 * n + 1)!)) / 2 -/ ring
  replace hz : ‖z * x‖ ≤ 44 := by grw [norm_mul, hz, Complex.norm_real, norm_eq_abs, hx, mul_one]
  have := norm_add_le_of_le (b _ hz) (b _ ((norm_neg _).trans_le hz))
  --> this : ‖Complex.exp (z * ↑x) - ∑ m ∈ range (2 * 100), (z * ↑x) ^ m / ↑m ! + (Complex.exp (-(z * ↑x)) - ∑ m ∈ range (2 * 100), (-(z * ↑x)) ^ m / ↑m !)‖ ≤ 1e-45 + 1e-45
  rw [Tay, ← norm_eq_abs, ← Complex.norm_real]
  --> ⊢ ‖↑(f - ∑ k ∈ range 100, a ^ k / ↑(2 * k)! * (x ^ 2) ^ k)‖ ≤ 1 * 1e-45
  push_cast [ha, hf, div_mul_eq_mul_div, ← mul_pow, ← pow_mul, e, Complex.cosh, ← sub_div, norm_div, add_sub_add_comm]
  --> ⊢ ‖Complex.exp (z * ↑x) - ∑ m ∈ range 200, (z * ↑x) ^ m / ↑m ! + (Complex.exp (-(z * ↑x)) - ∑ m ∈ range 200, (-(z * ↑x)) ^ m / ↑m !)‖ / ‖2‖ ≤ 1 * 1e-45
  rw [Complex.norm_ofNat]; /-> ⊢ … / 2 ≤ 1 * 1e-45 -/ linarith

lemma tay_cosh (ha : |a| ≤ 1) (hx : |x| ≤ 1) : Tay x (cosh (44 * a * x)) (fun k => ((44 * a) ^ 2) ^ k / (2 * k)!) 1 :=
  tay_even (z := 44 * a) (by simpa) hx (by simp) (by simp)
lemma tay_cos (ha : |a| ≤ 11) (hx : |x| ≤ 1) : Tay x (cos (4 * a * x)) (fun k => (-(4 * a) ^ 2) ^ k / (2 * k)!) 1 :=
  tay_even (z := 4 * a * .I) (by simp; linarith) hx (by simp [mul_pow]) (by simp [mul_right_comm _ Complex.I, Complex.cosh_mul_I])
lemma tay_exp (hx : |x| ≤ 1) : Tay x (exp (-8 * x ^ 2)) (fun k => (-8) ^ k / k !) 1 := by
  have hz : ‖(-8 * x ^ 2 : ℂ)‖ ≤ 8 := by simpa
  rw [Tay, ← norm_eq_abs, ← Complex.norm_real]
  --> ⊢ ‖↑(rexp (-8 * x ^ 2) - ∑ k ∈ range 100, (-8) ^ k / ↑k ! * (x ^ 2) ^ k)‖ ≤ 1 * 1e-45
  push_cast [div_mul_eq_mul_div, ← mul_pow]
  --> ⊢ ‖Complex.exp (-8 * ↑x ^ 2) - ∑ x_1 ∈ range 100, (-8 * ↑x ^ 2) ^ x_1 / ↑x_1 !‖ ≤ 1 * 1e-45
  exact (Complex.exp_bound' (by grw [hz]; norm_num)).trans (by grw [hz]; /-> ⊢ 8 ^ 100 / ↑100! * 2 ≤ 1 * 1e-45 -/ norm_num [Nat.factorial])

lemma Tay.sub (h : Tay x f c B) (k : Tay x g d B') : Tay x (f - g) (fun k => c k - d k) (B + B') := by
  simp only [Tay, sub_mul, Finset.sum_sub_distrib, abs_le] at *; constructor <;> linarith
lemma Tay.sum {n} {c : ℕ → ℕ → ℝ} (w : ℕ → ℝ) (hw : ∀ q, 0 ≤ w q) (h : ∀ q < n, Tay x (d q) (c q) 1) :
    Tay x (∑ q ∈ range n, w q * d q) (fun k => ∑ q ∈ range n, w q * c q k) (∑ q ∈ range n, w q) := by
  simp only [Tay, Finset.sum_mul, mul_assoc] at *
  --> h : ∀ q < n, |d q - ∑ k ∈ range 100, c q k * (x ^ 2) ^ k| ≤ 1 * 1e-45
  --> ⊢ |∑ q ∈ range n, w q * d q - ∑ x_1 ∈ range 100, ∑ x_2 ∈ range n, w x_2 * (c x_2 x_1 * (x ^ 2) ^ x_1)| ≤ ∑ i ∈ range n, w i * 1e-45
  grw [Finset.sum_comm, ← Finset.sum_sub_distrib, Finset.abs_sum_le_sum_abs]; gcongr with q hq
  --> q : ℕ;  hq : q ∈ range n
  --> ⊢ |w q * d q - ∑ x_1 ∈ range 100, w q * (c q x_1 * (x ^ 2) ^ x_1)| ≤ w q * 1e-45
  have := hw q
  --> this : 0 ≤ w q
  grw [← Finset.mul_sum, ← mul_sub, abs_mul, h q (mem_range.1 hq), abs_of_nonneg this, one_mul]

lemma tay_int (hx : |x| ≤ 1) :
    Tay x (∫ t in (-1)..1, exp (-10 * t ^ 2 + 44 * x * t)) (fun k => 2 * boys k 10 * 1936 ^ k / (2 * k)!) 2 := by
  have i {f : ℝ → ℝ} {a b} (h : Continuous f := by fun_prop) := h.intervalIntegrable (μ := MeasureTheory.volume) a b
  --> i : ∀ {f : ℝ → ℝ} {a b : ℝ}, autoParam (Continuous f) tay_int._auto_1_1 → IntervalIntegrable f MeasureTheory.volume a b
  rw [Tay, ← intervalIntegral.integral_add_adjacent_intervals (b := -0) i i, ← intervalIntegral.integral_comp_neg,
    neg_zero, ← intervalIntegral.integral_add i i]
  --> ⊢ |(∫ (x_1 : ℝ) in 0..1, rexp (-10 * (-x_1) ^ 2 + 44 * x * -x_1) + rexp (-10 * x_1 ^ 2 + 44 * x * x_1)) - ∑ k ∈ range 100, … * (x ^ 2) ^ k| ≤ 2 * 1e-45
  simp only [boys, ← intervalIntegral.integral_const_mul, ← intervalIntegral.integral_mul_const, ← intervalIntegral.integral_div]
  --> ⊢ |… - ∑ x_1 ∈ range 100, ∫ (x_2 : ℝ) in 0..1, 2 * (x_2 ^ (2 * x_1) * rexp (-10 * x_2 ^ 2)) * 1936 ^ x_1 / ↑(2 * x_1)! * (x ^ 2) ^ x_1| ≤ 2 * 1e-45
  rw [← intervalIntegral.integral_finsetSum fun _ _ => i, ← intervalIntegral.integral_sub i i, ← norm_eq_abs]
  --> ⊢ ‖∫ (x_1 : ℝ) in 0..1, … - ∑ i ∈ range 100, 2 * (x_1 ^ (2 * i) * rexp (-10 * x_1 ^ 2)) * 1936 ^ i / ↑(2 * i)! * (x ^ 2) ^ i‖ ≤ 2 * 1e-45
  refine (intervalIntegral.norm_integral_le_of_norm_le_const (C := 2 * (1 * (1 * 1e-45))) fun t ht => ?_).trans (by simp)
  --> t : ℝ;  ht : t ∈ Set.uIoc 0 1
  --> ⊢ ‖rexp (-10 * (-t) ^ 2 + 44 * x * -t) + rexp (-10 * t ^ 2 + 44 * x * t) - ∑ i ∈ range 100, 2 * (t ^ (2 * i) * rexp (-10 * t ^ 2)) * 1936 ^ i / ↑(2 * i)! * (x ^ 2) ^ i‖ ≤ 2 * (1 * (1 * 1e-45))
  have h := tay_cosh (a := t) (by simp at ht; grind) hx
  --> h : Tay x (cosh (44 * t * x)) (fun k => ((44 * t) ^ 2) ^ k / ↑(2 * k)!) 1
  unfold Tay at h
  --> h : |cosh (44 * t * x) - ∑ k ∈ range 100, (fun k => ((44 * t) ^ 2) ^ k / ↑(2 * k)!) k * (x ^ 2) ^ k| ≤ 1 * 1e-45
  grw [← h, ← show |exp (-10 * t ^ 2)| ≤ 1 by simp [sq_nonneg], ← abs_two (α := ℝ), ← abs_mul, ← abs_mul, abs_two]
  --> ⊢ … ≤ |2 * (rexp (-10 * t ^ 2) * (cosh (44 * t * x) - ∑ k ∈ range 100, (fun k => ((44 * t) ^ 2) ^ k / ↑(2 * k)!) k * (x ^ 2) ^ k))|
  refine (congrArg abs ?_).le
  --> ⊢ rexp (-10 * (-t) ^ 2 + 44 * x * -t) + rexp (-10 * t ^ 2 + 44 * x * t) - ∑ i ∈ range 100, 2 * (t ^ (2 * i) * rexp (-10 * t ^ 2)) * 1936 ^ i / ↑(2 * i)! * (x ^ 2) ^ i = 2 * (rexp (-10 * t ^ 2) * (cosh (44 * t * x) - ∑ k ∈ range 100, (fun k => ((44 * t) ^ 2) ^ k / ↑(2 * k)!) k * (x ^ 2) ^ k))
  simp only [mul_sub, Finset.mul_sum, cosh_eq, exp_add, mul_pow, pow_mul]; congr 1
  --> ⊢ rexp (-10 * (-t) ^ 2) * rexp (44 * x * -t) + rexp (-10 * t ^ 2) * rexp (44 * x * t) = 2 * (rexp (-10 * t ^ 2) * ((rexp (44 * t * x) + rexp (-(44 * t * x))) / 2))
  · ring_nf
  --> ⊢ ∑ x_1 ∈ range 100, 2 * ((t ^ 2) ^ x_1 * rexp (-10 * t ^ 2)) * 1936 ^ x_1 / ↑(2 * x_1)! * (x ^ 2) ^ x_1 = ∑ i ∈ range 100, 2 * (rexp (-10 * t ^ 2) * ((44 ^ 2) ^ i * (t ^ 2) ^ i / ↑(2 * i)! * (x ^ 2) ^ i))
  · sperm 0; norm_num; /-> x✝¹ : ℕ;  x✝ : x✝¹ ∈ range 100  ⊢ 2 * ((t ^ 2) ^ x✝¹ * rexp (-(10 * t ^ 2))) * 1936 ^ x✝¹ / ↑(2 * x✝¹)! * (x ^ 2) ^ x✝¹ = 2 * (rexp (-(10 * t ^ 2)) * (1936 ^ x✝¹ * (t ^ 2) ^ x✝¹ / ↑(2 * x✝¹)! * (x ^ 2) ^ x✝¹)) -/ ring

lemma Tay.grid {w i} (h : Tay x f (tco w) B) (hi : (i : ℕ) / 200 ≤ |x| ∧ |x| ≤ (i + 1 : ℕ) / 200) : |f| ≤ tbd w i + B * 1e-45 := by
  suffices |∑ k ∈ range 100, tco w k * (x ^ 2) ^ k| ≤ tbd w i by rw [Tay] at h; /-> h : |f - ∑ k ∈ range 100, tco w k * (x ^ 2) ^ k| ≤ B * 1e-45;  this : |∑ k ∈ range 100, tco w k * (x ^ 2) ^ k| ≤ tbd w i -/ grind only [abs, max_def]
  obtain ⟨η, e, h⟩ : ∃ η, x ^ 2 = η + (i / 200) ^ 2 ∧ |η| ≤ tpw (i + 1) 1 - tpw i 1 := by
    refine ⟨_, (sub_add_cancel ..).symm, ?_⟩
    --> ⊢ |x ^ 2 - (↑i / 200) ^ 2| ≤ tpw (i + 1) 1 - tpw i 1
    grw [← sq_abs, abs_of_nonneg (by grw [hi.1]; simp), hi.2]; /-> ⊢ (↑(i + 1) / 200) ^ 2 - (↑i / 200) ^ 2 ≤ tpw (i + 1) 1 - tpw i 1 -/ simp [tpw]
  grw [tbd, ← h, e]
  --> ⊢ |∑ k ∈ range 100, tco w k * (η + (↑i / 200) ^ 2) ^ k| ≤ ∑ j ∈ range 100, |η| ^ j * |∑ k ∈ range 100, tco w k * tch k j * tpw i (k - j)|
  simp only [← abs_pow, ← abs_mul]
  --> ⊢ … ≤ ∑ x ∈ range 100, |η ^ x * ∑ k ∈ range 100, tco w k * tch k x * tpw i (k - x)|
  refine le_of_eq_of_le (congrArg _ ?_) (Finset.abs_sum_le_sum_abs ..)
  --> ⊢ … = ∑ i_1 ∈ range 100, η ^ i_1 * ∑ k ∈ range 100, tco w k * tch k i_1 * tpw i (k - i_1)
  simp only [add_pow, Finset.mul_sum, tpw, tch]
  --> ⊢ ∑ x ∈ range 100, ∑ i_1 ∈ range (x + 1), tco w x * (η ^ i_1 * ((↑i / 200) ^ 2) ^ (x - i_1) * ↑(x.choose i_1)) = ∑ i_1 ∈ range 100, ∑ i_2 ∈ range 100, η ^ i_1 * (tco w i_2 * ↑(i_2.choose i_1) * ((↑i / 200) ^ 2) ^ (i_2 - i_1))
  rw [Finset.sum_comm]
  --> ⊢ … = ∑ y ∈ range 100, ∑ x ∈ range 100, η ^ x * (tco w y * ↑(y.choose x) * ((↑i / 200) ^ 2) ^ (y - x))
  exact Finset.sum_congr rfl fun k hk => Finset.sum_subset_zero_on_sdiff (by grind)
    (by simp +contextual [Nat.choose_eq_zero_iff]) fun _ _ => by ring

lemma grid_exists (hx : |x| ≤ 1) : ∃ i < 200, (i : ℕ) / 200 ≤ |x| ∧ |x| ≤ (i + 1 : ℕ) / 200 := by
  rcases hx.eq_or_lt with h | h
  --> h : |x| = 1
  · exact ⟨199, by norm_num [h]⟩
  --> h : |x| < 1
  have : 0 ≤ 200 * |x| := by positivity
  exact ⟨⌊200 * |x|⌋₊, (Nat.floor_lt this).2 (by simpa), by linarith [Nat.floor_le this],
    by push_cast; /-> ⊢ |x| ≤ (↑⌊200 * |x|⌋₊ + 1) / 200 -/ linarith [Nat.lt_floor_add_one (200 * |x|)]⟩

def pm (ε : Bool) : ℝ := cond ε (-1) 1
abbrev Ht := Fin nQ × Bool
def height (q : Ht) : ℝ := pm q.2 * hgt q.1
def cosSum (z : ℝ) : ℝ := ∑ k ∈ range nK, exp (lwk k) / 2 * cos (frq k * z)

variable (hF : Facts)

def theQuad : Quad Ht qerr where
  s := height
  w q := exp (lwq q.1)
  hs := fun ⟨q, ε⟩ => by cases ε <;> simpa [height, pm] using hF.quad0.2.2.1 q q.2
  hw _ := exp_pos _
  near h hh := by
    --> ⊢ Near qerr (∫ (t : ℝ) in -1..1, rexp (-10 * t ^ 2 + h * t)) (∑ q, rexp (lwq ↑q.1) * rexp (-10 * height q ^ 2 + h * height q))
    obtain ⟨x, rfl⟩ : ∃ x, h = 44 * x := ⟨h / 44, by ring⟩
    --> ⊢ Near qerr (∫ (t : ℝ) in -1..1, rexp (-10 * t ^ 2 + 44 * x * t)) (∑ q, rexp (lwq ↑q.1) * rexp (-10 * height q ^ 2 + 44 * x * height q))
    have hx : |x| ≤ 1 := by simpa using hh
    obtain ⟨i, hi, hg⟩ := grid_exists hx
    --> i : ℕ;  hi : i < 200;  hg : ↑i / 200 ≤ |x| ∧ |x| ≤ ↑(i + 1) / 200
    have h := ((tay_int hx).sub (.sum (fun q => 2 * exp (lwq q - 10 * hgt q ^ 2)) (fun _ => by positivity)
      fun q hq => tay_cosh (hF.quad0.2.2.1 q hq) hx)).grid (w := 0) hg
    --> h : |(∫ (t : ℝ) in -1..1, rexp (-10 * t ^ 2 + 44 * x * t)) - ∑ q ∈ range nQ, 2 * rexp (lwq q - 10 * hgt q ^ 2) * cosh (44 * hgt q * x)| ≤ tbd 0 i + (2 + ∑ q ∈ range nQ, 2 * rexp (lwq q - 10 * hgt q ^ 2)) * 1e-45
    refine (Near.of_abs (by positivity) hF.quad0.1 hF.quad0.2.1 (h.trans ((hF.quad1 i hi).1.trans ?_))).congr le_rfl rfl ?_
    --> ⊢ qerr / 2 * ∑ q ∈ range nQ, rexp (lwq q - 10 * hgt q ^ 2) * (rexp (44 * hgt q * (↑i / 200)) + rexp (-(44 * hgt q * (↑i / 200)))) ≤ qerr / 2 * ∑ q ∈ range nQ, 2 * rexp (lwq q - 10 * hgt q ^ 2) * cosh (44 * hgt q * x)
    · have := hF.quad0.1
      --> this : 0 ≤ qerr
      gcongr _ * ∑ q ∈ _, ?_ with q
      --> q : ℕ;  a✝ : q ∈ range nQ
      --> ⊢ rexp (lwq q - 10 * hgt q ^ 2) * (rexp (44 * hgt q * (↑i / 200)) + rexp (-(44 * hgt q * (↑i / 200)))) ≤ 2 * rexp (lwq q - 10 * hgt q ^ 2) * cosh (44 * hgt q * x)
      grw [← (cosh_le_cosh (x := 44 * hgt q * (i / 200))).2 (by rw [abs_mul, abs_mul _ x]; gcongr _ * ?_; simpa [abs_div] using hg.1), cosh_eq]
      --> ⊢ … ≤ 2 * rexp (lwq q - 10 * hgt q ^ 2) * ((rexp (44 * hgt q * (↑i / 200)) + rexp (-(44 * hgt q * (↑i / 200)))) / 2)
      linarith only
    --> ⊢ ∑ q, … = ∑ q ∈ range nQ, 2 * rexp (lwq q - 10 * hgt q ^ 2) * cosh (44 * hgt q * x)
    · rw [Fintype.sum_prod_type, Finset.sum_range]; sperm 0
      --> x✝¹ : Fin nQ;  x✝ : x✝¹ ∈ Finset.univ
      --> ⊢ ∑ y, rexp (lwq ↑(x✝¹, y).1) * rexp (-10 * height (x✝¹, y) ^ 2 + 44 * x * height (x✝¹, y)) = 2 * rexp (lwq ↑x✝¹ - 10 * hgt ↑x✝¹ ^ 2) * cosh (44 * hgt ↑x✝¹ * x)
      simp [height, pm, cosh_eq, exp_add, sub_eq_add_neg]; /-> ⊢ rexp (lwq ↑x✝¹) * (rexp (-(10 * hgt ↑x✝¹ ^ 2)) * rexp (-(44 * x * hgt ↑x✝¹))) + rexp (lwq ↑x✝¹) * (rexp (-(10 * hgt ↑x✝¹ ^ 2)) * rexp (44 * x * hgt ↑x✝¹)) = 2 * (rexp (lwq ↑x✝¹) * rexp (-(10 * hgt ↑x✝¹ ^ 2))) * ((rexp (44 * hgt ↑x✝¹ * x) + rexp (-(44 * hgt ↑x✝¹ * x))) / 2) -/ ring_nf

include hF in
lemma cosSum_near {z} (hz : |z| ≤ 4) : Near qerr (cosSum z) (exp (-z ^ 2 / 2)) := by
  obtain ⟨x, rfl⟩ : ∃ x, z = 4 * x := ⟨z / 4, by ring⟩
  --> ⊢ Near qerr (cosSum (4 * x)) (rexp (-(4 * x) ^ 2 / 2))
  have hx : |x| ≤ 1 := by simpa using hz
  obtain ⟨i, hi, hg⟩ := grid_exists hx
  --> i : ℕ;  hi : i < 200;  hg : ↑i / 200 ≤ |x| ∧ |x| ≤ ↑(i + 1) / 200
  have h := ((Tay.sum (fun q => exp (lwk q) / 2) (fun _ => by positivity)
    fun q hq => tay_cos (hF.quad0.2.2.2 q hq) hx).sub (tay_exp hx)).grid (w := 1) hg
  --> h : |∑ q ∈ range nK, rexp (lwk q) / 2 * cos (4 * frq q * x) - rexp (-8 * x ^ 2)| ≤ tbd 1 i + (∑ q ∈ range nK, rexp (lwk q) / 2 + 1) * 1e-45
  have := hF.quad0.1
  --> this : 0 ≤ qerr
  refine (Near.of_abs (by positivity) this hF.quad0.2.1 (h.trans ((hF.quad1 i hi).2.trans ?_))).congr le_rfl
    (by unfold cosSum; sperm 0; ring_nf) (by ring_nf)
  --> ⊢ qerr / 2 * rexp (-8 * tpw (i + 1) 1) ≤ qerr / 2 * rexp (-8 * x ^ 2)
  grw [tpw, pow_one, neg_mul, neg_mul, ← hg.2, sq_abs]

end Mem

end
end

section -- A.Strip


/-! A cylinder of `n` free rows between two pairs of fixed rows: the ends decouple exponentially. -/
noncomputable section
namespace Mem
open Real

variable {X : Type} [AddCommGroup X] [Fintype X] [DecidableEq X] (e : X) {n : ℕ}

def curv (ψ : ℕ → X → ℝ) (i : ℕ) (x : X) : ℝ :=
  ψ (i + 2) x + ψ i x + ψ (i + 1) (x + e) + ψ (i + 1) (x - e) - 4 * ψ (i + 1) x
def Cv (n : ℕ) (ψ : ℕ → X → ℝ) (j : Fin (n + 2) × X) : ℝ := curv e ψ j.1 j.2
def spike (y : Fin n × X) (i : ℕ) (x : X) : ℝ := if x = y.2 then if i = y.1 + 2 then 1 else 0 else 0
def dv (n : ℕ) (y : Fin n × X) := Cv e n (spike y)
def emb (φ : Fin n × X → ℝ) (i : ℕ) (x : X) : ℝ := if h : 2 ≤ i ∧ i - 2 < n then φ (⟨i - 2, h.2⟩, x) else 0

lemma sum_spike (φ : Fin n × X → ℝ) (i x) : ∑ y, φ y * spike y i x = emb φ i x := by
  simp only [spike, emb, Fintype.sum_prod_type, mul_ite, mul_zero, mul_one, Finset.sum_ite_eq, Finset.mem_univ,
    if_true]
  --> ⊢ (∑ x_1, if i = ↑x_1 + 2 then φ (x_1, x) else 0) = if h : 2 ≤ i ∧ i - 2 < n then φ (⟨i - 2, ⋯⟩, x) else 0
  split_ifs with h
  --> h : 2 ≤ i ∧ i - 2 < n  ⊢ (∑ x_1, if i = ↑x_1 + 2 then φ (x_1, x) else 0) = φ (⟨i - 2, ⋯⟩, x)
  · rw [Fintype.sum_eq_single ⟨i - 2, h.2⟩ fun y hy => if_neg (by simp [Fin.ext_iff] at hy; /-> y : Fin n;  hy : ¬↑y = i - 2  ⊢ ¬i = ↑y + 2 -/ omega),
      if_pos (by simp; /-> ⊢ i = i - 2 + 2 -/ omega)]
  --> h : ¬(2 ≤ i ∧ i - 2 < n)  ⊢ (∑ x_1, if i = ↑x_1 + 2 then φ (x_1, x) else 0) = 0
  · exact Finset.sum_eq_zero fun y _ => if_neg (by omega)

lemma Cv_add (α β : ℕ → X → ℝ) : Cv e n α + Cv e n β = Cv e n (α + β) := by
  ext j; simp [Cv, curv]; /-> j : Fin (n + 2) × X  ⊢ (long) -/ ring

lemma sum_dv (φ : Fin n × X → ℝ) : ∑ y, φ y • dv e n y = Cv e n (emb φ) := by
  ext j
  --> j : Fin (n + 2) × X  ⊢ (∑ y, φ y • dv e n y) j = Cv e n (emb φ) j
  simp [dv, Cv, curv, mul_sub, mul_add, Finset.sum_add_distrib, mul_left_comm _ (4 : ℝ), ← Finset.mul_sum, sum_spike]

lemma spike_sum (y : Fin n × X) (f : ℕ → X → ℝ) (k l : ℕ) (hk : k + l = 2) (t : X) :
    ∑ j : Fin (n + 2) × X, spike y (j.1 + k) (j.2 + t) * f j.1 j.2 = f (y.1 + l) (y.2 - t) := by
  simp only [spike, Fintype.sum_prod_type, ite_mul, zero_mul, one_mul, ← eq_sub_iff_add_eq, Finset.sum_ite_eq',
    Finset.mem_univ, if_true]
  --> ⊢ (∑ x, if ↑x + k = ↑y.1 + 2 then f (↑x) (y.2 - t) else 0) = f (↑y.1 + l) (y.2 - t)
  rw [Fintype.sum_eq_single ⟨y.1 + l, by omega⟩ fun y hy => if_neg (by simp [Fin.ext_iff] at hy; /-> y : Fin (n + 2);  hy : ¬↑y = ↑y✝.1 + l  ⊢ ¬↑y + k = ↑y✝.1 + 2 -/ omega),
    if_pos (by simp only; /-> ⊢ ↑y.1 + l + k = ↑y.1 + 2 -/ omega)]

lemma dv_dot (y : Fin n × X) (f : ℕ → X → ℝ) : dv e n y ⬝ᵥ (fun j => f j.1 j.2) = curv e f y.1 y.2 := by
  have h1 := spike_sum y f 2 0 rfl 0
  --> h1 : ∑ j, spike y (↑j.1 + 2) (j.2 + 0) * f (↑j.1) j.2 = f (↑y.1 + 0) (y.2 - 0)
  have h2 := spike_sum y f 0 2 rfl 0
  --> h2 : ∑ j, spike y (↑j.1 + 0) (j.2 + 0) * f (↑j.1) j.2 = f (↑y.1 + 2) (y.2 - 0)
  have h3 := spike_sum y f 1 1 rfl 0
  --> h3 : ∑ j, spike y (↑j.1 + 1) (j.2 + 0) * f (↑j.1) j.2 = f (↑y.1 + 1) (y.2 - 0)
  have h4 := spike_sum y f 1 1 rfl (-e)
  --> h4 : ∑ j, spike y (↑j.1 + 1) (j.2 + -e) * f (↑j.1) j.2 = f (↑y.1 + 1) (y.2 - -e)
  simp only [add_zero, sub_zero, ← sub_eq_add_neg, sub_neg_eq_add] at h1 h2 h3 h4
  --> h1 : ∑ x, spike y (↑x.1 + 2) x.2 * f (↑x.1) x.2 = f (↑y.1) y.2
  --> h2 : ∑ x, spike y (↑x.1) x.2 * f (↑x.1) x.2 = f (↑y.1 + 2) y.2
  --> h3 : ∑ x, spike y (↑x.1 + 1) x.2 * f (↑x.1) x.2 = f (↑y.1 + 1) y.2
  --> h4 : ∑ x, spike y (↑x.1 + 1) (x.2 - e) * f (↑x.1) x.2 = f (↑y.1 + 1) (y.2 + e)
  simp only [dotProduct, dv, Cv, curv, sub_mul, add_mul, Finset.sum_sub_distrib, Finset.sum_add_distrib, mul_assoc,
    ← Finset.mul_sum, h1, h2, h3, h4, spike_sum y f 1 1 rfl]
  --> ⊢ f (↑y.1) y.2 + f (↑y.1 + 2) y.2 + f (↑y.1 + 1) (y.2 - e) + f (↑y.1 + 1) (y.2 + e) - 4 * f (↑y.1 + 1) y.2 = f (↑y.1 + 2) y.2 + f (↑y.1) y.2 + f (↑y.1 + 1) (y.2 + e) + f (↑y.1 + 1) (y.2 - e) - 4 * f (↑y.1 + 1) y.2
  ring

lemma dv_sq (he : e + e ≠ 0) (y : Fin n × X) : dv e n y ⬝ᵥ dv e n y = 20 := by
  have : e ≠ 0 := by rintro rfl; /-> he : 0 + 0 ≠ 0  ⊢ False -/ simp at he
  refine (dv_dot e y (curv e (spike y))).trans ?_
  --> ⊢ curv e (curv e (spike y)) (↑y.1) y.2 = 20
  simp [curv, spike, add_assoc, sub_sub, he, this]
  --> ⊢ 1 + (1 + (1 + (1 + 4 * 4))) = 20
  norm_num

lemma dv_tilt {ψ : ℕ → X → ℝ} (h : ∀ i x, |ψ i x| ≤ 1) (y : Fin n × X) :
    |dv e n y ⬝ᵥ Cv e n ψ - 20 * ψ (y.1 + 2) y.2| ≤ 44 := by
  rw [show dv e n y ⬝ᵥ Cv e n ψ = _ from dv_dot e y (curv e ψ)]
  --> ⊢ |curv e (curv e ψ) (↑y.1) y.2 - 20 * ψ (↑y.1 + 2) y.2| ≤ 44
  generalize y.1.val = i, y.2 = x
  --> i : ℕ;  x : X  ⊢ |curv e (curv e ψ) i x - 20 * ψ (i + 2) x| ≤ 44
  have k (i j k l x y z t) : |ψ i x + ψ j y + ψ k z + ψ l t| ≤ 1 + 1 + 1 + 1 := by
    grw [abs_add_le, abs_add_le, abs_add_le, h, h, h, h]
  have h1 := k i (i + 4) (i + 2) (i + 2) x x (x + e + e) (x - e - e)
  --> h1 : |ψ i x + ψ (i + 4) x + ψ (i + 2) (x + e + e) + ψ (i + 2) (x - e - e)| ≤ 1 + 1 + 1 + 1
  have h2 := k (i + 1) (i + 3) (i + 2) (i + 2) x x (x + e) (x - e)
  --> h2 : |ψ (i + 1) x + ψ (i + 3) x + ψ (i + 2) (x + e) + ψ (i + 2) (x - e)| ≤ 1 + 1 + 1 + 1
  have h3 := k (i + 1) (i + 3) (i + 1) (i + 3) (x + e) (x + e) (x - e) (x - e)
  --> h3 : |ψ (i + 1) (x + e) + ψ (i + 3) (x + e) + ψ (i + 1) (x - e) + ψ (i + 3) (x - e)| ≤ 1 + 1 + 1 + 1
  simp only [abs_le, curv, Nat.add_assoc, Nat.reduceAdd, add_sub_cancel_right, sub_add_cancel] at h1 h2 h3 ⊢
  --> h1 : -(1 + 1 + 1 + 1) ≤ … ∧ ψ i x + ψ (i + 4) x + ψ (i + 2) (x + e + e) + ψ (i + 2) (x - e - e) ≤ 1 + 1 + 1 + 1
  --> h2 : -(1 + 1 + 1 + 1) ≤ … ∧ ψ (i + 1) x + ψ (i + 3) x + ψ (i + 2) (x + e) + ψ (i + 2) (x - e) ≤ 1 + 1 + 1 + 1
  --> h3 : -(1 + 1 + 1 + 1) ≤ … ∧ ψ (i + 1) (x + e) + ψ (i + 3) (x + e) + ψ (i + 1) (x - e) + ψ (i + 3) (x - e) ≤ 1 + 1 + 1 + 1
  --> ⊢ (long)
  constructor <;> linarith

lemma curv_le {ψ : ℕ → X → ℝ} {c} (h : ∀ i x, |ψ i x| ≤ c) (i x) : |curv e ψ i x| ≤ 8 * c := by
  unfold curv
  --> ⊢ |ψ (i + 2) x + ψ i x + ψ (i + 1) (x + e) + ψ (i + 1) (x - e) - 4 * ψ (i + 1) x| ≤ 8 * c
  grw [abs_sub, abs_add_le, abs_add_le, abs_add_le, abs_mul, h, h, h, h, h]
  --> ⊢ c + c + c + c + |4| * c ≤ 8 * c
  simp; /-> ⊢ c + c + c + c + 4 * c ≤ 8 * c -/ linarith

lemma ct_local (y₀ y₁ y₂ y₃ y₄ l l' A A' : ℝ) (hl : l = 1.12 * y₁ + y₂ / 1.12 + y₃ + y₄ - 4 * y₀)
    (hl' : l' = y₁ / 1.12 + 1.12 * y₂ + y₃ + y₄ - 4 * y₀) (hA : |A| ≤ 21) (hA' : |A'| ≤ 21) :
    0 ≤ A * l + A' * l' + l * l' + 10 ^ 5 + mass * y₀ ^ 2 + 0.026 * (y₁ ^ 2 + y₂ ^ 2 + y₃ ^ 2 + y₄ ^ 2 - 4 * y₀ ^ 2) := by
  have h1 := sq_le_sq' (abs_le.1 hA).1 (abs_le.1 hA).2
  --> h1 : A ^ 2 ≤ 21 ^ 2
  have h2 := sq_le_sq' (abs_le.1 hA').1 (abs_le.1 hA').2
  --> h2 : A' ^ 2 ≤ 21 ^ 2
  suffices (l ^ 2 + l' ^ 2) / 400 ≤ l * l' + mass * y₀ ^ 2 + 0.026 * (y₁ ^ 2 + y₂ ^ 2 + y₃ ^ 2 + y₄ ^ 2 - 4 * y₀ ^ 2) by
    --> this : (l ^ 2 + l' ^ 2) / 400 ≤ l * l' + mass * y₀ ^ 2 + 26e-3 * (y₁ ^ 2 + y₂ ^ 2 + y₃ ^ 2 + y₄ ^ 2 - 4 * y₀ ^ 2)
    linarith [sq_nonneg (l + 200 * A), sq_nonneg (l' + 200 * A')]
  have := sq_nonneg ((l + l') / 2 + 26 / 995 * y₀)
  --> this : 0 ≤ ((l + l') / 2 + 26 / 995 * y₀) ^ 2
  subst hl hl'
  --> this : 0 ≤ ((1.12 * y₁ + y₂ / 1.12 + y₃ + y₄ - 4 * y₀ + (y₁ / 1.12 + 1.12 * y₂ + y₃ + y₄ - 4 * y₀)) / 2 + 26 / 995 * y₀) ^ 2
  --> ⊢ ((1.12 * y₁ + y₂ / 1.12 + y₃ + y₄ - 4 * y₀) ^ 2 + (y₁ / 1.12 + 1.12 * y₂ + y₃ + y₄ - 4 * y₀) ^ 2) / 400 ≤ (1.12 * y₁ + y₂ / 1.12 + y₃ + y₄ - 4 * y₀) * (y₁ / 1.12 + 1.12 * y₂ + y₃ + y₄ - 4 * y₀) + mass * y₀ ^ 2 + …
  simp only [mass, show (1.12 : ℝ) = 28 / 25 by norm_num, show (0.026 : ℝ) = 26 / 1000 by norm_num,
    show (0.00136 : ℝ) = 136 / 100000 by norm_num] at *
  --> this : 0 ≤ ((28 / 25 * y₁ + y₂ / (28 / 25) + y₃ + y₄ - 4 * y₀ + (y₁ / (28 / 25) + 28 / 25 * y₂ + y₃ + y₄ - 4 * y₀)) / 2 + 26 / 995 * y₀) ^ 2
  --> ⊢ ((28 / 25 * y₁ + y₂ / (28 / 25) + y₃ + y₄ - 4 * y₀) ^ 2 + (y₁ / (28 / 25) + 28 / 25 * y₂ + y₃ + y₄ - 4 * y₀) ^ 2) / 400 ≤ (28 / 25 * y₁ + y₂ / (28 / 25) + y₃ + y₄ - 4 * y₀) * (y₁ / (28 / 25) + 28 / 25 * y₂ + y₃ + y₄ - 4 * y₀) + 136 / 100000 * y₀ ^ 2 + 26 / 1000 * …
  linarith [sq_nonneg (y₃ - y₀), sq_nonneg (y₄ - y₀), sq_nonneg (y₁ - y₂), sq_nonneg y₀,
    sq_nonneg (y₁ + y₂ - (28 / 25 + 25 / 28) * y₀)]

def mixErr (n : ℕ) : ℝ := (n + 2) * (10 ^ 5 / 1.12 ^ n)

lemma strip_cross (he : e + e ≠ 0) (hn : 2 ≤ n) {α β : ℕ → X → ℝ} (hα : ∀ i x, |α i x| ≤ 2)
    (hβ : ∀ i x, |β i x| ≤ 2) (α0 : ∀ i x, 2 ≤ i → α i x = 0) (β0 : ∀ i x, i < n + 2 → β i x = 0) (c) :
    Zc (dv e n) (c + Cv e n β + Cv e n α) * Zc (dv e n) c ≤
      exp (Fintype.card X * mixErr n) * (Zc (dv e n) (c + Cv e n α) * Zc (dv e n) (c + Cv e n β)) := by
  obtain ⟨w, hw⟩ : ∃ w : ℕ → ℝ, ∀ i, w i = 1.12 ^ n / (1.12 ^ i) ^ 2 := ⟨_, fun _ => rfl⟩
  refine Zc_cross _ (fun y => w (y.1 + 2)) (fun _ => by rw [hw]; positivity) (dv_sq e he) _ _ _ (fun u => ?_) c
  --> u : Fin n × X → ℝ
  --> ⊢ 0 ≤ (Cv e n α + ∑ x, (w (↑x.1 + 2) * u x) • dv e n x) ⬝ᵥ (Cv e n β + ∑ x, u x • dv e n x) + ↑(Fintype.card X) * mixErr n + ∑ x, mass * w (↑x.1 + 2) * u x ^ 2
  have e1 (k : ℕ) (i x) : emb (fun y => w (y.1 + 2) * u y ^ (k + 1)) i x = w i * emb u i x ^ (k + 1) := by
    unfold emb; /-> ⊢ (if h : 2 ≤ i ∧ i - 2 < n then … (⟨i - 2, ⋯⟩, x) else 0) = w i * (if h : 2 ≤ i ∧ i - 2 < n then u (⟨i - 2, ⋯⟩, x) else 0) ^ (k + 1) -/ split_ifs with h <;> simp [*, -hw]
  have e2 := e1 1
  --> e2 : ∀ (i : ℕ) (x : X), emb (fun y => w (↑y.1 + 2) * u y ^ (1 + 1)) i x = w i * emb u i x ^ (1 + 1)
  replace e1 := e1 0
  --> e1 : ∀ (i : ℕ) (x : X), emb (fun y => w (↑y.1 + 2) * u y ^ (0 + 1)) i x = w i * emb u i x ^ (0 + 1)
  simp only [Nat.reduceAdd, pow_one] at e1 e2
  --> e2 : ∀ (i : ℕ) (x : X), emb (fun y => w (↑y.1 + 2) * u y ^ 2) i x = w i * emb u i x ^ 2
  --> e1 : ∀ (i : ℕ) (x : X), emb (fun y => w (↑y.1 + 2) * u y) i x = w i * emb u i x
  have s1 (φ : Fin n × X → ℝ) : ∑ y, φ y =
      ∑ j : Fin (n + 2) × X, (emb φ (j.1 + 1) j.2 + 0.026 / mass * Cv e n (emb φ) j) := by
    simp only [← sum_dv, ← sum_spike, Finset.sum_apply, Finset.mul_sum, ← Finset.sum_add_distrib]
    --> ⊢ ∑ y, φ y = ∑ x, ∑ x_1, (φ x_1 * spike x_1 (↑x.1 + 1) x.2 + 26e-3 / mass * (φ x_1 • dv e n x_1) x)
    rw [Finset.sum_comm]; congr 1; ext y
    --> y : Fin n × X  ⊢ φ y = ∑ x, (φ y * spike y (↑x.1 + 1) x.2 + 26e-3 / mass * (φ y • dv e n y) x)
    have h1 := spike_sum y (fun _ _ => 1) 1 1 rfl 0
    --> h1 : ∑ j, spike y (↑j.1 + 1) (j.2 + 0) * 1 = 1
    have h2 := dv_dot e y fun _ _ => 1
    --> h2 : (dv e n y ⬝ᵥ fun j => 1) = curv e (fun x x_1 => 1) (↑y.1) y.2
    norm_num [curv, dotProduct] at h1 h2
    --> h1 : ∑ x, spike y (↑x.1 + 1) x.2 = 1;  h2 : ∑ x, dv e n y x = 0
    simp [Finset.sum_add_distrib, ← Finset.mul_sum, h1, h2]
  have s2 : Fintype.card X * mixErr n = ∑ j : Fin (n + 2) × X, 10 ^ 5 / 1.12 ^ n := by simp [mixErr]; /-> ⊢ ↑(Fintype.card X) * ((↑n + 2) * (10 ^ 5 / 1.12 ^ n)) = (↑n + 2) * ↑(Fintype.card X) * (10 ^ 5 / 1.12 ^ n) -/ ring
  simp only [sum_dv, mul_assoc, ← Finset.mul_sum]
  --> ⊢ 0 ≤ (Cv e n α + Cv e n (emb fun y => w (↑y.1 + 2) * u y)) ⬝ᵥ (Cv e n β + Cv e n (emb u)) + ↑(Fintype.card X) * mixErr n + mass * ∑ i, w (↑i.1 + 2) * u i ^ 2
  rw [s1, s2, dotProduct, Finset.mul_sum, ← Finset.sum_add_distrib, ← Finset.sum_add_distrib]
  --> ⊢ 0 ≤ ∑ x, (… x * (Cv e n β + Cv e n (emb u)) x + 10 ^ 5 / 1.12 ^ n + mass * (emb (fun i => w (↑i.1 + 2) * u i ^ 2) (↑x.1 + 1) x.2 + 26e-3 / mass * Cv e n (emb fun i => w (↑i.1 + 2) * u i ^ 2) x))
  refine Finset.sum_nonneg fun ⟨⟨i, hi⟩, x⟩ _ => ?_
  --> x✝¹ : Fin (n + 2) × X;  i : ℕ;  hi : i < n + 2;  x : X;  x✝ : (⟨i, hi⟩, x) ∈ Finset.univ
  --> ⊢ 0 ≤ … (⟨i, hi⟩, x) * (Cv e n β + Cv e n (emb u)) (⟨i, hi⟩, x) + 10 ^ 5 / 1.12 ^ n + mass * (emb (fun i => w (↑i.1 + 2) * u i ^ 2) (↑(⟨i, hi⟩, x).1 + 1) (⟨i, hi⟩, x).2 + 26e-3 / mass * Cv e n … (⟨i, hi⟩, x))
  have a0 (h : 2 ≤ i) : curv e α i x = 0 := by simp (disch := omega) [curv, α0]
  have b0 (h : i < n) : curv e β i x = 0 := by simp (disch := omega) [curv, β0]
  have ab : curv e α i x * curv e β i x = 0 := by
    by_cases h : 2 ≤ i
    --> h : 2 ≤ i
    · simp [a0 h]
    --> h : ¬2 ≤ i
    · simp [b0 (by omega)]
  have hA : |curv e α i x * 1.12 ^ (i + 1)| ≤ 21 := by
    by_cases h : 2 ≤ i
    --> h : 2 ≤ i
    · simp [a0 h]
    --> h : ¬2 ≤ i
    grw [abs_mul, curv_le e hα]
    --> ⊢ 8 * 2 * |1.12 ^ (i + 1)| ≤ 21
    interval_cases i <;> norm_num
  have hB : |curv e β i x * (1.12 ^ n / 1.12 ^ (i + 1))| ≤ 21 := by
    by_cases h : i < n
    --> h : i < n
    · simp [b0 h]
    --> h : ¬i < n
    have : |(1.12 : ℝ) ^ n / 1.12 ^ (i + 1)| ≤ 1 := by
      rw [abs_of_nonneg (by positivity), div_le_one (by positivity)]
      --> ⊢ 1.12 ^ n ≤ 1.12 ^ (i + 1)
      exact pow_le_pow_right₀ (by norm_num) (by omega)
    grw [abs_mul, curv_le e hβ, this]; /-> ⊢ 8 * 2 * 1 ≤ 21 -/ norm_num
  let Y (i x) := 1.12 ^ n / 1.12 ^ i * emb u i x
  refine (add_nonneg ab.ge (div_nonneg (b := 1.12 ^ n) (ct_local (Y (i + 1) x) (Y (i + 2) x) (Y i x)
    (Y (i + 1) (x + e)) (Y (i + 1) (x - e)) _ _ _ _ rfl rfl hA hB) (by positivity))).trans_eq ?_
  simp only [Pi.add_apply, Cv]
  generalize curv e α i x = a, curv e β i x = b
  --> a b : ℝ  ⊢ (long)
  simp only [curv, e1, e2, Y]
  simp only [hw, pow_add]
  have h1 : (1.12 : ℝ) ≠ 0 := by norm_num
  have h2 : mass ≠ 0 := by norm_num [mass]
  generalize (1.12 : ℝ) = r at h1 ⊢
  --> r : ℝ;  h1 : r ≠ 0  ⊢ (long)
  generalize (0.026 : ℝ) = l
  --> l : ℝ  ⊢ (long)
  field_simp
  ring

lemma strip_near {Q : Type} [Fintype Q] {δ} (R : Quad Q δ) (he : e + e ≠ 0) {ψ : ℕ → X → ℝ}
    (h : ∀ i x, |ψ i x| ≤ 1) (h0 : ∀ i x, 2 ≤ i → i - 2 < n → ψ i x = 0) :
    Near (n * Fintype.card X * δ) (Zc (dv e n) (Cv e n ψ)) (Zd R (dv e n) (Cv e n ψ)) := by
  refine (Zc_near R _ (dv_sq e he) _ fun φ hφ y => ?_).mono (by simp)
  --> φ : Fin n × X → ℝ;  hφ : ∀ (x : Fin n × X), |φ x| ≤ 1;  y : Fin n × X
  --> ⊢ |dv e n y ⬝ᵥ (Cv e n ψ + ∑ x, φ x • dv e n x) - 20 * φ y| ≤ 44
  rw [sum_dv, Cv_add]
  --> ⊢ |dv e n y ⬝ᵥ Cv e n (ψ + emb φ) - 20 * φ y| ≤ 44
  convert dv_tilt e (ψ := ψ + emb φ) (fun i x => ?_) y
  --> ⊢ φ y = (ψ + emb φ) (↑y.1 + 2) y.2
  · simp [emb, h0]
  --> i : ℕ;  x : X  ⊢ |(ψ + emb φ) i x| ≤ 1
  · simp only [Pi.add_apply, emb]; /-> ⊢ |ψ i x + if h : 2 ≤ i ∧ i - 2 < n then φ (⟨i - 2, ⋯⟩, x) else 0| ≤ 1 -/ split_ifs with hi <;> simp [*]

end Mem

end
end

section -- A.Cyl



/-! The a priori theorem: the free energy from two cylinders of consecutive heights. -/
noncomputable section
namespace Mem
open Real Matrix Filter Topology MeasureTheory

section
variable {R : Type} [Fintype R] [DecidableEq R] {n : ℕ}

def pairM (t : R → R → R → ℝ) : Matrix (R × R) (R × R) ℝ := of fun a b => if a.2 = b.1 then t a.1 a.2 b.2 else 0

def path (a : R × R) (φ : Fin n → R) (b : R × R) (i : ℕ) : R :=
  if h : 2 ≤ i ∧ i - 2 < n then φ ⟨i - 2, h.2⟩ else
    if i = 0 then a.1 else if i = 1 then a.2 else if i = n + 2 then b.1 else b.2

lemma path_cons (a b : R × R) (r) (φ : Fin n → R) (i) : path a (Fin.cons r φ) b (i + 1) = path (a.2, r) φ b i := by
  rcases i with _ | _ | i <;> simp [path]
  --> ⊢ (if h : i < n then Fin.cons r φ ⟨i + 1, ⋯⟩ else if i = n then b.1 else b.2) = if h : i < n then φ ⟨i, ⋯⟩ else if i = n then b.1 else b.2
  rfl

lemma pairM_pow (t : R → R → R → ℝ) (a b) : (pairM t ^ (n + 2)) a b =
    ∑ φ : Fin n → R, ∏ i : Fin (n + 2), t (path a φ b i) (path a φ b (i + 1)) (path a φ b (i + 2)) := by
  have h (A : Matrix (R × R) (R × R) ℝ) (a) : (pairM t * A) a b = ∑ r, t a.1 a.2 r * A (a.2, r) b := by
    simp [Matrix.mul_apply, pairM, Fintype.sum_prod_type]
  induction n generalizing a with
  --> ⊢ (pairM t ^ (0 + 2)) a b = ∑ φ, ∏ i, t (path a φ b ↑i) (path a φ b (↑i + 1)) (path a φ b (↑i + 2))
  | zero => rw [sq, h]; /-> ⊢ ∑ r, t a.1 a.2 r * pairM t (a.2, r) b = … -/ simp [pairM, path]
  | succ n ih =>
    --> ih : ∀ (a : R × R), (pairM t ^ (n + 2)) a b = ∑ φ, ∏ i, t (path a φ b ↑i) (path a φ b (↑i + 1)) (path a φ b (↑i + 2))
    --> ⊢ (pairM t ^ (n + 1 + 2)) a b = ∑ φ, ∏ i, t (path a φ b ↑i) (path a φ b (↑i + 1)) (path a φ b (↑i + 2))
    rw [pow_succ', h, sum_cons]
    --> ⊢ ∑ r, t a.1 a.2 r * (pairM t ^ (n + 2)) (a.2, r) b = ∑ a_1, ∑ φ, ∏ i, t (path a (Fin.cons a_1 φ) b ↑i) (path a (Fin.cons a_1 φ) b (↑i + 1)) (path a (Fin.cons a_1 φ) b (↑i + 2))
    simp only [ih, Finset.mul_sum, Fin.prod_univ_succ (n := n + 2), Fin.val_succ, path_cons]
    --> ⊢ ∑ x, ∑ i, t a.1 a.2 x * ∏ i_1, t (path (a.2, x) i b ↑i_1) (path (a.2, x) i b (↑i_1 + 1)) (path (a.2, x) i b (↑i_1 + 2)) = ∑ x, ∑ x_1, t (path a (Fin.cons x x_1) b ↑0) (path (a.2, x) x_1 b ↑0) (path (a.2, x) x_1 b (↑0 + 1)) * ∏ x_2, t (path (a.2, x) x_1 b ↑x_2) (path (a.2, x) x_1 b (↑x_2 + 1)) (path (a.2, x) x_1 b (↑x_2 + 1 + 1))
    simp [path]
end

structure Model (Q : Type) [Fintype Q] (δ f : ℝ) extends Quad Q δ where
  hδ : 0 ≤ δ
  V : Q → Q → Q → Q → Q → ℝ
  hV : ∀ q a b c d, Near δ (V q a b c d) (exp (-f) * w q * exp (-(s b + s a + s c + s d - 4 * s q) ^ 2 / 2))
  b : Q → Q → ℝ
  hb : ∀ p q, 0 < b p q

namespace Model
variable {Q : Type} [Fintype Q] [DecidableEq Q] {δ f : ℝ} (R : Model Q δ f)
  {X : Type} [AddCommGroup X] [Fintype X] [DecidableEq X] (e : X) {n : ℕ}

def ring := pairM fun a b c : X → Q => ∏ x, R.V (b x) (a x) (c x) (b (x + e)) (b (x - e))
def wall (a b : X → Q) : ℝ := ∏ x, R.b (a x) (b x)
def Zcyl (N : ℕ) : ℝ := (fun a => R.wall a.2 a.1) ⬝ᵥ R.ring e ^ N *ᵥ fun a => R.wall a.1 a.2

def two (k : ℕ) (a : (X → Q) × (X → Q)) (i : ℕ) (x : X) : ℝ :=
  if i = k then R.s (a.1 x) else if i = k + 1 then R.s (a.2 x) else 0
def Zs (n : ℕ) (a b : (X → Q) × (X → Q)) : ℝ := Zc (dv e n) (Cv e n (R.two 0 a + R.two (n + 2) b))

lemma wall_pos (a b : X → Q) : 0 < R.wall a b := Finset.prod_pos fun _ _ => R.hb _ _

lemma two_le (k a i) (x : X) : |R.two k a i x| ≤ 1 := by unfold two; /-> ⊢ |if i = k then R.s (a.1 x) else if i = k + 1 then R.s (a.2 x) else 0| ≤ 1 -/ split_ifs <;> simp [R.hs]

lemma two_zero {k i} (h : i < k ∨ k + 1 < i) (a) (x : X) : R.two k a i x = 0 := by
  rw [two, if_neg, if_neg] <;> omega

lemma two_add_le (a b : (X → Q) × (X → Q)) (i) (x : X) : |(R.two 0 a + R.two (n + 2) b) i x| ≤ 1 := by
  by_cases h : i < 2 <;> simp (disch := omega) [R.two_zero, R.two_le]

lemma pow_near (he : e + e ≠ 0) (a b) : Near (2 * (n + 2) * Fintype.card X * δ) ((R.ring e ^ (n + 2)) a b)
    ((exp (-f) ^ Fintype.card X) ^ (n + 2) * (∏ x, R.w (a.2 x)) * (∏ x, R.w (b.1 x)) * R.Zs e n a b) := by
  have p (r : X → Q) : 0 < ∏ x, R.w (r x) := Finset.prod_pos fun _ _ => R.hw _
  have h := strip_near e R.toQuad he (n := n) (R.two_add_le (n := n) a b) fun i x _ _ => by
    --> i : ℕ;  x : X;  x✝¹ : 2 ≤ i;  x✝ : i - 2 < n  ⊢ (R.two 0 a + R.two (n + 2) b) i x = 0
    simp (disch := omega) [R.two_zero]
  --> h : Near (↑n * ↑(Fintype.card X) * δ) (Zc (dv e n) (Cv e n (R.two 0 a + R.two (n + 2) b))) (Zd R.toQuad (dv e n) (Cv e n (R.two 0 a + R.two (n + 2) b)))
  refine (Near.trans (ε := (n + 2) * Fintype.card X * δ) ?_
    (h.symm.mul_left (by have := p a.2; have := p b.1; positivity))).mono
    (by linarith [mul_nonneg (Fintype.card X).cast_nonneg R.hδ])
  --> ⊢ Near ((↑n + 2) * ↑(Fintype.card X) * δ) ((R.ring e ^ (n + 2)) a b) (… * Zd R.toQuad (dv e n) (Cv e n (R.two 0 a + R.two (n + 2) b)))
  rw [ring, pairM_pow]
  --> ⊢ Near ((↑n + 2) * ↑(Fintype.card X) * δ) (∑ φ, ∏ i, ∏ x, R.V (path a φ b (↑i + 1) x) (path a φ b (↑i) x) (path a φ b (↑i + 2) x) (path a φ b (↑i + 1) (x + e)) (path a φ b (↑i + 1) (x - e))) …
  refine (Near.sum fun φ => Near.prod _ fun i => Near.prod _ fun x => R.hV ..).congr (by simp [mul_assoc]) rfl ?_
  --> ⊢ … * … = ∑ i, ∏ i_1, ∏ i_2, rexp (-f) * R.w (path a i b (↑i_1 + 1) i_2) * rexp (-(R.s (path a i b (↑i_1 + 2) i_2) + R.s (path a i b (↑i_1) i_2) + R.s (path a i b (↑i_1 + 1) (i_2 + e)) + R.s (path a i b (↑i_1 + 1) (i_2 - e)) - 4 * R.s (path a i b (↑i_1 + 1) i_2)) ^ 2 / 2)
  rw [Zd, Finset.mul_sum]
  --> ⊢ ∑ i, … * ((∏ x, R.w (i x)) * gauss (Cv e n (R.two 0 a + R.two (n + 2) b) + ∑ x, R.s (i x) • dv e n x)) = …
  refine Fintype.sum_equiv (Equiv.curry _ _ _) _ _ fun φ => ?_
  --> φ : Fin n × X → Q  ⊢ (long)
  have h1 (i x) (hi : i < n + 4) :
      (R.two 0 a + R.two (n + 2) b + emb fun y => R.s (φ y)) i x = R.s (path a φ.curry b i x) := by
    simp only [Pi.add_apply, two, emb, path, zero_add]
    --> ⊢ (((if i = 0 then R.s (a.1 x) else if i = 1 then R.s (a.2 x) else 0) + if i = n + 2 then R.s (b.1 x) else if i = n + 2 + 1 then R.s (b.2 x) else 0) + if h : 2 ≤ i ∧ i - 2 < n then R.s (φ (⟨i - 2, ⋯⟩, x)) else 0) = R.s ((if h : 2 ≤ i ∧ i - 2 < n then Function.curry φ ⟨i - 2, ⋯⟩ else if i = 0 then a.1 else if i = 1 then a.2 else if i = n + 2 then b.1 else b.2) x)
    split_ifs <;> first | omega | simp
  have h2 : ∏ i : Fin (n + 2), ∏ x, R.w (path a φ.curry b (i + 1) x) =
      (∏ x, R.w (a.2 x)) * ((∏ y, R.w (φ y)) * ∏ x, R.w (b.1 x)) := by
    rw [Fin.prod_univ_succ, Fin.prod_univ_castSucc, Fintype.prod_prod_type]
    --> ⊢ (∏ x, R.w (path a (Function.curry φ) b (↑0 + 1) x)) * ((∏ i, ∏ x, R.w (path a (Function.curry φ) b (↑i.castSucc.succ + 1) x)) * ∏ x, R.w (path a (Function.curry φ) b (↑(Fin.last n).succ + 1) x)) = (∏ x, R.w (a.2 x)) * ((∏ x, ∏ y, R.w (φ (x, y))) * ∏ x, R.w (b.1 x))
    simp [path]
  rw [sum_dv, Cv_add, gauss, dotProduct, ← Finset.sum_neg_distrib, Finset.sum_div, exp_sum,
    Fintype.prod_prod_type (α₁ := Fin (n + 2))]
  simp (disch := omega) only [Cv, curv, h1, Finset.prod_mul_distrib, Equiv.curry_apply, h2, ← sq, Finset.prod_const,
    Finset.card_univ, Fintype.card_fin]
  simp only [← mul_assoc]; congr 1; /-> ⊢ … * ∏ x, R.w (φ x) = (((rexp (-f) ^ Fintype.card X) ^ (n + 2) * ∏ x, R.w (a.2 x)) * ∏ x, R.w (φ x)) * ∏ x, R.w (b.1 x) -/ ring

lemma Zs_cross (he : e + e ≠ 0) (hn : 2 ≤ n) (a b a' b') : R.Zs e n a b * R.Zs e n a' b' ≤
    exp (Fintype.card X * mixErr n) * (R.Zs e n a b' * R.Zs e n a' b) := by
  have h (k) (a a' : (X → Q) × (X → Q)) (i) (x : X) : |(R.two k a - R.two k a') i x| ≤ 2 :=
    (abs_sub _ _).trans (by linarith [R.two_le k a i x, R.two_le k a' i x])
  have := strip_cross e he hn (h 0 a a') (h (n + 2) b b') (fun i x _ => by simp (disch := omega) [R.two_zero])
    (fun i x _ => by simp (disch := omega) [R.two_zero]) (Cv e n (R.two 0 a' + R.two (n + 2) b'))
  --> this : Zc (dv e n) (Cv e n (R.two 0 a' + R.two (n + 2) b') + Cv e n (R.two (n + 2) b - R.two (n + 2) b') + Cv e n (R.two 0 a - R.two 0 a')) * Zc (dv e n) (Cv e n (R.two 0 a' + R.two (n + 2) b')) ≤ rexp (↑(Fintype.card X) * mixErr n) * (Zc (dv e n) (Cv e n (R.two 0 a' + R.two (n + 2) b') + Cv e n (R.two 0 a - R.two 0 a')) * Zc (dv e n) (Cv e n (R.two 0 a' + R.two (n + 2) b') + Cv e n (R.two (n + 2) b - R.two (n + 2) b')))
  simp only [Cv_add] at this
  --> this : Zc (dv e n) (Cv e n (R.two 0 a' + R.two (n + 2) b' + … + (R.two 0 a - R.two 0 a'))) * … ≤ rexp (↑(Fintype.card X) * mixErr n) * (Zc (dv e n) (Cv e n (R.two 0 a' + R.two (n + 2) b' + (R.two 0 a - R.two 0 a'))) * Zc (dv e n) (Cv e n (R.two 0 a' + R.two (n + 2) b' + …)))
  refine le_of_eq_of_le ?_ (this.trans_eq ?_) <;> unfold Zs <;> abel_nf

lemma pow_cross (he : e + e ≠ 0) (hn : 2 ≤ n) (a b a' b') :
    Near (Fintype.card X * (mixErr n + 8 * (n + 2) * δ))
      ((R.ring e ^ (n + 2)) a b * (R.ring e ^ (n + 2)) a' b') ((R.ring e ^ (n + 2)) a b' * (R.ring e ^ (n + 2)) a' b) := by
  have h := R.pow_near e (n := n) he
  --> h : ∀ (a b : (X → Q) × (X → Q)), Near (2 * (↑n + 2) * ↑(Fintype.card X) * δ) ((R.ring e ^ (n + 2)) a b) ((((rexp (-f) ^ Fintype.card X) ^ (n + 2) * ∏ x, R.w (a.2 x)) * ∏ x, R.w (b.1 x)) * R.Zs e n a b)
  have p (r : X → Q) : 0 < ∏ x, R.w (r x) := Finset.prod_pos fun _ _ => R.hw _
  have k : Near _ (R.Zs e n a b * R.Zs e n a' b') _ :=
    ⟨(mul_pos (Zc_pos ..) (Zc_pos ..)).le, R.Zs_cross e he hn a b a' b', R.Zs_cross e he hn ..⟩
  --> k : Near (↑(Fintype.card X) * mixErr n) (R.Zs e n a b * R.Zs e n a' b') (R.Zs e n a b' * R.Zs e n a' b)
  exact ((((h a b).mul (h a' b')).trans (((k.mul_left (mul_pos (mul_pos (p a.2) (p a'.2))
    (mul_pos (p b.1) (p b'.1))).le).mul_left (sq_nonneg ((exp (-f) ^ Fintype.card X) ^ (n + 2)))).congr le_rfl
    (by ring) (by ring))).trans ((h a b').mul (h a' b)).symm).mono (by linarith)

lemma Zcyl_cross (he : e + e ≠ 0) (hn : 2 ≤ n) (j) : Near (Fintype.card X * (mixErr n + 8 * (n + 2) * δ))
    (R.Zcyl e (j + (n + 2) + 1) * R.Zcyl e (n + 2)) (R.Zcyl e (j + (n + 2)) * R.Zcyl e (n + 2 + 1)) := by
  have h := R.pow_cross e he hn
  --> h : ∀ (a b a' b' : (X → Q) × (X → Q)), Near (↑(Fintype.card X) * (mixErr n + 8 * (↑n + 2) * δ)) ((R.ring e ^ (n + 2)) a b * (R.ring e ^ (n + 2)) a' b') ((R.ring e ^ (n + 2)) a b' * (R.ring e ^ (n + 2)) a' b)
  have t0 (a b) : 0 ≤ R.ring e a b := ite_nonneg (Finset.prod_nonneg fun _ _ => (R.hV ..).nn) le_rfl
  simp only [Zcyl, pow_succ _ (j + (n + 2)), pow_succ _ (n + 2), pow_add _ j, ← mulVec_mulVec,
    dotProduct_mulVec _ (_ ^ j)]
  --> ⊢ Near … (((fun a => R.wall a.2 a.1) ᵥ* R.ring e ^ j ⬝ᵥ R.ring e ^ (n + 2) *ᵥ R.ring e *ᵥ fun a => R.wall a.1 a.2) * (fun a => R.wall a.2 a.1) ⬝ᵥ R.ring e ^ (n + 2) *ᵥ fun a => R.wall a.1 a.2) (((fun a => R.wall a.2 a.1) ᵥ* R.ring e ^ j ⬝ᵥ R.ring e ^ (n + 2) *ᵥ fun a => R.wall a.1 a.2) * (fun a => R.wall a.2 a.1) ⬝ᵥ R.ring e ^ (n + 2) *ᵥ R.ring e *ᵥ fun a => R.wall a.1 a.2)
  generalize R.ring e ^ (n + 2) = T at h ⊢
  --> T : Matrix ((X → Q) × (X → Q)) ((X → Q) × (X → Q)) ℝ
  --> h : ∀ (a b a' b' : (X → Q) × (X → Q)), Near … (T a b * T a' b') (T a b' * T a' b)
  --> ⊢ Near … ((… ⬝ᵥ T *ᵥ R.ring e *ᵥ fun a => R.wall a.1 a.2) * (fun a => R.wall a.2 a.1) ⬝ᵥ T *ᵥ fun a => R.wall a.1 a.2) ((… ⬝ᵥ T *ᵥ fun a => R.wall a.1 a.2) * (fun a => R.wall a.2 a.1) ⬝ᵥ T *ᵥ R.ring e *ᵥ fun a => R.wall a.1 a.2)
  have key (u v u' v' : _ → ℝ) (hu : ∀ a, 0 ≤ u a) (hv : ∀ a, 0 ≤ v a) (hu' : ∀ a, 0 ≤ u' a) (hv' : ∀ a, 0 ≤ v' a) :
      Near (Fintype.card X * (mixErr n + 8 * (n + 2) * δ))
        ((u ⬝ᵥ T *ᵥ v) * (u' ⬝ᵥ T *ᵥ v')) ((u ⬝ᵥ T *ᵥ v') * (u' ⬝ᵥ T *ᵥ v)) := by
    simp only [dotProduct, Finset.sum_mul_sum, mul_mul_mul_comm (u _) _ (u' _)]
    --> ⊢ Near … (∑ x, ∑ x_1, u x * u' x_1 * ((T *ᵥ v) x * (T *ᵥ v') x_1)) (∑ x, ∑ x_1, u x * u' x_1 * ((T *ᵥ v') x * (T *ᵥ v) x_1))
    refine .sum fun a => .sum fun a' => .mul_left ?_ (mul_nonneg (hu a) (hu' a'))
    --> a a' : (X → Q) × (X → Q)  ⊢ Near … ((T *ᵥ v) a * (T *ᵥ v') a') ((T *ᵥ v') a * (T *ᵥ v) a')
    simp only [mulVec, dotProduct, Finset.sum_mul_sum]
    --> ⊢ Near … (∑ i, ∑ j, T a i * v i * (T a' j * v' j)) (∑ i, ∑ j, T a i * v' i * (T a' j * v j))
    rw [Finset.sum_comm]
    --> ⊢ Near … (∑ y, ∑ x, T a x * v x * (T a' y * v' y)) …
    exact .sum fun b => .sum fun b' =>
      ((h a b' a' b).mul_left (mul_nonneg (hv b') (hv' b))).congr le_rfl (by ring) (by ring)
  exact key _ _ _ _
    (fun a => dotProduct_nonneg_of_nonneg (fun _ => (R.wall_pos ..).le) fun _ => pow_apply_nonneg t0 ..)
    (fun a => dotProduct_nonneg_of_nonneg (t0 a) fun _ => (R.wall_pos ..).le)
    (fun _ => (R.wall_pos ..).le) fun _ => (R.wall_pos ..).le

lemma torus_near (L : ℕ) {ψ : ℕ → ZMod (L + 1) → ℝ} (h : ∀ i x, |ψ i x| ≤ 1)
    (h0 : ∀ i x, 2 ≤ i → i - 2 < L + 1 → ψ i x = 0) (hL : 1 ≤ L) :
    Near (128 * (L + 1)) (Zc (dv 1 (L + 1)) (Cv 1 (L + 1) ψ)) (Problem.partition (L + 1)) := by
  have key {f g : (ZMod (L + 1) × ZMod (L + 1) → ℝ) → ℝ} {ε} (hf : Continuous f) (hg : Continuous g)
      (h : ∀ φ, (∀ x, |φ x| ≤ 1) → Near ε (f φ) (g φ)) : ∫ φ, f φ ∂cube _ ≤ exp ε * ∫ φ, g φ ∂cube _ := by
    rw [← integral_const_mul]
    --> ⊢ … ≤ ∫ (a : ZMod (L + 1) × ZMod (L + 1) → ℝ), rexp ε * g a ∂cube (ZMod (L + 1) × ZMod (L + 1))
    refine integral_mono_ae (cube_int hf) ((cube_int hg).const_mul _) ?_
    --> ⊢ f ≤ᵐ[cube (ZMod (L + 1) × ZMod (L + 1))] fun a => rexp ε * g a
    rw [cube_eq]
    --> ⊢ f ≤ᵐ[volume.restrict (Set.univ.pi fun x => Set.Icc (-1) 1)] fun a => rexp ε * g a
    exact ae_restrict_of_forall_mem (.univ_pi fun _ => measurableSet_Icc) fun φ hφ =>
      (h φ fun x => abs_le.2 (hφ x trivial)).le
  --> key : ∀ {f g : (ZMod (L + 1) × ZMod (L + 1) → ℝ) → ℝ} {ε : ℝ}, Continuous f → Continuous g → (∀ (φ : ZMod (L + 1) × ZMod (L + 1) → ℝ), (∀ (x : ZMod (L + 1) × ZMod (L + 1)), |φ x| ≤ 1) → Near ε (f φ) (g φ)) → ∫ (φ : ZMod (L + 1) × ZMod (L + 1) → ℝ), f φ ∂cube (ZMod (L + 1) × ZMod (L + 1)) ≤ rexp ε * ∫ (φ : ZMod (L + 1) × ZMod (L + 1) → ℝ), g φ ∂cube (ZMod (L + 1) × ZMod (L + 1))
  suffices H : ∀ φ : ZMod (L + 1) × ZMod (L + 1) → ℝ, (∀ x, |φ x| ≤ 1) → Near (128 * (L + 1))
      (gauss (Cv 1 (L + 1) ψ + ∑ x, φ x • dv 1 (L + 1) x)) (exp (-∑ x, Problem.curvature φ x ^ 2 / 2)) by
    --> H : ∀ (φ : ZMod (L + 1) × ZMod (L + 1) → ℝ), (∀ (x : ZMod (L + 1) × ZMod (L + 1)), |φ x| ≤ 1) → Near (128 * (↑L + 1)) (gauss (Cv 1 (L + 1) ψ + ∑ x, φ x • dv 1 (L + 1) x)) (rexp (-∑ x, Problem.curvature φ x ^ 2 / 2))
    rw [Problem.partition, Problem.betweenWalls, ← cube_eq]
    --> ⊢ Near (128 * (↑L + 1)) … (∫ (φ : Problem.Site (L + 1) → ℝ), rexp (-∑ x, Problem.curvature φ x ^ 2 / 2) ∂cube (Problem.Site (L + 1)))
    exact ⟨(Zc_pos ..).le, key (by fun_prop) (by unfold Problem.curvature; fun_prop) H,
      key (by unfold Problem.curvature; fun_prop) (by fun_prop) fun φ h => (H φ h).symm⟩
  intro φ hφ
  --> φ : ZMod (L + 1) × ZMod (L + 1) → ℝ;  hφ : ∀ (x : ZMod (L + 1) × ZMod (L + 1)), |φ x| ≤ 1
  rw [show ∑ x, φ x • dv 1 (L + 1) x = _ from sum_dv 1 (n := L + 1) φ, Cv_add]
  --> ⊢ Near (128 * (↑L + 1)) (gauss (Cv 1 (L + 1) (ψ + emb φ))) (rexp (-∑ x, Problem.curvature φ x ^ 2 / 2))
  refine .of_exp ?_
  --> ⊢ |-(Cv 1 (L + 1) (ψ + emb φ) ⬝ᵥ Cv 1 (L + 1) (ψ + emb φ)) / 2 - -∑ x, Problem.curvature φ x ^ 2 / 2| ≤ 128 * (↑L + 1)
  let E (ψ : ℕ → ZMod (L + 1) → ℝ) (i) := ∑ x, curv 1 ψ i x ^ 2
  have hE {ψ} (h : ∀ i x, |ψ i x| ≤ 1) (i) : 0 ≤ E ψ i ∧ E ψ i ≤ (L + 1) * 8 ^ 2 :=
    ⟨by positivity, (Finset.sum_le_sum fun x _ => sq_le_sq.2 ((curv_le 1 h i x).trans (le_abs_self _))).trans (by simp)⟩
  set α := ψ + emb (n := L + 1) φ
  --> ⊢ |-(Cv 1 (L + 1) α ⬝ᵥ Cv 1 (L + 1) α) / 2 - -∑ x, Problem.curvature φ x ^ 2 / 2| ≤ 128 * (↑L + 1)
  let β (i : ℕ) (x) := φ (i - 2, x)
  have hα := hE (ψ := α) fun i x => by
    --> i : ℕ;  x : ZMod (L + 1)  ⊢ |α i x| ≤ 1
    simp only [α, Pi.add_apply, emb]; split_ifs with hi
    --> hi : 2 ≤ i ∧ i - 2 < L + 1  ⊢ |ψ i x + φ (⟨i - 2, ⋯⟩, x)| ≤ 1
    · rw [h0 i x hi.1 hi.2, zero_add]; /-> ⊢ |φ (⟨i - 2, ⋯⟩, x)| ≤ 1 -/ apply hφ
    --> hi : ¬(2 ≤ i ∧ i - 2 < L + 1)  ⊢ |ψ i x + 0| ≤ 1
    · simp [h]
  --> hα : ∀ (i : ℕ), 0 ≤ E α i ∧ E α i ≤ (↑L + 1) * 8 ^ 2
  have hβ := hE (ψ := β) fun i x => hφ _
  --> hβ : ∀ (i : ℕ), 0 ≤ E β i ∧ E β i ≤ (↑L + 1) * 8 ^ 2
  have e0 (i x) (h : 2 ≤ i ∧ i - 2 < L + 1) : α i x = β i x := by
    simp only [α, Pi.add_apply, emb, dif_pos h, h0 i x h.1 h.2, zero_add, β]
    --> ⊢ φ (⟨i - 2, ⋯⟩, x) = φ (↑i - 2, x)
    rw [← Nat.cast_ofNat (R := ZMod _), ← Nat.cast_sub h.1]
    --> ⊢ φ (⟨i - 2, ⋯⟩, x) = φ (↑(i - 2), x)
    congr; /-> ⊢ i - 2 = (i - 2) % L.succ -/ exact (Nat.mod_eq_of_lt h.2).symm
  have e1 : Cv 1 (L + 1) α ⬝ᵥ Cv 1 (L + 1) α = ∑ i ∈ Finset.range (L + 1 + 2), E α i := by
    simp only [dotProduct, Fintype.sum_prod_type, Finset.sum_range, E, Cv, sq]
  have e2 : ∑ x, Problem.curvature φ x ^ 2 = ∑ i ∈ Finset.range (L + 1), E β i := by
    rw [Fintype.sum_prod_type]
    --> ⊢ ∑ x, ∑ y, Problem.curvature φ (x, y) ^ 2 = ∑ i ∈ Finset.range (L + 1), E β i
    refine Finset.sum_nbij' (fun i => (i + 1).val) (fun i => i - 1) (fun _ _ => Finset.mem_range.2 (ZMod.val_lt _))
      (by simp) (by simp) (by simp +contextual [Nat.mod_eq_of_lt]) fun i _ => ?_
    --> i : ZMod (L + 1);  x✝ : i ∈ Finset.univ  ⊢ ∑ y, Problem.curvature φ (i, y) ^ 2 = E β (i + 1).val
    simp [E, β, curv, Problem.curvature]; /-> ⊢ ∑ x, (φ (i + 1, x) + φ (i - 1, x) + φ (i, x + 1) + φ (i, x - 1) - 4 * φ (i, x)) ^ 2 = ∑ x, (φ (i + 1, x) + φ (i + 1 - 2, x) + φ (i + 1 + 1 - 2, x + 1) + φ (i + 1 + 1 - 2, x - 1) - 4 * φ (i + 1 + 1 - 2, x)) ^ 2 -/ ring_nf
  obtain ⟨K, hK⟩ : ∃ K, L + 1 = K + 1 + 1 := ⟨L - 1, by omega⟩
  have e3 : ∑ i ∈ Finset.range K, E α (i + 1 + 1) = ∑ i ∈ Finset.range K, E β (i + 1 + 1) :=
    Finset.sum_congr rfl fun i hi => by rw [Finset.mem_range] at hi; /-> i : ℕ;  hi : i < K  ⊢ E α (i + 1 + 1) = E β (i + 1 + 1) -/ simp (disch := omega) only [E, curv, e0]
  rw [← Finset.sum_div, e1, e2, Finset.sum_range_succ, Finset.sum_range_succ, congrArg Finset.range hK]
  --> ⊢ |-(∑ x ∈ Finset.range (K + 1 + 1), E α x + E α (L + 1) + E α (L + 2)) / 2 - -((∑ i ∈ Finset.range (K + 1 + 1), E β i) / 2)| ≤ 128 * (↑L + 1)
  simp only [Finset.sum_range_succ', e3, abs_le]
  --> ⊢ -(128 * (↑L + 1)) ≤ -(∑ i ∈ Finset.range K, E β (i + 1 + 1) + E α (0 + 1) + E α 0 + E α (L + 1) + E α (L + 2)) / 2 - -((∑ i ∈ Finset.range K, E β (i + 1 + 1) + E β (0 + 1) + E β 0) / 2) ∧ -(∑ i ∈ Finset.range K, E β (i + 1 + 1) + E α (0 + 1) + E α 0 + E α (L + 1) + E α (L + 2)) / 2 - -((∑ i ∈ Finset.range K, E β (i + 1 + 1) + E β (0 + 1) + E β 0) / 2) ≤ 128 * (↑L + 1)
  constructor <;> linarith only [hα 0, hα (0 + 1), hα (L + 1), hα (L + 1 + 1), hβ 0, hβ (0 + 1)]

lemma Zcyl_torus {L : ℕ} (hL : 1 ≤ L) (he : (1 + 1 : ZMod (L + 1)) ≠ 0) :
    Near ((L + 1) * (2 * (L + 3) * δ + 128)) (R.Zcyl (1 : ZMod (L + 1)) (L + 1 + 2))
      ((exp (-f) ^ (L + 1)) ^ (L + 1 + 2) * Problem.partition (L + 1) * ((∑ p, ∑ q, R.b p q * R.w p) ^ (L + 1)) ^ 2) := by
  have h (a b) := (R.pow_near (n := L + 1) 1 he a b).trans ((torus_near L (R.two_add_le a b) (fun i x _ _ => by
    --> a b : (ZMod (L + 1) → Q) × (ZMod (L + 1) → Q);  i : ℕ;  x : ZMod (L + 1);  x✝¹ : 2 ≤ i
    --> x✝ : i - 2 < L + 1  ⊢ (R.two 0 a + R.two (L + 1 + 2) b) i x = 0
    simp (disch := omega) [R.two_zero]) hL).mul_left (mul_nonneg (mul_nonneg (by positivity)
      (Finset.prod_nonneg fun _ _ => (R.hw _).le)) (Finset.prod_nonneg fun _ _ => (R.hw _).le)))
  --> h : ∀ (a b : (ZMod (L + 1) → Q) × (ZMod (L + 1) → Q)), Near (2 * (↑(L + 1) + 2) * ↑(Fintype.card (ZMod (L + 1))) * δ + 128 * (↑L + 1)) ((R.ring 1 ^ (L + 1 + 2)) a b) ((((rexp (-f) ^ Fintype.card (ZMod (L + 1))) ^ (L + 1 + 2) * ∏ x, R.w (a.2 x)) * ∏ x, R.w (b.1 x)) * Problem.partition (L + 1))
  refine (Near.sum fun a => (Near.sum fun b => (h a b).mul_right (R.wall_pos b.1 b.2).le).mul_left
    (R.wall_pos a.2 a.1).le).congr (by simp; linarith) rfl ?_
  --> ⊢ … * … = ∑ i, R.wall i.2 i.1 * ∑ i_1, (((rexp (-f) ^ Fintype.card (ZMod (L + 1))) ^ (L + 1 + 2) * ∏ x, R.w (i.2 x)) * ∏ x, R.w (i_1.1 x)) * Problem.partition (L + 1) * R.wall i_1.1 i_1.2
  have e1 : (∑ p, ∑ q, R.b p q * R.w p) ^ (L + 1) = ∑ a : ZMod (L + 1) → Q, ∑ b, R.wall a b * ∏ x, R.w (a x) := by
    trans ∏ x : ZMod (L + 1), ∑ p, ∑ q, R.b p q * R.w p
    --> ⊢ (∑ p, ∑ q, R.b p q * R.w p) ^ (L + 1) = ∏ x, ∑ p, ∑ q, R.b p q * R.w p
    · simp
    --> ⊢ ∏ x, ∑ p, ∑ q, R.b p q * R.w p = ∑ a, ∑ b, R.wall a b * ∏ x, R.w (a x)
    · simp only [Fintype.prod_sum, Finset.prod_mul_distrib, wall]
  have e2 := e1.trans Finset.sum_comm
  --> e2 : (∑ p, ∑ q, R.b p q * R.w p) ^ (L + 1) = ∑ y, ∑ x, R.wall x y * ∏ x_1, R.w (x x_1)
  rw [← Fintype.sum_prod_type' (α₁ := _ → Q)] at e1 e2
  --> e1 : (∑ p, ∑ q, R.b p q * R.w p) ^ (L + 1) = ∑ x, R.wall x.1 x.2 * ∏ x_1, R.w (x.1 x_1)
  --> e2 : (∑ p, ∑ q, R.b p q * R.w p) ^ (L + 1) = ∑ x, R.wall x.2 x.1 * ∏ x_1, R.w (x.2 x_1)
  rw [sq, congrArg₂ (· * ·) e2 e1, Finset.sum_mul_sum]
  --> ⊢ … * ∑ i, ∑ j, (R.wall i.2 i.1 * ∏ x, R.w (i.2 x)) * (R.wall j.1 j.2 * ∏ x, R.w (j.1 x)) = …
  simp only [Finset.mul_sum, ZMod.card]
  --> ⊢ ∑ x, ∑ i, … * ((R.wall x.2 x.1 * ∏ x_1, R.w (x.2 x_1)) * (R.wall i.1 i.2 * ∏ x, R.w (i.1 x))) = ∑ x, ∑ i, R.wall x.2 x.1 * ((((rexp (-f) ^ (L + 1)) ^ (L + 1 + 2) * ∏ x_1, R.w (x.2 x_1)) * ∏ x, R.w (i.1 x)) * Problem.partition (L + 1) * R.wall i.1 i.2)
  congr! 2; /-> x✝¹ : (ZMod (L + 1) → Q) × (ZMod (L + 1) → Q);  a✝¹ : x✝¹ ∈ Finset.univ;  x✝ : (ZMod (L + 1) → Q) × (ZMod (L + 1) → Q);  a✝ : x✝ ∈ Finset.univ  ⊢ … * ((R.wall x✝¹.2 x✝¹.1 * ∏ x, R.w (x✝¹.2 x)) * (R.wall x✝.1 x✝.2 * ∏ x, R.w (x✝.1 x))) = R.wall x✝¹.2 x✝¹.1 * ((((rexp (-f) ^ (L + 1)) ^ (L + 1 + 2) * ∏ x, R.w (x✝¹.2 x)) * ∏ x, R.w (x✝.1 x)) * Problem.partition (L + 1) * R.wall x✝.1 x✝.2) -/ ring

lemma partition_pos {L : ℕ} (hL : 1 ≤ L) : 0 < Problem.partition (L + 1) :=
  (torus_near L (ψ := 0) (by simp) (by simp) hL).symm.pos (Zc_pos ..)

include R in
lemma nonempty : Nonempty Q := by
  by_contra h
  --> h : ¬Nonempty Q  ⊢ False
  have := not_nonempty_iff.1 h
  --> this : IsEmpty Q
  simpa using (R.near 0 (by simp)).symm.pos (intervalIntegral.intervalIntegral_pos_of_pos
    (Continuous.intervalIntegrable (by fun_prop) _ _) (fun _ => exp_pos _) (by norm_num))

lemma Zcyl_pos (he : e + e ≠ 0) (n) : 0 < R.Zcyl e (n + 2) := by
  have := R.nonempty
  --> this : Nonempty Q
  have p (r : X → Q) : 0 < ∏ x, R.w (r x) := Finset.prod_pos fun _ _ => R.hw _
  exact Finset.sum_pos (fun a _ => mul_pos (R.wall_pos ..) (Finset.sum_pos (fun b _ => mul_pos
    ((R.pow_near e he a b).pos (mul_pos (mul_pos (mul_pos (by positivity) (p _)) (p _)) (Zc_pos ..)))
    (R.wall_pos ..)) Finset.univ_nonempty)) Finset.univ_nonempty

theorem apriori (hn : 2 ≤ n) {l₀ l₁ : ℝ}
    (h₀ : Tendsto (fun L : ℕ => log (R.Zcyl (1 : ZMod (L + 1)) (n + 2)) / (L + 1)) atTop (𝓝 l₀))
    (h₁ : Tendsto (fun L : ℕ => log (R.Zcyl (1 : ZMod (L + 1)) (n + 2 + 1)) / (L + 1)) atTop (𝓝 l₁)) :
    |value - f - (l₁ - l₀)| ≤ mixErr n + (8 * n + 18) * δ := by
  have := R.nonempty
  --> this : Nonempty Q
  have hβ : 0 < ∑ p, ∑ q, R.b p q * R.w p := Finset.sum_pos (fun _ _ => Finset.sum_pos
    (fun _ _ => mul_pos (R.hb ..) (R.hw _)) Finset.univ_nonempty) Finset.univ_nonempty
  have hi := tendsto_one_div_add_atTop_nhds_zero_nat (𝕜 := ℝ)
  --> hi : Tendsto (fun n => 1 / (↑n + 1)) atTop (𝓝 0)
  have hj := (hi.const_mul (n : ℝ)).const_sub 1
  --> hj : Tendsto (fun x => 1 - ↑n * (1 / (↑x + 1))) atTop (𝓝 (1 - ↑n * 0))
  have hk := (hi.const_mul 2).const_add 1
  --> hk : Tendsto (fun x => 1 + 2 * (1 / (↑x + 1))) atTop (𝓝 (1 + 2 * 0))
  have key {u c r : ℕ → ℝ} {c₀ r₀} (hc : Tendsto c atTop (𝓝 c₀)) (hr : Tendsto r atTop (𝓝 r₀))
      (h : ∀ᶠ L in atTop, |u L - c L| ≤ r L) : |limsup u atTop - c₀| ≤ r₀ := by
    have h1 : u ≤ᶠ[atTop] fun L => c L + r L := h.mono fun L h => by linarith [(abs_le.1 h).2]
    have h2 : (fun L => c L - r L) ≤ᶠ[atTop] u := h.mono fun L h => by linarith [(abs_le.1 h).1]
    have k1 := limsup_le_limsup h1 ((hc.sub hr).isBoundedUnder_ge.mono_ge h2).isCoboundedUnder_le
      (hc.add hr).isBoundedUnder_le
    --> k1 : limsup u atTop ≤ limsup (fun L => c L + r L) atTop
    have k2 := limsup_le_limsup h2 (hc.sub hr).isCoboundedUnder_le ((hc.add hr).isBoundedUnder_le.mono_le h1)
    --> k2 : limsup (fun L => c L - r L) atTop ≤ limsup u atTop
    rw [(hc.add hr).limsup_eq] at k1
    --> k1 : limsup u atTop ≤ c₀ + r₀
    rw [(hc.sub hr).limsup_eq] at k2
    --> k2 : c₀ - r₀ ≤ limsup u atTop
    rw [abs_le]; /-> ⊢ -r₀ ≤ limsup u atTop - c₀ ∧ limsup u atTop - c₀ ≤ r₀ -/ constructor <;> linarith
  have H : |value - _| ≤ _ := key (((hj.mul (h₁.sub h₀)).add (hk.mul_const f)).add
    (hi.mul (h₀.sub_const (2 * log (∑ p, ∑ q, R.b p q * R.w p)))))
    (((hj.mul_const (mixErr n + 8 * (n + 2) * δ)).add (hk.mul_const (2 * δ))).add (hi.mul_const 128)) ?_
  --> H : |value - ((1 - ↑n * 0) * (l₁ - l₀) + (1 + 2 * 0) * f + 0 * (l₀ - 2 * log (∑ p, ∑ q, R.b p q * R.w p)))| ≤ (1 - ↑n * 0) * (mixErr n + 8 * (↑n + 2) * δ) + (1 + 2 * 0) * (2 * δ) + 0 * 128
  · rw [abs_le] at H ⊢
    --> H : -(… + 0 * 128) ≤ value - ((1 - ↑n * 0) * (l₁ - l₀) + (1 + 2 * 0) * f + 0 * (l₀ - 2 * log (∑ p, ∑ q, R.b p q * R.w p))) ∧ value - ((1 - ↑n * 0) * (l₁ - l₀) + (1 + 2 * 0) * f + 0 * (l₀ - 2 * log (∑ p, ∑ q, R.b p q * R.w p))) ≤ (1 - ↑n * 0) * (mixErr n + 8 * (↑n + 2) * δ) + (1 + 2 * 0) * (2 * δ) + 0 * 128
    --> ⊢ -(mixErr n + (8 * ↑n + 18) * δ) ≤ value - f - (l₁ - l₀) ∧ value - f - (l₁ - l₀) ≤ mixErr n + (8 * ↑n + 18) * δ
    constructor <;> linarith
  --> ⊢ ∀ᶠ (L : ℕ) in atTop, |log (Problem.partition (L + 1)) / (↑L + 1) ^ 2 - ((1 - ↑n * (1 / (↑L + 1))) * (log (R.Zcyl 1 (n + 2 + 1)) / (↑L + 1) - log (R.Zcyl 1 (n + 2)) / (↑L + 1)) + (1 + 2 * (1 / (↑L + 1))) * f + 1 / (↑L + 1) * (log (R.Zcyl 1 (n + 2)) / (↑L + 1) - 2 * log (∑ p, ∑ q, R.b p q * R.w p)))| ≤ (1 - ↑n * (1 / (↑L + 1))) * (mixErr n + 8 * (↑n + 2) * δ) + (1 + 2 * (1 / (↑L + 1))) * (2 * δ) + 1 / (↑L + 1) * 128
  filter_upwards [eventually_ge_atTop n] with L hL
  --> L : ℕ;  hL : n ≤ L
  have he : (1 + 1 : ZMod (L + 1)) ≠ 0 := fun h => by
    --> h : 1 + 1 = 0  ⊢ False
    have := Nat.le_of_dvd two_pos ((ZMod.natCast_eq_zero_iff 2 (L + 1)).1 (by rw [← h]; /-> ⊢ ↑2 = 1 + 1 -/ norm_num))
    --> this : L + 1 ≤ 2
    omega
  have p := R.Zcyl_pos _ he
  --> p : ∀ (n : ℕ), 0 < R.Zcyl 1 (n + 2)
  have k1 (j : ℕ) : |log (R.Zcyl (1 : ZMod (L + 1)) (j + (n + 2))) - log (R.Zcyl (1 : ZMod (L + 1)) (n + 2)) -
      j * (log (R.Zcyl (1 : ZMod (L + 1)) (n + 2 + 1)) - log (R.Zcyl (1 : ZMod (L + 1)) (n + 2)))| ≤
      j * ((L + 1) * (mixErr n + 8 * (n + 2) * δ)) := by
    induction j with
    --> ⊢ |log (R.Zcyl 1 (0 + (n + 2))) - log (R.Zcyl 1 (n + 2)) - ↑0 * …| ≤ ↑0 * …
    | zero => simp
    | succ j ih =>
      --> ih : |log (R.Zcyl 1 (j + (n + 2))) - log (R.Zcyl 1 (n + 2)) - ↑j * (log (R.Zcyl 1 (n + 2 + 1)) - log (R.Zcyl 1 (n + 2)))| ≤ ↑j * ((↑L + 1) * (mixErr n + 8 * (↑n + 2) * δ))
      --> ⊢ |log (R.Zcyl 1 (j + 1 + (n + 2))) - log (R.Zcyl 1 (n + 2)) - ↑(j + 1) * …| ≤ ↑(j + 1) * …
      have := (R.Zcyl_cross _ he hn j).log (mul_pos (p (j + n)) (p (n + 1)))
      --> this : |log (R.Zcyl 1 (j + (n + 2) + 1) * R.Zcyl 1 (n + 2)) - log (R.Zcyl 1 (j + (n + 2)) * R.Zcyl 1 (n + 2 + 1))| ≤ ↑(Fintype.card (ZMod (L + 1))) * (mixErr n + 8 * (↑n + 2) * δ)
      rw [log_mul (by exact (p (j + n + 1)).ne') (p n).ne', log_mul (by exact (p (j + n)).ne') (p (n + 1)).ne',
        ZMod.card] at this
      --> this : |log (R.Zcyl 1 (j + (n + 2) + 1)) + log (R.Zcyl 1 (n + 2)) - (log (R.Zcyl 1 (j + (n + 2))) + log (R.Zcyl 1 (n + 1 + 2)))| ≤ ↑(L + 1) * (mixErr n + 8 * (↑n + 2) * δ)
      rw [add_right_comm j 1]
      --> ⊢ |log (R.Zcyl 1 (j + (n + 2) + 1)) - log (R.Zcyl 1 (n + 2)) - …| ≤ …
      push_cast [abs_le] at this ih ⊢
      --> this : -((↑L + 1) * (mixErr n + 8 * (↑n + 2) * δ)) ≤ … ∧ log (R.Zcyl 1 (j + (n + 2) + 1)) + log (R.Zcyl 1 (n + 2)) - (log (R.Zcyl 1 (j + (n + 2))) + log (R.Zcyl 1 (n + 1 + 2))) ≤ (↑L + 1) * (mixErr n + 8 * (↑n + 2) * δ)
      --> ih : -(↑j * …) ≤ log (R.Zcyl 1 (j + (n + 2))) - log (R.Zcyl 1 (n + 2)) - ↑j * (log (R.Zcyl 1 (n + 2 + 1)) - log (R.Zcyl 1 (n + 2))) ∧ log (R.Zcyl 1 (j + (n + 2))) - log (R.Zcyl 1 (n + 2)) - ↑j * (log (R.Zcyl 1 (n + 2 + 1)) - log (R.Zcyl 1 (n + 2))) ≤ ↑j * ((↑L + 1) * (mixErr n + 8 * (↑n + 2) * δ))
      --> ⊢ -((↑j + 1) * …) ≤ log (R.Zcyl 1 (j + (n + 2) + 1)) - log (R.Zcyl 1 (n + 2)) - (↑j + 1) * (log (R.Zcyl 1 (n + 2 + 1)) - log (R.Zcyl 1 (n + 2))) ∧ log (R.Zcyl 1 (j + (n + 2) + 1)) - log (R.Zcyl 1 (n + 2)) - (↑j + 1) * (log (R.Zcyl 1 (n + 2 + 1)) - log (R.Zcyl 1 (n + 2))) ≤ (↑j + 1) * ((↑L + 1) * (mixErr n + 8 * (↑n + 2) * δ))
      constructor <;> linarith
  replace k1 := k1 (L + 1 - n)
  --> k1 : |log (R.Zcyl 1 (L + 1 - n + (n + 2))) - log (R.Zcyl 1 (n + 2)) - ↑(L + 1 - n) * …| ≤ ↑(L + 1 - n) * …
  rw [show L + 1 - n + (n + 2) = L + 1 + 2 by omega, Nat.cast_sub (by omega)] at k1
  --> k1 : |log (R.Zcyl 1 (L + 1 + 2)) - log (R.Zcyl 1 (n + 2)) - (↑(L + 1) - ↑n) * …| ≤ (↑(L + 1) - ↑n) * …
  have pp := partition_pos (L := L) (by omega)
  --> pp : 0 < Problem.partition (L + 1)
  have k2 := (R.Zcyl_torus (by omega) he).log (by positivity)
  --> k2 : |log (R.Zcyl 1 (L + 1 + 2)) - log ((rexp (-f) ^ (L + 1)) ^ (L + 1 + 2) * Problem.partition (L + 1) * ((∑ p, ∑ q, R.b p q * R.w p) ^ (L + 1)) ^ 2)| ≤ (↑L + 1) * (2 * (↑L + 3) * δ + 128)
  rw [log_mul (by positivity) (by positivity), log_mul (by positivity) pp.ne'] at k2
  --> k2 : |log (R.Zcyl 1 (L + 1 + 2)) - (log ((rexp (-f) ^ (L + 1)) ^ (L + 1 + 2)) + log (Problem.partition (L + 1)) + log (… ^ 2))| ≤ (↑L + 1) * (2 * (↑L + 3) * δ + 128)
  simp only [log_pow, log_exp] at k2
  --> k2 : |log (R.Zcyl 1 (L + 1 + 2)) - (↑(L + 1 + 2) * (↑(L + 1) * -f) + log (Problem.partition (L + 1)) + ↑2 * (↑(L + 1) * log (∑ p, ∑ q, R.b p q * R.w p)))| ≤ (↑L + 1) * (2 * (↑L + 3) * δ + 128)
  have := div_le_div_of_nonneg_right ((abs_sub _ _).trans (add_le_add k1 k2)) (abs_nonneg ((L + 1 : ℝ) ^ 2))
  --> this : |log (R.Zcyl 1 (L + 1 + 2)) - log (R.Zcyl 1 (n + 2)) - (↑(L + 1) - ↑n) * (log (R.Zcyl 1 (n + 2 + 1)) - log (R.Zcyl 1 (n + 2))) - (log (R.Zcyl 1 (L + 1 + 2)) - (↑(L + 1 + 2) * (↑(L + 1) * -f) + log (Problem.partition (L + 1)) + ↑2 * (↑(L + 1) * log (∑ p, ∑ q, R.b p q * R.w p))))| / |(↑L + 1) ^ 2| ≤ ((↑(L + 1) - ↑n) * ((↑L + 1) * (mixErr n + 8 * (↑n + 2) * δ)) + (↑L + 1) * (2 * (↑L + 3) * δ + 128)) / |(↑L + 1) ^ 2|
  rw [← abs_div, abs_sq] at this
  --> this : |(… - …) / (↑L + 1) ^ 2| ≤ … / (↑L + 1) ^ 2
  refine le_of_eq_of_le (congrArg _ ?_) (this.trans_eq ?_) <;> push_cast <;> field_simp <;> ring

end Model
end Mem

end
end

section -- C.Ring



/-! The cylinders of the model are traces of the network, when its letters are a basis of the pairs of heights. -/
noncomputable section
namespace Mem
open Matrix Real Filter Topology

variable {α β Q : Type} [Fintype α] [DecidableEq α] [Fintype β] [DecidableEq β] [Fintype Q] [DecidableEq Q] {n : ℕ} {δ f : ℝ}

lemma trace_pr (M : Fin (n + 1) → Matrix α α ℝ) : (pr M).trace = ∑ μ : Fin (n + 1) → α, ∏ i, M i (μ i) (μ (i + 1)) := by
  have h (a b) : pr M a b = ∑ μ : Fin n → α, ∏ i, M i ((Fin.cons a μ : _ → α) i) ((Fin.snoc μ b : _ → α) i) := by
    induction n generalizing a with
    --> M : Fin (0 + 1) → Matrix α α ℝ
    | zero => simp [pr_succ, Fin.snoc_zero]
    | succ n ih =>
      --> ih : ∀ (M : Fin (n + 1) → Matrix α α ℝ) (a : α), pr M a b = ∑ μ, ∏ i, M i (Fin.cons a μ i) (Fin.snoc μ b i)
      --> M : Fin (n + 1 + 1) → Matrix α α ℝ
      rw [pr_succ, mul_apply, sum_cons]
      --> ⊢ ∑ j, M 0 a j * pr (fun i => M i.succ) j b = ∑ a_1, ∑ φ, ∏ i, M i (Fin.cons a (Fin.cons a_1 φ) i) (Fin.snoc (Fin.cons a_1 φ) b i)
      simp [ih, Finset.mul_sum, Fin.prod_univ_succ (n := n + 1), ← Fin.cons_snoc_eq_snoc_cons]
  --> h : ∀ (a b : α), pr M a b = ∑ μ, ∏ i, M i (Fin.cons a μ i) (Fin.snoc μ b i)
  simp [trace, h, sum_cons, Fin.snoc_eq_cons_rotate]

lemma pr_sand {φ : Matrix α β ℝ} {ψ : Matrix β α ℝ} (h : φ * ψ = 1) (Y : Fin (n + 1) → Matrix α α ℝ) :
    (pr fun i => ψ * Y i * φ) = ψ * pr Y * φ := by
  induction n with
  --> Y : Fin (0 + 1) → Matrix α α ℝ
  | zero => simp [pr_succ]
  --> ih : ∀ (Y : Fin (n + 1) → Matrix α α ℝ), (pr fun i => ψ * Y i * φ) = ψ * pr Y * φ
  --> Y : Fin (n + 1 + 1) → Matrix α α ℝ
  | succ n ih => rw [pr_succ, ih, pr_succ Y]; simp only [Matrix.mul_assoc]; /-> ⊢ ψ * (Y 0 * (φ * (ψ * ((pr fun i => Y i.succ) * φ)))) = ψ * (Y 0 * ((pr fun i => Y i.succ) * φ)) -/ rw [← Matrix.mul_assoc φ, h, Matrix.one_mul]

lemma trace_pairM (t : Fin (n + 1) → Q → Q → Q → ℝ) :
    (pr fun i => pairM (t i)).trace = ∑ r : Fin (n + 1) → Q, ∏ i, t i (r (i - 1)) (r i) (r (i + 1)) := by
  refine (trace_pr _).trans (Fintype.sum_of_injective (fun r i => (r (i - 1), r i))
    (fun _ _ h => funext fun i => congrArg Prod.snd (congrFun h i)) _ _ (fun μ h => ?_) (by simp [pairM])).symm
  --> μ : Fin (n + 1) → Q × Q;  h : μ ∉ Set.range fun r i => (r (i - 1), r i)
  --> ⊢ ∏ i, pairM (t i) (μ i) (μ (i + 1)) = 0
  contrapose! h
  --> h : ∏ i, pairM (t i) (μ i) (μ (i + 1)) ≠ 0  ⊢ μ ∈ Set.range fun r i => (r (i - 1), r i)
  refine ⟨fun i => (μ i).2, funext fun i => Prod.ext ?_ rfl⟩
  --> i : Fin (n + 1)  ⊢ ((fun r i => (r (i - 1), r i)) (fun i => (μ i).2) i).1 = (μ i).1
  simpa using (ite_ne_right_iff.1 (Finset.prod_ne_zero_iff.1 h (i - 1) (by simp))).1

structure Basis' (M : Model Q δ f) (S : ℕ → ℝ) (W : T4) (P : Q → Q → I → ℝ) : Prop where
  hP : ∀ q p q' p', ∑ a, P q p a * S a * P p' q' a = if (q, p) = (q', p') then 1 else 0
  hb : ∀ q p, M.b q p = P q p 0
  hW : ∀ u d l r : I, W u d l r = ∑ q, ∑ a, ∑ b, ∑ c, ∑ e, M.V q a b c e * (P q a u * P q b d * P q c r * P q e l)

variable {M : Model Q δ f} {R : Net} {P}

theorem Basis'.cyl (h : Basis' M R.S R.W P) (N L) : (R.T true (N + 1) ^ (L + 1)).trace = M.Zcyl (1 : Fin (L + 1)) (N + 1) := by
  have e (p) : flp (R.ten true false p 1) = R.ten false true 1 p := by
    ext; simp only [flp, Net.ten, sgn, tx, mx, of_apply, R.low_flp true]; /-> x✝¹ x✝ i✝ j✝ : I  ⊢ R.low false true 1 p ↑x✝¹ ↑x✝ ↑i✝ ↑j✝ * R.sg 1 ↑j✝ * R.sg p ↑x✝ = R.low false true 1 p ↑x✝¹ ↑x✝ ↑i✝ ↑j✝ * R.sg p ↑x✝ * R.sg 1 ↑j✝ -/ ring
  let T (p) := of fun u d : Fin (L + 1) → I => (pr fun i => R.ten true false p 1 (u i) (d i)).trace
  have e0 (p) (hp : p ≠ 1) : T p = single 0 0 1 := by
    have e (u d l r) : R.ten true false p 1 u d l r = if l = 0 ∧ r = 0 ∧ 0 = u ∧ 0 = d then 1 else 0 := by
      simp +contextual [Net.ten, sgn, tx, mx, Net.low, hp, dl, Net.sg, R.S0, R.J0, ← ite_and]
      --> ⊢ (if r = 0 ∧ l = 0 ∧ d = 0 ∧ u = 0 then 1 else 0) = if l = 0 ∧ r = 0 ∧ 0 = u ∧ 0 = d then 1 else 0
      exact if_congr (by grind) rfl rfl
    ext u d
    --> u d : Fin (L + 1) → I  ⊢ T p u d = single 0 0 1 u d
    refine (trace_pr fun i => R.ten true false p 1 (u i) (d i)).trans ((Fintype.sum_eq_single 0 fun μ h => ?_).trans ?_) <;>
      simp_all [Finset.prod_boole, funext_iff, forall_and, single_apply, -not_forall]
  let Φ := of fun (r : (Fin (L + 1) → Q) × (Fin (L + 1) → Q)) (u : Fin (L + 1) → I) => ∏ i, P (r.1 i) (r.2 i) (u i) * R.S (u i)
  let Ψ := of fun (u : Fin (L + 1) → I) (r : (Fin (L + 1) → Q) × (Fin (L + 1) → Q)) => ∏ i, P (r.2 i) (r.1 i) (u i)
  have e1 : Φ * Ψ = 1 := by
    ext r s
    --> r s : (Fin (L + 1) → Q) × (Fin (L + 1) → Q)  ⊢ (Φ * Ψ) r s = 1 r s
    simp only [mul_apply, Φ, Ψ, of_apply, ← Finset.prod_mul_distrib]
    --> ⊢ ∑ j, ∏ x, P (r.1 x) (r.2 x) (j x) * R.S ↑(j x) * P (s.2 x) (s.1 x) (j x) = 1 r s
    rw [← Fintype.prod_sum fun i a => P (r.1 i) (r.2 i) a * R.S a * P (s.2 i) (s.1 i) a]
    --> ⊢ ∏ i, ∑ j, P (r.1 i) (r.2 i) j * R.S ↑j * P (s.2 i) (s.1 i) j = 1 r s
    simp [h.hP, one_apply, Finset.prod_boole, funext_iff, forall_and, Prod.ext_iff]
  have e2 : T 1 = Ψ * M.ring (1 : Fin (L + 1)) * Φ := by
    let φ : Matrix (Q × Q) I ℝ := of fun r u => P r.1 r.2 u * R.S u
    let ψ : Matrix I (Q × Q) ℝ := of fun u r => P r.2 r.1 u
    have e (u d) : R.ten true false 1 1 u d =
        ψ * pairM (fun l q r => ∑ a, ∑ b, P q a u * M.V q a b r l * (P q b d * R.S d)) * φ := by
      ext l r
      --> l r : I  ⊢ R.ten true false 1 1 u d l r = (… * φ) l r
      simp [Net.ten, sgn, tx, mx, Net.low, Net.sg, h.hW, mul_apply, pairM, Fintype.sum_prod_type, φ, ψ]; /-> ⊢ (∑ q, ∑ a, ∑ b, ∑ c, ∑ e, M.V q a b c e * (P q a u * P q b d * P q c r * P q e l)) * R.S ↑d * R.S ↑r = ∑ x, ∑ x_1, (∑ x_2, P x x_2 l * ∑ x_3, ∑ x_4, P x x_3 u * M.V x x_3 x_4 x_1 x_2 * (P x x_4 d * R.S ↑d)) * (P x x_1 r * R.S ↑r) -/ tn
    ext u d
    --> u d : Fin (L + 1) → I  ⊢ T 1 u d = (Ψ * M.ring 1 * Φ) u d
    simp only [T, of_apply, e, pr_sand (φ := φ) (ψ := ψ) (ext fun _ _ => h.hP ..), trace_mul_cycle ψ,
      show φ * ψ = 1 from ext fun _ _ => h.hP .., one_mul, trace_pairM, Fintype.prod_sum]
    --> ⊢ ∑ x, ∑ x_1, ∑ x_2, ∏ i, P (x i) (x_1 i) (u i) * M.V (x i) (x_1 i) (x_2 i) (x (i + 1)) (x (i - 1)) * (P (x i) (x_2 i) (d i) * R.S ↑(d i)) = (Ψ * M.ring 1 * Φ) u d
    simp [mul_apply, Model.ring, pairM, Fintype.sum_prod_type, Φ, Ψ, Finset.prod_mul_distrib]; /-> ⊢ ∑ x, ∑ x_1, ∑ x_2, ((∏ x_3, P (x x_3) (x_1 x_3) (u x_3)) * ∏ x_3, M.V (x x_3) (x_1 x_3) (x_2 x_3) (x (x_3 + 1)) (x (x_3 - 1))) * ((∏ x_3, P (x x_3) (x_2 x_3) (d x_3)) * ∏ x, R.S ↑(d x)) = ∑ x, ∑ x_1, (∑ x_2, (∏ x_3, P (x x_3) (x_2 x_3) (u x_3)) * ∏ x_3, M.V (x x_3) (x_2 x_3) (x_1 x_3) (x (x_3 + 1)) (x (x_3 - 1))) * ((∏ x_2, P (x x_2) (x_1 x_2) (d x_2)) * ∏ x, R.S ↑(d x)) -/ tn
  have := fubini_ring (n := L + 1) (fun j : Fin (N + 1 + 2) => R.ten true false (pos j) 1) 0 0
  --> this : (pr (fun j => of fun u d => (pr fun i => R.ten true false (pos j) 1 (u i) (d i)).trace) (fun x => 0) fun x => 0) = (mp (fun j => flp (R.ten true false (pos j) 1)) 0 0 ^ (L + 1)).trace
  simp only [e] at this
  --> this : … = (mp (fun j => R.ten false true 1 (pos j)) 0 0 ^ (L + 1)).trace
  refine this.symm.trans (?_ : pr (fun j => T (pos j)) 0 0 = _)
  --> ⊢ pr (fun j => T (pos j)) 0 0 = M.Zcyl 1 (N + 1)
  rw [pr_tri]
  --> ⊢ ((T (pos 0) * pr fun i => T (pos i.castSucc.succ)) * T (pos (Fin.last (N + 1 + 1)))) 0 0 = M.Zcyl 1 (N + 1)
  simp only [pos_zero, pos_mid, pos_last, e0 0 (by simp), e0 2 (by simp), e2, pr_sand e1]
  --> ⊢ (single 0 0 1 * ((Ψ * pr fun i => M.ring 1) * Φ) * single 0 0 1) 0 0 = M.Zcyl 1 (N + 1)
  rw [single_mul_mul_single, single_apply_same, pr_const, Matrix.mul_assoc, one_mul, mul_one]
  --> ⊢ (Ψ * (M.ring 1 ^ (N + 1) * Φ)) 0 0 = M.Zcyl 1 (N + 1)
  simp [mul_apply, Model.Zcyl, mulVec, dotProduct, Model.wall, h.hb, Φ, Ψ, R.S0]

/-- What the model contributes to the final bound. -/
def Faithful (S : ℕ → ℝ) (W : T4) (δ f : ℝ) : Prop := ∀ (R : Net) n l₀ l₁, R.S = S → R.W = W → 2 ≤ n →
  Tendsto (fun k : ℕ => log (R.T true (n + 2) ^ k).trace / k) atTop (𝓝 l₀) →
  Tendsto (fun k : ℕ => log (R.T true (n + 2 + 1) ^ k).trace / k) atTop (𝓝 l₁) →
  |value - f - (l₁ - l₀)| ≤ mixErr n + (8 * n + 18) * δ

theorem Basis'.faithful {S W} (h : Basis' M S W P) : Faithful S W δ f := by
  rintro R n l₀ l₁ rfl rfl hn h₀ h₁
  --> R : Net;  n : ℕ;  l₀ l₁ : ℝ;  h : Basis' M R.S R.W P;  hn : 2 ≤ n
  --> h₀ : Tendsto (fun k => log (trace (R.T true (n + 2) ^ k)) / ↑k) atTop (𝓝 l₀)
  --> h₁ : Tendsto (fun k => log (trace (R.T true (n + 2 + 1) ^ k)) / ↑k) atTop (𝓝 l₁)
  --> ⊢ |value - f - (l₁ - l₀)| ≤ mixErr n + (8 * ↑n + 18) * δ
  rw [← tendsto_add_atTop_iff_nat 1] at h₀ h₁
  --> h₀ : Tendsto (fun n_1 => log (trace (R.T true (n + 2) ^ (n_1 + 1))) / ↑(n_1 + 1)) atTop (𝓝 l₀)
  --> h₁ : Tendsto (fun n_1 => log (trace (R.T true (n + 2 + 1) ^ (n_1 + 1))) / ↑(n_1 + 1)) atTop (𝓝 l₁)
  simp only [h.cyl, Nat.cast_succ] at h₀ h₁
  --> h₀ : Tendsto (fun n_1 => log (M.Zcyl 1 (n + 1 + 1)) / (↑n_1 + 1)) atTop (𝓝 l₀)
  --> h₁ : Tendsto (fun n_1 => log (M.Zcyl 1 (n + 2 + 1)) / (↑n_1 + 1)) atTop (𝓝 l₁)
  exact M.apriori hn h₀ h₁

end Mem

end
end

section -- D.Letters





/-! The model in the basis of letters. -/
noncomputable section
namespace Mem
open Real Numerics
open Finset (range mem_range)

lemma shape0 : Shape nD0 nH0 hlen0 hcnt0 hv0 := fun _ _ h => if_neg h
lemma shape1 : Shape nD1 nH1 hlen1 hcnt1 hv1 := fun _ _ h => if_neg h
lemma vv0_eq (r a) : refl nD0 sg0 hv0 (xx0 r) (2 * nH0) a = vv0 r a :=
  shape0.eq (c := cc0 r) (hh := hh0) (fun _ _ => by rw [shape0.ip]; rfl) (fun _ => by rw [cc0, shape0.ip]; rfl) a
lemma vv1_eq (r a) : refl nD1 sg1 hv1 (xx1 r) (2 * nH1) a = vv1 r a := …  -- left out, as it's much like another proof

lemma pm_sq (ε) : pm ε ^ 2 = 1 := by cases ε <;> simp [pm]
lemma pm_nat (ε : Bool) : (-1) ^ ε.toNat = pm ε := by cases ε <;> simp [pm]
lemma pm_not (ε) : pm (!ε) = -1 * pm ε := by cases ε <;> simp [pm]

def primal (q : Ht) (j : ℕ) : ℝ := pm q.2 ^ j * uu q.1 j
def dual (q : Ht) : ℕ → ℝ := ui q.1 q.2.toNat

lemma primal_dual (q p) : ∑ j ∈ range (2 * nQ), primal q j * dual p j = if q = p then 1 else 0 := by
  let x (q : Ht) (a) := pm q.2 ^ a * xx0 q.1 a
  trans exp (gau 0 q.1) / exp (gau 0 p.1) / 2 * ip nD0 sg0 (x q) (x p)
  --> ⊢ … = rexp (gau 0 ↑q.1) / rexp (gau 0 ↑p.1) / 2 * ip nD0 sg0 (x q) (x p)
  · rw [← ip_refl (h := hv0) (k := 2 * nH0), ip, Finset.mul_sum]
    --> ⊢ … = ∑ i ∈ range (2 * nD0), … * (refl nD0 sg0 hv0 (x q) (2 * nH0) i * (sg0 i * refl nD0 sg0 hv0 (x p) (2 * nH0) i))
    refine Finset.sum_congr rfl fun a ha => ?_
    --> a : ℕ;  ha : a ∈ range (2 * nD0)
    --> ⊢ primal q a * dual p a = … * (refl nD0 sg0 hv0 (x q) (2 * nH0) a * (sg0 a * refl nD0 sg0 hv0 (x p) (2 * nH0) a))
    simp only [shape0.flip (pm_sq _) (fun _ _ => rfl) a (mem_range.1 ha), x, vv0_eq, primal, dual, uu, ui, pm_nat, sg0]
    --> ⊢ pm q.2 ^ a * (rexp (gau 0 ↑q.1) * rexp (gau 1 a) * vv0 (↑q.1) a) * (pm p.2 ^ a * vv0 (↑p.1) a / (2 * rexp (gau 0 ↑p.1) * rexp (gau 1 a))) = … * (pm q.2 ^ a * vv0 (↑q.1) a * (1 * (pm p.2 ^ a * vv0 (↑p.1) a)))
    field_simp
  --> ⊢ rexp (gau 0 ↑q.1) / rexp (gau 0 ↑p.1) / 2 * ip nD0 sg0 (x q) (x p) = if q = p then 1 else 0
  rw [ip, mul_comm 2, sum_grid]
  --> ⊢ … * ∑ i ∈ range nD0, ∑ j ∈ range 2, x q (i * 2 + j) * (sg0 (i * 2 + j) * x p (i * 2 + j)) = if q = p then 1 else 0
  obtain ⟨q, _ | _⟩ := q <;> obtain ⟨p, _ | _⟩ := p <;>
    simp +contextual [Finset.sum_range_succ, Finset.sum_add_distrib, x, xx0, grid_div, sg0, nD0, pm, pow_succ, pow_mul', ← Fin.ext_iff, eq_comm (a := p)] <;>
    split_ifs <;> norm_num [*]

def symp (u g : ℕ → ℝ) (a : ℕ) : ℝ := (u (lj a) * g (ll a) + sg1 a * u (ll a) * g (lj a)) * lsc a
def letter (q p : Ht) (a : ℕ) : ℝ := if a < 2 * nD1 then refl nD1 sg1 hv1 (symp (primal q) (dual p)) (2 * nH1) a else 0
def opp (q : Ht) : Ht := (q.1, !q.2)
def expo (q k : ℕ) (s : ℝ) : ℂ := .exp ⟨(lwq q + lwk k - fval) / 4 - 2 * hgt q ^ 2 + 4 * hgt q * s, frq k * s⟩

lemma node_eq (q : Fin nQ) {k} (hk : k < nK) (a) :
    cx (cut (2 * nD1) vv1) (q * nK + k) a = ∑ p, expo q k (height p) * letter (q, false) p a := by
  have e (r) (hr : r / 2 = q * nK + k) : cut (2 * nD1) vv1 r a = ∑ p : Ht, ex r p.1 p.2.toNat * letter (q, false) p a := by
    have : xx1 r = fun a => ∑ p : Ht, ex r p.1 p.2.toNat * symp (primal (q, false)) (dual p) a := by
      have g (l) : gg r l = ∑ p : Ht, ex r p.1 p.2.toNat * dual p l := by simp [gg, Finset.sum_range, Fintype.sum_prod_type, dual, add_comm]
      ext; simp [xx1, un, hr, grid_lt q.2 hk, grid_div hk, g, symp, primal, pm]; /-> ⊢ (uu (↑q) (lj x✝) * ∑ p, ex r (↑p.1) p.2.toNat * dual p (ll x✝) + sg1 x✝ * uu (↑q) (ll x✝) * ∑ p, ex r (↑p.1) p.2.toNat * dual p (lj x✝)) * lsc x✝ = ∑ x, ex r (↑x.1) x.2.toNat * ((uu (↑q) (lj x✝) * dual x (ll x✝) + sg1 x✝ * uu (↑q) (ll x✝) * dual x (lj x✝)) * lsc x✝) -/ tn [← Finset.sum_add_distrib]
    simp [cut, ← vv1_eq, this, refl_sum, letter]
  rw [cx, e _ (by omega), e _ (by omega)]
  --> ⊢ { re := ∑ p, ex (2 * (↑q * nK + k)) (↑p.1) p.2.toNat * letter (q, false) p a, im := ∑ p, ex (2 * (↑q * nK + k) + 1) (↑p.1) p.2.toNat * letter (q, false) p a } = …
  simp [Complex.ext_iff, expo, ex, Nat.mul_add_div, grid_lt q.2 hk, grid_div hk, Nat.mod_eq_of_lt hk, Complex.exp_re, Complex.exp_im, height, pm_nat]

def weight (q a b c d : Ht) : ℝ := exp (lwq q.1 - fval - 8 * height q ^ 2 + 4 * height q * (height a + height b + height c + height d)) *
  cosSum (height a + height b + height c + height d)

variable (hF : Facts)
include hF

lemma ip_symp (u g u' g') : ip nD1 sg1 (symp u g) (symp u' g') = (∑ j ∈ range (2 * nQ), u j * g' j) * ∑ l ∈ range (2 * nQ), u' l * g l := by
  obtain ⟨h1, h2, -⟩ := hF.letters
  --> h1 : ∀ a < 2 * nD1, lj a < 2 * nQ ∧ ll a < 2 * nQ ∧ lix (lj a) (ll a) = a ∧ (lj a + ll a) % 2 = a % 2
  --> h2 : ∀ j < 2 * nQ, ∀ l < 2 * nQ, lix j l < 2 * nD1 ∧ lj (lix j l) = j ∧ ll (lix j l) = l
  let s (j l : ℕ) : ℝ := if j ≤ l then 1 else -1
  let y (u g : ℕ → ℝ) (j l) := (u j * g l + s j l * u l * g j) * if j = l then 1 / 2 else √(1 / 2)
  trans ∑ j ∈ range (2 * nQ), ∑ l ∈ range (2 * nQ), y u g j l * (s j l * y u' g' j l)
  --> ⊢ ip nD1 sg1 (symp u g) (symp u' g') = ∑ j ∈ range (2 * nQ), ∑ l ∈ range (2 * nQ), y u g j l * (s j l * y u' g' j l)
  · rw [← Finset.sum_product']
    --> ⊢ ip nD1 sg1 (symp u g) (symp u' g') = ∑ x ∈ range (2 * nQ) ×ˢ range (2 * nQ), y u g x.1 x.2 * (s x.1 x.2 * y u' g' x.1 x.2)
    refine Finset.sum_nbij' (fun a => (lj a, ll a)) (fun j => lix j.1 j.2) ?_ ?_ ?_ ?_ fun _ _ => rfl <;> simp +contextual [h1, h2]
  --> ⊢ ∑ j ∈ range (2 * nQ), ∑ l ∈ range (2 * nQ), y u g j l * (s j l * y u' g' j l) = …
  rw [Finset.sum_mul_sum, ← mul_right_inj' two_ne_zero, two_mul (α := ℝ), two_mul (α := ℝ)]
  --> ⊢ … + ∑ j ∈ range (2 * nQ), ∑ l ∈ range (2 * nQ), y u g j l * (s j l * y u' g' j l) = ∑ i ∈ range (2 * nQ), ∑ j ∈ range (2 * nQ), u i * g' i * (u' j * g j) + ∑ i ∈ range (2 * nQ), ∑ j ∈ range (2 * nQ), u i * g' i * (u' j * g j)
  conv => congr <;> (lhs; rw [Finset.sum_comm])
  --> ⊢ ∑ y_1 ∈ range (2 * nQ), ∑ x ∈ range (2 * nQ), y u g x y_1 * (s x y_1 * y u' g' x y_1) + … = ∑ y ∈ range (2 * nQ), ∑ x ∈ range (2 * nQ), u x * g' x * (u' y * g y) + …
  simp only [← Finset.sum_add_distrib, y, s]; sperm 0 1
  --> x✝³ : ℕ;  x✝² : x✝³ ∈ range (2 * nQ);  x✝¹ : ℕ;  x✝ : x✝¹ ∈ range (2 * nQ)  ⊢ (long)
  have := sq_sqrt (x := 1 / 2) (by simp)
  --> this : √(1 / 2) ^ 2 = 1 / 2  ⊢ (long)
  generalize √_ = r at *; clear h1 h2; /-> r : ℝ;  this : r ^ 2 = 1 / 2  ⊢ (long) -/ split_ifs <;> first | omega | grind

lemma letter_opp (q p a) : letter (opp q) (opp p) a = (-1) ^ a * letter q p a := by
  unfold letter; split_ifs with ha
  swap; /-> ha : ¬a < 2 * nD1  ⊢ 0 = (-1) ^ a * 0 -/ simp
  --> ha : a < 2 * nD1
  --> ⊢ refl nD1 sg1 hv1 (symp (primal (opp q)) (dual (opp p))) (2 * nH1) a = (-1) ^ a * refl nD1 sg1 hv1 (symp (primal q) (dual p)) (2 * nH1) a
  refine shape1.flip (by simp) (fun a ha => ?_) a ha
  --> ha✝ : a✝ < 2 * nD1  ⊢ symp (primal (opp q)) (dual (opp p)) a = (-1) ^ a * symp (primal q) (dual p) a
  rw [neg_one_pow_eq_pow_mod_two, ← (hF.letters.1 a ha).2.2.2, ← neg_one_pow_eq_pow_mod_two]
  --> ⊢ symp (primal (opp q)) (dual (opp p)) a = (-1) ^ (lj a + ll a) * symp (primal q) (dual p) a
  simp only [symp, primal, dual, ui, pm_nat, opp, pm_not, mul_pow]; ring

def theModel : Model Ht qerr fval where
  toQuad := theQuad hF
  hδ := hF.quad0.1
  V := weight
  hV q a b c d := by
    --> ⊢ Near qerr (weight q a b c d) (rexp (-fval) * (theQuad hF).w q * rexp (-((theQuad hF).s b + (theQuad hF).s a + (theQuad hF).s c + (theQuad hF).s d - 4 * (theQuad hF).s q) ^ 2 / 2))
    have h : ∀ q, |height q| ≤ 1 := (theQuad hF).hs
    refine ((cosSum_near hF ?_).mul_left (exp_pos _).le).congr le_rfl rfl ?_
    --> ⊢ |height a + height b + height c + height d| ≤ 4
    · grw [abs_add_le, abs_add_three, h, h, h, h]; /-> ⊢ 1 + 1 + 1 + 1 ≤ 4 -/ norm_num
    --> ⊢ rexp (-fval) * (theQuad hF).w q * … = rexp (lwq ↑q.1 - fval - 8 * height q ^ 2 + 4 * height q * (height a + height b + height c + height d)) * rexp (-(height a + height b + height c + height d) ^ 2 / 2)
    · simp only [theQuad, ← exp_add]; congr 1; /-> ⊢ -fval + lwq ↑q.1 + -(height b + height a + height c + height d - 4 * height q) ^ 2 / 2 = lwq ↑q.1 - fval - 8 * height q ^ 2 + … + … / 2 -/ ring
  b q p := letter q p 0
  hb := by
    --> ⊢ ∀ (p q : Ht), 0 < letter p q 0
    suffices h : ∀ q p, 0 < letter (q, false) p 0 by
      --> h : ∀ (q : Fin nQ) (p : Ht), 0 < letter (q, false) p 0
      rintro ⟨q, _ | _⟩ p
      --> q : Fin nQ;  p : Ht  ⊢ 0 < letter (q, false) p 0
      exacts [h q p, (h q (opp p)).trans_eq ((letter_opp hF (q, true) p 0).trans (by simp))]
    intro q p
    --> q : Fin nQ;  p : Ht
    rw [letter, if_pos (by have := hF.letters.2.2; omega), shape1.zero hF.letters.2.2.2.1]
    --> ⊢ 0 < refl nD1 sg1 hv1 (symp (primal (q, false)) (dual p)) 1 0
    simp only [refl, shape1.ip]
    --> ⊢ 0 < symp (primal (q, false)) (dual p) 0 - ((2 * ∑ t ∈ range (min (hlen1 0) nD1), symp (primal (q, false)) (dual p) (2 * t + 0 % 2) * (sg1 (2 * t + 0 % 2) * hv1 0 (2 * t + 0 % 2))) / ∑ t ∈ range (min (hlen1 0) nD1), hv1 0 (2 * t + 0 % 2) * (sg1 (2 * t + 0 % 2) * hv1 0 (2 * t + 0 % 2))) * hv1 0 0
    convert hF.wall q q.2 p.1 p.1.2 _ p.2.toNat_lt <;> simp [symp, primal, pm, dual, xw, hs1, hh1]

theorem faithful : Faithful sg1 (vtx (nQ * nK) (cut (2 * nD1) vv1)) qerr fval := by
  refine Basis'.faithful (M := theModel hF) (P := fun q p a => letter q p a) ⟨fun q p q' p' => ?_, fun _ _ => rfl, fun u d l r => ?_⟩
  --> q p q' p' : Ht  ⊢ ∑ a, letter q p ↑a * sg1 ↑a * letter p' q' ↑a = if (q, p) = (q', p') then 1 else 0
  · refine (sum_toI (by have := hF.letters.2.2; have := MM_ge; omega) ?_ ?_).trans
      ((ip_refl (h := hv1) (k := 2 * nH1)).trans ((ip_symp hF (primal q) (dual p) (primal p') (dual q')).trans ?_))
    --> ⊢ ∀ (a : I), 2 * nD1 ≤ ↑a → letter q p ↑a * sg1 ↑a * letter p' q' ↑a = 0
    · intro a h; /-> a : I;  h : 2 * nD1 ≤ ↑a -/ simp [letter, h.not_gt]
    --> ⊢ ∀ (a : I), ↑a < 2 * nD1 → … = refl nD1 sg1 hv1 (symp (primal q) (dual p)) (2 * nH1) ↑a * (sg1 ↑a * refl nD1 sg1 hv1 (symp (primal p') (dual q')) (2 * nH1) ↑a)
    · intro a h; /-> a : I;  h : ↑a < 2 * nD1 -/ simp [letter, h, mul_assoc]
    --> ⊢ (∑ j ∈ range (2 * nQ), primal q j * dual q' j) * ∑ l ∈ range (2 * nQ), primal p' l * dual p l = if (q, p) = (q', p') then 1 else 0
    · simp only [primal_dual]; /-> ⊢ ((if q = q' then 1 else 0) * if p' = p then 1 else 0) = if (q, p) = (q', p') then 1 else 0 -/ grind
  --> u d l r : I
  --> ⊢ vtx (nQ * nK) (cut (2 * nD1) vv1) ↑u ↑d ↑l ↑r = ∑ q, ∑ a, ∑ b, ∑ c, ∑ e, (theModel hF).V q a b c e * (letter q a ↑u * letter q b ↑d * letter q c ↑r * letter q e ↑l)
  let T (q) := ∑ a, ∑ b, ∑ c, ∑ e, weight q a b c e * (letter q a u * letter q b d * letter q c r * letter q e l)
  have h1 (q) : T (opp q) = (-1) ^ (u + d + l + r : ℕ) * T q := by
    have s {f g : Ht → ℝ} (h : ∀ p, f (opp p) = g p) : ∑ p, f p = ∑ p, g p :=
      (Fintype.sum_bijective opp (Function.Involutive.bijective fun _ => by simp [opp]) _ _ fun p => (h p).symm).symm
    have o (q) : height (opp q) = -height q := by simp [height, opp, pm_not]
    simp only [T, Finset.mul_sum]
    --> ⊢ ∑ a, ∑ b, ∑ c, ∑ e, weight (opp q) a b c e * (letter (opp q) a ↑u * letter (opp q) b ↑d * letter (opp q) c ↑r * letter (opp q) e ↑l) = ∑ x, ∑ x_1, ∑ x_2, ∑ i, (-1) ^ (↑u + ↑d + ↑l + ↑r) * (weight q x x_1 x_2 i * (letter q x ↑u * letter q x_1 ↑d * letter q x_2 ↑r * letter q i ↑l))
    iterate 4 refine s fun _ => ?_
    --> ⊢ weight (opp q) (opp x✝³) (opp x✝²) (opp x✝¹) (opp x✝) * (letter (opp q) (opp x✝³) ↑u * letter (opp q) (opp x✝²) ↑d * letter (opp q) (opp x✝¹) ↑r * letter (opp q) (opp x✝) ↑l) = (-1) ^ (↑u + ↑d + ↑l + ↑r) * (weight q x✝³ x✝² x✝¹ x✝ * (letter q x✝³ ↑u * letter q x✝² ↑d * letter q x✝¹ ↑r * letter q x✝ ↑l))
    simp only [letter_opp hF, weight, o, ← neg_add, neg_sq, mul_neg, neg_mul, neg_neg, cosSum, cos_neg]; dsimp [opp]; ring
  have h2 (q : Fin nQ) : ∑ k ∈ range nK, (letI v := cx (cut (2 * nD1) vv1) (q * nK + k); (v u * v d * v l * v r).re) = 2 * T (q, false) := by
    simp (disch := exact mem_range.1 ‹_›) only [node_eq]
    --> ⊢ ∑ x ∈ range nK, ((((∑ p, expo (↑q) x (height p) * ↑(letter (q, false) p ↑u)) * ∑ p, expo (↑q) x (height p) * ↑(letter (q, false) p ↑d)) * ∑ p, expo (↑q) x (height p) * ↑(letter (q, false) p ↑l)) * ∑ p, expo (↑q) x (height p) * ↑(letter (q, false) p ↑r)).re = 2 * T (q, false)
    simp only [T, weight, cosSum, Finset.mul_sum, Finset.sum_mul, Complex.re_sum]; sperm 4 3 1 2 0
    --> x✝⁹ : Ht;  x✝⁸ : x✝⁹ ∈ Finset.univ;  x✝⁷ : Ht;  x✝⁶ : x✝⁷ ∈ Finset.univ;  x✝⁵ : Ht
    --> x✝⁴ : x✝⁵ ∈ Finset.univ;  x✝³ : Ht;  x✝² : x✝³ ∈ Finset.univ;  x✝¹ : ℕ;  x✝ : x✝¹ ∈ range nK
    --> ⊢ (long)
    simp only [mul_mul_mul_comm (Complex.exp _) (Complex.ofReal _), expo, ← Complex.exp_add, ← Complex.ofReal_mul, Complex.re_mul_ofReal,
      Complex.exp_re, Complex.add_re, Complex.add_im, show height (q, false) = hgt q from one_mul _]
    rw [← mul_assoc (exp _), ← mul_div_assoc, ← exp_add]; ring_nf
  change _ = ∑ q, T q
  --> ⊢ vtx (nQ * nK) (cut (2 * nD1) vv1) ↑u ↑d ↑l ↑r = ∑ q, T q
  have h3 (q) : T (q, true) = _ := h1 (q, false)
  --> h3 : ∀ (q : Fin nQ), T (q, true) = (-1) ^ (↑u + ↑d + ↑l + ↑r) * T (q, false)
  simp only [vtx, sum_grid, Finset.sum_range (n := nQ), h2, Fintype.sum_prod_type, Fintype.sum_bool, h3]
  --> ⊢ (if (↑u + ↑d + ↑l + ↑r) % 2 = 0 then ∑ x, 2 * T (x, false) else 0) = ∑ x, ((-1) ^ (↑u + ↑d + ↑l + ↑r) * T (x, false) + T (x, false))
  rw [neg_one_pow_eq_pow_mod_two]; split_ifs with h
  --> h : (↑u + ↑d + ↑l + ↑r) % 2 = 0
  --> ⊢ ∑ x, 2 * T (x, false) = ∑ x, ((-1) ^ ((↑u + ↑d + ↑l + ↑r) % 2) * T (x, false) + T (x, false))
  · simp only [h, ← two_mul (α := ℝ), pow_zero, one_mul]
  --> h : ¬(↑u + ↑d + ↑l + ↑r) % 2 = 0
  --> ⊢ 0 = ∑ x, ((-1) ^ ((↑u + ↑d + ↑l + ↑r) % 2) * T (x, false) + T (x, false))
  · simp [Nat.mod_two_ne_zero.1 h]

end Mem

end
end

section -- Z.Final



/-! The bound. -/
noncomputable section
namespace Mem
open Finset (range mem_range)
open Numerics Matrix
open scoped Kronecker Matrix.Norms.L2Operator
variable [hF : Fact Facts]

lemma XX_eq : XX 0 = net.E (mt 14) wT ∧ XX 1 = bw wz (mt 8) * net.E (mt 12) wT ∧ XX 2 = XX 1 * (dg (wL 1) ⊗ₖ mt 10)ᵀ := by
  have a (d t) (h : t ≤ d) : side d t = 1 := by simp [side, bw, wS, sideM, h, mt_low]
  simp only [XX, a 0 0 le_rfl, a 1 0 zero_le_one, a 1 1 le_rfl, one_smul, transpose_one, mul_one, one_mul, ← bw_eq]; /-> ⊢ net.cor wT - net.k * mt (midM 0) * net.kᵀ = net.E (mt 14) wT ∧ side 0 1 * (net.cor wT - net.k * mt (midM 1) * net.kᵀ) = bw wz (mt 8) * net.E (mt 12) wT ∧ side 0 2 * (net.cor wT - net.k * mt (midM 2) * net.kᵀ) * (side 1 2)ᵀ = side 0 1 * (net.cor wT - net.k * mt (midM 1) * net.kᵀ) * (bw (fun a x => wL 1 a) (mt 10))ᵀ -/ exact ⟨rfl, rfl, rfl⟩

lemma fock_ok : net.Fock Phi := by
  obtain ⟨Y, hY, e⟩ := near_inv (P := dg (lo nB)) (by simp +contextual [dg, lo]) (mt_right 10 (by decide)) (by rw [← mul_assoc, ← dg_lo, mul_assoc, (Ent.mt 17).left])
    ((op_le_fr _).trans ((le_rt 34 rfl).trans hF.out.norms.2.2))
  --> Y : Mx;  hY : ‖Y‖ ≤ 1;  e : dg sgJ * mt 17 * (Y * mt 10) = dg (lo nB)
  have m (t u) : msk t u ≤ 1 := ite_le_one le_rfl zero_le_one
  refine crude_ok.fock (w₁ := wO 5) (z := prm 7) (z' := prm 8) (N := mx tN) (s := mt 22) mid_ok hY ?_ (fun x => (opD_le (t := 5) (by decide) x).trans_eq' ?_) (fun a i => ?_)
    (fun a => (letter_ok a).1) (op_sch _ (le_rt_sq 21) (rt_nn _)) (op_sch _ (le_rt_sq 22) (rt_nn _)) (m 1) XX_eq.2.1 XX_eq.2.2
    (Real.sqrt_nonneg (ub 4 + ub 9 ^ 2)) (m 2) ?_ (le_rt 12 rfl) (le_rt 13 rfl) (le_rt 17 rfl) (Real.sq_sqrt (by positivity)).ge
  --> ⊢ ∀ (X : Matrix I I ℝ), (X = mx net.C ∨ ∃ a, X = mx (net.F a)) → dg net.J * (mx net.A)ᵀ * (Y * (mt 22 * mt 8)) * X = X
  · rintro X (rfl | ⟨a, rfl⟩) <;> refine (congrArg (· * _) e).trans ?_
    --> ⊢ dg (lo nB) * mx net.C = mx net.C
    exacts [(Ent.mt 2).left, (Ent.F a).left]
  --> x : I → ℝ
  --> ⊢ ∑ i, (opD 5 *ᵥ x) i ^ 2 + (if 5 = 5 then 1 else 0) * ∑ i, (mt 22 *ᵥ x) i ^ 2 = ∑ i, ((bw (wO 5) (mt 8) * net.k * mx tN) *ᵥ x) i ^ 2 + ∑ i, (mt 22 *ᵥ x) i ^ 2
  · have : dg (wI 5) = 1 := by simp [dg, fun i => (weighted_ok 0 i).2.2.2.1]
    have : opD 5 = bw (wO 5) (mt 8) * net.k * mx tN := by
      rw [opD, this, show stX 5 = 0 from rfl, sub_zero, show (1 : Mx) ⊗ₖ mt (outM 5) = 1 ⊗ₖ mt 8 * (1 : Mx) ⊗ₖ mt 4 by rw [← mul_kronecker_mul, one_mul]; /-> ⊢ kroneckerMap (fun x1 x2 => x1 * x2) 1 (mt (outM 5)) = kroneckerMap (fun x1 x2 => x1 * x2) 1 (mt 8 * mt 4) -/ rfl]
      --> ⊢ (diagonal fun u => wO 5 ↑u.1 ↑u.2) * (kroneckerMap (fun x1 x2 => x1 * x2) 1 (mt 8) * kroneckerMap (fun x1 x2 => x1 * x2) 1 (mt 4) * stF * (mt (innM 5))ᵀ) * 1 = bw (wO 5) (mt 8) * net.k * mx tN
      mats [k_eq, bw]; /-> ⊢ (diagonal fun u => wO 5 ↑u.1 ↑u.2) * (… * (… * (stF * (mt (innM 5))ᵀ))) = (diagonal fun u => wO 5 ↑u.1 ↑u.2) * (kroneckerMap (fun x1 x2 => x1 * x2) 1 (mt 8) * (kroneckerMap (fun x1 x2 => x1 * x2) 1 (mt 4) * (stF * mx tN))) -/ rfl
    simp [this]
  --> a i : ℕ
  --> ⊢ (0 < wO 5 a i ∧ net.Ω a ^ 2 * (wO 5 a i ^ 2 + wz a i ^ 2) ≤ (wO 5 a i * wz a i) ^ 2) ∧ |wz a i| ≤ prm 7 ∧ (2 * nV ≤ a → |wz a i| ≤ prm 8)
  · obtain ⟨-, -, -, -, y0, h, z, z', -⟩ := weighted_ok a i
    --> y0 : 0 < wO 5 a i;  h : wO 5 a i ^ 2 + wz a i ^ 2 ≤ (wO 5 a i * wz a i * wL 0 a) ^ 2
    --> z : |wz a i| ≤ prm 7;  z' : cl (2 * nV) a < 2 * nV ∨ |wz a i| ≤ prm 8
    have := (weights a).1
    --> this : 0 < wL 0 a
    exact ⟨⟨y0, by rw [net_Ω]; field_simp; linarith⟩, z, fun _ => z'.resolve_left (by unfold cl; /-> x✝ : 2 * nV ≤ a  ⊢ ¬(if a < 2 * nV then a else if 2 * nV = 0 then 0 else 2 * nV + (a + 2 * nV) % 2) < 2 * nV -/ split_ifs <;> omega)⟩
  --> ⊢ fr (net.res0 (mt 8) * (mt 22)ᵀ) ^ 2 + fr (bw wz (mt 8) * net.r1 (mx tN * mt 8) wH * (mt 8)ᵀ) ^ 2 + probed 1 (msk 1) (XX 1 * diagonal net.G' * (XX 1)ᵀ) + probed 1 (msk 2) (XX 2 * (XX 2)ᵀ) + rem (msk 1) (XX 1) ^ 2 + rem (msk 2) (XX 2) ^ 2 ≤ √(ub 4 + ub 9 ^ 2) ^ 2
  have a := sum_le_ub {4, 5, 6, 7} 4
  --> a : ∑ j ∈ {4, 5, 6, 7}, qty j ≤ ub 4
  have b := sum_le_ub {9, 10} 9
  --> b : ∑ j ∈ {9, 10}, qty j ≤ ub 9
  have p := qty_nn (i := 9) (by decide); have q := qty_nn (i := 10) (by decide)
  --> p : 0 ≤ qty 9;  q : 0 ≤ qty 10
  simp at a b; grw [Real.sq_sqrt' (x := _ + _), ← le_max_left, ← a, ← b]; rw [← fr_tr (net.res0 _ * _)]; nth_rw 1 [← mul_one (XX 2)]
  --> a : qty 4 + (qty 5 + (qty 6 + qty 7)) ≤ ub 4;  b : qty 9 + qty 10 ≤ ub 9
  --> ⊢ fr (net.res0 (mt 8) * (mt 22)ᵀ)ᵀ ^ 2 + … + … + probed 1 (msk 2) (XX 2 * 1 * (XX 2)ᵀ) + rem (msk 1) (XX 1) ^ 2 + rem (msk 2) (XX 2) ^ 2 ≤ qty 4 + (qty 5 + (qty 6 + qty 7)) + (qty 9 + qty 10) ^ 2
  show qty 6 + qty 7 + qty 4 + qty 5 + qty 9 ^ 2 + qty 10 ^ 2 ≤ _; /-> ⊢ qty 6 + qty 7 + qty 4 + qty 5 + qty 9 ^ 2 + qty 10 ^ 2 ≤ … -/ nlinarith

lemma ket0_eq (n) : net.ket false false n 0 = ket0 n := by
  have s {f : ℕ → ℝ} {g : I → ℝ} {n} (h : ∀ j : I, j.1 % 2 = 0 → g j = row0 n (j / 2)) (k : ∀ j, ¬(j % 2 = 0 ∧ j < nB) → f j = 0) :
      ∑ j : I, f j * g j = ∑ t ∈ range nb, f (2 * t) * row0 n t := by
    rw [sum_toI (n := nB) (g := fun j => f j * row0 n (j / 2)) (by sz) (fun j _ => by simp [k j (by omega)]) fun j _ => by grind,
      sum_par 0 nB_eq.1.ge fun j _ _ => by simp [k j (by sz)]]; /-> ⊢ ∑ t ∈ range nb, f (2 * t + 0 % 2) * row0 n ((2 * t + 0 % 2) / 2) = ∑ t ∈ range nb, f (2 * t) * row0 n t -/ simp
  have c (j : I) (h : j.1 % 2 = 0) : (chain (sgJ ·.1) (fun a => mx (tF a)) (.replicate n 0) * mx tC) j 0 = row0 n (j / 2) := by
    induction n generalizing j with (rw [row0]; simp only [F0J, show 2 * (j.1 / 2) = j by omega])
    --> ⊢ (chain (fun x => sgJ ↑x) (fun a => mx (tF ↑a)) (List.replicate 0 0) * mx tC) j 0 = if True then sgJ ↑j * tC 0 ↑j else ∑ x ∈ range nb, sgJ ↑j * tF 0 (↑j) (2 * x) * row0 (0 - 1) x
    | zero => simp [chain]; /-> ⊢ mx tC j 0 = tC 0 ↑j ∨ sgJ ↑j = 0 -/ exact .inl (net.C1 ..)
    | succ n ih =>
      --> ih : ∀ (j : I), ↑j % 2 = 0 → (chain (fun x => sgJ ↑x) (fun a => mx (tF ↑a)) (List.replicate n 0) * mx tC) j 0 = row0 n (↑j / 2)
      --> ⊢ (chain (fun x => sgJ ↑x) (fun a => mx (tF ↑a)) (List.replicate (n + 1) 0) * mx tC) j 0 = if n + 1 = 0 then sgJ ↑j * tC 0 ↑j else ∑ x ∈ range nb, sgJ ↑j * tF 0 (↑j) (2 * x) * row0 (n + 1 - 1) x
      simp only [List.replicate_succ, chain, mul_assoc, diagonal_mul, ← Finset.mul_sum]
      --> ⊢ sgJ ↑j * (mx (tF ↑0) * (chain (fun x => sgJ ↑x) (fun a => mx (tF ↑a)) (List.replicate n 0) * mx tC)) j 0 = if n + 1 = 0 then sgJ ↑j * tC 0 ↑j else sgJ ↑j * ∑ i ∈ range nb, tF 0 (↑j) (2 * i) * row0 (n + 1 - 1) i
      exact congrArg _ (s (f := tF 0 j) ih fun _ _ => if_neg (by omega))
  have := (net.ket_eq 1 (0 : Ix n)).2
  --> this : (∏ i, 1 (mid 0 i)) * net.ket false false n 0 = mps (fun i => net.J ↑i) (fun a => 1 a • mx (net.F ↑a)) (mx net.C) (mx net.C) (List.ofFn (mid 0)) (0 0) (0 (Fin.last (n + 1)))
  simp [mps, tC_tr, mul_assoc, show mid (0 : Ix n) = fun _ => 0 from rfl] at this
  --> this : net.ket false false n 0 = (mx tC * (chain (fun i => sgJ ↑i) (fun a => mx (tF ↑a)) (List.replicate n 0) * mx tC)) 0 0
  exact this.trans (s (f := tC 0) c fun _ _ => if_neg (by simp [inB]; /-> x✝ : ¬(x✝¹ % 2 = 0 ∧ x✝¹ < nB)  ⊢ x✝¹ % 2 = 0 → 0 < nB → nB ≤ x✝¹ -/ omega))

lemma tA_sum : ∑ u : I, net.A u 0 ^ 2 = ∑ u ∈ range nB, tA u 0 ^ 2 := sum_toI (by sz) (fun _ h => by simp [tA, inB, h.not_gt]) fun _ _ => rfl

def budget : Budget (prm 0) kap (net.ket false false · 0) (∑ u : I, net.A u 0 ^ 2) (net.Ω 0) Phi sigma fres err (nL + 2) where
  k₀ := k0
  a := prm 12
  b := prm 13
  A₁ := prm 14
  A₂ := prm 15
  τ := prm 16
  t := decay
  hN := hF.out.ranges.2.1
  nn := ⟨Real.sqrt_nonneg _, hF.out.ranges.2.2⟩
  he := le_rfl
  hA k hk j hj _ e := by subst e; /-> ⊢ (coef (prm 0) (kap (k + 1 + j)) k ≤ if j = 0 then prm 14 else prm 15) ∨ (kap (k + 1 + j) 3 * kap (k + 1 + j) 2 * kap (k + 1 + j) 0) ^ 2 * (prm 0 * kap (k + 1 + j) 0) ^ (2 * (k + 1)) ≤ prm 16 -/ exact of_one (hF.out.minors k hk j hj)
  ht k hk h := ((hF.out.mixed k hk).resolve_left h.not_gt).imp_right fun h j hj _ e => by subst e; /-> ⊢ (kap (k + j) 7 * kap (k + j) 6 * kap (k + j) 1) ^ 2 * (prm 0 * kap (k + j) 1) ^ (2 * k) ≤ decay k * Real.exp (2 * (prm 12 + ↑k * prm 13) - 1) ∧ 2 * kap (k + j) 0 * (kap (k + j) 5 * kap (k + j) 3 * (kap (k + j) 4 * kap (k + j) 2)) * (prm 0 * kap (k + j) 0) ^ (2 * k) ≤ decay k * Real.exp (prm 12 + ↑k * prm 13 - 1) ∧ prm 0 * kap (k + j) 1 ≤ 0.99 * Real.exp (prm 13 - 1e-3) -/ exact of_one (h j hj)
  hs := by rintro j hj _ _ _ rfl rfl rfl; rw [ket0_eq, tA_sum, net_Ω, inv_pow, div_inv_eq_mul]; /-> j : ℕ;  hj : j < 2  ⊢ (long) -/ exact of_one (hF.out.start.1 j hj)
  ha := by simpa only [ket0_eq] using hF.out.start.2.1
  hb := by simpa only [ket0_eq] using hF.out.start.2.2

theorem value_near : |value - (fval + fres)| ≤ width := by
  have G := hF.out.groups
  --> G : ∀ i < 35, 0 < wQ i ∧ (min (grp i % 16) 2 = if 4 ≤ i then 2 else if i = 2 then 1 else 0) ∧ grp i = grp (lead i) ∧ wQ i = if i < 4 ∧ i ≠ 1 then 1 else wQ (lead i)
  have g (g) (h : g < 2) : gval g = ∑ i ∈ range 4, if g = if i = 2 then 1 else 0 then (if i = 1 then wQ 1 else 1) * qty i else 0 := by
    rw [gval_eq (by omega), ← sum_lt (L := 4) (D := 35) (by decide)]; refine Finset.sum_congr rfl fun i hi => ?_
    --> i : ℕ;  hi : i ∈ range 35  ⊢ (if g = grp i % 16 then wQ i * qty i else 0) = if i < 4 then … else 0
    obtain ⟨-, a, -, b⟩ := G i (mem_range.1 hi); clear G
    --> a : min (grp i % 16) 2 = if 4 ≤ i then 2 else if i = 2 then 1 else 0
    --> b : wQ i = if i < 4 ∧ i ≠ 1 then 1 else wQ (lead i)
    rcases lt_or_ge i 4 with k | k
    --> k : i < 4
    · interval_cases i <;> simp only [Nat.reduceLeDiff, Nat.reduceEqDiff, Nat.reduceLT, reduceIte] at a ⊢ <;> exact if_congr (by omega) (congrArg (· * _) b) rfl
    --> k : 4 ≤ i
    · rw [if_pos k] at a; /-> a : min (grp i % 16) 2 = 2 -/ rw [if_neg (by omega), if_neg k.not_gt]
  have g0 := g 0 two_pos; have g1 := g 1 one_lt_two
  --> g0 : gval 0 = ∑ i ∈ range 4, if 0 = if i = 2 then 1 else 0 then (if i = 1 then wQ 1 else 1) * qty i else 0
  --> g1 : gval 1 = ∑ i ∈ range 4, if 1 = if i = 2 then 1 else 0 then (if i = 1 then wQ 1 else 1) * qty i else 0
  simp [Finset.sum_range_succ] at g0 g1
  --> g0 : gval 0 = qty 0 + wQ 1 * qty 1 + qty 3;  g1 : gval 1 = qty 2
  have hb : fr (net.E (mt 14) wT) ≤ rt 11 := XX_eq.1 ▸ le_rt 11 rfl
  obtain ⟨l₀, l₁, e, h₀, h₁⟩ := doms.climb budget fock_ok (crude_ok.box11 hb (g1 ▸ hF.out.box :)) <| by
    --> ⊢ |net.box false false 2 2 - 2 * net.box false false 2 1 + (1 - fres) * net.box false false 1 1| ≤ sigma
    refine crude_ok.box22 (μ := msk 0) (r := ub 8 ^ 2) hb (budget.nn.2.2.2.2.2.1.trans (by norm_num)) mt_symm (fun _ => ite_le_one le_rfl zero_le_one) ?_ ?_ <;> rw [← XX_eq.1]
    --> ⊢ rem (msk 0) (XX 0) ^ 2 ≤ ub 8 ^ 2
    · exact pow_le_pow_left₀ (qty_nn (i := 8) (by decide)) (le_ub 8) 2
    --> ⊢ |net.plaq fres wH - trace ((net.co wH - net.pk (mt 14)) ^ 4) + probed net.G' (msk 0) (XX 0 * diagonal net.G' * (XX 0)ᵀ)| + ub 8 ^ 2 + 4 * rt 11 ^ 3 * dlow + 6 * (dall * (rt 11 + dall)) ^ 2 + 10 * crude ^ 3 * eps ≤ sigma
    rw [sigma, g0]; gcongr ?_ + _ + _ + _ + _; refine (congrArg _ ?_).le
    --> ⊢ … = qty 0 + wQ 1 * qty 1 + qty 3
    show _ + qty 3 = net.plaq 1 wH - _ + _ * net.z11 wH + _
    --> ⊢ … + qty 3 = net.plaq 1 wH - trace ((net.co wH - net.pk (mt 14)) ^ 4) + wQ 1 * net.z11 wH + qty 3
    simp only [Net.plaq, fres]; /-> ⊢ trace (net.co wH ^ 4) - 2 * (net.pk (dg net.J) * (net.co wH * net.co wH)).trace + (1 - (1 - wQ 1)) * net.z11 wH - … + qty 3 = trace (net.co wH ^ 4) - 2 * (net.pk (dg net.J) * (net.co wH * net.co wH)).trace + (1 - 1) * net.z11 wH - … + wQ 1 * net.z11 wH + qty 3 -/ ring
  --> l₀ l₁ : ℝ;  e : |l₁ - l₀ - fres| ≤ err
  --> h₀ : Filter.Tendsto (fun k => Real.log (trace (net.T true (nL + 2) ^ k)) / ↑k) Filter.atTop (nhds l₀)
  --> h₁ : Filter.Tendsto (fun k => Real.log (trace (net.T true (nL + 2 + 1) ^ k)) / ↑k) Filter.atTop (nhds l₁)
  have := faithful hF.out net nL l₀ l₁ rfl rfl hF.out.ranges.1 h₀ h₁
  --> this : |value - fval - (l₁ - l₀)| ≤ mixErr nL + (8 * ↑nL + 18) * qerr
  clear G g g0 g1; unfold width mixErr at *; /-> this : |value - fval - (l₁ - l₀)| ≤ (↑nL + 2) * (10 ^ 5 / 1.12 ^ nL) + (8 * ↑nL + 18) * qerr  ⊢ |value - (fval + fres)| ≤ err + (↑nL + 2) * (10 ^ 5 / 1.12 ^ nL) + (8 * ↑nL + 18) * qerr -/ lin

end Mem

end
end
theorem main : Facts → Lower (-0.319375416714124256891926419594166162949860191) := fun h => by
  --> ⊢ Lower (-0.319375416714124256891926419594166162949860191)
  have a := abs_le.1 (@Mem.value_near ⟨h⟩)
  --> a : -Numerics.width ≤ value - (Numerics.fval + Numerics.fres) ∧ value - (Numerics.fval + Numerics.fres) ≤ Numerics.width
  unfold Lower; /-> ⊢ -0.319375416714124256891926419594166162949860191 ≤ value -/ linarith only [a.1, a.2, (Facts.last h).1, (Facts.last h).2]
```

## Numerical facts for the upper bound

The proof assumes some finite numerical facts, as the proposition `Facts`, with their definitions in the namespace `Numerics`. They were checked in ball arithmetic by a generated program, which isn't shown.

Some assertions are random. `Passes d` says that those hold for a draw `d` of independent uniform numbers, whose law is `Chance.law`. Of them, `Facts` says only that they hold with probability above 10⁻⁹.

## Proof for the upper bound

What is the same as in the lower bound's proof, or nearly so, is left out.

```lean
-- Left out here: 1112 repetitive declarations (quad0, quad1, wall, …, value_near).
theorem main : Facts → Upper (-0.319375416714124256869455469605582518445191844) := fun h => by
  --> ⊢ Upper (-0.319375416714124256869455469605582518445191844)
  have a := abs_le.1 (@Mem.value_near ⟨h⟩)
  --> a : -Numerics.width ≤ value - (Numerics.fval + Numerics.fres) ∧ value - (Numerics.fval + Numerics.fres) ≤ Numerics.width
  unfold Upper; /-> ⊢ value ≤ -0.319375416714124256869455469605582518445191844 -/ linarith only [a.1, a.2, (Facts.last h).1, (Facts.last h).2]
```
